# The jellium model of sodium: bounds proved in Lean

## Problem

I want rigorous lower and upper bounds on the ground-state energy of the jellium model of sodium metal, in hartree per electron. There is one electron for each cube of side 6.448 bohr, so the Wigner–Seitz radius is 4 bohr. The electrons are nonrelativistic, have spin 1/2 and repel as 1/r, and a rigid, uniform positive background makes the system neutral. The energy includes the background's own. The n³ electrons move in all of space, and the background fills n × n × n cells, in the limit of large n.

## Result

The exact value is between -0.1018661 and -0.0544922. The bounds differ by 47% of the size of the lower one.

## The claim in Lean 4

```lean
import Mathlib

open MeasureTheory

abbrev Space := EuclideanSpace ℝ (Fin 3)

/-- `ψ` is a normalised state of `N` electrons, of which the first `up` have spin up. -/
def IsState (N up : ℕ) (ψ : (Fin N → Space) → ℝ) : Prop :=
  ContDiff ℝ (⊤ : ℕ∞) ψ ∧ HasCompactSupport ψ ∧
    (∀ i j : Fin N, i ≠ j → (i.val < up ↔ j.val < up) → ∀ x, ψ (x ∘ Equiv.swap i j) = -ψ x) ∧
    ∫ x, ψ x ^ 2 = 1

noncomputable def kinetic {N : ℕ} (ψ : (Fin N → Space) → ℝ) : ℝ :=
  1 / 2 * ∫ x, ∑ i, ∑ k, fderiv ℝ ψ x (Pi.single i (EuclideanSpace.single k 1)) ^ 2

/-- The mean energy of `ψ`, if particles at `x` have the potential energy `V x`. -/
noncomputable def energy {N : ℕ} (V ψ : (Fin N → Space) → ℝ) : ℝ :=
  kinetic ψ + ∫ x, V x * ψ x ^ 2

/-- The edges of a cell, which has one electron and a unit of uniform positive charge. -/
noncomputable def edge : Fin 3 → Space :=
  ![!₂[6.448, 0, 0], !₂[0, 6.448, 0], !₂[0, 0, 6.448]]

/-- The electric potential at `r` of the positive charge in `n` cells along each edge. -/
noncomputable def background (n : ℕ) (r : Space) : ℝ :=
  ∫ t in Set.Icc (0 : Fin 3 → ℝ) (fun _ => n), 1 / ‖r - ∑ k, t k • edge k‖

/-- The Coulomb energy of electrons at `x` and of that positive charge. -/
noncomputable def coulomb {N : ℕ} (n : ℕ) (x : Fin N → Space) : ℝ :=
  (∑ i, ∑ j ∈ Finset.Iio i, 1 / ‖x i - x j‖) - (∑ i, background n (x i)) +
    (∫ t in Set.Icc (0 : Fin 3 → ℝ) (fun _ => n), background n (∑ k, t k • edge k)) / 2

/-- At every large enough size, every state's energy per electron is at least `bound`. -/
def Claim (bound : ℝ) : Prop :=
  ∀ᶠ n : ℕ in Filter.atTop, ∀ ψ, IsState (n ^ 3) (n ^ 3 / 2) ψ →
    n ^ 3 * bound ≤ energy (coulomb n) ψ
```

## Numerical facts

These assertions were checked in ball arithmetic. The proof assumes them, as the proposition `Facts` about exact real numbers, with their definitions in the namespace `Numerics`. A body of `...` stands for an array in the certificate.

```python
# Lower bound: radial step functions in momentum space (momenta in units of 2 pi / bohr).
def size(i: Nat) -> Nat: ...
def par(i: Nat) -> Real: ...
def dv(s: Nat, i: Nat) -> Real: ...
def db(s: Nat, i: Nat) -> Real: ...
def dom(s: Nat, i: Nat) -> Real: ...
def dsl(s: Nat) -> Real: ...
def dB(s: Nat, i: Nat) -> Real: ...
def al(a: Nat) -> Real: ...
def Q(a: Nat, c: Nat) -> Real: ...
nv = size(0)
nb = size(1)
n1 = size(2)
ns = size(3)
rf = size(4)
nB = size(5)
nq = size(6)
hc = par(0)
mu = par(1)
Lam = par(2)
hf = hc / rf
dens = 1 / 6.448 ** 3
assert 0 < hc and 0 < rf and 0.15 <= n1 * hc and n1 * hc <= 0.15 + hc and nb * hc <= 1 and (nv + nb + 1) * hc <= 1.5 and 1 <= (nv + nb + 1) * hc and 0 < Lam and mu <= (nB * hf) ** 2 / 2
def shell(h: Real, i: Nat) -> Real:
    return 4 * pi / 3 * h ** 3 * (3 * real(i) * (real(i) + 1) + 1)
def v(s: Nat, i: Nat) -> Real:
    return abs(dv(s, i)) if i < nv else 0
def b(s: Nat, i: Nat) -> Real:
    return abs(db(s, i)) if i < nb else 0
def om(s: Nat, i: Nat) -> Real:
    return min(1, abs(dom(s, i))) if i < nb else 0

# The first interaction, by a commutator and the Pauli principle.
def B(s: Nat, i: Nat) -> Real:
    return abs(dB(s, i)) if i < nB else 0
def y(i: Nat) -> Real:
    return min(1, B(9, i))
def nn(r: Nat, i: Nat) -> Real:
    return B(6 + r, i) / sqrt(sum(B(6 + q, i) ** 2 for q in range(3)))
@table(3, 4, nB)
def F(r: Nat, q: Nat, i: Nat) -> Real:
    return nn(r, i) * (2 * sqrt(v(0, i // rf) * y(i) * (1 - y(i))) if q == 3 else y(i) * nn(q, i))
@table(3, 4, nB)
def Fw(r: Nat, q: Nat, i: Nat) -> Real:
    return (2 * real(i) + 1) * F(r, q, i)
def X(t: Nat, r: Nat, q: Nat, i: Nat) -> Real:
    return B(3 * t + r, i) * (1 if q == 3 else B(3 * t + q, i))
@table(2, 3, 4, 2 * nB + 2)
def PB(t: Nat, r: Nat, q: Nat, m: Nat) -> Real:
    return 0 if m == 0 else PB(t, r, q, m - 1) + (2 * real(m - 1) + 1) * X(t, r, q, m - 1)
def bH(t: Nat, r: Nat, q: Nat, l: Nat) -> Real:
    return sum(F(r, q, i) * max(X(t, r, q, i - 1), max(X(t, r, q, i), X(t, r, q, i + 1))) * shell(hf, i) for i in range(nB)) if l == 0 else pi * hf ** 3 / (2 * real(l)) * sum(Fw(r, q, i) * (PB(t, r, q, i + l + 2) - PB(t, r, q, i - l + (l - i) - 1)) for i in range(nB))
def bL(t: Nat, r: Nat, q: Nat, l: Nat) -> Real:
    return pi * hf ** 3 / (2 * (real(l) + 1)) * sum(Fw(r, q, i) * (PB(t, r, q, i + l) - PB(t, r, q, min(i + l, i - l + (l - i) + 1))) for i in range(nB))
def gap(t: Nat, r: Nat, q: Nat, l: Nat) -> Real:
    return (0 if X(1 - t, r, q, l) == 0 else X(1 - t, r, q, l) * bH(t, r, q, l)) - (0 if X(t, r, q, l) == 0 else X(t, r, q, l) * bL(1 - t, r, q, l))
@table(3)
def ww(r: Nat) -> Real:
    return sum(B(r, i) ** 2 * shell(hf, i) for i in range(nB))
def mm(l: Nat) -> Real:
    return max(0, mu + sum(2 * ww(r) * B(3 + r, l) ** 2 for r in range(3)) - (l * hf) ** 2 / 2 + sum(gap(0, r, 3, l) + sum(gap(1, r, q, l) for q in range(3)) for r in range(3))) if l < nB else 0
e0 = mu - 2 / dens * sum(mm(i) * shell(hf, i) for i in range(nB))

# From each interaction to the next, by the third-moment sum rule.
@table(ns + 1, nv + 2 * nb + 3)
def P0(s: Nat, m: Nat) -> Real:
    return 0 if m == 0 else P0(s, m - 1) + (2 * real(m - 1) + 1) * v(s, m - 1)
@table(ns + 1, nv + 2 * nb + 3)
def P1(s: Nat, m: Nat) -> Real:
    return 0 if m == 0 else P1(s, m - 1) + (2 * real(m - 1) + 1) * (2 * (real(m - 1) * m) * v(s, m - 1))
@table(ns + 1, nv + 2 * nb + 3)
def P2(s: Nat, m: Nat) -> Real:
    return 0 if m == 0 else P2(s, m - 1) + (2 * real(m - 1) + 1) * ((real(m - 1) * m) ** 2 * v(s, m - 1))
@table(ns, nb)
def bw(s: Nat, i: Nat) -> Real:
    return (2 * real(i) + 1) * b(s, i) * (1 + 1 / (i // 3 + 1))
def term(s: Nat, l: Nat, i: Nat) -> Real:
    a = i - l + (l - i) - 1
    c = i + l + 2
    z = real(l * (l + 1)) - i * (i + 1)
    return (z * z + (i // 3 + 1) * 4 * c * c) * (P0(s, c) - P0(s, a)) - z * (P1(s, c) - P1(s, a)) + (P2(s, c) - P2(s, a))
def M(s: Nat, l: Nat) -> Real:
    return sum(b(s, i) * (max(v(s + 1, i - 1), max(v(s + 1, i), v(s + 1, i + 1))) * ((i + 1) * hc * ((i + 2) * hc)) ** 2) * shell(hc, i) for i in range(nb)) if l == 0 else pi * hc ** 7 / (8 * l) * sum(bw(s, i) * term(s + 1, l, i) for i in range(nb))
@table(ns)
def B2(s: Nat) -> Real:
    return sum(b(s, i) * (i * hc) ** 2 * shell(hc, i) for i in range(nb))
@table(ns)
def B4(s: Nat) -> Real:
    return sum(b(s, i) * ((real(i) + 1) * hc) ** 4 * shell(hc, i) for i in range(nb))
def gain(s: Nat) -> Real:
    return sum(b(s, i) * (3 * om(s, i) ** 2 * (i * hc) ** 2 - ((real(i) + 1) * hc) ** 6 / 4) * shell(hc, i) for i in range(nb))
def slk(l: Nat) -> Real:
    return 524287 if l < n1 else -1.0
assert all(B4(s) <= 2 and 0 <= B2(s) and all(1 <= 1000 * v(s + 1, l) for l in range(n1)) and all((1 - B4(s) / 2) * v(s, l) + b(s, l) * om(s, l) ** 3 + M(s, l) / 2 - B2(s) / 6 * (v(s + 1, l) * (l * hc) ** 2) + abs(dsl(s)) * slk(l) <= v(s + 1, l) for l in range(nv + nb + 1)) for s in range(ns))
@table(ns + 1)
def en(s: Nat) -> Real:
    return e0 if s == 0 else (1 - B4(s - 1) / 2) * en(s - 1) + (gain(s - 1) / 4 - dens * M(s - 1, 0) / 2 - 6400 * abs(dsl(s - 1)))

# The last interaction is below Coulomb's, less a nonnegative sum of Gaussians.
def tt(a: Nat, c: Nat) -> Real:
    return sqrt(al(a) ** 2 + al(c) ** 2)
def gau(t: Real, r: Real) -> Real:
    return exp(-(pi * (1 / t) ** 2) * r ** 2)
def dd(a: Nat, c: Nat) -> Real:
    return ((1 / tt(a, c)) ** 2 - (1 / Lam) ** 2) * pi
assert psd(nq, lambda a, c: Q(a, c))
assert all(0 < tt(a, c) and 1 <= dd(a, c) for a in range(nq) for c in range(nq))
assert sum(abs(Q(a, c)) * (1 / tt(a, c)) ** 3 * (pi * exp(-dd(a, c))) for a in range(nq) for c in range(nq)) <= 0.9999999
assert all(8 * pi ** 2 * (v(ns, l) + abs(dsl(ns)) * slk(l)) + sum(Q(a, c) * (1 / tt(a, c)) ** 3 * gau(tt(a, c), (16 * l + j + (0 if 0 <= Q(a, c) else 1)) * (hc / 16)) for a in range(nq) for c in range(nq)) <= 0.9999999 * (gau(Lam, (16 * l + j + 1) * (hc / 16)) / (pi * ((16 * l + j + 1) * (hc / 16)) ** 2)) for l in range(nv + nb + 1) for j in range(16))
lower = 4 * pi ** 2 * (en(ns) - 6400 * abs(dsl(ns))) - Lam + sum(Q(a, c) for a in range(nq) for c in range(nq)) / 2 - dens / 2 * (1 / Lam ** 2 + sum(Q(a, c) * (1 / tt(a, c)) ** 3 for a in range(nq) for c in range(nq)))
assert -0.1018661 < show(lower)

# Upper bound: interval arithmetic for radial functions. Cell nK stands for all larger momenta.
def usize(i: Nat) -> Nat: ...
def upar(i: Nat) -> Real: ...
def dU(i: Nat) -> Real: ...
nF = usize(0)
nP = usize(1)
nU = usize(2)
nO = nP + nP
nK = nU + nU
th0 = upar(0)
tau = upar(1)
ra = upar(2)
ut = upar(3)
um = upar(4)
hu = 1 / 65536
du = 1 / 6.448 ** 3 / 2
def ball(r: Real) -> Real:
    return 4 / 3 * pi * r ** 3 / du
assert 0 < nF and nF < nP and nO <= nU and ball(nF * hu) < 1 and 1 < ball((real(nF) + 1) * hu) and 0 <= th0 and th0 <= 1.5 and 0 <= tau and 0 < ra and ra <= nP * hu and 0 <= ut and 0 < um and th0 <= tau * (nP * hu * (nP * hu) - (ra + hu) * (ra + hu)) and (tau * (2 * (nP * hu) + 4 * hu)) ** 2 * (ball(nP * hu + hu) - ball(ra)) / 3 < 0.249 * um * pi / du and 4 * th0 ** 2 * ball(nP * hu) < 0.249 * um * pi / du * (nK * hu) ** 2
def lune(u: Real) -> Real:
    return 1 - 1.5 * min(u, 1) + 0.5 * min(u, 1) ** 3
def UA(l: Nat) -> Real:
    return abs(dU(l)) if l < nU else 0
@table(nK + 1)
def x1a(l: Nat) -> Real:
    return 1
@table(nK + 1)
def x1b(l: Nat) -> Real:
    return 1
@table(nK + 1)
def x2a(l: Nat) -> Real:
    return 2
@table(nK + 1)
def x2b(l: Nat) -> Real:
    return 2
@table(nK + 1)
def x3a(l: Nat) -> Real:
    return x1a(0) if l < nF else 0
@table(nK + 1)
def x3b(l: Nat) -> Real:
    return x1a(0) if l < nF + 1 else 0
@table(nK + 1)
def x4a(l: Nat) -> Real:
    return lune((real(l) + 1) / (2 * real(nF)))
@table(nK + 1)
def x4b(l: Nat) -> Real:
    return lune(l / (2 * (real(nF) + 1)))
@table(nK + 1)
def x5a(l: Nat) -> Real:
    return l * hu
@table(nK + 1)
def x5b(l: Nat) -> Real:
    return (l + 1) * hu
@table(nK + 1)
def x6a(l: Nat) -> Real:
    return min(min(x5a(l) * x5a(l), x5a(l) * x5b(l)), min(x5b(l) * x5a(l), x5b(l) * x5b(l)))
@table(nK + 1)
def x6b(l: Nat) -> Real:
    return max(max(x5a(l) * x5a(l), x5a(l) * x5b(l)), max(x5b(l) * x5a(l), x5b(l) * x5b(l)))
@table(nK + 1)
def x7a(l: Nat) -> Real:
    return UA(l)
@table(nK + 1)
def x7b(l: Nat) -> Real:
    return UA(l)
@table(nK + 1)
def x8a(l: Nat) -> Real:
    return x1a(l) - x4b(l)
@table(nK + 1)
def x8b(l: Nat) -> Real:
    return x1b(l) - x4a(l)
@table(nK + 1)
def x9a(l: Nat) -> Real:
    return min(min(x7a(l) * x7a(l), x7a(l) * x7b(l)), min(x7b(l) * x7a(l), x7b(l) * x7b(l)))
@table(nK + 1)
def x9b(l: Nat) -> Real:
    return max(max(x7a(l) * x7a(l), x7a(l) * x7b(l)), max(x7b(l) * x7a(l), x7b(l) * x7b(l)))
@table(nK + 1)
def x10a(l: Nat) -> Real:
    return min(min(x9a(l) * x8a(l), x9a(l) * x8b(l)), min(x9b(l) * x8a(l), x9b(l) * x8b(l)))
@table(nK + 1)
def x10b(l: Nat) -> Real:
    return max(max(x9a(l) * x8a(l), x9a(l) * x8b(l)), max(x9b(l) * x8a(l), x9b(l) * x8b(l)))
@table(nK + 1)
def x11a(l: Nat) -> Real:
    return tau
@table(nK + 1)
def x11b(l: Nat) -> Real:
    return tau
@table(nK + 1)
def x12a(l: Nat) -> Real:
    return nP * hu * (nP * hu)
@table(nK + 1)
def x12b(l: Nat) -> Real:
    return nP * hu * (nP * hu)
@table(nK + 1)
def x13a(l: Nat) -> Real:
    return x12a(l) - x6b(l)
@table(nK + 1)
def x13b(l: Nat) -> Real:
    return x12b(l) - x6a(l)
@table(nK + 1)
def x14a(l: Nat) -> Real:
    return min(min(x11a(l) * x13a(l), x11a(l) * x13b(l)), min(x11b(l) * x13a(l), x11b(l) * x13b(l)))
@table(nK + 1)
def x14b(l: Nat) -> Real:
    return max(max(x11a(l) * x13a(l), x11a(l) * x13b(l)), max(x11b(l) * x13a(l), x11b(l) * x13b(l)))
@table(nK + 1)
def x15a(l: Nat) -> Real:
    return min(th0, max(0, x14a(l)))
@table(nK + 1)
def x15b(l: Nat) -> Real:
    return min(th0, max(0, x14b(l)))
@table(nK + 1)
def x16a(l: Nat) -> Real:
    return th0
@table(nK + 1)
def x16b(l: Nat) -> Real:
    return th0
@table(nK + 1)
def x17a(l: Nat) -> Real:
    return x16a(l) - x15b(l)
@table(nK + 1)
def x17b(l: Nat) -> Real:
    return x16b(l) - x15a(l)
@table(nK + 1)
def x18a(l: Nat) -> Real:
    return cos((x17a(l) + x17b(l)) / 2) - (x17b(l) - x17a(l)) / 2
@table(nK + 1)
def x18b(l: Nat) -> Real:
    return cos((x17a(l) + x17b(l)) / 2) + (x17b(l) - x17a(l)) / 2
@table(nK + 1)
def x19a(l: Nat) -> Real:
    return sin((x17a(l) + x17b(l)) / 2) - (x17b(l) - x17a(l)) / 2
@table(nK + 1)
def x19b(l: Nat) -> Real:
    return sin((x17a(l) + x17b(l)) / 2) + (x17b(l) - x17a(l)) / 2
@table(nK + 1)
def x20a(l: Nat) -> Real:
    return sin((x15a(l) + x15b(l)) / 2) - (x15b(l) - x15a(l)) / 2
@table(nK + 1)
def x20b(l: Nat) -> Real:
    return sin((x15a(l) + x15b(l)) / 2) + (x15b(l) - x15a(l)) / 2
@table(nK + 1)
def x21a(l: Nat) -> Real:
    return cos((x15a(l) + x15b(l)) / 2) - (x15b(l) - x15a(l)) / 2
@table(nK + 1)
def x21b(l: Nat) -> Real:
    return cos((x15a(l) + x15b(l)) / 2) + (x15b(l) - x15a(l)) / 2
@table(nK + 1)
def x22a(l: Nat) -> Real:
    return x1a(l) - x21b(l)
@table(nK + 1)
def x22b(l: Nat) -> Real:
    return x1b(l) - x21a(l)
@table(nK + 1)
def x23a(l: Nat) -> Real:
    return min(min(x3a(l) * x18a(l), x3a(l) * x18b(l)), min(x3b(l) * x18a(l), x3b(l) * x18b(l)))
@table(nK + 1)
def x23b(l: Nat) -> Real:
    return max(max(x3a(l) * x18a(l), x3a(l) * x18b(l)), max(x3b(l) * x18a(l), x3b(l) * x18b(l)))
@table(2 * nK + 3)
def px19a(l: Nat) -> Real:
    return 0 if l == 0 else px19a(l - 1) + (2 * real(l - 1) + 1) * max(0, x19a(min(l - 1, nK)))
@table(nK + 1)
def wx23a(l: Nat) -> Real:
    return (2 * real(l) + 1) * max(0, x23a(l))
@table(2 * nK + 3)
def px19b(l: Nat) -> Real:
    return 0 if l == 0 else px19b(l - 1) + (2 * real(l - 1) + 1) * max(0, x19b(min(l - 1, nK)))
@table(nK + 1)
def wx23b(l: Nat) -> Real:
    return (2 * real(l) + 1) * max(0, x23b(l))
@table(nK + 1)
def x24a(l: Nat) -> Real:
    return pi * hu ** 3 / (2 * (real(l) + 1)) * sum(wx23a(i) * (px19a(i + l) - px19a(min(i + l, i - l + (l - i) + 1))) for i in range(nP)) / du if l < nU else 0
@table(nK + 1)
def x24b(l: Nat) -> Real:
    return (sum(max(0, x23b(i)) * max(max(0, x19b(min(i - 1, nK))), max(max(0, x19b(min(i, nK))), max(0, x19b(min(i + 1, nK))))) * shell(hu, i) for i in range(nP)) if l == 0 else pi * hu ** 3 / (2 * real(l)) * sum(wx23b(i) * (px19b(i + l + 2) - px19b(i - l + (l - i) - 1)) for i in range(nP))) / du if l < nU else 0
# Left out here: 36 repetitive lines, which define x25a, x25b, px18a, wx25a, px18b, wx25b, x26a, x26b, x27a, x27b, x28a, x28b.

@table(nK + 1)
def x29a(l: Nat) -> Real:
    return 1 + ut
@table(nK + 1)
def x29b(l: Nat) -> Real:
    return 1 + ut
@table(nK + 1)
def x30a(l: Nat) -> Real:
    return min(min(x29a(l) * x7a(l), x29a(l) * x7b(l)), min(x29b(l) * x7a(l), x29b(l) * x7b(l)))
@table(nK + 1)
def x30b(l: Nat) -> Real:
    return max(max(x29a(l) * x7a(l), x29a(l) * x7b(l)), max(x29b(l) * x7a(l), x29b(l) * x7b(l)))
@table(nK + 1)
def x31a(l: Nat) -> Real:
    return min(min(x30a(l) * x28a(l), x30a(l) * x28b(l)), min(x30b(l) * x28a(l), x30b(l) * x28b(l)))
@table(nK + 1)
def x31b(l: Nat) -> Real:
    return max(max(x30a(l) * x28a(l), x30a(l) * x28b(l)), max(x30b(l) * x28a(l), x30b(l) * x28b(l)))
@table(nK + 1)
def x32a(l: Nat) -> Real:
    return x1a(l) - x31b(l)
@table(nK + 1)
def x32b(l: Nat) -> Real:
    return x1b(l) - x31a(l)
sx22a = sum(x22a(i) * shell(hu, i) for i in range(nP)) / du
sx22b = sum(x22b(i) * shell(hu, i) for i in range(nP)) / du
@table(nK + 1)
def x33a(l: Nat) -> Real:
    return sx22a
@table(nK + 1)
def x33b(l: Nat) -> Real:
    return sx22b
# Left out here: 60 repetitive lines, which define x34a, x34b, px22a, wx22a, px22b, wx22b, x35a, x35b, x36a, x36b, px20a, wx20a and more.

sx10a = sum(x10a(i) * shell(hu, i) for i in range(nU)) / du
sx10b = sum(x10b(i) * shell(hu, i) for i in range(nU)) / du
@table(nK + 1)
def x40a(l: Nat) -> Real:
    return sx10a
@table(nK + 1)
def x40b(l: Nat) -> Real:
    return sx10b
@table(2 * nK + 3)
def px4a(l: Nat) -> Real:
    return 0 if l == 0 else px4a(l - 1) + (2 * real(l - 1) + 1) * max(0, x4a(min(l - 1, nK)))
@table(nK + 1)
def wx10a(l: Nat) -> Real:
    return (2 * real(l) + 1) * max(0, x10a(l))
@table(2 * nK + 3)
def px4b(l: Nat) -> Real:
    return 0 if l == 0 else px4b(l - 1) + (2 * real(l - 1) + 1) * max(0, x4b(min(l - 1, nK)))
@table(nK + 1)
def wx10b(l: Nat) -> Real:
    return (2 * real(l) + 1) * max(0, x10b(l))
@table(nK + 1)
def x41a(l: Nat) -> Real:
    return pi * hu ** 3 / (2 * (real(l) + 1)) * sum(wx10a(i) * (px4a(i + l) - px4a(min(i + l, i - l + (l - i) + 1))) for i in range(nU)) / du if l < nK else 0
@table(nK + 1)
def x41b(l: Nat) -> Real:
    return (sum(max(0, x10b(i)) * max(max(0, x4b(min(i - 1, nK))), max(max(0, x4b(min(i, nK))), max(0, x4b(min(i + 1, nK))))) * shell(hu, i) for i in range(nU)) if l == 0 else pi * hu ** 3 / (2 * real(l)) * sum(wx10b(i) * (px4b(i + l + 2) - px4b(i - l + (l - i) - 1)) for i in range(nU))) / du if l < nK else 0
@table(nK + 1)
def x42a(l: Nat) -> Real:
    return min(min(x2a(l) * x40a(l), x2a(l) * x40b(l)), min(x2b(l) * x40a(l), x2b(l) * x40b(l)))
@table(nK + 1)
def x42b(l: Nat) -> Real:
    return max(max(x2a(l) * x40a(l), x2a(l) * x40b(l)), max(x2b(l) * x40a(l), x2b(l) * x40b(l)))
@table(nK + 1)
def x43a(l: Nat) -> Real:
    return x1a(l) - x42b(l)
@table(nK + 1)
def x43b(l: Nat) -> Real:
    return x1b(l) - x42a(l)
@table(nK + 1)
def x44a(l: Nat) -> Real:
    return min(min(x4a(l) * x43a(l), x4a(l) * x43b(l)), min(x4b(l) * x43a(l), x4b(l) * x43b(l)))
@table(nK + 1)
def x44b(l: Nat) -> Real:
    return max(max(x4a(l) * x43a(l), x4a(l) * x43b(l)), max(x4b(l) * x43a(l), x4b(l) * x43b(l)))
@table(nK + 1)
def x45a(l: Nat) -> Real:
    return min(min(x2a(l) * x41a(l), x2a(l) * x41b(l)), min(x2b(l) * x41a(l), x2b(l) * x41b(l)))
@table(nK + 1)
def x45b(l: Nat) -> Real:
    return max(max(x2a(l) * x41a(l), x2a(l) * x41b(l)), max(x2b(l) * x41a(l), x2b(l) * x41b(l)))
@table(nK + 1)
def x46a(l: Nat) -> Real:
    return x44a(l) + x45a(l)
@table(nK + 1)
def x46b(l: Nat) -> Real:
    return x44b(l) + x45b(l)
# Left out here: 100 repetitive lines, which define x47a, x47b, x48a, x48b, x49a, x49b, x50a, x50b, x51a, x51b, x52a, x52b and more.

@table(nK + 1)
def x60a(l: Nat) -> Real:
    return pi * hu ** 3 / (2 * (real(l) + 1)) * sum(wx57a(i) * (px7a(i + l) - px7a(min(i + l, i - l + (l - i) + 1))) for i in range(nO)) / du if l < nK else 0
@table(nK + 1)
def x60b(l: Nat) -> Real:
    return (sum(max(0, x57b(i)) * max(max(0, x7b(min(i - 1, nK))), max(max(0, x7b(min(i, nK))), max(0, x7b(min(i + 1, nK))))) * shell(hu, i) for i in range(nO)) if l == 0 else pi * hu ** 3 / (2 * real(l)) * sum(wx57b(i) * (px7b(i + l + 2) - px7b(i - l + (l - i) - 1)) for i in range(nO))) / du if l < nK else 0
@table(nK + 1)
def x61a(l: Nat) -> Real:
    return 0.5
@table(nK + 1)
def x61b(l: Nat) -> Real:
    return 0.5
# Left out here: 120 repetitive lines, which define x62a, x62b, x63a, x63b, x64a, x64b, x65a, x65b, x66a, x66b, x67a, x67b and more.

sx76a = sum(x76a(i) * shell(hu, i) for i in range(nK)) / du
sx76b = sum(x76b(i) * shell(hu, i) for i in range(nK)) / du
# Left out here: 46 repetitive lines, which define x80a, x80b, x81a, x81b, x82a, x82b, x83a, x83b, x84a, x84b, x85a, x85b and more.

@table(nK + 1)
def x87a(l: Nat) -> Real:
    return du / pi / um
@table(nK + 1)
def x87b(l: Nat) -> Real:
    return du / pi / um
@table(nK + 1)
def x88a(l: Nat) -> Real:
    return min(min(x87a(l) * x39a(l), x87a(l) * x39b(l)), min(x87b(l) * x39a(l), x87b(l) * x39b(l)))
@table(nK + 1)
def x88b(l: Nat) -> Real:
    return max(max(x87a(l) * x39a(l), x87a(l) * x39b(l)), max(x87b(l) * x39a(l), x87b(l) * x39b(l)))
@table(nK + 1)
def x89a(l: Nat) -> Real:
    return 0
@table(nK + 1)
def x89b(l: Nat) -> Real:
    return 0.249 if l == 0 else min(0.249, x88b(l) / (l * hu) ** 2)
@table(nK + 1)
def x90a(l: Nat) -> Real:
    return 1
@table(nK + 1)
def x90b(l: Nat) -> Real:
    return 1
@table(nK + 1)
def x91a(l: Nat) -> Real:
    return min(min(x90a(l) * x89a(l), x90a(l) * x89b(l)), min(x90b(l) * x89a(l), x90b(l) * x89b(l)))
@table(nK + 1)
def x91b(l: Nat) -> Real:
    return max(max(x90a(l) * x89a(l), x90a(l) * x89b(l)), max(x90b(l) * x89a(l), x90b(l) * x89b(l)))
@table(nK + 1)
def x92a(l: Nat) -> Real:
    return 1 / (1 - min(x91a(l), 0.996))
@table(nK + 1)
def x92b(l: Nat) -> Real:
    return 1 / (1 - min(x91b(l), 0.996))
@table(nK + 1)
def x93a(l: Nat) -> Real:
    return min(min(x32a(l) * x32a(l), x32a(l) * x32b(l)), min(x32b(l) * x32a(l), x32b(l) * x32b(l)))
@table(nK + 1)
def x93b(l: Nat) -> Real:
    return max(max(x32a(l) * x32a(l), x32a(l) * x32b(l)), max(x32b(l) * x32a(l), x32b(l) * x32b(l)))
@table(nK + 1)
def x94a(l: Nat) -> Real:
    return min(min(x8a(l) * x93a(l), x8a(l) * x93b(l)), min(x8b(l) * x93a(l), x8b(l) * x93b(l)))
@table(nK + 1)
def x94b(l: Nat) -> Real:
    return max(max(x8a(l) * x93a(l), x8a(l) * x93b(l)), max(x8b(l) * x93a(l), x8b(l) * x93b(l)))
@table(nK + 1)
def x95a(l: Nat) -> Real:
    return min(min(x94a(l) * x92a(l), x94a(l) * x92b(l)), min(x94b(l) * x92a(l), x94b(l) * x92b(l)))
@table(nK + 1)
def x95b(l: Nat) -> Real:
    return max(max(x94a(l) * x92a(l), x94a(l) * x92b(l)), max(x94b(l) * x92a(l), x94b(l) * x92b(l)))
@table(nK + 1)
def x96a(l: Nat) -> Real:
    return x95a(l) - x1b(l)
@table(nK + 1)
def x96b(l: Nat) -> Real:
    return x95b(l) - x1a(l)
@table(nK + 1)
def x97a(l: Nat) -> Real:
    return x96a(l) - x46b(l)
@table(nK + 1)
def x97b(l: Nat) -> Real:
    return x96b(l) - x46a(l)
@table(nK + 1)
def x98a(l: Nat) -> Real:
    return min(min(x90a(l) * x97a(l), x90a(l) * x97b(l)), min(x90b(l) * x97a(l), x90b(l) * x97b(l)))
@table(nK + 1)
def x98b(l: Nat) -> Real:
    return max(max(x90a(l) * x97a(l), x90a(l) * x97b(l)), max(x90b(l) * x97a(l), x90b(l) * x97b(l)))
upperv = 2.0000002 * pi ** 2 * (x84b(0) + x86b(0)) + (du / pi * (4 * pi * hu * (sum(x98b(i) for i in range(nK)) + nK * x98b(nK)) / du) + um * ((3 + ut) * (1 + ut) / 12 * show(x82b(0)) + ut ** 4)) / 4 + 0.00000001
assert x40b(0) < 1
assert show(upperv) < -0.0544922
```

The certificate's arrays, by value or by size: size = [15073, 2392, 2458, 48, 2, 15645, 6]; par = [6.103515625e-05, 0.004271266396858883, 0.3836489168124743]; dv: 49 × 15073; db: 48 × 2392; dom: 48 × 2392; dsl: 49; dB: 10 × 15645; al: 6; Q: 6 × 6; usize = [5004, 5199, 21000]; upar = [1.3972621986512281, 1668.9107302645543, 0.07385008732793454, 0.09922002575701094, 12.120365945496994]; dU: 21000.

The calls to `show` printed:

```text
[-0.1018659986803008808980035 +/- 4.05e-26]
[0.003104502388162604537960042 +/- 2.61e-28]
[-0.05449228141607980313519696 +/- 2.89e-27]
```

## Proof

Comments that start with `-->` or `/->` are Lean's own output: what is new in the first goal and its hypotheses before the next tactic, apart from very long entries. In them, … is a subterm that hasn't changed since that goal or hypothesis was last shown.

```lean
noncomputable section
namespace J
open MeasureTheory Filter Topology Set ComplexConjugate
open scoped Real InnerProductSpace
section
variable {X Y Z : Type*} [NormedAddCommGroup X] [NormedAddCommGroup Y] [NormedAddCommGroup Z]
  [MeasurableSpace X] [MeasurableSpace Y] [MeasurableSpace Z]
/-- Measurable and bounded on bounded sets. -/
@[fun_prop] structure LB (f : X → Y) : Prop where
  m : Measurable f
  b : ∀ R, ∃ C, ∀ x, ‖x‖ ≤ R → ‖f x‖ ≤ C
@[fun_prop] lemma LB.id : LB (fun x : X => x) := ⟨measurable_id, fun R => ⟨R, fun _ h => h⟩⟩
@[fun_prop] lemma LB.const (y : Y) : LB (fun _ : X => y) := ⟨measurable_const, fun _ => ⟨_, fun _ _ => le_rfl⟩⟩
@[fun_prop] lemma LB.comp {g : Y → Z} {f : X → Y} (hg : LB g) (hf : LB f) : LB (fun x => g (f x)) :=
  ⟨hg.m.comp hf.m, fun R => let ⟨C, h⟩ := hf.b R; let ⟨D, k⟩ := hg.b C; ⟨D, fun x hx => k _ (h x hx)⟩⟩
@[fun_prop] lemma LB.pair {g : X → Z} {f : X → Y} (hf : LB f) (hg : LB g) : LB (fun x => (f x, g x)) :=
  ⟨hf.m.prodMk hg.m, fun R => let ⟨C, h⟩ := hf.b R; let ⟨D, k⟩ := hg.b R; ⟨max C D, fun x hx => max_le_max (h x hx) (k x hx)⟩⟩
@[fun_prop] lemma LB.fst {f : X → Y × Z} (hf : LB f) : LB (fun x => (f x).1) :=
  LB.comp ⟨measurable_fst, fun R => ⟨R, fun x h => (norm_fst_le x).trans h⟩⟩ hf
@[fun_prop] lemma LB.snd {f : X → Y × Z} (hf : LB f) : LB (fun x => (f x).2) :=
  LB.comp ⟨measurable_snd, fun R => ⟨R, fun x h => (norm_snd_le x).trans h⟩⟩ hf
lemma LB.cont [ProperSpace X] [BorelSpace X] [BorelSpace Y] {f : X → Y} (hf : Continuous f) : LB f :=
  ⟨hf.measurable, fun R => by simpa using (isCompact_closedBall (0:X) R).exists_bound_of_continuousOn hf.continuousOn⟩
/-- Measurable, bounded, with bounded support. -/
structure BS (f : X → Y) : Prop where
  l : LB f
  s : ∃ R, ∀ x, f x ≠ 0 → ‖x‖ ≤ R
lemma BS.bd {f : X → Y} (h : BS f) : ∃ C, 0 < C ∧ ∀ x, ‖f x‖ ≤ C := by
  obtain ⟨R, hR⟩ := h.s; obtain ⟨C, hC⟩ := h.l.b R
  --> R : ℝ;  hR : ∀ (x : X), f x ≠ 0 → ‖x‖ ≤ R;  C : ℝ;  hC : ∀ (x : X), ‖x‖ ≤ R → ‖f x‖ ≤ C
  refine ⟨max C 1, by positivity, fun x => ?_⟩
  --> x : X  ⊢ ‖f x‖ ≤ max C 1
  by_cases k : f x = 0
  --> k : f x = 0
  · simp [k]
  --> k : ¬f x = 0
  · exact le_max_of_le_left (hC x (hR x k))
lemma BS.of {f : X → Y} {g : X → Z} (h : BS f) (l : LB g) (k : ∀ x, f x = 0 → g x = 0 := by intro x hx; simp [hx]) : BS g :=
  ⟨l, h.s.imp fun _ hR x hx => hR x (mt (k x) hx)⟩
lemma BS.zero : BS (fun _ : X => (0:Y)) := ⟨by fun_prop, 0, by simp⟩
variable [ProperSpace Y] [BorelSpace Y] {K : Type*} [NormedField K] [MeasurableSpace K] [BorelSpace K] [ProperSpace K]
@[fun_prop] lemma LB.add {f g : X → Y} (hf : LB f) (hg : LB g) : LB (fun x => f x + g x) := (LB.cont continuous_add).comp (hf.pair hg)
@[fun_prop] lemma LB.sub {f g : X → Y} (hf : LB f) (hg : LB g) : LB (fun x => f x - g x) := (LB.cont continuous_sub).comp (hf.pair hg)
@[fun_prop] lemma LB.mul {f g : X → K} (hf : LB f) (hg : LB g) : LB (fun x => f x * g x) := (LB.cont continuous_mul).comp (hf.pair hg)
@[fun_prop] lemma LB.inn {f g : X → Space} (hf : LB f) (hg : LB g) : LB (fun x => ⟪f x, g x⟫_ℝ) := ((LB.cont (continuous_inner (𝕜 := ℝ) (E := Space))).comp (hf.pair hg) :)
@[fun_prop] lemma LB.neg {f : X → Y} (hf : LB f) : LB (fun x => -f x) := (LB.cont continuous_neg).comp hf
@[fun_prop] lemma LB.nrm {f : X → Y} (hf : LB f) : LB (fun x => ‖f x‖) := (LB.cont continuous_norm).comp hf
@[fun_prop] lemma LB.pow {f : X → K} (hf : LB f) (n : ℕ) : LB (fun x => f x ^ n) := (LB.cont (continuous_pow n)).comp hf
@[fun_prop] lemma LB.div {f : X → K} (hf : LB f) (c : K) : LB (fun x => f x / c) := (LB.cont (continuous_id.div_const c)).comp hf
@[fun_prop] lemma LB.ofR {f : X → ℝ} (hf : LB f) : LB (fun x => (f x : ℂ)) := (LB.cont Complex.continuous_ofReal).comp hf
@[fun_prop] lemma LB.re {f : X → ℂ} (hf : LB f) : LB (fun x => (f x).re) := (LB.cont Complex.continuous_re).comp hf
@[fun_prop] lemma LB.cj : LB (fun x : ℂ => conj x) := LB.cont Complex.continuous_conj
lemma BS.add {f g : X → Y} (hf : BS f) (hg : BS g) : BS (fun x => f x + g x) := by
  obtain ⟨R, h⟩ := hf.s; obtain ⟨S, k⟩ := hg.s
  --> R : ℝ;  h : ∀ (x : X), f x ≠ 0 → ‖x‖ ≤ R;  S : ℝ;  k : ∀ (x : X), g x ≠ 0 → ‖x‖ ≤ S
  refine ⟨hf.l.add hg.l, max R S, fun x hx => ?_⟩
  --> x : X;  hx : f x + g x ≠ 0  ⊢ ‖x‖ ≤ max R S
  by_cases e : f x = 0
  --> e : f x = 0
  · exact le_max_of_le_right (k x (by simpa [e] using hx))
  --> e : ¬f x = 0
  · exact le_max_of_le_left (h x e)
lemma BS.sum {I : Type*} (s : Finset I) {f : I → X → Y} (h : ∀ i, BS (f i)) : BS (fun x => ∑ i ∈ s, f i x) := by
  classical
  induction s using Finset.induction with
  --> ⊢ BS fun x => ∑ i ∈ ∅, f i x
  | empty => simpa using BS.zero
  --> a : I;  ha : a ∉ s;  ih : BS fun x => ∑ i ∈ s, f i x  ⊢ BS fun x => ∑ i ∈ insert a s, f i x
  | insert a s ha ih => simpa [ha] using (h a).add ih
lemma BS.sub {f g : X → Y} (hf : BS f) (hg : BS g) : BS (fun x => f x - g x) := by
  simpa [sub_eq_add_neg] using hf.add (hg.of hg.l.neg)
lemma BS.mul {f g : X → K} (hf : BS f) (hg : LB g) : BS (fun x => f x * g x) := hf.of (hf.l.mul hg)
lemma BS.lmul {f g : X → K} (hf : BS f) (hg : LB g) : BS (fun x => g x * f x) := hf.of (hg.mul hf.l)
lemma BS.ofR {f : X → ℝ} (hf : BS f) : BS (fun x => (f x : ℂ)) := hf.of hf.l.ofR
lemma BS.int [ProperSpace X] [BorelSpace X] {μ : Measure X} [IsFiniteMeasureOnCompacts μ] {f : X → Y} (h : BS f) : Integrable f μ := by
  obtain ⟨R, hR⟩ := h.s; obtain ⟨C, -, hC⟩ := h.bd
  --> R : ℝ;  hR : ∀ (x : X), f x ≠ 0 → ‖x‖ ≤ R;  C : ℝ;  hC : ∀ (x : X), ‖f x‖ ≤ C
  rw [← integrableOn_iff_integrable_of_support_subset (s := Metric.closedBall 0 R) (fun x hx => by simpa using hR x hx)]
  --> ⊢ IntegrableOn f (Metric.closedBall 0 R) μ
  exact Measure.integrableOn_of_bounded measure_closedBall_lt_top.ne h.l.m.aestronglyMeasurable (.of_forall hC)
lemma BS.swap {f : X × Z → Y} (h : BS f) : BS fun z : Z × X => f (z.2, z.1) :=
  ⟨h.l.comp (by fun_prop), h.s.imp fun R k z hz => by simpa [Prod.norm_def, and_comm] using k _ hz⟩
lemma BS.marg [NormedSpace ℝ Y] [ProperSpace Z] [BorelSpace Z] (μ : Measure Z) [IsFiniteMeasureOnCompacts μ] {f : X × Z → Y} (h : BS f) :
    BS fun x => ∫ z, f (x, z) ∂μ := by
  obtain ⟨R, hR⟩ := h.s; obtain ⟨C, -, hC⟩ := h.bd
  --> R : ℝ;  hR : ∀ (x : X × Z), f x ≠ 0 → ‖x‖ ≤ R;  C : ℝ;  hC : ∀ (x : X × Z), ‖f x‖ ≤ C
  refine ⟨⟨h.l.m.stronglyMeasurable.integral_prod_right'.measurable, fun _ => ⟨C * μ.real (Metric.closedBall 0 R), fun x _ => ?_⟩⟩, R, fun x hx => ?_⟩
  --> x : X;  x✝ : ‖x‖ ≤ x✝¹  ⊢ ‖∫ (z : Z), f (x, z) ∂μ‖ ≤ C * μ.real (Metric.closedBall 0 R)
  · rw [← setIntegral_eq_integral_of_forall_compl_eq_zero (s := Metric.closedBall 0 R)]
    --> ⊢ ‖∫ (x_1 : Z) in Metric.closedBall 0 R, f (x, x_1) ∂μ‖ ≤ C * μ.real (Metric.closedBall 0 R)
    · exact norm_setIntegral_le_of_norm_le_const measure_closedBall_lt_top fun _ _ => hC _
    --> ⊢ ∀ x_1 ∉ Metric.closedBall 0 R, f (x, x_1) = 0
    · intro z hz; contrapose! hz; /-> z : Z;  hz : f (x, z) ≠ 0  ⊢ z ∈ Metric.closedBall 0 R -/ simpa using (norm_snd_le _).trans (hR _ hz)
  --> x : X;  hx : ∫ (z : Z), f (x, z) ∂μ ≠ 0  ⊢ ‖x‖ ≤ R
  · obtain ⟨z, hz⟩ := exists_ne_zero_of_integral_ne_zero hx
    --> z : Z;  hz : f (x, z) ≠ 0
    exact (norm_fst_le _).trans (hR _ hz)
lemma BS.shear {g : X → K} {f : Y → K} (hg : BS g) (hf : BS f) {l : X → Y} (hl : LB l) :
    BS fun z : X × Y => g z.1 * f (z.2 - l z.1) := by
  obtain ⟨a, R, hR⟩ := hg; obtain ⟨b, S, hS⟩ := hf; obtain ⟨C, hC⟩ := hl.b R
  --> a : LB g;  R : ℝ;  hR : ∀ (x : X), g x ≠ 0 → ‖x‖ ≤ R;  b : LB f;  S : ℝ
  --> hS : ∀ (x : Y), f x ≠ 0 → ‖x‖ ≤ S;  C : ℝ;  hC : ∀ (x : X), ‖x‖ ≤ R → ‖l x‖ ≤ C
  refine ⟨by fun_prop, max R (S + C), fun z hz => ?_⟩
  --> z : X × Y;  hz : g z.1 * f (z.2 - l z.1) ≠ 0  ⊢ ‖z‖ ≤ max R (S + C)
  have h := hR _ (left_ne_zero_of_mul hz)
  --> h : ‖z.1‖ ≤ R
  exact max_le_max h (by linarith [hS _ (right_ne_zero_of_mul hz), hC _ h, norm_sub_norm_le z.2 (l z.1)])
end
lemma int_re {α : Type*} [MeasurableSpace α] {μ : Measure α} {f : α → ℂ} (h : Integrable f μ) : (∫ x, f x ∂μ).re = ∫ x, (f x).re ∂μ := (integral_re h).symm
lemma int_ofR {α : Type*} [MeasurableSpace α] {μ : Measure α} {f : α → ℝ} : ∫ x, (f x : ℂ) ∂μ = ((∫ x, f x ∂μ : ℝ) : ℂ) := integral_ofReal
def ex (t : ℝ) : ℂ := Complex.exp ((2 * π * t : ℝ) * Complex.I)
@[simp] lemma ex_norm (t) : ‖ex t‖ = 1 := Complex.norm_exp_ofReal_mul_I _
@[simp] lemma ex_zero : ex 0 = 1 := by simp [ex]
lemma ex_add (s t) : ex (s + t) = ex s * ex t := by simp [ex, ← Complex.exp_add]; ring_nf
lemma ex_neg (t) : ex (-t) = conj (ex t) := by simp [ex, ← Complex.exp_conj, map_ofNat]
lemma ex_sub (s t) : ex (s - t) = ex s * conj (ex t) := by rw [sub_eq_add_neg, ex_add, ex_neg]
@[fun_prop] lemma ex_cont : Continuous ex := by unfold ex; fun_prop
lemma int_ex {α : Type*} [MeasurableSpace α] {μ : Measure α} {f : α → ℂ} (h : Integrable f μ) {g : α → ℝ} (hg : Measurable g) :
    Integrable (fun x => f x * ex (g x)) μ :=
  h.mul_bdd (c := 1) (ex_cont.measurable.comp hg).aestronglyMeasurable (by simp)
def ft (v : Space → ℝ) (r : Space) : ℂ := ∫ k, v k * ex ⟪k, r⟫_ℝ
lemma ft_cont {v} (h : Integrable v) : Continuous (ft v) :=
  continuous_of_dominated (fun r => (int_ex h.ofReal (by fun_prop)).1) (fun r => by simp) h.norm (.of_forall fun k => by fun_prop)
lemma ft_bd (v r) : ‖ft v r‖ ≤ ∫ k, ‖v k‖ := (norm_integral_le_integral_norm _).trans (by simp)
lemma ft_int {α : Type*} [MeasurableSpace α] (μ : Measure α) [IsFiniteMeasure μ] {v} (h : Integrable v) {a : α → Space} (ha : Measurable a) :
    ∫ x, ft v (a x) ∂μ = ∫ k, v k * ∫ x, ex ⟪k, a x⟫_ℝ ∂μ := by
  simp_rw [ft, ← integral_const_mul]
  --> ⊢ ∫ (x : α), ∫ (k : Space), ↑(v k) * ex ⟪k, a x⟫_ℝ ∂μ = ∫ (k : Space), ∫ (a_1 : α), ↑(v k) * ex ⟪k, a a_1⟫_ℝ ∂μ
  exact integral_integral_swap (int_ex (h.ofReal.comp_snd μ) (by fun_prop))
def ch (μ : Measure Space) (k : Space) : ℂ := ∫ x, ex ⟪k, x⟫_ℝ ∂μ
@[fun_prop] lemma ch_cont (μ) [IsFiniteMeasure μ] : Continuous (ch μ) :=
  continuous_of_dominated (fun r => by fun_prop) (fun r => by simp) (integrable_const 1) (.of_forall fun k => by fun_prop)
lemma ch_neg (μ k) : ch μ (-k) = conj (ch μ k) := by simp [ch, ex_neg, integral_conj]
lemma ch_bd (μ) [IsProbabilityMeasure μ] (k) : ‖ch μ k‖ ≤ 1 := (norm_integral_le_integral_norm _).trans (by simp)
lemma ft_two (μ : Measure Space) [IsFiniteMeasure μ] {v} (h : Integrable v) (L : ℝ) :
    ∫ z, ft v (L • (z.1 - z.2)) ∂μ.prod μ = (∫ k, v k * ‖ch μ (L • k)‖ ^ 2 : ℝ) := by
  rw [ft_int _ h (by fun_prop), ← int_ofR]; congr 1; ext k; push_cast
  --> k : Space
  --> ⊢ ↑(v k) * ∫ (x : Space × Space), ex ⟪k, L • (x.1 - x.2)⟫_ℝ ∂μ.prod μ = ↑(v k) * ↑‖ch μ (L • k)‖ ^ 2
  rw [← Complex.mul_conj', ch, ← integral_conj, ← integral_prod_mul]
  --> ⊢ … = ↑(v k) * ∫ (z : Space × Space), ex ⟪L • k, z.1⟫_ℝ * (starRingEnd ℂ) (ex ⟪L • k, z.2⟫_ℝ) ∂μ.prod μ
  simp [inner_smul_left, inner_smul_right, inner_sub_right, mul_sub, ex_sub]
def ga (t : ℝ) (r : Space) : ℝ := Real.exp (-(π * t ^ 2) * ‖r‖ ^ 2)
def gh (t : ℝ) (k : Space) : ℝ := t⁻¹ ^ 3 * ga t⁻¹ k
lemma ga_pos (t r) : 0 < ga t r := Real.exp_pos _
lemma ga_le (t r) : ga t r ≤ 1 := by simp [ga]; positivity
lemma gh_pos {t} (h : 0 < t) (r) : 0 < gh t r := mul_pos (by positivity) (ga_pos _ _)
@[fun_prop] lemma ga_cont (t) : Continuous (ga t) := by unfold ga; fun_prop
lemma ft_ga {t : ℝ} (h : 0 < t) (r) : ft (ga t) r = gh t r := by
  have := GaussianFourier.integral_cexp_neg_mul_sq_norm_add (b := (π * t ^ 2 : ℝ)) (by rw [Complex.ofReal_re]; positivity) (2 * π * Complex.I) r
  --> this : ∫ (v : Space), Complex.exp (-↑(π * t ^ 2) * ↑‖v‖ ^ 2 + 2 * ↑π * Complex.I * ↑⟪r, v⟫_ℝ) = (↑π / ↑(π * t ^ 2)) ^ (↑(Module.finrank ℝ Space) / 2) * Complex.exp ((2 * ↑π * Complex.I) ^ 2 * ↑‖r‖ ^ 2 / (4 * ↑(π * t ^ 2)))
  have ht : (t : ℂ) ≠ 0 := by simp [h.ne']
  have e : ((π : ℂ) / (π * t ^ 2 : ℝ)) ^ ((Module.finrank ℝ Space : ℂ) / 2) = (t⁻¹ ^ 3 : ℝ) := by
    have : t⁻¹ ^ 3 = (π / (π * t ^ 2)) ^ (3 / 2 : ℝ) := by
      rw [show π / (π * t ^ 2) = t⁻¹ ^ 2 by field_simp, ← Real.rpow_natCast _ 2, ← Real.rpow_mul (by positivity)]; /-> ⊢ t⁻¹ ^ 3 = t⁻¹ ^ (↑2 * (3 / 2)) -/ norm_num
    rw [this, Complex.ofReal_cpow (by positivity)]; /-> ⊢ (↑π / ↑(π * t ^ 2)) ^ (↑(Module.finrank ℝ Space) / 2) = ↑(π / (π * t ^ 2)) ^ ↑(3 / 2) -/ simp
  rw [e] at this
  --> this : … = ↑(t⁻¹ ^ 3) * …
  refine Eq.trans ?_ (this.trans ?_)
  --> ⊢ ft (ga t) r = ∫ (v : Space), Complex.exp (-↑(π * t ^ 2) * ↑‖v‖ ^ 2 + 2 * ↑π * Complex.I * ↑⟪r, v⟫_ℝ)
  · unfold ft; congr 1; ext k; simp [ga, ex, ← Complex.exp_add, real_inner_comm k]; /-> k : Space  ⊢ Complex.exp (-(↑π * ↑t ^ 2 * ↑‖k‖ ^ 2) + 2 * ↑π * ↑⟪k, r⟫_ℝ * Complex.I) = Complex.exp (-(↑π * ↑t ^ 2 * ↑‖k‖ ^ 2) + 2 * ↑π * Complex.I * ↑⟪k, r⟫_ℝ) -/ ring_nf
  --> ⊢ ↑(t⁻¹ ^ 3) * Complex.exp ((2 * ↑π * Complex.I) ^ 2 * ↑‖r‖ ^ 2 / (4 * ↑(π * t ^ 2))) = ↑(gh t r)
  · unfold gh ga; push_cast; congr 2; simp only [mul_pow, Complex.I_sq]; field_simp; /-> ⊢ -(2 ^ 2 * ↑‖r‖ ^ 2) = -(↑‖r‖ ^ 2 * 4) -/ ring
lemma int_ga {t : ℝ} (h : 0 < t) : ∫ r, ga t r = t⁻¹ ^ 3 := by
  have := ft_ga h 0
  --> this : ft (ga t) 0 = ↑(gh t 0)
  simp [ft, int_ofR] at this; rw [this]; /-> this : ∫ (x : Space), ga t x = gh t 0  ⊢ gh t 0 = t⁻¹ ^ 3 -/ simp [gh, ga]
lemma ga_int {t : ℝ} (h : 0 < t) : Integrable (ga t) := .of_integral_ne_zero (by rw [int_ga h]; positivity)
lemma gh_int {t : ℝ} (h : 0 < t) : Integrable (gh t) := (ga_int (by positivity)).const_mul _
lemma int_gh {t : ℝ} (h : 0 < t) : ∫ r, gh t r = 1 := by
  unfold gh; rw [integral_const_mul, int_ga (by positivity)]; /-> ⊢ t⁻¹ ^ 3 * t⁻¹⁻¹ ^ 3 = 1 -/ field_simp
lemma ft_mul (c : ℝ) (v : Space → ℝ) (r) : ft (fun k => c * v k) r = c * ft v r := by simp [ft, mul_assoc, integral_const_mul]
lemma ft_gh {t : ℝ} (h : 0 < t) (r) : ft (gh t) r = ga t r := by
  unfold gh; rw [ft_mul, ft_ga (by positivity), gh, inv_inv]; norm_cast; /-> ⊢ t⁻¹ ^ 3 * (t ^ 3 * ga t r) = ga t r -/ field_simp
def vL (Λ : ℝ) (k : Space) : ℝ := ga Λ⁻¹ k / (π * ‖k‖ ^ 2)
def VL (Λ : ℝ) (r : Space) : ℝ := 2 * ∫ t in Ioc 0 Λ, ga t r
lemma vL_nn (Λ k) : 0 ≤ vL Λ k := div_nonneg (ga_pos _ _).le (by positivity)
lemma gh_int2 (Λ : ℝ) : Integrable (fun z : ℝ × Space => gh z.1 z.2) ((volume.restrict (Ioc 0 Λ)).prod volume) := by
  rw [integrable_prod_iff (by unfold gh ga; /-> ⊢ AEStronglyMeasurable (fun z => z.1⁻¹ ^ 3 * rexp (-(π * z.1⁻¹ ^ 2) * ‖z.2‖ ^ 2)) … -/ exact Measurable.aestronglyMeasurable (by fun_prop))]
  --> ⊢ (∀ᵐ (x : ℝ) ∂volume.restrict (Ioc 0 Λ), Integrable (fun y => gh (x, y).1 (x, y).2) volume) ∧ Integrable (fun x => ∫ (y : Space), ‖gh (x, y).1 (x, y).2‖) (volume.restrict (Ioc 0 Λ))
  refine ⟨(ae_restrict_mem measurableSet_Ioc).mono fun t h => gh_int h.1, (integrable_const (1:ℝ)).congr ?_⟩
  --> ⊢ (fun x => 1) =ᵐ[volume.restrict (Ioc 0 Λ)] fun x => ∫ (y : Space), ‖gh (x, y).1 (x, y).2‖
  filter_upwards [ae_restrict_mem measurableSet_Ioc] with t h
  --> t : ℝ;  h : t ∈ Ioc 0 Λ  ⊢ 1 = ∫ (y : Space), ‖gh t y‖
  simp [abs_of_pos (gh_pos h.1 _), int_gh h.1]
lemma vL_eq {Λ : ℝ} (h : 0 < Λ) : vL Λ =ᵐ[volume] fun k => 2 * ∫ t in Ioc 0 Λ, gh t k := by
  filter_upwards [(gh_int2 Λ).prod_left_ae, volume.ae_ne (0:Space)] with k hi hk
  --> k : Space;  hi : Integrable (fun x => gh x k) (volume.restrict (Ioc 0 Λ));  hk : k ≠ 0
  --> ⊢ vL Λ k = 2 * ∫ (t : ℝ) in Ioc 0 Λ, gh t k
  have : 0 < ‖k‖ := by simpa
  rw [← intervalIntegral.integral_of_le h.le, intervalIntegral.integral_eq_sub_of_hasDerivAt_of_tendsto (f := fun t => vL t k / 2) (fa := 0 / (π * ‖k‖ ^ 2) / 2) (fb := vL Λ k / 2) h]
  --> ⊢ vL Λ k = 2 * (vL Λ k / 2 - 0 / (π * ‖k‖ ^ 2) / 2)
  · ring
  --> ⊢ ∀ x ∈ Ioo 0 Λ, HasDerivAt (fun t => vL t k / 2) (gh x k) x
  · intro t ht
    --> t : ℝ;  ht : t ∈ Ioo 0 Λ  ⊢ HasDerivAt (fun t => vL t k / 2) (gh t k) t
    have := ht.1
    --> this : 0 < t
    refine ((((((hasDerivAt_inv ht.1.ne').fun_pow 2).const_mul π).fun_neg.mul_const _).exp.div_const _).div_const _).congr_deriv ?_
    --> ⊢ rexp (-(π * t⁻¹ ^ 2) * ‖k‖ ^ 2) * (-(π * (↑2 * t⁻¹ ^ (2 - 1) * -(t ^ 2)⁻¹)) * ‖k‖ ^ 2) / (π * ‖k‖ ^ 2) / 2 = gh t k
    simp [gh, ga]; /-> ⊢ rexp (-(π * (t ^ 2)⁻¹ * ‖k‖ ^ 2)) * (π * (2 * t⁻¹ * (t ^ 2)⁻¹) * ‖k‖ ^ 2) / (π * ‖k‖ ^ 2) / 2 = (t ^ 3)⁻¹ * rexp (-(π * (t ^ 2)⁻¹ * ‖k‖ ^ 2)) -/ field_simp
  --> ⊢ IntervalIntegrable (fun x => gh x k) volume 0 Λ
  · exact (intervalIntegrable_iff_integrableOn_Ioc_of_le h.le).2 hi
  --> ⊢ Tendsto (fun t => vL t k / 2) (𝓝[>] 0) (𝓝 (0 / (π * ‖k‖ ^ 2) / 2))
  · refine ((Real.tendsto_exp_atBot.comp ?_).div_const _).div_const _
    --> ⊢ Tendsto (fun t => -(π * t⁻¹ ^ 2) * ‖k‖ ^ 2) (𝓝[>] 0) atBot
    exact (tendsto_neg_atTop_atBot.comp (((tendsto_pow_atTop two_ne_zero).comp tendsto_inv_nhdsGT_zero).const_mul_atTop Real.pi_pos)).atBot_mul_const (by positivity)
  --> ⊢ Tendsto (fun t => vL t k / 2) (𝓝[<] Λ) (𝓝 (vL Λ k / 2))
  · refine (ContinuousAt.tendsto (f := fun t => vL t k / 2) ?_).mono_left nhdsWithin_le_nhds
    --> ⊢ ContinuousAt (fun t => vL t k / 2) Λ
    unfold vL ga; /-> ⊢ ContinuousAt (fun t => rexp (-(π * t⁻¹ ^ 2) * ‖k‖ ^ 2) / (π * ‖k‖ ^ 2) / 2) Λ -/ fun_prop (disch := positivity)
lemma vL_int {Λ : ℝ} (h : 0 < Λ) : Integrable (vL Λ) := ((gh_int2 Λ).integral_prod_right.const_mul 2).congr (vL_eq h).symm
lemma ft_vL {Λ : ℝ} (h : 0 < Λ) (r) : ft (vL Λ) r = VL Λ r := by
  have : ft (vL Λ) r = ft (fun k => 2 * ∫ t in Ioc 0 Λ, gh t k) r := integral_congr_ae ((vL_eq h).mono fun k e => by simp only [e])
  rw [this, ft_mul, VL, ft]; push_cast; congr 1
  --> ⊢ ∫ (k : Space), ↑(∫ (t : ℝ) in Ioc 0 Λ, gh t k) * ex ⟪k, r⟫_ℝ = ↑(∫ (t : ℝ) in Ioc 0 Λ, ga t r)
  simp_rw [← int_ofR, ← integral_mul_const]
  --> ⊢ ∫ (k : Space), ∫ (a : ℝ) in Ioc 0 Λ, ↑(gh a k) * ex ⟪k, r⟫_ℝ = ∫ (x : ℝ) in Ioc 0 Λ, ↑(ga x r)
  rw [← integral_integral_swap (f := fun t k => gh t k * ex ⟪k, r⟫_ℝ) (int_ex (gh_int2 Λ).ofReal (by fun_prop))]
  --> ⊢ ∫ (x : ℝ) in Ioc 0 Λ, ∫ (y : Space), ↑(gh x y) * ex ⟪y, r⟫_ℝ = ∫ (x : ℝ) in Ioc 0 Λ, ↑(ga x r)
  exact setIntegral_congr_fun measurableSet_Ioc fun t ht => ft_gh ht.1 r
lemma ga_t (t r) : ga t r = Real.exp (-(π * ‖r‖ ^ 2) * t ^ 2) := by unfold ga; ring_nf
lemma ga_tint {r : Space} (h : r ≠ 0) : Integrable (ga · r) := by
  simp_rw [ga_t]; exact integrable_exp_neg_mul_sq (by positivity)
lemma coul_eq {r : Space} (h : r ≠ 0) : 1 / ‖r‖ = 2 * ∫ t in Ioi 0, ga t r := by
  simp_rw [ga_t, integral_gaussian_Ioi]
  --> ⊢ 1 / ‖r‖ = 2 * (√(π / (π * ‖r‖ ^ 2)) / 2)
  rw [show π / (π * ‖r‖ ^ 2) = (1 / ‖r‖) ^ 2 by field_simp, Real.sqrt_sq (by positivity)]; /-> ⊢ 1 / ‖r‖ = 2 * (1 / ‖r‖ / 2) -/ ring
lemma coul_sub {Λ : ℝ} (hΛ : 0 < Λ) {r : Space} (h : r ≠ 0) : 1 / ‖r‖ - VL Λ r = 2 * ∫ t in Ioi Λ, ga t r := by
  rw [coul_eq h, VL, ← Ioc_union_Ioi_eq_Ioi hΛ.le, setIntegral_union Ioc_disjoint_Ioi_same measurableSet_Ioi (ga_tint h).integrableOn (ga_tint h).integrableOn]; /-> ⊢ 2 * ((∫ (x : ℝ) in Ioc 0 Λ, ga x r) + ∫ (x : ℝ) in Ioi Λ, ga x r) - 2 * ∫ (t : ℝ) in Ioc 0 Λ, ga t r = 2 * ∫ (t : ℝ) in Ioi Λ, ga t r -/ ring
lemma VL_nn (Λ r) : 0 ≤ VL Λ r := mul_nonneg zero_le_two (integral_nonneg fun _ => (ga_pos _ _).le)
lemma VL_le {Λ : ℝ} (hΛ : 0 < Λ) {r : Space} (h : r ≠ 0) : VL Λ r ≤ 1 / ‖r‖ := by
  rw [← sub_nonneg, coul_sub hΛ h]; /-> ⊢ 0 ≤ 2 * ∫ (t : ℝ) in Ioi Λ, ga t r -/ exact mul_nonneg zero_le_two (integral_nonneg fun _ => (ga_pos _ _).le)
lemma VL_lim {r : Space} (h : r ≠ 0) : Tendsto (VL · r) atTop (𝓝 (1 / ‖r‖)) := by
  rw [coul_eq h]
  --> ⊢ Tendsto (fun x => VL x r) atTop (𝓝 (2 * ∫ (t : ℝ) in Ioi 0, ga t r))
  refine ((intervalIntegral_tendsto_integral_Ioi 0 (ga_tint h).integrableOn tendsto_id).congr' ?_).const_mul 2
  --> ⊢ (fun i => ∫ (x : ℝ) in 0..id i, ga x r) =ᶠ[atTop] fun x => ∫ (t : ℝ) in Ioc 0 x, ga t r
  filter_upwards [eventually_ge_atTop 0] with t ht using intervalIntegral.integral_of_le ht
lemma int_rem {Λ : ℝ} (h : 0 < Λ) : ∫ r, 1 / ‖r‖ - VL Λ r = 1 / Λ ^ 2 := by
  have e : ∀ᵐ t ∂volume.restrict (Ioi Λ), t ^ (-3:ℝ) = ∫ r, ga t r := by
    filter_upwards [ae_restrict_mem measurableSet_Ioi] with t ht
    --> t : ℝ;  ht : t ∈ Ioi Λ
    rw [int_ga (h.trans ht), Real.rpow_neg (h.trans ht).le]; /-> ⊢ (t ^ 3)⁻¹ = t⁻¹ ^ 3 -/ simp
  rw [integral_congr_ae ((volume.ae_ne (0:Space)).mono fun r hr => coul_sub h hr), integral_const_mul, ← integral_integral_swap,
    ← integral_congr_ae e, integral_Ioi_rpow_of_lt (by norm_num) h]
  --> ⊢ 2 * (-Λ ^ (-3 + 1) / (-3 + 1)) = 1 / Λ ^ 2
  · norm_num; /-> ⊢ 2 * ((Λ ^ 2)⁻¹ / 2) = (Λ ^ 2)⁻¹ -/ field_simp
  --> ⊢ Integrable (Function.uncurry ga) ((volume.restrict (Ioi Λ)).prod volume)
  rw [integrable_prod_iff (by unfold ga; /-> ⊢ AEStronglyMeasurable (Function.uncurry fun t r => rexp (-(π * t ^ 2) * ‖r‖ ^ 2)) … -/ fun_prop)]
  --> ⊢ (∀ᵐ (x : ℝ) ∂volume.restrict (Ioi Λ), Integrable (fun y => Function.uncurry ga (x, y)) volume) ∧ Integrable (fun x => ∫ (y : Space), ‖Function.uncurry ga (x, y)‖) (volume.restrict (Ioi Λ))
  refine ⟨(ae_restrict_mem measurableSet_Ioi).mono fun t k => ga_int (h.trans k), ?_⟩
  --> ⊢ Integrable (fun x => ∫ (y : Space), ‖Function.uncurry ga (x, y)‖) (volume.restrict (Ioi Λ))
  simpa [abs_of_pos (ga_pos _ _)] using Integrable.congr (integrableOn_Ioi_rpow_of_lt (by norm_num) h) e
lemma ga_mono {t : ℝ} {k : Space} {R} (h : ‖k‖ ≤ R) : Real.exp (-(π * t ^ 2) * R ^ 2) ≤ ga t k := by
  simp [ga]; /-> ⊢ π * t ^ 2 * ‖k‖ ^ 2 ≤ π * t ^ 2 * R ^ 2 -/ gcongr
lemma BS.ga {f : Space → ℝ} (h : BS f) (t) : ∃ C, 0 < C ∧ ∀ k, |f k| ≤ C * ga t k := by
  obtain ⟨R, hR⟩ := h.s; obtain ⟨C, h0, hC⟩ := h.bd
  --> R : ℝ;  hR : ∀ (x : Space), f x ≠ 0 → ‖x‖ ≤ R;  C : ℝ;  h0 : 0 < C;  hC : ∀ (x : Space), ‖f x‖ ≤ C
  refine ⟨C / Real.exp (-(π * t ^ 2) * R ^ 2), by positivity, fun k => ?_⟩
  --> k : Space  ⊢ |f k| ≤ C / rexp (-(π * t ^ 2) * R ^ 2) * J.ga t k
  have := ga_pos t k
  --> this : 0 < J.ga t k
  by_cases e : f k = 0
  --> e : f k = 0
  · rw [e, abs_zero]; /-> ⊢ 0 ≤ C / rexp (-(π * t ^ 2) * R ^ 2) * J.ga t k -/ positivity
  --> e : ¬f k = 0
  · grw [← ga_mono (hR k e)]; /-> ⊢ |f k| ≤ C / rexp (-(π * t ^ 2) * R ^ 2) * rexp (-(π * t ^ 2) * R ^ 2) -/ simpa using hC k
lemma BS.int2 {f : Space → ℝ} (h : BS f) : Integrable fun k => f k / ‖k‖ ^ 2 := by
  obtain ⟨C, -, hC⟩ := h.ga 1
  --> C : ℝ;  hC : ∀ (k : Space), |f k| ≤ C * J.ga 1 k
  refine ((vL_int one_pos).const_mul (C * π)).mono' (h.l.m.div (by fun_prop)).aestronglyMeasurable (.of_forall fun k => ?_)
  --> k : Space  ⊢ ‖f k / ‖k‖ ^ 2‖ ≤ C * π * vL 1 k
  simp [vL]; grw [hC]; apply le_of_eq; /-> ⊢ C * J.ga 1 k / ‖k‖ ^ 2 = C * π * (J.ga 1 k / (π * ‖k‖ ^ 2)) -/ field_simp
lemma BS.int1 {f : Space → ℝ} (h : BS f) : Integrable fun k => f k / ‖k‖ := by
  refine (h.mul LB.id.nrm).int2.congr (.of_forall fun k => ?_); simp only; /-> k : Space  ⊢ f k * ‖k‖ / ‖k‖ ^ 2 = f k / ‖k‖ -/ field_simp
def bl (R : ℝ) (k : Space) : ℝ := if ‖k‖ < R then 1 else 0
lemma bl_nn (R k) : 0 ≤ bl R k := by unfold bl; positivity
lemma bl_le (R k) : bl R k ≤ 1 := by unfold bl; split_ifs <;> simp
@[fun_prop] lemma bl_lb (R) : LB (bl R) := ⟨Measurable.ite (measurableSet_lt (by fun_prop) (by fun_prop)) (by fun_prop) (by fun_prop),
  fun _ => ⟨1, fun k _ => by unfold bl; /-> ⊢ ‖if ‖k‖ < R then 1 else 0‖ ≤ 1 -/ split_ifs <;> simp⟩⟩
lemma bl_bs (R) : BS (bl R) := ⟨bl_lb R, R, fun k h => le_of_lt (by simpa [bl] using h)⟩
def cube : Set Space := {x | ∀ c, x c ∈ Icc (0:ℝ) 1}
lemma cube_m : MeasurableSet cube := by unfold cube; /-> ⊢ MeasurableSet {x | ∀ (c : Fin 3), x.ofLp c ∈ Icc 0 1} -/ measurability
def cu : Measure Space := volume.restrict cube
lemma int_prod3 {K : Type*} [RCLike K] (f : Fin 3 → ℝ → K) : ∫ x : Space, ∏ c, f c (x c) = ∏ c, ∫ t, f c t := by
  rw [← integral_fintype_prod_volume_eq_prod, ← (EuclideanSpace.volume_preserving_symm_measurableEquiv_toLp (Fin 3)).integral_comp']; rfl
lemma prod3_int {f : Fin 3 → ℝ → ℝ} (h : ∀ c, Integrable (f c)) : Integrable fun x : Space => ∏ c, f c (x c) :=
  (PiLp.volume_preserving_ofLp (Fin 3)).integrable_comp_of_integrable (Integrable.fintype_prod h)
lemma cu_prod (f : Fin 3 → ℝ → ℂ) : ∫ x, ∏ c, f c (x c) ∂cu = ∏ c, ∫ t in (0:ℝ)..1, f c t := by
  simp_rw [intervalIntegral.integral_of_le zero_le_one, ← integral_Icc_eq_integral_Ioc, ← integral_indicator measurableSet_Icc]
  --> ⊢ ∫ (x : Space), ∏ x_1, f x_1 (x.ofLp x_1) ∂cu = ∏ x, ∫ (x_1 : ℝ), (Icc 0 1).indicator (f x) x_1 ∂volume
  rw [← int_prod3, cu, ← integral_indicator cube_m]; congr 1; ext x
  --> x : Space
  --> ⊢ cube.indicator (fun x => ∏ x_1, f x_1 (x.ofLp x_1)) x = ∏ c, (Icc 0 1).indicator (f c) (x.ofLp c)
  simp [indicator, Finset.prod_ite_zero, cube]
instance : IsProbabilityMeasure cu := by
  have := cu_prod (fun _ _ => 1)
  --> this : ∫ (x : Space), ∏ c, 1 ∂cu = ∏ c, ∫ (t : ℝ) in 0..1, 1
  simp at this; /-> this : cu.real univ = 1 -/ exact isProbabilityMeasure_iff_real.2 this
lemma ex_inner (k x : Space) : ex ⟪k, x⟫_ℝ = ∏ c, ex (k c * x c) := by
  simp [PiLp.inner_apply, Fin.sum_univ_three, Fin.prod_univ_three, ex_add, mul_comm]
def b1 (k : ℝ) : ℂ := ∫ t in (0:ℝ)..1, ex (k * t)
lemma ch_cu (k) : ch cu k = ∏ c, b1 (k c) := by simp_rw [ch, ex_inner]; /-> ⊢ ∫ (x : Space), ∏ x_1, ex (k.ofLp x_1 * x.ofLp x_1) ∂cu = ∏ x, b1 (k.ofLp x) -/ exact cu_prod fun c t => ex (k c * t)
lemma ex_der (k t : ℝ) : HasDerivAt (fun t => ex (k * t)) (2 * π * Complex.I * k * ex (k * t)) t :=
  ((((hasDerivAt_id t).const_mul k).const_mul (2 * π)).ofReal_comp.mul_const Complex.I).cexp.congr_deriv (by simp [ex]; /-> ⊢ Complex.exp (2 * ↑π * (↑k * ↑t) * Complex.I) * (2 * ↑π * ↑k * Complex.I) = 2 * ↑π * Complex.I * ↑k * Complex.exp (2 * ↑π * (↑k * ↑t) * Complex.I) -/ ring)
lemma b1_eq (k : ℝ) : 2 * π * Complex.I * k * b1 k = ex k - 1 := by
  rw [b1, ← intervalIntegral.integral_const_mul, intervalIntegral.integral_eq_sub_of_hasDerivAt (fun t _ => ex_der k t) (Continuous.intervalIntegrable (by fun_prop) _ _)]; /-> ⊢ ex (k * 1) - ex (k * 0) = ex k - 1 -/ simp
lemma b1_le (k) : ‖b1 k‖ ≤ 1 := (intervalIntegral.norm_integral_le_integral_norm zero_le_one).trans (by simp)
lemma b1_sq (k : ℝ) : k ^ 2 * ‖b1 k‖ ^ 2 = (‖ex k - 1‖ / (2 * π)) ^ 2 := by
  rw [← b1_eq]; simp [div_pow, mul_pow]; /-> ⊢ k ^ 2 * ‖b1 k‖ ^ 2 = 2 ^ 2 * π ^ 2 * k ^ 2 * ‖b1 k‖ ^ 2 / (2 ^ 2 * π ^ 2) -/ field_simp
lemma b1_bd (k) : ‖b1 k‖ ^ 2 ≤ 2 * (1 + k ^ 2)⁻¹ := by
  have : k ^ 2 * ‖b1 k‖ ^ 2 ≤ 1 := by rw [b1_sq]; grw [norm_sub_le, ← Real.two_le_pi]; /-> ⊢ ((‖ex k‖ + ‖1‖) / (2 * 2)) ^ 2 ≤ 1 -/ norm_num
  rw [le_mul_inv_iff₀ (by positivity)]; /-> ⊢ ‖b1 k‖ ^ 2 * (1 + k ^ 2) ≤ 2 -/ nlinarith [b1_le k, norm_nonneg (b1 k)]
lemma cu_int : Integrable fun k => ‖ch cu k‖ ^ 2 := by
  refine (prod3_int fun _ => integrable_inv_one_add_sq.const_mul 2).mono' (by fun_prop) (.of_forall fun k => ?_)
  --> k : Space  ⊢ ‖‖ch cu k‖ ^ 2‖ ≤ ∏ c, 2 * (1 + k.ofLp c ^ 2)⁻¹
  rw [norm_pow, norm_norm, ch_cu, norm_prod, ← Finset.prod_pow]; gcongr with c; /-> c : Fin 3;  a✝ : c ∈ Finset.univ  ⊢ ‖b1 (k.ofLp c)‖ ^ 2 ≤ 2 * (1 + k.ofLp c ^ 2)⁻¹ -/ exact b1_bd _
lemma int_scale {L : ℝ} (h : 0 < L) (f : Space → ℝ) : L ^ 3 * ∫ x, f (L • x) = ∫ x, f x := by
  rw [Measure.integral_comp_smul_of_nonneg volume f L (hR := h.le)]; simp; /-> ⊢ L ^ 3 * ((L ^ 3)⁻¹ * ∫ (x : Space), f x) = ∫ (x : Space), f x -/ field_simp
lemma cu_sub (f : Space → ℝ) {L : ℝ} (h : 0 < L) (a) : L ^ 3 * ∫ b, f (L • (a - b)) ∂cu = ∫ r, cube.indicator 1 (a - L⁻¹ • r) * f r := by
  rw [← int_scale h (fun r => _ * f r), cu, ← integral_indicator cube_m, ← integral_sub_left_eq_self _ _ a]
  --> ⊢ L ^ 3 * ∫ (x : Space), cube.indicator (fun b => f (L • (a - b))) (a - x) ∂volume = L ^ 3 * ∫ (x : Space), cube.indicator 1 (a - L⁻¹ • L • x) * f (L • x)
  simp only [inv_smul_smul₀ h.ne']; /-> ⊢ … = L ^ 3 * ∫ (x : Space), cube.indicator 1 (a - x) * f (L • x) -/ simp [indicator]
lemma cu_lim {f : Space → ℝ} (hm : Measurable f) (h : Integrable f) : Tendsto (fun L : ℝ => L ^ 3 * ∫ a, ∫ b, f (L • (a - b)) ∂cu ∂cu) atTop (𝓝 (∫ r, f r)) := by
  have bd (a r) : ‖cube.indicator 1 a * f r‖ ≤ ‖f r‖ := by by_cases h : a ∈ cube <;> simp [h]
  rw [show ∫ r, f r = ∫ _, (∫ r, f r) ∂cu by simp]
  --> ⊢ Tendsto … atTop (𝓝 (∫ (x : Space), ∫ (r : Space), f r ∂cu))
  refine Tendsto.congr (fun L => integral_const_mul _ _) ?_
  --> ⊢ Tendsto (fun L => ∫ (a : Space), L ^ 3 * ∫ (b : Space), f (L • (a - b)) ∂cu ∂cu) atTop …
  refine tendsto_integral_filter_of_dominated_convergence (fun _ => ∫ r, ‖f r‖) (.of_forall fun L => ?_) ?_ (integrable_const _) ?_
  --> L : ℝ  ⊢ AEStronglyMeasurable (fun a => L ^ 3 * ∫ (b : Space), f (L • (a - b)) ∂cu) cu
  · exact ((Measurable.stronglyMeasurable (f := fun z : Space × Space => f (L • (z.1 - z.2))) (by fun_prop)).integral_prod_right'.const_mul _).aestronglyMeasurable
  --> ⊢ ∀ᶠ (n : ℝ) in atTop, ∀ᵐ (a : Space) ∂cu, ‖n ^ 3 * ∫ (b : Space), f (n • (a - b)) ∂cu‖ ≤ ∫ (r : Space), ‖f r‖
  · filter_upwards [eventually_gt_atTop 0] with L hL; filter_upwards with a
    --> L : ℝ;  hL : 0 < L;  a : Space  ⊢ ‖L ^ 3 * ∫ (b : Space), f (L • (a - b)) ∂cu‖ ≤ ∫ (r : Space), ‖f r‖
    rw [cu_sub f hL]; /-> ⊢ ‖∫ (r : Space), cube.indicator 1 (a - L⁻¹ • r) * f r‖ ≤ ∫ (r : Space), ‖f r‖ -/ exact norm_integral_le_of_norm_le h.norm (.of_forall fun r => bd _ _)
  --> ⊢ ∀ᵐ (a : Space) ∂cu, Tendsto (fun n => n ^ 3 * ∫ (b : Space), f (n • (a - b)) ∂cu) atTop (𝓝 (∫ (r : Space), f r))
  have cv : Convex ℝ cube := fun x hx y hy a b ha hb e c => convex_Icc 0 1 (hx c) (hy c) ha hb e
  filter_upwards [ae_restrict_mem (μ := volume) cube_m, ae_restrict_of_ae (s := cube) (measure_eq_zero_iff_ae_notMem.1 (cv.addHaar_frontier volume))] with a ha hb
  --> a : Space;  ha : a ∈ cube;  hb : a ∉ frontier cube
  have hn : cube ∈ 𝓝 a := mem_interior_iff_mem_nhds.1 (by_contra fun k => hb ⟨subset_closure ha, k⟩)
  refine Tendsto.congr' ((eventually_gt_atTop 0).mono fun L hL => (cu_sub f hL a).symm) ?_
  --> ⊢ Tendsto (fun L => ∫ (r : Space), cube.indicator 1 (a - L⁻¹ • r) * f r) atTop (𝓝 (∫ (r : Space), f r))
  refine tendsto_integral_filter_of_dominated_convergence _ (.of_forall fun L => ?_) (.of_forall fun _ => .of_forall fun r => bd _ _) h.norm (.of_forall fun r => ?_)
  --> L : ℝ  ⊢ AEStronglyMeasurable (fun r => cube.indicator 1 (a - L⁻¹ • r) * f r) volume
  · exact (((measurable_one.indicator cube_m).comp (by fun_prop)).mul hm).aestronglyMeasurable
  --> r : Space  ⊢ Tendsto (fun n => cube.indicator 1 (a - n⁻¹ • r) * f r) atTop (𝓝 (f r))
  have : Tendsto (fun L : ℝ => a - L⁻¹ • r) atTop (𝓝 a) := by simpa using (tendsto_inv_atTop_zero (𝕜 := ℝ).smul_const r).const_sub a
  exact tendsto_nhds_of_eventually_eq ((this.eventually_mem hn).mono fun L h => by simp [h])
lemma int_cu : ∫ k, ‖ch cu k‖ ^ 2 = 1 := by
  have := cu_lim (ga_cont 1).measurable (ga_int one_pos)
  --> this : Tendsto (fun L => L ^ 3 * ∫ (a : Space), ∫ (b : Space), ga 1 (L • (a - b)) ∂cu ∂cu) atTop (𝓝 (∫ (r : Space), ga 1 r))
  rw [int_ga one_pos, inv_one, one_pow] at this
  --> this : Tendsto (fun L => L ^ 3 * ∫ (a : Space), ∫ (b : Space), ga 1 (L • (a - b)) ∂cu ∂cu) atTop (𝓝 1)
  refine tendsto_nhds_unique (Tendsto.congr' (f₁ := fun L : ℝ => ∫ k, ga L⁻¹ k * ‖ch cu k‖ ^ 2) ?_ ?_) this
  --> ⊢ (fun L => ∫ (k : Space), ga L⁻¹ k * ‖ch cu k‖ ^ 2) =ᶠ[atTop] fun L => L ^ 3 * ∫ (a : Space), ∫ (b : Space), ga 1 (L • (a - b)) ∂cu ∂cu
  · filter_upwards [eventually_gt_atTop 0] with L hL
    --> L : ℝ;  hL : 0 < L
    --> ⊢ ∫ (k : Space), ga L⁻¹ k * ‖ch cu k‖ ^ 2 = L ^ 3 * ∫ (a : Space), ∫ (b : Space), ga 1 (L • (a - b)) ∂cu ∂cu
    have e := ft_two cu (gh_int hL) 1
    --> e : ∫ (z : Space × Space), ft (gh L) (1 • (z.1 - z.2)) ∂cu.prod cu = ↑(∫ (k : Space), gh L k * ‖ch cu (1 • k)‖ ^ 2)
    simp only [ft_gh hL, int_ofR, Complex.ofReal_inj, one_smul] at e
    --> e : ∫ (x : Space × Space), ga L (x.1 - x.2) ∂cu.prod cu = ∫ (k : Space), gh L k * ‖ch cu k‖ ^ 2
    rw [integral_prod _ (.of_bound (by fun_prop) 1 (by simp [abs_of_pos (ga_pos _ _), ga_le]))] at e
    --> e : ∫ (x : Space), ∫ (y : Space), ga L ((x, y).1 - (x, y).2) ∂cu ∂cu = ∫ (k : Space), gh L k * ‖ch cu k‖ ^ 2
    have k (r) : ga 1 (L • r) = ga L r := by simp [ga, norm_smul, mul_pow, mul_assoc]
    simp only [k, e, gh, mul_assoc, integral_const_mul]; /-> ⊢ ∫ (k : Space), ga L⁻¹ k * ‖ch cu k‖ ^ 2 = L ^ 3 * (L⁻¹ ^ 3 * ∫ (a : Space), ga L⁻¹ a * ‖ch cu a‖ ^ 2) -/ simp [hL.ne']
  --> ⊢ Tendsto (fun L => ∫ (k : Space), ga L⁻¹ k * ‖ch cu k‖ ^ 2) atTop (𝓝 (∫ (k : Space), ‖ch cu k‖ ^ 2))
  refine tendsto_integral_filter_of_dominated_convergence _ (.of_forall fun L => by fun_prop) (.of_forall fun _ => .of_forall fun r => ?_) cu_int (.of_forall fun r => ?_)
  --> x✝ : ℝ;  r : Space  ⊢ ‖ga x✝⁻¹ r * ‖ch cu r‖ ^ 2‖ ≤ ‖ch cu r‖ ^ 2
  · simp [abs_of_pos (ga_pos _ _)]; /-> ⊢ ga x✝⁻¹ r * ‖ch cu r‖ ^ 2 ≤ ‖ch cu r‖ ^ 2 -/ grw [ga_le, one_mul]
  --> r : Space  ⊢ Tendsto (fun n => ga n⁻¹ r * ‖ch cu r‖ ^ 2) atTop (𝓝 (‖ch cu r‖ ^ 2))
  · exact ((show Continuous fun t => ga t r * ‖ch cu r‖ ^ 2 by unfold ga; fun_prop).tendsto' 0 _ (by simp [ga])).comp tendsto_inv_atTop_zero
end J
end
noncomputable section
namespace J
open MeasureTheory Filter Topology Set ComplexConjugate
open scoped Real InnerProductSpace
/-! The Coulomb energy as a functional of the pair kernel. -/
def Ln (n : ℕ) : ℝ := 6.448 * n
def rho : ℝ := 1 / 6.448 ^ 3
lemma rho_pos : 0 < rho := by norm_num [rho]
lemma Ln_pos {n} (h : 0 < n) : 0 < Ln n := by unfold Ln; positivity
lemma Ln_lim : Tendsto Ln atTop atTop := tendsto_natCast_atTop_atTop.const_mul_atTop (by norm_num)
lemma Ln_cube (n : ℕ) : (n:ℝ) ^ 3 = rho * Ln n ^ 3 := by unfold rho Ln; ring
variable {N n : ℕ} {f g : Space → ℝ}
def UU (n : ℕ) (f : Space → ℝ) (r : Space) : ℝ := n ^ 3 * ∫ b, f (r - Ln n • b) ∂cu
def CC (n : ℕ) (f : Space → ℝ) (x : Fin N → Space) : ℝ :=
  (∑ i, ∑ j ∈ Finset.Iio i, f (x i - x j)) - (∑ i, UU n f (x i)) + (n ^ 3 * ∫ a, UU n f (Ln n • a) ∂cu) / 2
def co (r : Space) : ℝ := 1 / ‖r‖
lemma box_eq (h : 0 < n) (f : Space → ℝ) : ∫ t in Icc (0 : Fin 3 → ℝ) (fun _ => n), f (∑ k, t k • edge k) = n ^ 3 * ∫ b, f (Ln n • b) ∂cu := by
  have p : (0:ℝ) < n := by simpa
  rw [cu, ← integral_indicator cube_m, ← integral_indicator measurableSet_Icc, ← (EuclideanSpace.volume_preserving_symm_measurableEquiv_toLp (Fin 3)).integral_comp', ← int_scale p]
  --> ⊢ ↑n ^ 3 * ∫ (x : Space), (Icc 0 fun x => ↑n).indicator (fun t => f (∑ k, t k • edge k)) ((MeasurableEquiv.toLp 2 (Fin 3 → ℝ)).symm (↑n • x)) = ↑n ^ 3 * ∫ (x : Space), cube.indicator (fun b => f (Ln n • b)) x ∂volume
  congr 2; ext x
  --> x : Space
  --> ⊢ (Icc 0 fun x => ↑n).indicator (fun t => f (∑ k, t k • edge k)) ((MeasurableEquiv.toLp 2 (Fin 3 → ℝ)).symm (↑n • x)) = cube.indicator (fun b => f (Ln n • b)) x
  have e : ∑ k, (n * x k) • edge k = Ln n • x := by ext c; /-> c : Fin 3  ⊢ (∑ k, (↑n * x.ofLp k) • edge k).ofLp c = (Ln n • x).ofLp c -/ fin_cases c <;> simp [Fin.sum_univ_three, edge, Ln] <;> ring
  simp [indicator, e, cube, Pi.le_def, h, forall_and]
lemma coulomb_eq (h : 0 < n) : coulomb (N := N) n = CC n co := by
  have : background n = UU n co := funext fun r => box_eq h fun b => co (r - b)
  ext x; rw [coulomb, box_eq h, this]; /-> x : Fin N → Space  ⊢ ∑ i, ∑ j < i, 1 / ‖x i - x j‖ - ∑ i, UU n co (x i) + (↑n ^ 3 * ∫ (b : Space), UU n co (Ln n • b) ∂cu) / 2 = CC n co x -/ rfl
structure Ker (f : Space → ℝ) : Prop where
  m : Measurable f
  b : ∃ (C : ℝ) (g : Space → ℝ), Integrable g ∧ ∀ r, ‖f r‖ ≤ C + ‖g r‖
lemma Ker.int (m : Measurable f) (h : Integrable f) : Ker f := ⟨m, 0, f, h, by simp⟩
lemma Ker.ft {v} (h : Integrable v) (e : ∀ r, ft v r = f r) : Ker f :=
  ⟨by simpa [Function.comp_def, e] using (Complex.continuous_re.comp (ft_cont h)).measurable, ∫ k, ‖v k‖, 0, by simp, fun r => by simpa [e] using ft_bd v r⟩
lemma Ker.add (h : Ker f) (k : Ker g) : Ker fun r => f r + g r := by
  obtain ⟨C, a, i, e⟩ := h.b; obtain ⟨D, b, j, d⟩ := k.b
  --> C : ℝ;  a : Space → ℝ;  i : Integrable a volume;  e : ∀ (r : Space), ‖f r‖ ≤ C + ‖a r‖;  D : ℝ
  --> b : Space → ℝ;  j : Integrable b volume;  d : ∀ (r : Space), ‖g r‖ ≤ D + ‖b r‖
  refine ⟨h.m.add k.m, C + D, _, i.norm.fun_add j.norm, fun r => ?_⟩
  --> r : Space  ⊢ ‖f r + g r‖ ≤ C + D + ‖‖a r‖ + ‖b r‖‖
  grw [norm_add_le, e, d, ← Real.le_norm_self (_ + _)]; /-> ⊢ C + ‖a r‖ + (D + ‖b r‖) ≤ C + D + (‖a r‖ + ‖b r‖) -/ linarith
lemma rem_int {Λ : ℝ} (h : 0 < Λ) : Integrable fun r => 1 / ‖r‖ - VL Λ r := .of_integral_ne_zero (by rw [int_rem h]; /-> ⊢ 1 / Λ ^ 2 ≠ 0 -/ positivity)
lemma VL_ker {Λ : ℝ} (h : 0 < Λ) : Ker (VL Λ) := .ft (vL_int h) (ft_vL h)
lemma co_ker : Ker co := by
  have := (VL_ker one_pos).m
  --> this : Measurable (VL 1)
  convert (VL_ker one_pos).add (.int (by fun_prop) (rem_int one_pos)) using 2; /-> x✝ : Space  ⊢ co x✝ = VL 1 x✝ + (1 / ‖x✝‖ - VL 1 x✝) -/ simp [co]
def Dens (μ : Measure Space) : Prop := ∃ c : ENNReal, c ≠ ⊤ ∧ μ ≤ c • volume
lemma Ker.one (h : Ker f) {μ} [IsFiniteMeasure μ] (d : Dens μ) (r) : Integrable (fun b => f (r - b)) μ := by
  obtain ⟨m, C, a, i, e⟩ := h; obtain ⟨c, t, l⟩ := d
  --> m : Measurable f;  C : ℝ;  a : Space → ℝ;  i : Integrable a volume
  --> e : ∀ (r : Space), ‖f r‖ ≤ C + ‖a r‖;  c : ENNReal;  t : c ≠ ⊤;  l : μ ≤ c • volume
  exact ((integrable_const C).add ((i.norm.comp_sub_left r).of_measure_le_smul t l)).mono' (Measurable.aestronglyMeasurable (by fun_prop)) (.of_forall fun _ => e _)
lemma Ker.two (h : Ker f) {μ} [IsFiniteMeasure μ] (d : Dens μ) (ν : Measure Space) [IsFiniteMeasure ν] : Integrable (fun z => f (z.1 - z.2)) (ν.prod μ) := by
  have m : AEStronglyMeasurable (fun z => f (z.1 - z.2)) (ν.prod μ) := (h.m.comp measurable_sub).aestronglyMeasurable
  refine (integrable_prod_iff m).2 ⟨.of_forall (h.one d), ?_⟩
  --> ⊢ Integrable (fun x => ∫ (y : Space), ‖f ((x, y).1 - (x, y).2)‖ ∂μ) ν
  obtain ⟨C, a, i, e⟩ := h.b; obtain ⟨c, t, l⟩ := d
  --> C : ℝ;  a : Space → ℝ;  i : Integrable a volume;  e : ∀ (r : Space), ‖f r‖ ≤ C + ‖a r‖;  c : ENNReal
  --> t : c ≠ ⊤;  l : μ ≤ c • volume
  refine .of_bound m.norm.integral_prod_right' ((∫ _, C ∂μ) + c.toReal * ∫ r, ‖a r‖) (.of_forall fun r => ?_)
  --> r : Space
  --> ⊢ ‖∫ (y : Space), ‖f ((r, y).1 - (r, y).2)‖ ∂μ‖ ≤ ∫ (x : Space), C ∂μ + c.toReal * ∫ (r : Space), ‖a r‖
  have j := (i.norm.comp_sub_left r).smul_measure t
  --> j : Integrable (fun t => ‖a (r - t)‖) (c • volume)
  refine (norm_integral_le_of_norm_le ((integrable_const C).fun_add (j.mono_measure l)) (.of_forall fun _ => by simpa using e _)).trans ?_
  --> ⊢ ∫ (x : Space), C + ‖a (r - x)‖ ∂μ ≤ ∫ (x : Space), C ∂μ + c.toReal * ∫ (r : Space), ‖a r‖
  grw [integral_add (integrable_const C) (j.mono_measure l), integral_mono_measure l (.of_forall fun _ => norm_nonneg _) j]
  --> ⊢ ∫ (a : Space), C ∂μ + ∫ (a_1 : Space), ‖a (r - a_1)‖ ∂c • volume ≤ …
  rw [integral_smul_measure, integral_sub_left_eq_self (fun r => ‖a r‖)]; /-> ⊢ ∫ (a : Space), C ∂μ + c.toReal • ∫ (x : Space), ‖a x‖ ∂volume ≤ … -/ rfl
lemma cu_dens (h : 0 < n) : Dens (cu.map (Ln n • ·)) :=
  ⟨_, ENNReal.ofReal_ne_top, (Measure.map_mono Measure.restrict_le_self (by fun_prop)).trans (Measure.map_addHaar_smul _ (Ln_pos h).ne').le⟩
lemma Ker.cu (k : Ker f) (h : 0 < n) (r) : Integrable (fun b => f (r - Ln n • b)) cu := (k.one (cu_dens h) r).comp_measurable (by fun_prop)
lemma Ker.uu (k : Ker f) (h : 0 < n) {α : Type} [MeasurableSpace α] (ν : Measure α) [IsFiniteMeasure ν] {l : α → Space} (hl : Measurable l) :
    Integrable (fun a => UU n f (l a)) ν := by
  refine (((k.two (cu_dens h) (ν.map l)).integral_prod_left.congr (.of_forall fun r => ?_)).const_mul _).comp_measurable (g := UU n f) hl
  --> r : Space
  --> ⊢ (fun x => ∫ (y : Space), f ((x, y).1 - (x, y).2) ∂Measure.map (fun x => Ln n • x) J.cu) r = ∫ (b : Space), f (r - Ln n • b) ∂J.cu
  exact integral_map (by fun_prop) (k.m.comp (by fun_prop)).aestronglyMeasurable
lemma CC_add (a : Ker f) (b : Ker g) (h : 0 < n) (x : Fin N → Space) : CC n (fun r => f r + g r) x = CC n f x + CC n g x := by
  have e (r) : UU n (fun r => f r + g r) r = UU n f r + UU n g r := by simp only [UU, integral_add (a.cu h r) (b.cu h r), mul_add]
  simp only [CC, e, Finset.sum_add_distrib]
  rw [integral_add (a.uu h _ (by fun_prop)) (b.uu h _ (by fun_prop))]; ring
lemma pair_mp {I α : Type} [Fintype I] [MeasurableSpace α] (μ : Measure α) [IsProbabilityMeasure μ] {i j : I} (h : i ≠ j) :
    MeasurePreserving (fun x : I → α => (x i, x j)) (Measure.pi fun _ => μ) (μ.prod μ) := by
  refine ⟨by fun_prop, ?_⟩
  --> ⊢ Measure.map (fun x => (x i, x j)) (Measure.pi fun x => μ) = μ.prod μ
  have := (ProbabilityTheory.iIndepFun_pi (μ := fun _ : I => μ) (X := fun _ x => x) (by fun_prop)).indepFun h
  --> this : ProbabilityTheory.IndepFun (fun ω => ω i) (fun ω => ω j) (Measure.pi fun x => μ)
  rw [(ProbabilityTheory.indepFun_iff_map_prod_eq_prod_map_map (measurable_pi_apply i).aemeasurable (measurable_pi_apply j).aemeasurable).1 this]
  --> ⊢ (Measure.map (fun f => f i) (Measure.pi fun x => μ)).prod (Measure.map (fun f => f j) (Measure.pi fun x => μ)) = μ.prod μ
  congr 1 <;> exact (measurePreserving_eval (fun _ => μ) _).map_eq
lemma Ker.pair (k : Ker f) {μ} [IsProbabilityMeasure μ] (d : Dens μ) {i j : Fin N} (h : i ≠ j) : Integrable (fun x => f (x i - x j)) (Measure.pi fun _ => μ) :=
  (pair_mp μ h).integrable_comp_of_integrable (k.two d μ)
lemma Ker.cc (k : Ker f) (h : 0 < n) {μ} [IsProbabilityMeasure μ] (d : Dens μ) : Integrable (CC (N := N) n f) (Measure.pi fun _ => μ) :=
  ((integrable_finset_sum _ fun _ _ => integrable_finset_sum _ fun _ hj => k.pair d (Finset.mem_Iio.1 hj).ne').sub
    (integrable_finset_sum _ fun _ _ => k.uu h _ (by fun_prop))).add (integrable_const _)
lemma Ker.psi (k : Ker f) (h : 0 < n) {ψ : (Fin N → Space) → ℝ} (c : Continuous ψ) (s : HasCompactSupport ψ) : Integrable fun x => CC n f x * ψ x ^ 2 := by
  obtain ⟨R, R0, hR⟩ := s.isBounded.subset_ball_lt 0 0
  --> R : ℝ;  R0 : 0 < R;  hR : tsupport ψ ⊆ Metric.ball 0 R
  have p := (Metric.measure_ball_pos volume (0:Space) R0).ne'
  --> p : volume (Metric.ball 0 R) ≠ 0
  have q := (measure_ball_lt_top (μ := volume) (x := (0:Space)) (r := R)).ne
  --> q : volume (Metric.ball 0 R) ≠ ⊤
  have := ProbabilityTheory.cond_isProbabilityMeasure_of_finite p q
  --> this : IsProbabilityMeasure volume[|Metric.ball 0 R]
  have i := (k.cc (N := N) h (μ := ProbabilityTheory.cond volume (Metric.ball 0 R)) ⟨_, ENNReal.inv_ne_top.2 p, by unfold ProbabilityTheory.cond; gcongr; exact Measure.restrict_le_self⟩).smul_measure (ENNReal.pow_ne_top (n := N) q)
  --> i : Integrable (CC n f) (volume (Metric.ball 0 R) ^ N • Measure.pi fun x => volume[|Metric.ball 0 R])
  rw [← integrableOn_iff_integrable_of_support_subset (s := tsupport ψ) (fun x hx => subset_tsupport _ (by simp at hx; /-> x : Fin N → Space;  hx : ¬CC n f x = 0 ∧ ¬ψ x = 0  ⊢ x ∈ Function.support ψ -/ exact hx.2))]
  --> ⊢ IntegrableOn (fun x => CC n f x * ψ x ^ 2) (tsupport ψ) volume
  refine IntegrableOn.mul_continuousOn (IntegrableOn.mono_set ?_ hR) (by fun_prop) s
  --> ⊢ IntegrableOn (CC n f) (Metric.ball 0 R) volume
  rw [IntegrableOn, ball_pi _ R0, volume_pi, Measure.restrict_pi_pi]
  --> ⊢ Integrable (CC n f) (Measure.pi fun i => volume.restrict (Metric.ball (0 i) R))
  refine i.mono_measure (Measure.pi_eq fun s hs => ?_).le
  --> s : Fin N → Set Space;  hs : ∀ (i : Fin N), MeasurableSet (s i)
  --> ⊢ (volume (Metric.ball 0 R) ^ N • Measure.pi fun x => volume[|Metric.ball 0 R]) (univ.pi s) = ∏ i, (volume.restrict (Metric.ball (0 i) R)) (s i)
  simp only [Measure.smul_apply, Measure.pi_pi]
  --> ⊢ volume (Metric.ball 0 R) ^ N • ∏ i, volume[s i | Metric.ball 0 R] = …
  simp only [ProbabilityTheory.cond, Measure.smul_apply, smul_eq_mul, Finset.prod_mul_distrib, Fin.prod_const, ← mul_assoc, ← mul_pow, ENNReal.mul_inv_cancel p q, one_pow, one_mul, Pi.zero_apply]
lemma UU_nn (f0 : 0 ≤ᵐ[volume] f) (h : 0 < n) (r) : 0 ≤ UU n f r := by
  rw [UU, Ln_cube, mul_assoc, ← smul_inv_smul₀ (Ln_pos h).ne' r]; simp only [← smul_sub, cu_sub f (Ln_pos h)]
  --> ⊢ 0 ≤ rho * ∫ (r_1 : Space), cube.indicator 1 ((Ln n)⁻¹ • (r - r_1)) * f r_1
  exact mul_nonneg rho_pos.le (integral_nonneg_of_ae (f0.mono fun r h => mul_nonneg (indicator_nonneg (by simp) _) h))
lemma UU_le (i : Integrable f) (f0 : 0 ≤ᵐ[volume] f) (h : 0 < n) (r) : UU n f r ≤ rho * ∫ r, f r := by
  rw [UU, Ln_cube, mul_assoc, ← smul_inv_smul₀ (Ln_pos h).ne' r]; simp only [← smul_sub, cu_sub f (Ln_pos h)]
  --> ⊢ rho * ∫ (r_1 : Space), cube.indicator 1 ((Ln n)⁻¹ • (r - r_1)) * f r_1 ≤ rho * ∫ (r : Space), f r
  exact mul_le_mul_of_nonneg_left (integral_mono_of_nonneg (f0.mono fun r h => mul_nonneg (indicator_nonneg (by simp) _) h) i
    (f0.mono fun r h => mul_le_of_le_one_left h (indicator_le_self' (f := 1) (by simp) _))) rho_pos.le
lemma CC_pos (m : Measurable f) (i : Integrable f) (f0 : ∀ r ≠ 0, 0 ≤ f r) {ε : ℝ} (hε : 0 < ε) :
    ∀ᶠ n : ℕ in atTop, ∀ᵐ x : Fin (n ^ 3) → Space, -(n ^ 3 * rho / 2 * ((∫ r, f r) + ε)) ≤ CC n f x := by
  filter_upwards [eventually_gt_atTop 0, (cu_lim m i).comp Ln_lim |>.eventually_const_lt (sub_lt_self _ hε)] with n h l
  --> n : ℕ;  h : 0 < n
  --> l : (∫ (r : Space), f r) - ε < ((fun L => L ^ 3 * ∫ (a : Space), ∫ (b : Space), f (L • (a - b)) ∂cu ∂cu) ∘ Ln) n
  have : ∀ᵐ x : Fin (n ^ 3) → Space, ∀ i j, j < i → x i - x j ≠ 0 := by
    simp only [eventually_all]; intro i j k
    --> i j : Fin (n ^ 3);  k : j < i  ⊢ ∀ᵐ (x : Fin (n ^ 3) → Space), x i - x j ≠ 0
    refine measure_eq_zero_iff_ae_notMem.1 (Measure.addHaar_submodule volume (LinearMap.ker (LinearMap.proj (R := ℝ) (φ := fun _ => Space) i - LinearMap.proj j)) fun e => ?_)
    --> e : (LinearMap.proj i - LinearMap.proj j).ker = ⊤  ⊢ False
    obtain ⟨v, hv⟩ := exists_ne (0:Space)
    --> v : Space;  hv : v ≠ 0
    simpa [k.ne, hv] using Submodule.eq_top_iff'.1 e (Pi.single i v)
  filter_upwards [this] with x hx
  --> x : Fin (n ^ 3) → Space;  hx : ∀ (i j : Fin (n ^ 3)), j < i → x i - x j ≠ 0
  have h1 : 0 ≤ ∑ i, ∑ j ∈ Finset.Iio i, f (x i - x j) := Finset.sum_nonneg fun i _ => Finset.sum_nonneg fun j k => f0 _ (hx i j (by simpa using k))
  have h2 := Finset.sum_le_card_nsmul .univ _ _ fun j _ => UU_le i ((volume.ae_ne 0).mono f0) h (x j)
  --> h2 : ∑ j, UU n f (x j) ≤ Finset.univ.card • (rho * ∫ (r : Space), f r)
  have h3 := mul_le_mul_of_nonneg_left l.le (show 0 ≤ n ^ 3 * rho by unfold rho; /-> ⊢ 0 ≤ ↑n ^ 3 * (1 / 6.448 ^ 3) -/ positivity)
  --> h3 : ↑n ^ 3 * rho * ((∫ (r : Space), f r) - ε) ≤ ↑n ^ 3 * rho * ((fun L => L ^ 3 * ∫ (a : Space), ∫ (b : Space), f (L • (a - b)) ∂cu ∂cu) ∘ Ln) n
  have h4 : ∫ a, UU n f (Ln n • a) ∂cu = rho * Ln n ^ 3 * ∫ a, ∫ b, f (Ln n • (a - b)) ∂cu ∂cu := by simp only [UU, integral_const_mul, smul_sub, Ln_cube]
  simp at h2 h3; rw [CC, h4]; /-> h3 : … ≤ ↑n ^ 3 * rho * (Ln n ^ 3 * ∫ (a : Space), ∫ (b : Space), f (Ln n • (a - b)) ∂cu ∂cu);  h2 : ∑ j, UU n f (x j) ≤ ↑n ^ 3 * (rho * ∫ (r : Space), f r)  ⊢ … ≤ ∑ i, ∑ j < i, f (x i - x j) - ∑ i, UU n f (x i) + ↑n ^ 3 * (rho * Ln n ^ 3 * ∫ (a : Space), ∫ (b : Space), f (Ln n • (a - b)) ∂cu ∂cu) / 2 -/ linarith
lemma sum_sym (F : Fin N → Fin N → ℝ) (h : ∀ i j, F i j = F j i) : ∑ i, ∑ j, F i j = 2 * (∑ i, ∑ j ∈ Finset.Iio i, F i j) + ∑ i, F i i := by
  simp only [← Finset.filter_gt_eq_Iio, Finset.sum_filter, two_mul]; symm
  nth_rw 1 [Finset.sum_comm]; simp only [← Finset.sum_add_distrib]; congr 1; ext i
  rw [← Fintype.sum_ite_eq i (F i), ← Finset.sum_add_distrib]; congr 1; ext j; grind
def be (n : ℕ) (q : Space) : ℂ := (n ^ 3 : ℝ) * ch cu (Ln n • q)
@[fun_prop] lemma be_cont (n) : Continuous (be n) := by unfold be; /-> ⊢ Continuous fun q => ↑(↑n ^ 3) * ch cu (Ln n • q) -/ fun_prop
lemma be_bd (n q) : ‖be n q‖ ≤ n ^ 3 := by grw [be, norm_mul, ch_bd]; /-> ⊢ ‖↑(↑n ^ 3)‖ * 1 ≤ ↑n ^ 3 -/ simp
def del (n : ℕ) (x : Fin N → Space) (q : Space) : ℂ := ∑ i, ex ⟪q, x i⟫_ℝ - be n q
lemma del_bd (x : Fin N → Space) (q) : ‖‖del n x q‖ ^ 2‖ ≤ (N + n ^ 3) ^ 2 := by
  grw [norm_pow, norm_norm, del, norm_sub_le, norm_sum_le, be_bd]; /-> ⊢ (∑ i, ‖ex ⟪q, x i⟫_ℝ‖ + ↑n ^ 3) ^ 2 ≤ (↑N + ↑n ^ 3) ^ 2 -/ simp
def PV (n : ℕ) (v : Space → ℝ) (x : Fin N → Space) := ∫ q, v q * ‖del n x q‖ ^ 2
lemma UU_ft {v} (h : Integrable v) (e : ∀ r, ft v r = f r) (r) : UU n f r = ∫ q, v q * conj (be n q) * ex ⟪q, r⟫_ℝ := by
  simp only [UU, Complex.ofReal_mul, ← int_ofR, ← e]
  --> ⊢ ↑(↑n ^ 3) * ∫ (x : Space), ft v (r - Ln n • x) ∂cu = …
  rw [ft_int _ h (by fun_prop), ← integral_const_mul]; congr 1; ext q
  --> q : Space  ⊢ ↑(↑n ^ 3) * (↑(v q) * ∫ (x : Space), ex ⟪q, r - Ln n • x⟫_ℝ ∂cu) = …
  simp [be, ch, inner_sub_right, ex_sub, integral_const_mul, integral_conj, inner_smul_left, inner_smul_right]; /-> ⊢ ↑n ^ 3 * (↑(v q) * (ex ⟪q, r⟫_ℝ * (starRingEnd ℂ) (∫ (x : Space), ex (Ln n * ⟪q, x⟫_ℝ) ∂cu))) = ↑(v q) * (↑n ^ 3 * (starRingEnd ℂ) (∫ (x : Space), ex (Ln n * ⟪q, x⟫_ℝ) ∂cu)) * ex ⟪q, r⟫_ℝ -/ ring
lemma vbe_int {v : Space → ℝ} (h : Integrable v) (n) : Integrable fun q => v q * conj (be n q) :=
  h.ofReal.mul_bdd (Continuous.aestronglyMeasurable (by fun_prop)) (.of_forall fun q => (Complex.norm_conj _).trans_le (be_bd n q))
lemma PV_eq {v} (h : Integrable v) (e : ∀ r, ft v r = f r) (x : Fin N → Space) : PV n v x = 2 * CC n f x + N * f 0 := by
  have s := sum_sym (fun i j => f (x i - x j)) fun i j => by
    --> i j : Fin N  ⊢ f (x i - x j) = f (x j - x i)
    rw [← Complex.ofReal_inj, ← Complex.conj_ofReal, ← e, ← e, ← neg_sub (x i)]
    --> ⊢ (starRingEnd ℂ) (ft v (x i - x j)) = ft v (-(x i - x j))
    simp only [ft, ← integral_conj, inner_neg_right, ex_neg, map_mul, Complex.conj_ofReal]
  --> s : ∑ i, ∑ j, f (x i - x j) = 2 * ∑ i, ∑ j < i, f (x i - x j) + ∑ i, f (x i - x i)
  have i1 (r : Space) : Integrable fun q => v q * ex ⟪q, r⟫_ℝ := int_ex h.ofReal (by fun_prop)
  have i2 (r : Space) : Integrable fun q => v q * conj (be n q) * ex ⟪q, r⟫_ℝ := int_ex (vbe_int h n) (by fun_prop)
  have i3 : Integrable fun q => v q * conj (be n q) * be n q := (vbe_int h n).mul_bdd (by fun_prop) (.of_forall (be_bd n))
  have e3 : ∫ q, v q * conj (be n q) * be n q = (n ^ 3 * ∫ a, UU n f (Ln n • a) ∂cu : ℝ) := by
    simp only [Complex.ofReal_mul, ← int_ofR, UU_ft h e]
    --> ⊢ … = ↑(↑n ^ 3) * ∫ (x : Space), ∫ (q : Space), ↑(v q) * (starRingEnd ℂ) (be n q) * ex ⟪q, Ln n • x⟫_ℝ ∂cu
    rw [integral_integral_swap (by exact int_ex ((vbe_int h n).comp_snd _) (by fun_prop)), ← integral_const_mul]; congr 1; ext q
    --> q : Space  ⊢ … = ↑(↑n ^ 3) * ∫ (x : Space), … ∂cu
    simp [be, ch, integral_const_mul, inner_smul_left, inner_smul_right]; /-> ⊢ ↑(v q) * (↑n ^ 3 * (starRingEnd ℂ) (∫ (x : Space), ex (Ln n * ⟪q, x⟫_ℝ) ∂cu)) * (↑n ^ 3 * ∫ (x : Space), ex (Ln n * ⟪q, x⟫_ℝ) ∂cu) = ↑n ^ 3 * (↑(v q) * (↑n ^ 3 * (starRingEnd ℂ) (∫ (x : Space), ex (Ln n * ⟪q, x⟫_ℝ) ∂cu)) * ∫ (x : Space), ex (Ln n * ⟪q, x⟫_ℝ) ∂cu) -/ ring
  have j1 (i) := integrable_finset_sum .univ fun j _ => i1 (x i - x j)
  --> j1 : ∀ (i : Fin N), Integrable (fun a => ∑ i_1, ↑(v a) * ex ⟪a, x i - x i_1⟫_ℝ) volume
  have j2 (i) := (j1 i).sub' ((i2 (x i)).const_mul 2)
  --> j2 : ∀ (i : Fin N), Integrable (fun a => ∑ i_1, ↑(v a) * ex ⟪a, x i - x i_1⟫_ℝ - 2 * (↑(v a) * (starRingEnd ℂ) (be n a) * ex ⟪a, x i⟫_ℝ)) volume
  have j3 := integrable_finset_sum .univ fun i _ => j2 i
  --> j3 : Integrable (fun a => ∑ i, (∑ i_1, ↑(v a) * ex ⟪a, x i - x i_1⟫_ℝ - 2 * (↑(v a) * (starRingEnd ℂ) (be n a) * ex ⟪a, x i⟫_ℝ))) volume
  have := int_re (j3.fun_add i3)
  --> this : (∫ (x_1 : Space), ∑ i, (∑ i_1, ↑(v x_1) * ex ⟪x_1, x i - x i_1⟫_ℝ - 2 * (↑(v x_1) * (starRingEnd ℂ) (be n x_1) * ex ⟪x_1, x i⟫_ℝ)) + ↑(v x_1) * (starRingEnd ℂ) (be n x_1) * be n x_1).re = ∫ (x_1 : Space), (∑ i, (∑ i_1, ↑(v x_1) * ex ⟪x_1, x i - x i_1⟫_ℝ - 2 * (↑(v x_1) * (starRingEnd ℂ) (be n x_1) * ex ⟪x_1, x i⟫_ℝ)) + ↑(v x_1) * (starRingEnd ℂ) (be n x_1) * be n x_1).re
  rw [integral_add j3 i3, integral_finset_sum _ fun i _ => j2 i, e3] at this
  --> this : ((∑ i, ∫ (a : Space), ∑ i_1, ↑(v a) * ex ⟪a, x i - x i_1⟫_ℝ - 2 * (↑(v a) * (starRingEnd ℂ) (be n a) * ex ⟪a, x i⟫_ℝ)) + ↑(↑n ^ 3 * ∫ (a : Space), UU n f (Ln n • a) ∂cu)).re = …
  simp only [Pi.sub_apply, integral_sub (j1 _) ((i2 _).const_mul 2), integral_finset_sum _ fun _ _ => i1 _, integral_const_mul, ← UU_ft h e, ← ft.eq_1, e] at this
  --> this : (∑ x_1, (∑ x_2, ↑(f (x x_1 - x x_2)) - 2 * ↑(UU n f (x x_1))) + …).re = …
  refine Eq.trans ?_ (this.symm.trans ?_)
  --> ⊢ PV n v x = ∫ (x_1 : Space), (∑ i, (∑ i_1, ↑(v x_1) * ex ⟪x_1, x i - x i_1⟫_ℝ - 2 * (↑(v x_1) * (starRingEnd ℂ) (be n x_1) * ex ⟪x_1, x i⟫_ℝ)) + ↑(v x_1) * (starRingEnd ℂ) (be n x_1) * be n x_1).re
  · unfold PV; congr 1; ext q
    --> q : Space
    --> ⊢ v q * ‖del n x q‖ ^ 2 = (∑ i, (∑ i_1, ↑(v q) * ex ⟪q, x i - x i_1⟫_ℝ - 2 * (↑(v q) * (starRingEnd ℂ) (be n q) * ex ⟪q, x i⟫_ℝ)) + ↑(v q) * (starRingEnd ℂ) (be n q) * be n q).re
    simp only [inner_sub_right, ex_sub, Finset.sum_sub_distrib, ← Finset.mul_sum, ← Finset.sum_mul, ← map_sum, del]
    --> ⊢ v q * ‖∑ i, ex ⟪q, x i⟫_ℝ - be n q‖ ^ 2 = (↑(v q) * ((∑ x_1, ex ⟪q, x x_1⟫_ℝ) * (starRingEnd ℂ) (∑ x_1, ex ⟪q, x x_1⟫_ℝ)) - 2 * (↑(v q) * (starRingEnd ℂ) (be n q) * ∑ i, ex ⟪q, x i⟫_ℝ) + …).re
    generalize ∑ i, ex ⟪q, x i⟫_ℝ = z
    --> z : ℂ
    --> ⊢ v q * ‖z - be n q‖ ^ 2 = (↑(v q) * (z * (starRingEnd ℂ) z) - 2 * (↑(v q) * (starRingEnd ℂ) (be n q) * z) + …).re
    simp [Complex.sq_norm, Complex.normSq_apply]; /-> ⊢ v q * ((z.re - (be n q).re) * (z.re - (be n q).re) + (z.im - (be n q).im) * (z.im - (be n q).im)) = v q * (z.re * z.re + z.im * z.im) - 2 * (v q * (be n q).re * z.re + v q * (be n q).im * z.im) + (v q * (be n q).re * (be n q).re + v q * (be n q).im * (be n q).im) -/ ring
  --> ⊢ (∑ x_1, (∑ x_2, ↑(f (x x_1 - x x_2)) - 2 * ↑(UU n f (x x_1))) + ↑(↑n ^ 3 * ∫ (a : Space), UU n f (Ln n • a) ∂cu)).re = 2 * CC n f x + ↑N * f 0
  · simp [s, CC, ← Finset.mul_sum, pow_succ]; /-> ⊢ 2 * ∑ i, ∑ j < i, f (x i - x j) + ↑N * f 0 - 2 * ∑ x_1, UU n f (x x_1) + ↑n * ↑n * ↑n * … = 2 * (∑ i, ∑ j < i, f (x i - x j) - ∑ x_1, UU n f (x x_1) + (↑n * ↑n * ↑n * ∫ (a : Space), UU n f (Ln n • a) ∂cu) / 2) + ↑N * f 0 -/ ring
lemma PV_dbl (h : 0 < n) (x : Fin (n ^ 3) → Space) : PV n (gh 2) x ≤ PV n (gh 16⁻¹) x + 50 * n ^ 3 := by
  have p : (0:ℝ) < 16⁻¹ := by norm_num
  have z (t) : 0 ≤ᵐ[volume] ga t := .of_forall fun r => (ga_pos t r).le
  have m (r) : ga 2 r ≤ ga 16⁻¹ r := by unfold ga; gcongr; /-> ⊢ 16⁻¹ ≤ 2 -/ norm_num
  have i1 : 0 ≤ ∫ a, UU n (ga 16⁻¹) (Ln n • a) ∂cu := integral_nonneg fun _ => UU_nn (z _) h _
  have i2 : ∫ a, UU n (ga 2) (Ln n • a) ∂cu ≤ _ := integral_mono_of_nonneg (.of_forall fun _ => UU_nn (z _) h _) (integrable_const _) (.of_forall fun _ => UU_le (ga_int two_pos) (z _) h _)
  --> i2 : ∫ (a : Space), UU n (ga 2) (Ln n • a) ∂cu ≤ ∫ (a : Space), rho * ∫ (r : Space), ga 2 r ∂cu
  rw [PV_eq (gh_int p) (ft_gh p), PV_eq (gh_int two_pos) (ft_gh two_pos), CC, CC]
  --> ⊢ 2 * (∑ i, ∑ j < i, ga 2 (x i - x j) - ∑ i, UU n (ga 2) (x i) + (↑n ^ 3 * ∫ (a : Space), UU n (ga 2) (Ln n • a) ∂cu) / 2) + ↑(n ^ 3) * ga 2 0 ≤ 2 * (∑ i, ∑ j < i, ga 16⁻¹ (x i - x j) - ∑ i, UU n (ga 16⁻¹) (x i) + (↑n ^ 3 * ∫ (a : Space), UU n (ga 16⁻¹) (Ln n • a) ∂cu) / 2) + ↑(n ^ 3) * ga 16⁻¹ 0 + 50 * ↑n ^ 3
  grw [← i1, i2, Finset.sum_le_sum fun i _ => Finset.sum_le_sum fun j _ => m (x i - x j), m 0, ← Finset.sum_nonneg fun i _ => UU_nn (z 2) h (x i), Finset.sum_le_sum fun i _ => UU_le (ga_int p) (z _) h (x i)]
  --> ⊢ 2 * (∑ i, ∑ i_1 < i, ga 16⁻¹ (x i - x i_1) - 0 + (↑n ^ 3 * ∫ (a : Space), rho * ∫ (r : Space), ga 2 r ∂cu) / 2) + ↑(n ^ 3) * ga 16⁻¹ 0 ≤ 2 * ((∑ i, ∑ j < i, ga 16⁻¹ (x i - x j) - ∑ i, rho * ∫ (r : Space), ga 16⁻¹ r) + ↑n ^ 3 * 0 / 2) + ↑(n ^ 3) * ga 16⁻¹ 0 + 50 * ↑n ^ 3
  rw [int_ga p, int_ga two_pos]; norm_num [rho]; /-> ⊢ 2 * (∑ x_1, ∑ x_2 < x_1, ga (1 / 16) (x x_1 - x x_2) + ↑n ^ 3 * (1953125 / 4188852928) / 2) + ↑n ^ 3 * ga (1 / 16) 0 ≤ 2 * (∑ x_1, ∑ x_2 < x_1, ga (1 / 16) (x x_1 - x x_2) - ↑n ^ 3 * (1000000000 / 65450827)) + ↑n ^ 3 * ga (1 / 16) 0 + 50 * ↑n ^ 3 -/ linarith [show (0:ℝ) ≤ n ^ 3 by positivity]
lemma be_int (h : 0 < n) : Integrable fun q => ‖be n q‖ ^ 2 := by
  simp only [be, norm_mul, mul_pow]; /-> ⊢ Integrable (fun q => ‖↑(↑n ^ 3)‖ ^ 2 * ‖ch cu (Ln n • q)‖ ^ 2) volume -/ exact (cu_int.comp_smul (Ln_pos h).ne').const_mul _
lemma be_scale (h : 0 < n) (g : Space → ℝ) : ∫ q, g q * ‖be n q‖ ^ 2 = n ^ 3 * rho * ∫ q, g ((Ln n)⁻¹ • q) * ‖ch cu q‖ ^ 2 := by
  symm; rw [← int_scale (Ln_pos h)]; simp only [inv_smul_smul₀ (Ln_pos h).ne', ← integral_const_mul]; congr 1; ext q
  --> q : Space  ⊢ ↑n ^ 3 * rho * (Ln n ^ 3 * (g q * ‖ch cu (Ln n • q)‖ ^ 2)) = g q * ‖be n q‖ ^ 2
  simp [be]; rw [Ln_cube]; /-> ⊢ rho * Ln n ^ 3 * rho * … = g q * (rho * Ln n ^ 3 * ‖ch cu (Ln n • q)‖) ^ 2 -/ ring
lemma conc (m : Measurable g) {C} (b : ∀ q, ‖g q‖ ≤ C) (c : ContinuousAt g 0) {t} (ht : g 0 < t) :
    ∀ᶠ n : ℕ in atTop, ∫ q, g q * ‖be n q‖ ^ 2 ≤ n ^ 3 * rho * t := by
  have : Tendsto (fun L : ℝ => ∫ q, g (L⁻¹ • q) * ‖ch cu q‖ ^ 2) atTop (𝓝 (∫ q, g 0 * ‖ch cu q‖ ^ 2)) := by
    refine tendsto_integral_filter_of_dominated_convergence _ (.of_forall fun L => Measurable.aestronglyMeasurable (by fun_prop)) (.of_forall fun _ => .of_forall fun r => ?_) (cu_int.const_mul C) (.of_forall fun r => ?_)
    --> r : Space  ⊢ ‖g (x✝⁻¹ • r) * ‖ch cu r‖ ^ 2‖ ≤ C * ‖ch cu r‖ ^ 2
    · grw [norm_mul, b]; /-> ⊢ C * ‖‖ch cu r‖ ^ 2‖ ≤ C * ‖ch cu r‖ ^ 2 -/ simp
    --> r : Space  ⊢ Tendsto (fun n => g (n⁻¹ • r) * ‖ch cu r‖ ^ 2) atTop (𝓝 (g 0 * ‖ch cu r‖ ^ 2))
    · exact (c.tendsto.comp (by simpa using tendsto_inv_atTop_zero (𝕜 := ℝ).smul_const r)).mul_const _
  rw [integral_const_mul, int_cu, mul_one] at this
  --> this : Tendsto (fun L => ∫ (q : Space), g (L⁻¹ • q) * ‖ch cu q‖ ^ 2) atTop (𝓝 (g 0))
  filter_upwards [eventually_gt_atTop 0, (this.comp Ln_lim).eventually_le_const ht] with n h l
  --> n : ℕ;  h : 0 < n;  l : ((fun L => ∫ (q : Space), g (L⁻¹ • q) * ‖ch cu q‖ ^ 2) ∘ Ln) n ≤ t
  have := rho_pos
  --> this : 0 < rho
  rw [be_scale h]; gcongr; /-> ⊢ ∫ (q : Space), g ((Ln n)⁻¹ • q) * ‖ch cu q‖ ^ 2 ≤ t -/ exact l
end J
end
noncomputable section
namespace J
open MeasureTheory Filter Topology Set ComplexConjugate
open scoped Real InnerProductSpace
/-! Momentum-space wave functions with bounded support, and one-body operators. -/
def E (N : ℕ) : Type := PiLp 2 fun _ : Fin N => Space
variable {N : ℕ}
instance : NormedAddCommGroup (E N) := PiLp.normedAddCommGroup 2 _
instance : InnerProductSpace ℝ (E N) := PiLp.innerProductSpace fun _ : Fin N => Space
def toP : E N ≃ₗ[ℝ] (Fin N → Space) := WithLp.linearEquiv 2 ℝ _
instance : FiniteDimensional ℝ (E N) := toP.symm.finiteDimensional
instance : MeasurableSpace (E N) := borel _
instance : BorelSpace (E N) := ⟨rfl⟩
instance : ProperSpace (E N) := inferInstance
instance : SecondCountableTopology (E N) := inferInstance
def io (i : Fin N) : Space →ₗ[ℝ] E N := toP.symm.toLinearMap ∘ₗ LinearMap.single ℝ (fun _ => Space) i
@[simp] lemma io_ap (i j : Fin N) (k) : toP (io i k) j = if j = i then k else 0 := by simp [io, Pi.single_apply]
@[fun_prop] lemma io_cont (i : Fin N) : Continuous fun k => io i k := LinearMap.continuous_of_finiteDimensional _
@[fun_prop] lemma io_lb (i : Fin N) : LB fun k => io i k := .cont (io_cont i)
def pr (i : Fin N) (p : E N) : Space := toP p i
lemma pr_le (p : E N) (i) : ‖pr i p‖ ≤ ‖p‖ := PiLp.norm_apply_le (p := 2) (β := fun _ => Space) p i
lemma E_nsq (p : E N) : ‖p‖ ^ 2 = ∑ i, ‖pr i p‖ ^ 2 := PiLp.norm_sq_eq_of_L2 (fun _ => Space) p
lemma E_inn (p q : E N) : ⟪p, q⟫_ℝ = ∑ i, ⟪pr i p, pr i q⟫_ℝ := rfl
@[simp] lemma pr_io (i j : Fin N) (k) : pr j (io i k) = if j = i then k else 0 := io_ap ..
@[simp] lemma pr_add (i : Fin N) (p q) : pr i (p + q) = pr i p + pr i q := rfl
@[simp] lemma pr_sub (i : Fin N) (p q) : pr i (p - q) = pr i p - pr i q := rfl
@[simp] lemma pr_neg (i : Fin N) (p) : pr i (-p) = -pr i p := rfl
lemma pr_ext {p q : E N} (h : ∀ i, pr i p = pr i q) : p = q := toP.injective (funext h)
@[fun_prop] lemma pr_cont (i : Fin N) : Continuous (pr i) := (LinearMap.proj i ∘ₗ (toP (N := N)).toLinearMap).continuous_of_finiteDimensional
@[fun_prop] lemma pr_lb (i : Fin N) : LB (pr i) := .cont (pr_cont i)
lemma io_inner (i : Fin N) (k x) : ⟪io i k, x⟫_ℝ = ⟪k, pr i x⟫_ℝ := by
  rw [E_inn, Finset.sum_eq_single i] <;> simp +contextual
def Nice (N) : Submodule ℂ (E N → ℂ) where
  carrier := {f | BS f}
  add_mem' := BS.add
  zero_mem' := BS.zero
  smul_mem' c _ h := BS.lmul h (.const c)
def H (N : ℕ) : Type := Nice N
instance : AddCommGroup (H N) := inferInstanceAs (AddCommGroup (Nice N))
instance : Module ℂ (H N) := inferInstanceAs (Module ℂ (Nice N))
def H.f (a : H N) (p : E N) : ℂ := a.1 p
def H.mk (f : E N → ℂ) (h : BS f) : H N := ⟨f, h⟩
@[simp] lemma H.mk_f (f : E N → ℂ) (h p) : (H.mk f h).f p = f p := rfl
lemma H.bs (a : H N) : BS a.f := a.2
@[fun_prop] lemma H.lb (a : H N) : LB a.f := a.bs.l
@[ext] lemma H.ext {a b : H N} (h : ∀ p, a.f p = b.f p) : a = b := Subtype.ext (funext h)
@[simp] lemma H.add_f (a b : H N) (p) : (a + b).f p = a.f p + b.f p := rfl
@[simp] lemma H.sub_f (a b : H N) (p) : (a - b).f p = a.f p - b.f p := rfl
@[simp] lemma H.neg_f (a : H N) (p) : (-a).f p = -a.f p := rfl
@[simp] lemma H.zero_f (p) : (0 : H N).f p = 0 := rfl
@[simp] lemma H.smul_f (c : ℂ) (a : H N) (p) : (c • a).f p = c * a.f p := rfl
@[simp] lemma H.sum_f {I : Type} (s : Finset I) (a : I → H N) (p) : (∑ i ∈ s, a i).f p = ∑ i ∈ s, (a i).f p :=
  map_sum (AddMonoidHom.mk' (fun a : H N => a.f p) fun _ _ => rfl) _ _
lemma H.mem (a : H N) : MemLp a.f 2 := (memLp_two_iff_integrable_sq_norm a.lb.m.aestronglyMeasurable).2 (BS.int (a.bs.of (by fun_prop)))
abbrev L2 (N) := Lp ℂ 2 (volume : Measure (E N))
def toL : H N →ₗ[ℂ] L2 N where
  toFun a := a.mem.toLp _
  map_add' _ _ := rfl
  map_smul' _ _ := rfl
lemma toL_ae (a : H N) : toL a =ᵐ[volume] a.f := a.mem.coeFn_toLp
instance : SeminormedAddCommGroup (H N) := .induced _ _ (toL (N := N))
instance : InnerProductSpace ℂ (H N) := .induced (toL (N := N))
lemma H.inn (a b : H N) : ⟪a, b⟫_ℂ = ∫ p, conj (a.f p) * b.f p := by
  refine integral_congr_ae ?_
  --> ⊢ (fun a_1 => ⟪↑↑(toL a) a_1, ↑↑(toL b) a_1⟫_ℂ) =ᵐ[volume] fun p => (starRingEnd ℂ) (a.f p) * b.f p
  filter_upwards [toL_ae a, toL_ae b] with p h k
  --> p : E N;  h : ↑↑(toL a) p = a.f p;  k : ↑↑(toL b) p = b.f p
  --> ⊢ ⟪↑↑(toL a) p, ↑↑(toL b) p⟫_ℂ = (starRingEnd ℂ) (a.f p) * b.f p
  simp [h, k, mul_comm]
def ri (a b : H N) : ℝ := (⟪a, b⟫_ℂ).re
lemma ri_self (a : H N) : ri a a = ‖a‖ ^ 2 := inner_self_eq_norm_sq (𝕜 := ℂ) a
lemma ri_comm (a b : H N) : ri a b = ri b a := inner_re_symm (𝕜 := ℂ) a b
lemma ri_le (a b : H N) : |ri a b| ≤ ‖a‖ * ‖b‖ := (Complex.abs_re_le_norm _).trans (norm_inner_le_norm _ _)
@[simp] lemma ri_add (a b c : H N) : ri a (b + c) = ri a b + ri a c := by simp [ri, inner_add_right]
@[simp] lemma add_ri (a b c : H N) : ri (b + c) a = ri b a + ri c a := by simp [ri, inner_add_left]
@[simp] lemma ri_sub (a b c : H N) : ri a (b - c) = ri a b - ri a c := by simp [ri, inner_sub_right]
@[simp] lemma sub_ri (a b c : H N) : ri (b - c) a = ri b a - ri c a := by simp [ri, inner_sub_left]
@[simp] lemma ri_neg (a b : H N) : ri a (-b) = -ri a b := by simp [ri]
@[simp] lemma neg_ri (a b : H N) : ri (-a) b = -ri a b := by simp [ri]
@[simp] lemma ri_smul (a b : H N) (c : ℝ) : ri a ((c:ℂ) • b) = c * ri a b := by rw [ri, inner_smul_right]; /-> ⊢ (↑c * ⟪a, b⟫_ℂ).re = c * ri a b -/ simp [ri]
@[simp] lemma smul_ri (a b : H N) (c : ℝ) : ri ((c:ℂ) • a) b = c * ri a b := by rw [ri_comm, ri_smul, ri_comm]
@[simp] lemma ri_smul' (a b : H N) (c : ℝ) : ri a (c • b) = c * ri a b := ri_smul ..
@[simp] lemma smul_ri' (a b : H N) (c : ℝ) : ri (c • a) b = c * ri a b := smul_ri ..
lemma ri_sum {I : Type} (s : Finset I) (a : I → H N) (b) : ri b (∑ i ∈ s, a i) = ∑ i ∈ s, ri b (a i) := by simp [ri, inner_sum]
lemma sum_ri {I : Type} (s : Finset I) (a : I → H N) (b) : ri (∑ i ∈ s, a i) b = ∑ i ∈ s, ri (a i) b := by simp [ri, sum_inner]
lemma H.nsq (a : H N) : ‖a‖ ^ 2 = ∫ p, ‖a.f p‖ ^ 2 := by
  simp only [← ri_self, ri, H.inn, Complex.conj_mul', ← Complex.ofReal_pow, int_ofR, Complex.ofReal_re]
lemma H.sqb (a : H N) : BS fun p => ‖a.f p‖ ^ 2 := a.bs.of (by fun_prop)
lemma H.le {a b : H N} {C : ℝ} (h0 : 0 ≤ C) (v) (h : ∀ p, ‖a.f p‖ ≤ C * ‖b.f (p - v)‖) : ‖a‖ ≤ C * ‖b‖ := by
  refine le_of_sq_le_sq ?_ (by positivity)
  --> ⊢ ‖a‖ ^ 2 ≤ (C * ‖b‖) ^ 2
  rw [mul_pow, H.nsq, H.nsq, ← integral_sub_right_eq_self (fun p => ‖b.f p‖ ^ 2) v, ← integral_const_mul]
  --> ⊢ ∫ (p : E N), ‖a.f p‖ ^ 2 ≤ ∫ (a : E N), C ^ 2 * ‖b.f (a - v)‖ ^ 2 ∂volume
  exact integral_mono a.sqb.int ((b.sqb.int.comp_sub_right v).const_mul _) fun p => by simp only; /-> p : E N  ⊢ ‖a.f p‖ ^ 2 ≤ C ^ 2 * ‖b.f (p - v)‖ ^ 2 -/ grw [h, mul_pow]
lemma H.sh (a : H N) (v) : BS fun p => a.f (p - v) :=
  ⟨by fun_prop, let ⟨R, h⟩ := a.bs.s; ⟨R + ‖v‖, fun p hp => by linarith [h _ hp, norm_sub_norm_le p v]⟩⟩
abbrev Op (N) := Module.End ℂ (H N)
open Classical in
def o1 (i : Fin N) (f : Space → ℝ) (k : Space) : Op N := if h : LB f then
  { toFun a := .mk (fun p => f (pr i p) * a.f (p - io i k)) ((a.sh _).lmul (by fun_prop))
    map_add' a b := by ext; /-> p✝ : E N  ⊢ (H.mk (fun p => ↑(f (pr i p)) * (a + b).f (p - (io i) k)) ⋯).f p✝ = (H.mk (fun p => ↑(f (pr i p)) * a.f (p - (io i) k)) ⋯ + H.mk (fun p => ↑(f (pr i p)) * b.f (p - (io i) k)) ⋯).f p✝ -/ simp [mul_add]
    map_smul' a b := by ext; simp [mul_left_comm] } else 0
lemma o1_f {f} (h : LB f) (i : Fin N) (k a p) : (o1 i f k a).f p = f (pr i p) * a.f (p - io i k) := by simp [o1, h]
def O (N) (f : Space → ℝ) (k : Space) : Op N := ∑ i, o1 i f k
lemma O_f {f} (h : LB f) (k a p) : (O N f k a).f p = ∑ i, f (pr i p) * a.f (p - io i k) := by simp [O, o1_f h]
lemma O_adj {f g} (hf : LB f) (k) (e : ∀ p, g p = f (p + k)) (a b : H N) : ⟪O N f k a, b⟫_ℂ = ⟪a, O N g (-k) b⟫_ℂ := by
  have hg : LB g := by rw [funext e]; /-> ⊢ LB fun x => f (x + k) -/ fun_prop
  simp only [O, LinearMap.sum_apply, inner_sum, sum_inner]; congr 1; ext i
  --> i : Fin N  ⊢ ⟪(o1 i f k) a, b⟫_ℂ = ⟪a, (o1 i g (-k)) b⟫_ℂ
  rw [H.inn, H.inn, ← integral_add_right_eq_self _ (io i k)]; congr 1; ext p
  --> p : E N
  --> ⊢ (starRingEnd ℂ) (((o1 i f k) a).f (p + (io i) k)) * b.f (p + (io i) k) = (starRingEnd ℂ) (a.f p) * ((o1 i g (-k)) b).f p
  simp [o1_f hf, o1_f hg, e]; /-> ⊢ ↑(f (pr i p + k)) * (starRingEnd ℂ) (a.f p) * b.f (p + (io i) k) = (starRingEnd ℂ) (a.f p) * (↑(f (pr i p + k)) * b.f (p + (io i) k)) -/ ring
lemma O_comm {f g h} (hf : LB f) (hg : LB g) (hh : LB h) (k q) (c : ℝ) (e : ∀ p, f p * g (p - k) - g p * f (p - q) = c * h p) (a : H N) :
    O N f k (O N g q a) = O N g q (O N f k a) + (c:ℂ) • O N h (k + q) a := by
  ext p
  --> p : E N  ⊢ ((O N f k) ((O N g q) a)).f p = ((O N g q) ((O N f k) a) + ↑c • (O N h (k + q)) a).f p
  simp only [O_f hf, O_f hg, O_f hh, H.add_f, H.smul_f, Finset.mul_sum]
  --> ⊢ ∑ x, ∑ i, ↑(f (pr x p)) * (↑(g (pr i (p - (io x) k))) * a.f (p - (io x) k - (io i) q)) = ∑ x, ∑ i, ↑(g (pr x p)) * (↑(f (pr i (p - (io x) q))) * a.f (p - (io x) q - (io i) k)) + ∑ i, ↑c * (↑(h (pr i p)) * a.f (p - (io i) (k + q)))
  rw [Finset.sum_comm, ← Finset.sum_add_distrib]; congr 1; ext i
  --> i : Fin N
  --> ⊢ ∑ x, … = ∑ i_1, ↑(g (pr i p)) * (↑(f (pr i_1 (p - (io i) q))) * a.f (p - (io i) q - (io i_1) k)) + …
  rw [← sub_eq_iff_eq_add', ← Finset.sum_sub_distrib, Finset.sum_eq_single i]
  --> ⊢ ↑(f (pr i p)) * (↑(g (pr i (p - (io i) k))) * a.f (p - (io i) k - (io i) q)) - ↑(g (pr i p)) * (↑(f (pr i (p - (io i) q))) * a.f (p - (io i) q - (io i) k)) = …
  · have := congrArg Complex.ofReal (e (pr i p)); push_cast at this
    --> this : ↑(f (pr i p)) * ↑(g (pr i p - k)) - ↑(g (pr i p)) * ↑(f (pr i p - q)) = ↑c * ↑(h (pr i p))
    simp [sub_sub, add_comm (io i q)]; /-> ⊢ ↑(f (pr i p)) * (↑(g (pr i p - k)) * a.f (p - ((io i) k + (io i) q))) - ↑(g (pr i p)) * (↑(f (pr i p - q)) * a.f (p - ((io i) k + (io i) q))) = ↑c * (↑(h (pr i p)) * a.f (p - ((io i) k + (io i) q))) -/ linear_combination a.f (p - (io i k + io i q)) * this
  --> ⊢ ∀ b ∈ Finset.univ, b ≠ i → ↑(f (pr b p)) * (↑(g (pr i (p - (io b) k))) * a.f (p - (io b) k - (io i) q)) - ↑(g (pr i p)) * (↑(f (pr b (p - (io i) q))) * a.f (p - (io i) q - (io b) k)) = 0
  · intro j _ hj; simp [hj, hj.symm, sub_right_comm p (io i q)]; /-> j : Fin N;  a✝ : j ∈ Finset.univ;  hj : j ≠ i  ⊢ ↑(f (pr j p)) * (↑(g (pr i p)) * a.f (p - (io j) k - (io i) q)) - ↑(g (pr i p)) * (↑(f (pr j p)) * a.f (p - (io j) k - (io i) q)) = 0 -/ ring
  --> ⊢ i ∉ Finset.univ → ↑(f (pr i p)) * (↑(g (pr i (p - (io i) k))) * a.f (p - (io i) k - (io i) q)) - ↑(g (pr i p)) * (↑(f (pr i (p - (io i) q))) * a.f (p - (io i) q - (io i) k)) = 0
  · simp
lemma O_smul {f g} (hf : LB f) (c : ℝ) (e : ∀ p, g p = c * f p) (k) (a : H N) : O N g k a = (c:ℂ) • O N f k a := by
  have hg : LB g := by rw [funext e]; /-> ⊢ LB fun x => c * f x -/ fun_prop
  ext p; rw [H.smul_f]; /-> p : E N  ⊢ ((O N g k) a).f p = ↑c * ((O N f k) a).f p -/ simp [O_f hf, O_f hg, e, Finset.mul_sum, mul_assoc]
def ob (f : Space → ℝ) (a : H N) : ℝ := ∑ i, ∫ p, f (pr i p) * ‖a.f p‖ ^ 2
lemma ob_eq {f} (h : LB f) (a : H N) : ri a (O N f 0 a) = ob f a := by
  simp only [O, LinearMap.sum_apply, ri_sum, ob]; congr 1; ext i
  --> i : Fin N  ⊢ ri a ((o1 i f 0) a) = ∫ (p : E N), f (pr i p) * ‖a.f p‖ ^ 2
  simp only [ri, H.inn, o1_f h, map_zero, sub_zero, mul_left_comm (conj _), Complex.conj_mul', ← Complex.ofReal_pow, ← Complex.ofReal_mul, int_ofR, Complex.ofReal_re]
lemma ob_int {f : Space → ℝ} (h : LB f) (a : H N) (i) : Integrable fun p => f (pr i p) * ‖a.f p‖ ^ 2 := (a.sqb.lmul (by fun_prop)).int
lemma ob_add {f g} (h : LB f) (k : LB g) (a : H N) : ob (fun p => f p + g p) a = ob f a + ob g a := by
  simp only [ob, add_mul, integral_add (ob_int h a _) (ob_int k a _), Finset.sum_add_distrib]
lemma ob_mul (c : ℝ) (f : Space → ℝ) (a : H N) : ob (fun p => c * f p) a = c * ob f a := by
  simp only [ob, mul_assoc, integral_const_mul, Finset.mul_sum]
lemma ob_const (c : ℝ) {a : H N} (h : ‖a‖ = 1) : ob (fun _ => c) a = N * c := by simp [ob, integral_const_mul, ← H.nsq, h]
lemma ob_mono {f g} (h : LB f) (k : LB g) (e : ∀ p, f p ≤ g p) (a : H N) : ob f a ≤ ob g a :=
  Finset.sum_le_sum fun i _ => integral_mono (ob_int h a i) (ob_int k a i) fun p => by simp only; /-> ⊢ f (pr i p) * ‖a.f p‖ ^ 2 ≤ g (pr i p) * ‖a.f p‖ ^ 2 -/ grw [e]
lemma ob_avg {b : Space → ℝ} (hb : BS b) {F : Space → Space → ℝ} (hF : LB fun z : Space × Space => F z.1 z.2) (e : ∀ k p, b k = 0 → F k p = 0) (a : H N) :
    Integrable (fun k => ob (F k) a) ∧ ∫ k, ob (F k) a = ob (fun p => ∫ k, F k p) a ∧ ∀ i, Integrable fun p => (∫ k, F k (pr i p)) * ‖a.f p‖ ^ 2 := by
  have this (i) : Integrable (fun z : Space × E N => F z.1 (pr i z.2) * ‖a.f z.2‖ ^ 2) (volume.prod volume) :=
    BS.int ((hb.shear a.sqb (.const 0)).of ((hF.comp (f := fun z : Space × E N => (z.1, pr i z.2)) (by fun_prop)).mul (by fun_prop)) (by simp; /-> i : Fin N  ⊢ ∀ (a_1 : Space) (b_1 : E N), b a_1 = 0 ∨ a.f b_1 = 0 → F a_1 (pr i b_1) = 0 ∨ a.f b_1 = 0 -/ grind))
  refine ⟨integrable_finset_sum _ fun i _ => (this i).integral_prod_left, ?_, fun i => by simpa [integral_mul_const] using (this i).integral_prod_right⟩
  --> ⊢ ∫ (k : Space), ob (F k) a = ob (fun p => ∫ (k : Space), F k p) a
  unfold ob; rw [integral_finset_sum _ fun i _ => (this i).integral_prod_left]; congr 1; ext i
  --> i : Fin N
  --> ⊢ ∫ (a_1 : Space) (y : E N), F (a_1, y).1 (pr i (a_1, y).2) * ‖a.f (a_1, y).2‖ ^ 2 = ∫ (p : E N), (fun p => ∫ (k : Space), F k p) (pr i p) * ‖a.f p‖ ^ 2
  simp only [← integral_mul_const]; /-> ⊢ ∫ (a_1 : Space) (y : E N), F a_1 (pr i y) * ‖a.f y‖ ^ 2 = ∫ (p : E N) (a_1 : Space), F a_1 (pr i p) * ‖a.f p‖ ^ 2 -/ exact integral_integral_swap (this i)
def Fam (F : Space → H N) : Prop := ∀ g : Space → ℂ, BS g → BS fun z : Space × E N => g z.1 * (F z.1).f z.2
lemma Fam.const (a : H N) : Fam fun _ => a := fun g hg => by simpa using hg.shear a.bs (.const 0)
lemma Fam.sub {F G : Space → H N} (h : Fam F) (k : Fam G) : Fam fun q => F q - G q := fun g hg => by
  --> ⊢ BS fun z => g z.1 * ((fun q => F q - G q) z.1).f z.2
  simpa [mul_sub] using (h g hg).sub (k g hg)
lemma Fam.smul {F : Space → H N} (h : Fam F) {c : Space → ℂ} (k : LB c) : Fam fun q => c q • F q := fun g hg => by
  --> ⊢ BS fun z => g z.1 * ((fun q => c q • F q) z.1).f z.2
  simpa [mul_assoc] using h _ (hg.mul k)
lemma Fam.sum {F : Fin N → Space → H N} (s) (h : ∀ i, Fam (F i)) : Fam fun q => ∑ i ∈ s, F i q := fun g hg => by
  --> ⊢ BS fun z => g z.1 * ((fun q => ∑ i ∈ s, F i q) z.1).f z.2
  simpa [Finset.mul_sum] using BS.sum s fun i => h i g hg
lemma Fam.op1 {F : Space → H N} (h : Fam F) {f : Space → Space → ℝ} (hf : LB fun z : Space × Space => f z.1 z.2) {l : Space → Space} (hl : LB l) (i) :
    Fam fun q => o1 i (f q) (l q) (F q) := fun g hg => by
  --> ⊢ BS fun z => g z.1 * ((fun q => (o1 i (f q) (l q)) (F q)) z.1).f z.2
  have this (q) : LB (f q) := hf.comp ((LB.const q).pair .id)
  simp only [o1_f (this _), mul_left_comm (g _)]
  --> ⊢ BS fun z => ↑(f z.1 (pr i z.2)) * (g z.1 * (F z.1).f (z.2 - (io i) (l z.1)))
  refine BS.lmul ⟨(h g hg).l.comp (f := fun z : Space × E N => (z.1, z.2 - io i (l z.1))) (by fun_prop), ?_⟩ (hf.comp (f := fun z : Space × E N => (z.1, pr i z.2)) (by fun_prop)).ofR
  --> ⊢ ∃ R, ∀ (x : Space × E N), g x.1 * (F x.1).f (x.2 - (io i) (l x.1)) ≠ 0 → ‖x‖ ≤ R
  obtain ⟨R, hR⟩ := (h g hg).s; obtain ⟨C, hC⟩ := ((io_lb i).comp hl).b R
  --> R : ℝ;  hR : ∀ (x : Space × E N), g x.1 * (F x.1).f x.2 ≠ 0 → ‖x‖ ≤ R;  C : ℝ
  --> hC : ∀ (x : Space), ‖x‖ ≤ R → ‖(io i) (l x)‖ ≤ C
  refine ⟨max R (R + C), fun z hz => ?_⟩
  --> z : Space × E N;  hz : g z.1 * (F z.1).f (z.2 - (io i) (l z.1)) ≠ 0  ⊢ ‖z‖ ≤ max R (R + C)
  obtain ⟨a, b⟩ := max_le_iff.1 (hR (z.1, z.2 - io i (l z.1)) hz)
  --> a : ‖(z.1, z.2 - (io i) (l z.1)).1‖ ≤ R;  b : ‖(z.1, z.2 - (io i) (l z.1)).2‖ ≤ R
  exact max_le_max a (by linarith [hC z.1 a, norm_sub_norm_le z.2 (io i (l z.1))])
lemma Fam.op {F : Space → H N} (h : Fam F) {f : Space → Space → ℝ} (hf : LB fun z : Space × Space => f z.1 z.2) {l : Space → Space} (hl : LB l) :
    Fam fun q => O N (f q) (l q) (F q) := by simpa [O] using Fam.sum .univ (h.op1 hf hl)
lemma lb_loc {X : Type} [NormedAddCommGroup X] [MeasurableSpace X] {l : X → Space} (hl : ∀ x, ‖l x‖ ≤ ‖x‖) {f : X → ℂ} (h : ∀ R, LB fun x => bl R (l x) * f x) : LB f := by
  refine ⟨measurable_of_tendsto_metrizable' atTop (fun R => (h R).m) (tendsto_pi_nhds.2 fun x => tendsto_nhds_of_eventually_eq ?_), fun R => ((h (R + 1)).b R).imp fun C k x hx => ?_⟩
  --> x : X  ⊢ ∀ᶠ (x' : ℝ) in atTop, ↑(bl x' (l x)) * f x = f x
  · filter_upwards [eventually_gt_atTop ‖l x‖] with R h; /-> R : ℝ;  h : ‖l x‖ < R  ⊢ ↑(bl R (l x)) * f x = f x -/ simp [bl, h]
  --> R C : ℝ;  k : ∀ (x : X), ‖x‖ ≤ R → ‖↑(bl (R + 1) (l x)) * f x‖ ≤ C;  x : X;  hx : ‖x‖ ≤ R
  --> ⊢ ‖f x‖ ≤ C
  · simpa [bl, show ‖l x‖ < R + 1 by linarith [hl x]] using k x hx
lemma Fam.lb {F : Space → H N} (h : Fam F) : LB fun z : Space × E N => (F z.1).f z.2 := lb_loc norm_fst_le fun R => (h _ (bl_bs R).ofR).l
lemma Fam.inn {F G : Space → H N} (h : Fam F) (k : Fam G) : LB fun q => ⟪F q, G q⟫_ℂ := lb_loc (fun _ => le_rfl) fun R => by
  --> ⊢ LB fun x => ↑(bl R x) * ⟪F x, G x⟫_ℂ
  simpa only [H.inn, mul_left_comm (conj _), integral_const_mul] using (((k _ (bl_bs R).ofR).lmul (LB.cj.comp h.lb)).marg volume).l
lemma Fam.rin {F G : Space → H N} (h : Fam F) (k : Fam G) : LB fun q => ri (F q) (G q) := (h.inn k).re
lemma Fam.nrm {F : Space → H N} (h : Fam F) : LB fun q => ‖F q‖ := by
  simpa [ri_self] using (LB.cont Real.continuous_sqrt).comp (h.rin h)
def Fam.av {F : Space → H N} (h : Fam F) {g : Space → ℂ} (hg : BS g) : H N := .mk (fun p => ∫ q, g q * (F q).f p) ((h g hg).swap.marg volume)
lemma Fam.av_inn {F : Space → H N} (h : Fam F) {g : Space → ℂ} (hg : BS g) (a : H N) : ⟪a, h.av hg⟫_ℂ = ∫ q, g q * ⟪a, F q⟫_ℂ := by
  simp only [H.inn, Fam.av, H.mk_f, ← integral_const_mul, mul_left_comm (g _)]
  --> ⊢ ∫ (p : E N) (a_1 : Space), (starRingEnd ℂ) (a.f p) * (g a_1 * (F a_1).f p) = ∫ (q : Space) (a_1 : E N), (starRingEnd ℂ) (a.f a_1) * (g q * (F q).f a_1)
  exact (integral_integral_swap ((h g hg).lmul (LB.cj.comp (Fam.const a).lb)).int).symm
lemma Fam.at {F : Space → H N} (h : Fam F) {g : Space → ℂ} (hg : BS g) (p) : Integrable fun q => g q * (F q).f p :=
  (hg.mul (h.lb.comp (LB.id.pair (.const p)))).int
def sw (i j : Fin N) : E N ≃ₗᵢ[ℝ] E N := LinearIsometryEquiv.piLpCongrLeft 2 ℝ Space (Equiv.swap i j)
@[simp] lemma pr_sw (i j l : Fin N) (p) : pr l (sw i j p) = pr (Equiv.swap i j l) p := rfl
lemma sw_io (i j l : Fin N) (k) : sw i j (io l k) = io (Equiv.swap i j l) k := pr_ext fun m => by simp [Equiv.swap_apply_eq_iff]
def Same (i j : Fin N) : Prop := i ≠ j ∧ (i.val < N / 2 ↔ j.val < N / 2)
def Anti (N) : Submodule ℂ (H N) where
  carrier := {a | ∀ i j, Same i j → ∀ p, a.f (sw i j p) = -a.f p}
  add_mem' h k i j s p := by simp [h i j s, k i j s, add_comm]
  zero_mem' := by simp
  smul_mem' c _ h i j s p := by simp [h i j s]
lemma O_anti {f} (h : LB f) (k) {a} (ha : a ∈ Anti N) : O N f k a ∈ Anti N := fun i j s p => by
  --> ⊢ ((O N f k) a).f ((sw i j) p) = -((O N f k) a).f p
  rw [O_f h, O_f h, ← Equiv.sum_comp (Equiv.swap i j), ← Finset.sum_neg_distrib]; congr 1; ext l
  --> l : Fin N
  --> ⊢ ↑(f (pr ((Equiv.swap i j) l) ((sw i j) p))) * a.f ((sw i j) p - (io ((Equiv.swap i j) l)) k) = -(↑(f (pr l p)) * a.f (p - (io l) k))
  rw [← sw_io, ← map_sub, ha i j s]; /-> ⊢ ↑(f (pr ((Equiv.swap i j) l) ((sw i j) p))) * -a.f (p - (io l) k) = -(↑(f (pr l p)) * a.f (p - (io l) k)) -/ simp
lemma fibre (i : Fin N) (l : Space →ₗ[ℝ] E N) (hl : ∀ q, pr i (l q) = q) {g : Space → ℂ} (hg : BS g) {F : E N → ℂ} (hF : BS F) :
    ∫ p, g (pr i p) * ∫ q, F (p + l q) = (∫ q, g q) * ∫ p, F p := by
  have h1 : Integrable (fun z : Space × E N => F z.2 * g (pr i z.2 - z.1)) (volume.prod volume) := by
    have : BS fun q => g (-q) := ⟨hg.l.comp LB.id.neg, hg.s.imp fun R h q hq => by simpa using h _ hq⟩
    exact BS.int (by simpa using (hF.shear this (pr_lb i)).swap)
  have hc := l.continuous_of_finiteDimensional
  --> hc : Continuous ⇑l
  have h2 := ((MeasurePreserving.id (volume : Measure Space)).skew_product (g := fun q p => p + l q) (μc := (volume : Measure (E N))) (by fun_prop) (.of_forall fun q => map_add_right_eq_self _ _)).integrable_comp_of_integrable h1
  --> h2 : Integrable ((fun z => F z.2 * g (pr i z.2 - z.1)) ∘ fun p => (id p.1, p.2 + l p.1)) (volume.prod volume)
  have e1 := integral_integral_swap (f := fun q p => F (p + l q) * g (pr i (p + l q) - q)) h2
  --> e1 : ∫ (x : Space), ∫ (y : E N), F (y + l x) * g (pr i (y + l x) - x) ∂volume ∂volume = ∫ (y : E N), ∫ (x : Space), F (y + l x) * g (pr i (y + l x) - x) ∂volume ∂volume
  have e2 (q) := integral_add_right_eq_self (μ := volume) (fun p => F p * g (pr i p - q)) (l q)
  --> e2 : ∀ (q : Space), ∫ (x : E N), F (x + l q) * g (pr i (x + l q) - q) = ∫ (x : E N), F x * g (pr i x - q)
  simp only [e2] at e1
  --> e1 : ∫ (x : Space), ∫ (x_1 : E N), F x_1 * g (pr i x_1 - x) ∂volume = …
  rw [integral_integral_swap h1] at e1
  --> e1 : ∫ (y : E N), ∫ (x : Space), F y * g (pr i y - x) ∂volume = …
  simp [hl, integral_const_mul, integral_mul_const, integral_sub_left_eq_self] at e1
  --> e1 : (∫ (a : E N), F a) * ∫ (x : Space), g x ∂volume = ∫ (y : E N), (∫ (a : Space), F (y + l a) ∂volume) * g (pr i y) ∂volume
  simpa [mul_comm] using e1.symm
lemma bl_pos : 0 < ∫ q, bl 1 q := by
  have : bl 1 = (Metric.ball 0 1).indicator 1 := by ext; /-> x✝ : Space  ⊢ bl 1 x✝ = (Metric.ball 0 1).indicator 1 x✝ -/ simp [bl, indicator]
  rw [this, integral_indicator_one measurableSet_ball]
  --> ⊢ 0 < volume.real (Metric.ball 0 1)
  exact ENNReal.toReal_pos (Metric.measure_ball_pos _ _ one_pos).ne' measure_ball_lt_top.ne
def up (i : Fin N) (p : E N) (q : Space) : E N := p + io i (q - pr i p)
@[simp] lemma pr_up (i j : Fin N) (p q) : pr j (up i p q) = if j = i then q else pr j p := by by_cases h : j = i <;> simp [up, h]
@[simp] lemma up_up (i : Fin N) (p q k) : up i (up i p q) k = up i p k := pr_ext fun j => by simp +contextual
lemma fibre_eq (i : Fin N) {F G : E N → ℂ} (hF : BS F) (hG : BS G) (h : ∀ p, ∫ q, F (up i p q) = ∫ q, G (up i p q)) : ∫ p, F p = ∫ p, G p := by
  have e (F : E N → ℂ) (p) : ∫ q, F (up i p q) = ∫ q, F (p + io i q) := integral_sub_right_eq_self (fun q => F (p + io i q)) _
  have a := fibre i (io i) (by simp) (bl_bs 1).ofR hF
  --> a : ∫ (p : E N), ↑(bl 1 (pr i p)) * ∫ (q : Space), F (p + (io i) q) = (∫ (q : Space), ↑(bl 1 q)) * ∫ (p : E N), F p
  simp only [e] at h
  --> h : ∀ (p : E N), ∫ (q : Space), F (p + (io i) q) = ∫ (q : Space), G (p + (io i) q)
  simp only [h, fibre i (io i) (by simp) (bl_bs 1).ofR hG] at a
  --> a : (∫ (q : Space), ↑(bl 1 q)) * ∫ (p : E N), G p = (∫ (q : Space), ↑(bl 1 q)) * ∫ (p : E N), F p
  simpa [int_ofR, bl_pos.ne'] using a.symm
end J
end
noncomputable section
namespace J
open MeasureTheory Filter Topology Set ComplexConjugate
open scoped Real InnerProductSpace
/-! The third-moment sum rule for approximate ground states. -/
variable {N : ℕ}
structure Bg where
  b : Space → ℂ
  l : LB b
  n : ∀ k, b (-k) = conj (b k)
attribute [fun_prop] Bg.l
variable (β : Bg)
def ro (k : Space) : Op N := O N (fun _ => 1) k
def Jo (k : Space) : Op N := O N (fun p => ⟪k, p⟫_ℝ - ‖k‖ ^ 2 / 2) k
def To : Op N := O N (fun p => ‖p‖ ^ 2 / 2) 0
def Ao (k : Space) : Op N := ro k - β.b k • 1
lemma Ao_eq (k) (a : H N) : Ao β k a = ro k a - β.b k • a := rfl
def TT (a : H N) : ℝ := ob (fun p => ‖p‖ ^ 2 / 2) a
def VV (v : Space → ℝ) (a : H N) : ℝ := ∫ q, v q * ‖Ao β q a‖ ^ 2
lemma ro_adj (k) (a b : H N) : ⟪ro k a, b⟫_ℂ = ⟪a, ro (-k) b⟫_ℂ := O_adj (by fun_prop) _ (by simp) _ _
lemma ro_ri (k) (a b : H N) : ri a (ro (-k) b) = ri (ro k a) b := by simp [ri, ro_adj]
lemma Ao_ri (k) (a b : H N) : ri a (Ao β (-k) b) = ri (Ao β k a) b := by
  simp only [ri, Ao_eq, inner_sub_left, inner_sub_right, inner_smul_left, inner_smul_right, ro_adj, β.n]
lemma To_ri (a b : H N) : ri a (To b) = ri (To a) b := congrArg _ (O_adj (by fun_prop) 0 (by simp; exact fun _ => rfl) a b |>.trans (by rw [neg_zero]; rfl)).symm
lemma Jo_ri (k) (a b : H N) : ri a (Jo (-k) b) = -ri (Jo k a) b := by
  rw [Jo, O_smul (f := fun p => ⟪k, p + k⟫_ℝ - ‖k‖ ^ 2 / 2) (by fun_prop) (-1) (by intro p; simp [inner_add_right]; ring), ri_smul, neg_one_mul]
  --> ⊢ -ri a ((O N (fun p => ⟪k, p + k⟫_ℝ - ‖k‖ ^ 2 / 2) (-k)) b) = -ri ((Jo k) a) b
  rw [ri, ri, Jo, O_adj (by fun_prop) k fun _ => rfl]
lemma T_ro (k) (a : H N) : To (ro k a) = ro k (To a) + Jo k a :=
  (O_comm (h := fun p => ⟪k, p⟫_ℝ - ‖k‖ ^ 2 / 2) (by fun_prop) (by fun_prop) (by fun_prop) _ _ 1 (by intro p; simp [norm_sub_sq_real, real_inner_comm p]; ring) a).trans (by simp [ro, To, Jo])
lemma J_ro (k q) (a : H N) : Jo k (ro q a) = ro q (Jo k a) + ((⟪k, q⟫_ℝ : ℝ) : ℂ) • ro (k + q) a :=
  O_comm (by fun_prop) (by fun_prop) (by fun_prop) _ _ _ (by simp [inner_sub_right]) a
lemma ro_ro (k q) (a : H N) : ro k (ro q a) = ro q (ro k a) :=
  (O_comm (h := fun _ => 1) (by fun_prop) (by fun_prop) (by fun_prop) _ _ 0 (by simp) a).trans (by simp [ro])
lemma A_A (k q) (a : H N) : Ao β k (Ao β q a) = Ao β q (Ao β k a) := by
  simp only [Ao_eq, map_sub, map_smul, ro_ro k]; /-> ⊢ (ro q) ((ro k) a) - β.b k • (ro q) a - β.b q • ((ro k) a - β.b k • a) = (ro q) ((ro k) a) - β.b q • (ro k) a - β.b k • ((ro q) a - β.b q • a) -/ module
lemma J_A (k q) (a : H N) : Jo k (Ao β q a) = Ao β q (Jo k a) + ((⟪k, q⟫_ℝ : ℝ) : ℂ) • ro (k + q) a := by
  simp only [Ao_eq, map_sub, map_smul, J_ro]; /-> ⊢ (ro q) ((Jo k) a) + ↑⟪k, q⟫_ℝ • (ro (k + q)) a - β.b q • (Jo k) a = (ro q) ((Jo k) a) - β.b q • (Jo k) a + ↑⟪k, q⟫_ℝ • (ro (k + q)) a -/ module
lemma Fam.r {F : Space → H N} (h : Fam F) {l : Space → Space} (hl : LB l) : Fam fun q => ro (l q) (F q) := h.op (f := fun _ _ => 1) (by fun_prop) hl
lemma Fam.A {F : Space → H N} (h : Fam F) {l : Space → Space} (hl : LB l) : Fam fun q => Ao β (l q) (F q) := (h.r hl).sub (h.smul (β.l.comp hl))
lemma famA (a : H N) : Fam fun q => Ao β q a := (Fam.const a).A β .id
lemma famN (a : H N) : Fam fun q => Ao β (-q) (Ao β q a) := (famA β a).A β LB.id.neg
def aa (a : H N) (q) := ‖Ao β q a‖
def rr (a : H N) (q) := ‖ro q a‖
def xx (a : H N) (q) := ri (ro q a) (Ao β q a)
@[fun_prop] lemma aa_lb (a : H N) : LB (aa β a) := (famA β a).nrm
@[fun_prop] lemma rr_lb (a : H N) : LB (rr a) := ((Fam.const a).r .id).nrm
@[fun_prop] lemma xx_lb (a : H N) : LB (xx β a) := ((Fam.const a).r .id).rin (famA β a)
variable {v : Space → ℝ} (hv : BS v)
def Vo : Op N where
  toFun a := (famN β a).av hv.ofR
  map_add' a b := by
    --> ⊢ ⋯.av ⋯ = ⋯.av ⋯ + ⋯.av ⋯
    ext p; simp only [Fam.av, H.mk_f, map_add, H.add_f, mul_add]
    --> p : E N
    --> ⊢ ∫ (q : Space), ↑(v q) * ((Ao β (-q)) ((Ao β q) a)).f p + ↑(v q) * ((Ao β (-q)) ((Ao β q) b)).f p = (∫ (q : Space), ↑(v q) * ((Ao β (-q)) ((Ao β q) a)).f p) + ∫ (q : Space), ↑(v q) * ((Ao β (-q)) ((Ao β q) b)).f p
    exact integral_add ((famN β a).at hv.ofR p) ((famN β b).at hv.ofR p)
  map_smul' c a := by ext p; /-> p : E N  ⊢ (⋯.av ⋯).f p = ((RingHom.id ℂ) c • ⋯.av ⋯).f p -/ simp [Fam.av, mul_left_comm _ c, integral_const_mul]
include hv in lemma Vo_int (a b : H N) : Integrable fun q => v q * ri (Ao β q a) (Ao β q b) := (hv.mul ((famA β a).rin (famA β b))).int
lemma Vo_ri (a b : H N) : ri a (Vo β hv b) = ∫ q, v q * ri (Ao β q a) (Ao β q b) := by
  change (⟪a, (famN β b).av hv.ofR⟫_ℂ).re = _
  --> ⊢ (⟪a, ⋯.av ⋯⟫_ℂ).re = ∫ (q : Space), v q * ri ((Ao β q) a) ((Ao β q) b)
  rw [Fam.av_inn, int_re (hv.ofR.mul ((Fam.const a).inn (famN β b))).int]
  --> ⊢ ∫ (x : Space), (↑(v x) * ⟪a, (Ao β (-x)) ((Ao β x) b)⟫_ℂ).re ∂volume = …
  simp only [← Ao_ri, Complex.re_ofReal_mul]; /-> ⊢ ∫ (x : Space), v x * (⟪a, (Ao β (-x)) ((Ao β x) b)⟫_ℂ).re ∂volume = ∫ (q : Space), v q * ri a ((Ao β (-q)) ((Ao β q) b)) -/ rfl
lemma Vo_A (k) (a : H N) : Vo β hv (Ao β k a) = Ao β k (Vo β hv a) := by
  have this (q) (b : H N) : Ao β q (ro k b) = ro k (Ao β q b) := by simp [Ao_eq, ro_ro k]
  rw [Ao_eq, Ao_eq, map_sub, map_smul]; congr 1; ext p
  --> p : E N  ⊢ ((Vo β hv) ((ro k) a)).f p = ((ro k) ((Vo β hv) a)).f p
  simp only [Vo, LinearMap.coe_mk, AddHom.coe_mk, Fam.av, H.mk_f, this]
  --> ⊢ ∫ (q : Space), ↑(v q) * ((ro k) ((Ao β (-q)) ((Ao β q) a))).f p = ((ro k) (H.mk (fun p => ∫ (q : Space), ↑(v q) * ((Ao β (-q)) ((Ao β q) a)).f p) ⋯)).f p
  simp only [ro, O_f (LB.const _), H.mk_f, Complex.ofReal_one, one_mul, Finset.mul_sum]
  --> ⊢ ∫ (q : Space), ∑ i, ↑(v q) * ((Ao β (-q)) ((Ao β q) a)).f (p - (io i) k) = ∑ i, ∫ (q : Space), ↑(v q) * ((Ao β (-q)) ((Ao β q) a)).f (p - (io i) k)
  exact integral_finset_sum _ fun i _ => (famN β a).at hv.ofR _
lemma A_anti (k) {a} (h : a ∈ Anti N) : Ao β k a ∈ Anti N := sub_mem (O_anti (.const _) _ h) (Submodule.smul_mem _ _ h)
lemma Vo_anti {a} (h : a ∈ Anti N) : Vo β hv a ∈ Anti N := fun i j s p => by
  --> ⊢ ((Vo β hv) a).f ((sw i j) p) = -((Vo β hv) a).f p
  simp [Vo, Fam.av, A_anti β _ (A_anti β _ h) i j s, integral_neg]
lemma A_bd (R) : ∃ C, 0 ≤ C ∧ ∀ k, ‖k‖ ≤ R → ∀ a : H N, ‖Ao β k a‖ ≤ C * ‖a‖ := by
  obtain ⟨C, h⟩ := β.l.b R
  --> C : ℝ;  h : ∀ (x : Space), ‖x‖ ≤ R → ‖β.b x‖ ≤ C
  refine ⟨N + |C|, by positivity, fun k hk a => ?_⟩
  --> k : Space;  hk : ‖k‖ ≤ R;  a : H N  ⊢ ‖(Ao β k) a‖ ≤ (↑N + |C|) * ‖a‖
  rw [Ao_eq, add_mul]; apply norm_sub_le_of_le
  --> ⊢ ‖(ro k) a‖ ≤ ↑N * ‖a‖
  · rw [ro, O, LinearMap.sum_apply]
    --> ⊢ ‖∑ d, (o1 d (fun x => 1) k) a‖ ≤ ↑N * ‖a‖
    exact (norm_sum_le_of_le _ fun i _ => H.le (b := a) zero_le_one (io i k) (by simp [o1_f (LB.const _)])).trans (by simp)
  --> ⊢ ‖β.b k • a‖ ≤ |C| * ‖a‖
  · grw [norm_smul, h k hk, ← le_abs_self]
lemma Vo_bd : ∃ C, 0 ≤ C ∧ ∀ a : H N, ‖Vo β hv a‖ ≤ C * ‖a‖ := by
  obtain ⟨R, hR⟩ := hv.s; obtain ⟨C, h0, hC⟩ := A_bd (N := N) β R
  --> R : ℝ;  hR : ∀ (x : Space), v x ≠ 0 → ‖x‖ ≤ R;  C : ℝ;  h0 : 0 ≤ C
  --> hC : ∀ (k : Space), ‖k‖ ≤ R → ∀ (a : H N), ‖(Ao β k) a‖ ≤ C * ‖a‖
  refine ⟨(∫ q, |v q|) * C * C, by positivity, fun a => ?_⟩
  --> a : H N  ⊢ ‖(Vo β hv) a‖ ≤ (∫ (q : Space), |v q|) * C * C * ‖a‖
  have : ‖Vo β hv a‖ ^ 2 ≤ ∫ q, |v q| * ((C * ‖Vo β hv a‖) * (C * ‖a‖)) := by
    rw [← ri_self, Vo_ri]
    --> ⊢ ∫ (q : Space), v q * ri ((Ao β q) ((Vo β hv) a)) ((Ao β q) a) ≤ …
    refine integral_mono (Vo_int β hv _ _) (hv.int.abs.mul_const _) fun q => ?_
    --> q : Space  ⊢ v q * ri ((Ao β q) ((Vo β hv) a)) ((Ao β q) a) ≤ |v q| * (C * ‖(Vo β hv) a‖ * (C * ‖a‖))
    by_cases e : v q = 0
    --> e : v q = 0
    · simp [e]
    --> e : ¬v q = 0
    refine (le_abs_self _).trans ?_
    --> ⊢ |v q * ri ((Ao β q) ((Vo β hv) a)) ((Ao β q) a)| ≤ |v q| * (C * ‖(Vo β hv) a‖ * (C * ‖a‖))
    grw [abs_mul, ri_le, hC q (hR q e), hC q (hR q e)]
  rw [integral_mul_const] at this
  --> this : ‖(Vo β hv) a‖ ^ 2 ≤ (∫ (a : Space), |v a|) * (C * ‖(Vo β hv) a‖ * (C * ‖a‖))
  have p : 0 ≤ (∫ q, |v q|) * C * C * ‖a‖ := by positivity
  by_contra! k
  --> k : (∫ (q : Space), |v q|) * C * C * ‖a‖ < ‖(Vo β hv) a‖  ⊢ False
  nlinarith [mul_lt_mul_of_pos_left k (p.trans_lt k)]
def kk (p : E N) : ℝ := 1 + ‖p‖ ^ 2 / 2
lemma kk_ge (p : E N) : 1 ≤ kk p := by simp [kk]; /-> ⊢ 0 ≤ ‖p‖ ^ 2 / 2 -/ positivity
lemma kk_pos (p : E N) : 0 < kk p := by linarith [kk_ge p]
lemma K_f (a : H N) (p) : (To a + a).f p = kk p * a.f p := by
  rw [H.add_f, To, O_f (by fun_prop), kk, E_nsq p]
  --> ⊢ ∑ i, ↑(‖pr i p‖ ^ 2 / 2) * a.f (p - (io i) 0) + a.f p = ↑(1 + (∑ i, ‖pr i p‖ ^ 2) / 2) * a.f p
  simp [pr, ← Finset.sum_mul, ← Finset.sum_div]; /-> ⊢ (∑ i, ↑‖toP p i‖ ^ 2) / 2 * a.f p + a.f p = (1 + (∑ i, ↑‖toP p i‖ ^ 2) / 2) * a.f p -/ ring
lemma K_inv {a} (h : a ∈ Anti N) : ∃ d ∈ Anti N, To d + d = a := by
  have c : Continuous fun p : E N => (kk p)⁻¹ := Continuous.inv₀ (by unfold kk; fun_prop) fun p => (kk_pos p).ne'
  refine ⟨.mk _ (a.bs.lmul (LB.cont c).ofR), fun i j s p => by simp [kk, h i j s], ?_⟩
  --> ⊢ To (H.mk (fun x => ↑(kk x)⁻¹ * a.f x) ⋯) + H.mk (fun x => ↑(kk x)⁻¹ * a.f x) ⋯ = a
  ext p; rw [K_f]; /-> p : E N  ⊢ ↑(kk p) * (H.mk (fun x => ↑(kk x)⁻¹ * a.f x) ⋯).f p = a.f p -/ simp [(kk_pos p).ne']
lemma TT_eq (a : H N) : ri a (To a) = TT a := ob_eq (by fun_prop) a
lemma TT_nn (a : H N) : 0 ≤ TT a := by unfold TT ob; /-> ⊢ 0 ≤ ∑ i, ∫ (p : E N), (fun p => ‖p‖ ^ 2 / 2) (pr i p) * ‖a.f p‖ ^ 2 -/ positivity
def Lo (e : ℝ) : Op N := To + Vo β hv - (e:ℂ) • 1
lemma Lo_eq (e) (a : H N) : Lo β hv e a = To a + Vo β hv a - (e:ℂ) • a := rfl
lemma Lo_ri (e) (a : H N) : ri a (Lo β hv e a) = TT a + VV β v a - e * ‖a‖ ^ 2 := by
  simp [Lo_eq, TT_eq, Vo_ri, ri_self, VV]
lemma unit {a} (h : a ∈ Anti N) (k : ‖a‖ ≠ 0) : ∃ b ∈ Anti N, ‖b‖ = 1 ∧ ∃ t : ℝ, 0 < t ∧ a = (t:ℂ) • b :=
  ⟨(‖a‖:ℂ)⁻¹ • a, Submodule.smul_mem _ _ h, by simp [norm_smul, k], ‖a‖, by positivity, (smul_inv_smul₀ (by simpa) _).symm⟩
lemma ground (v0 : ∀ q, 0 ≤ v q) {a0} (h0 : a0 ∈ Anti N) (n0 : ‖a0‖ = 1) : ∃ e, 0 ≤ e ∧ (∀ a ∈ Anti N, 0 ≤ ri a (Lo β hv e a)) ∧
    ∀ c > 0, ∃ a ∈ Anti N, ‖a‖ = 1 ∧ ‖Lo β hv e a‖ < c := by
  have nn : 0 ∈ lowerBounds ((fun a => TT a + VV β v a) '' {a | a ∈ Anti N ∧ ‖a‖ = 1}) := by
    rintro _ ⟨a, -, rfl⟩; /-> a : H N  ⊢ 0 ≤ (fun a => TT a + VV β v a) a -/ exact add_nonneg (TT_nn a) (integral_nonneg fun q => mul_nonneg (v0 q) (sq_nonneg _))
  obtain ⟨e, he⟩ := Real.exists_isGLB (by exact ⟨_, a0, ⟨h0, n0⟩, rfl⟩) ⟨0, nn⟩
  --> e : ℝ;  he : IsGLB ((fun a => TT a + VV β v a) '' {a | a ∈ Anti N ∧ ‖a‖ = 1}) e
  have pos : ∀ a ∈ Anti N, 0 ≤ ri a (Lo β hv e a) := fun a h => by
    --> a : H N;  h : a ∈ Anti N  ⊢ 0 ≤ ri a ((Lo β hv e) a)
    by_cases k : ‖a‖ = 0
    --> k : ‖a‖ = 0
    · have := ri_le a (Lo β hv e a); simp [k] at this; /-> this : ri a ((Lo β hv e) a) = 0 -/ exact this.ge
    --> k : ¬‖a‖ = 0
    obtain ⟨b, hb, n, t, ht, rfl⟩ := unit h k
    --> b : H N;  hb : b ∈ Anti N;  n : ‖b‖ = 1;  t : ℝ;  ht : 0 < t;  h : ↑t • b ∈ Anti N;  k : ¬‖↑t • b‖ = 0
    --> ⊢ 0 ≤ ri (↑t • b) ((Lo β hv e) (↑t • b))
    have := sub_nonneg.2 (he.1 ⟨b, ⟨hb, n⟩, rfl⟩)
    --> this : 0 ≤ (fun a => TT a + VV β v a) b - e
    rw [map_smul, ri_smul, smul_ri, Lo_ri, n, one_pow, mul_one]; /-> ⊢ 0 ≤ t * (t * (TT b + VV β v b - e)) -/ positivity
  refine ⟨e, he.2 nn, pos, fun c hc => ?_⟩
  --> c : ℝ;  hc : c > 0
  by_contra! no
  --> no : ∀ a ∈ Anti N, ‖a‖ = 1 → c ≤ ‖(Lo β hv e) a‖  ⊢ False
  have lo : ∀ a ∈ Anti N, c * ‖a‖ ≤ ‖Lo β hv e a‖ := fun a h => by
    --> a : H N;  h : a ∈ Anti N  ⊢ c * ‖a‖ ≤ ‖(Lo β hv e) a‖
    by_cases k : ‖a‖ = 0
    --> k : ‖a‖ = 0
    · simp [k]
    --> k : ¬‖a‖ = 0
    obtain ⟨b, hb, n, t, ht, rfl⟩ := unit h k
    --> b : H N;  hb : b ∈ Anti N;  n : ‖b‖ = 1;  t : ℝ;  ht : 0 < t;  h : ↑t • b ∈ Anti N;  k : ¬‖↑t • b‖ = 0
    --> ⊢ c * ‖↑t • b‖ ≤ ‖(Lo β hv e) (↑t • b)‖
    grw [map_smul, norm_smul, norm_smul, n, no b hb n]; /-> ⊢ ‖(Lo β hv e) b‖ * (‖↑t‖ * 1) ≤ ‖↑t‖ * ‖(Lo β hv e) b‖ -/ linarith
  obtain ⟨C, C0, hC⟩ : ∃ C, 0 ≤ C ∧ ∀ a : H N, ‖Lo β hv e a - (To a + a)‖ ≤ C * ‖a‖ := by
    obtain ⟨C, C0, hC⟩ := Vo_bd (N := N) β hv
    --> C : ℝ;  C0 : 0 ≤ C;  hC : ∀ (a : H N), ‖(Vo β hv) a‖ ≤ C * ‖a‖
    refine ⟨C + ‖(e + 1 : ℂ)‖, by positivity, fun a => ?_⟩
    --> a : H N  ⊢ ‖(Lo β hv e) a - (To a + a)‖ ≤ (C + ‖↑e + 1‖) * ‖a‖
    grw [add_mul, ← hC, ← norm_smul, ← norm_sub_le, Lo_eq]; apply le_of_eq; congr 1; /-> ⊢ To a + (Vo β hv) a - ↑e • a - (To a + a) = (Vo β hv) a - (↑e + 1) • a -/ module
  suffices e + (c / (c + C)) ^ 2 / (1 + C) ≤ e by linarith [show 0 < (c / (c + C)) ^ 2 / (1 + C) by positivity]
  apply he.2; rintro _ ⟨a, ⟨h, n⟩, rfl⟩
  --> a : H N;  h : a ∈ Anti N;  n : ‖a‖ = 1
  --> ⊢ e + (c / (c + C)) ^ 2 / (1 + C) ≤ (fun a => TT a + VV β v a) a
  obtain ⟨d, hd, ed⟩ := K_inv (a := Lo β hv e a) (sub_mem (add_mem (O_anti (by fun_prop) _ h) (Vo_anti β hv h)) (Submodule.smul_mem _ _ h))
  --> d : H N;  hd : d ∈ Anti N;  ed : To d + d = (Lo β hv e) a
  have h1 := lo _ (sub_mem hd h)
  --> h1 : c * ‖d - a‖ ≤ ‖(Lo β hv e) (d - a)‖
  grw [map_sub, ← ed, hC, norm_sub_rev, ← norm_sub_norm_le, n] at h1
  --> h1 : c * (1 - ‖d‖) ≤ C * ‖d‖
  have h2 : c / (c + C) ≤ ‖d‖ := by rw [div_le_iff₀ (by positivity)]; /-> ⊢ c ≤ ‖d‖ * (c + C) -/ linarith
  have h3 : ‖d‖ ^ 2 ≤ ri d (Lo β hv e a) := by simp [← ed, ri_self, TT_eq, TT_nn]
  have h4 := (le_abs_self _).trans (ri_le d (Lo β hv e d - (To d + d)))
  --> h4 : ri d ((Lo β hv e) d - (To d + d)) ≤ ‖d‖ * ‖(Lo β hv e) d - (To d + d)‖
  grw [hC, ed, ri_sub] at h4
  --> h4 : ri d ((Lo β hv e) d) - ri d ((Lo β hv e) a) ≤ ‖d‖ * (C * ‖d‖)
  have h5 := pos _ (sub_mem (Submodule.smul_mem _ ((1 + C : ℝ) : ℂ) h) hd)
  --> h5 : 0 ≤ ri (↑(1 + C) • a - d) ((Lo β hv e) (↑(1 + C) • a - d))
  have sy : ri a (Lo β hv e d) = ri d (Lo β hv e a) := by simp [Lo_eq, Vo_ri, To_ri a, ri_comm]
  simp only [map_sub, map_smul, ri_sub, sub_ri, ri_smul, smul_ri, sy] at h5
  --> h5 : 0 ≤ (1 + C) * ((1 + C) * ri a ((Lo β hv e) a) - ri d ((Lo β hv e) a)) - ((1 + C) * ri d ((Lo β hv e) a) - ri d ((Lo β hv e) d))
  rw [Lo_ri β hv e a, n] at h5
  --> h5 : 0 ≤ (1 + C) * ((1 + C) * (TT a + VV β v a - e * 1 ^ 2) - ri d ((Lo β hv e) a)) - …
  grw [h2]; simp only; rw [← le_sub_iff_add_le', div_le_iff₀ (by positivity)]
  --> ⊢ ‖d‖ ^ 2 ≤ (TT a + VV β v a - e) * (1 + C)
  refine le_of_mul_le_mul_left ?_ (show 0 < 1 + C by positivity)
  --> ⊢ (1 + C) * ‖d‖ ^ 2 ≤ (1 + C) * ((TT a + VV β v a - e) * (1 + C))
  nlinarith [mul_le_mul_of_nonneg_left h3 C0]
lemma JJ_bd : ∃ C, 0 ≤ C ∧ ∀ k, ‖k‖ ≤ 1 → ∀ a : H N, ‖Jo (-k) (Jo k a)‖ ≤ C * ‖To a + a‖ := by
  refine ⟨N * N * 20, by positivity, fun k hk a => ?_⟩
  --> k : Space;  hk : ‖k‖ ≤ 1;  a : H N  ⊢ ‖(Jo (-k)) ((Jo k) a)‖ ≤ ↑N * ↑N * 20 * ‖To a + a‖
  have b (k p : Space) (hk : ‖k‖ ≤ 1) : |⟪k, p⟫_ℝ - ‖k‖ ^ 2 / 2| ≤ ‖p‖ + 1 := by
    grw [abs_sub, abs_real_inner_le_norm, abs_of_nonneg (by positivity), hk]; /-> ⊢ 1 * ‖p‖ + 1 ^ 2 / 2 ≤ ‖p‖ + 1 -/ norm_num
  have c (i j : Fin N) (k : Space) (hk : ‖k‖ ≤ 1) (p) : ‖pr i p‖ ≤ ‖pr i (p - io j k)‖ + 1 := by
    simp; split_ifs
    --> h✝ : i = j  ⊢ ‖pr i p‖ ≤ ‖pr i p - k‖ + 1
    · linarith [norm_sub_norm_le (pr i p) k]
    --> h✝ : ¬i = j  ⊢ ‖pr i p‖ ≤ ‖pr i p - 0‖ + 1
    · simp
  have d (i : Fin N) (p) : ‖pr i p‖ ≤ ‖p‖ := pr_le _ _
  have hk' : ‖-k‖ ≤ 1 := by simpa
  simp only [Jo, O, LinearMap.sum_apply, map_sum]
  --> ⊢ ‖∑ x, ∑ d, (o1 d (fun p => ⟪-k, p⟫_ℝ - ‖-k‖ ^ 2 / 2) (-k)) ((o1 x (fun p => ⟪k, p⟫_ℝ - ‖k‖ ^ 2 / 2) k) a)‖ ≤ ↑N * ↑N * 20 * ‖To a + a‖
  refine (norm_sum_le_of_le _ fun j _ => norm_sum_le_of_le _ fun i _ => H.le (b := To a + a) (C := 20) (by simp) (io i (-k) + io j k) fun p => ?_).trans (by simp [mul_assoc])
  --> j : Fin N;  x✝¹ : j ∈ Finset.univ;  i : Fin N;  x✝ : i ∈ Finset.univ;  p : E N
  --> ⊢ ‖((o1 i (fun p => ⟪-k, p⟫_ℝ - ‖-k‖ ^ 2 / 2) (-k)) ((o1 j (fun p => ⟪k, p⟫_ℝ - ‖k‖ ^ 2 / 2) k) a)).f p‖ ≤ 20 * ‖(To a + a).f (p - ((io i) (-k) + (io j) k))‖
  rw [o1_f (by fun_prop), o1_f (by fun_prop), K_f, ← sub_sub]
  --> ⊢ ‖↑(⟪-k, pr i p⟫_ℝ - ‖-k‖ ^ 2 / 2) * (↑(⟪k, pr j (p - (io i) (-k))⟫_ℝ - ‖k‖ ^ 2 / 2) * a.f (p - (io i) (-k) - (io j) k))‖ ≤ 20 * ‖↑(kk (p - (io i) (-k) - (io j) k)) * a.f (p - (io i) (-k) - (io j) k)‖
  simp only [norm_mul, Complex.norm_real, Real.norm_eq_abs, ← mul_assoc]; gcongr ?_ * _
  --> ⊢ |⟪-k, pr i p⟫_ℝ - ‖-k‖ ^ 2 / 2| * |⟪k, pr j (p - (io i) (-k))⟫_ℝ - ‖k‖ ^ 2 / 2| ≤ 20 * |kk (p - (io i) (-k) - (io j) k)|
  grw [b _ _ hk, b _ _ hk', c i i _ hk' p, c i j _ hk (p - _), c j j _ hk (p - _), d, d, abs_of_pos (kk_pos _), kk]
  --> ⊢ (‖p - (io i) (-k) - (io j) k‖ + 1 + 1 + 1) * (‖p - (io i) (-k) - (io j) k‖ + 1 + 1) ≤ 20 * (1 + ‖p - (io i) (-k) - (io j) k‖ ^ 2 / 2)
  generalize ‖p - _ - _‖ = t; /-> t : ℝ  ⊢ (t + 1 + 1 + 1) * (t + 1 + 1) ≤ 20 * (1 + t ^ 2 / 2) -/ nlinarith [sq_nonneg (t - 1), sq_nonneg t]
def dc (B : H N → H N → ℝ) (k) (a : H N) := B (Jo k a) (Jo k a) + B (Jo (-k) a) (Jo (-k) a) + B a (Jo (-k) (Jo k a)) + B a (Jo k (Jo (-k) a))
lemma dc_eq (X : H N → H N) (h : ∀ a b, ri a (X b) = ri (X a) b) (k a) : dc (fun a b => ri a (X b)) k a =
    ri a (X (Jo k (Jo (-k) a)) - Jo k (X (Jo (-k) a))) - ri a (Jo (-k) (X (Jo k a) - Jo k (X a))) := by
  have j := Jo_ri (N := N) (-k); rw [neg_neg] at j
  --> j : ∀ (a b : H N), ri a ((Jo k) b) = -ri ((Jo (-k)) a) b
  simp only [dc, ri_sub, h a, Jo_ri, j a, ri_comm (Jo k (X a))]; /-> ⊢ ri ((Jo k) a) (X ((Jo k) a)) + ri ((Jo (-k)) a) (X ((Jo (-k)) a)) + -ri ((Jo k) a) ((Jo k) (X a)) + ri (X a) ((Jo k) ((Jo (-k)) a)) = ri (X a) ((Jo k) ((Jo (-k)) a)) - -ri ((Jo (-k)) a) (X ((Jo (-k)) a)) - -(ri ((Jo k) a) (X ((Jo k) a)) - ri ((Jo k) a) ((Jo k) (X a))) -/ ring
lemma dc_T (k) (a : H N) : dc (fun a b => ri a (To b)) k a = ob (fun p => 3 * ‖k‖ ^ 2 * ⟪k, p⟫_ℝ ^ 2 + ‖k‖ ^ 6 / 4) a := by
  have h (a : H N) : To (Jo k a) = Jo k (To a) + ((1:ℝ):ℂ) • O N (fun p => (⟪k, p⟫_ℝ - ‖k‖ ^ 2 / 2) ^ 2) (0 + k) a :=
    O_comm (by fun_prop) (by fun_prop) (by fun_prop) _ _ 1 (by intro p; simp [norm_sub_sq_real, real_inner_comm p]; ring) a
  rw [dc_eq _ To_ri, h, h, ← ob_eq (by fun_prop)]
  --> ⊢ ri a ((Jo k) (To ((Jo (-k)) a)) + ↑1 • (O N (fun p => (⟪k, p⟫_ℝ - ‖k‖ ^ 2 / 2) ^ 2) (0 + k)) ((Jo (-k)) a) - (Jo k) (To ((Jo (-k)) a))) - ri a ((Jo (-k)) ((Jo k) (To a) + ↑1 • (O N (fun p => (⟪k, p⟫_ℝ - ‖k‖ ^ 2 / 2) ^ 2) (0 + k)) a - (Jo k) (To a))) = ri a ((O N … 0) a)
  simp only [add_sub_cancel_left, Complex.ofReal_one, one_smul, zero_add]
  --> ⊢ ri a ((O N … k) ((Jo (-k)) a)) - ri a ((Jo (-k)) ((O N … k) a)) = …
  rw [Jo, O_comm (h := fun p => 3 * ‖k‖ ^ 2 * ⟪k, p⟫_ℝ ^ 2 + ‖k‖ ^ 6 / 4) (by fun_prop) (by fun_prop) (by fun_prop) k _ 1]
  --> ⊢ ri a ((O N (fun p => ⟪-k, p⟫_ℝ - ‖-k‖ ^ 2 / 2) (-k)) … + ↑1 • (O N … (k + -k)) a) - ri a ((O N (fun p => ⟪-k, p⟫_ℝ - ‖-k‖ ^ 2 / 2) (-k)) ((O N (fun p => (⟪k, p⟫_ℝ - ‖k‖ ^ 2 / 2) ^ 2) k) a)) = ri a ((O N (fun p => 3 * ‖k‖ ^ 2 * ⟪k, p⟫_ℝ ^ 2 + ‖k‖ ^ 6 / 4) 0) a)
  · simp
  --> ⊢ ∀ (p : Space), (⟪k, p⟫_ℝ - ‖k‖ ^ 2 / 2) ^ 2 * (⟪-k, p - k⟫_ℝ - ‖-k‖ ^ 2 / 2) - (⟪-k, p⟫_ℝ - ‖-k‖ ^ 2 / 2) * (⟪k, p - -k⟫_ℝ - ‖k‖ ^ 2 / 2) ^ 2 = 1 * (3 * ‖k‖ ^ 2 * ⟪k, p⟫_ℝ ^ 2 + ‖k‖ ^ 6 / 4)
  · intro p; simp [inner_add_right, inner_sub_right]; /-> p : Space  ⊢ (⟪k, p⟫_ℝ - ‖k‖ ^ 2 / 2) ^ 2 * (-⟪k, p⟫_ℝ + ‖k‖ ^ 2 - ‖k‖ ^ 2 / 2) - (-⟪k, p⟫_ℝ - ‖k‖ ^ 2 / 2) * (⟪k, p⟫_ℝ + ‖k‖ ^ 2 - ‖k‖ ^ 2 / 2) ^ 2 = 3 * ‖k‖ ^ 2 * ⟪k, p⟫_ℝ ^ 2 + ‖k‖ ^ 6 / 4 -/ ring
lemma dc_N (k q) (a : H N) : dc (fun a b => ri (Ao β q a) (Ao β q b)) k a = ⟪k, q⟫_ℝ ^ 2 * (rr a (k + q) ^ 2 + rr a (k - q) ^ 2 - 2 * xx β a q) := by
  have h (a : H N) : Ao β (-q) (Ao β q (Jo k a)) - Jo k (Ao β (-q) (Ao β q a)) = ((⟪k, q⟫_ℝ : ℝ) : ℂ) • (ro (k - q) (Ao β q a) - Ao β (-q) (ro (k + q) a)) := by
    simp only [J_A, map_add, map_smul, inner_neg_right, ← sub_eq_add_neg, Complex.ofReal_neg]; /-> ⊢ (Ao β (-q)) ((Ao β q) ((Jo k) a)) - ((Ao β (-q)) ((Ao β q) ((Jo k) a)) + ↑⟪k, q⟫_ℝ • (Ao β (-q)) ((ro (k + q)) a) + -↑⟪k, q⟫_ℝ • (ro (k - q)) ((Ao β q) a)) = … -/ module
  simp only [← Ao_ri]
  --> ⊢ dc (fun a b => ri a ((Ao β (-q)) ((Ao β q) b))) k a = …
  rw [dc_eq (fun b => Ao β (-q) (Ao β q b)) (fun a b => by rw [Ao_ri, ri_comm _ b, Ao_ri, ri_comm]), h, h]
  --> ⊢ ri a (↑⟪k, q⟫_ℝ • ((ro (k - q)) ((Ao β q) ((Jo (-k)) a)) - (Ao β (-q)) ((ro (k + q)) ((Jo (-k)) a)))) - ri a ((Jo (-k)) (↑⟪k, q⟫_ℝ • ((ro (k - q)) ((Ao β q) a) - (Ao β (-q)) ((ro (k + q)) a)))) = …
  simp only [map_smul, map_sub, map_add, J_A, J_ro, ri_smul, ri_sub, ri_add]
  rw [show -k + (k - q) = -q by abel, show -k + -q = -(k + q) by abel, show -k + q = -(k - q) by abel, neg_add_cancel_left, ro_ro (k - q)]
  simp only [ro_ri, Ao_ri, ri_self, rr, xx, inner_neg_left, inner_neg_right, inner_add_right, inner_sub_right, ri_comm (Ao β q a) (ro q a)]; ring
def hs (v : Space → ℝ) (a : H N) (k q : Space) := v q * (⟪k, q⟫_ℝ ^ 2 * (rr a (k + q) ^ 2 + rr a (k - q) ^ 2 - 2 * xx β a q))
lemma dc_L (e k) (a : H N) : dc (fun a b => ri a (Lo β hv e b)) k a = ob (fun p => 3 * ‖k‖ ^ 2 * ⟪k, p⟫_ℝ ^ 2 + ‖k‖ ^ 6 / 4) a + ∫ q, hs β v a k q := by
  have j := Jo_ri (N := N) (-k) a; rw [neg_neg] at j
  --> j : ∀ (b : H N), ri a ((Jo k) b) = -ri ((Jo (-k)) a) b
  have i := Vo_int (N := N) β hv
  --> i : ∀ (a b : H N), Integrable (fun q => v q * ri ((Ao β q) a) ((Ao β q) b)) volume
  simp only [hs, ← dc_N, ← dc_T, dc, mul_add, Lo_eq, ri_add, ri_sub, ri_smul, Jo_ri k a, j, Vo_ri]
  rw [integral_add (((i _ _).fun_add (i _ _)).fun_add (i _ _)) (i _ _), integral_add ((i _ _).fun_add (i _ _)) (i _ _), integral_add (i _ _) (i _ _)]; ring
include hv in
theorem kkt (v0 : ∀ q, 0 ≤ v q) {a0} (h0 : a0 ∈ Anti N) (n0 : ‖a0‖ = 1) {η : ℝ} (hη : 0 < η) : ∃ a ∈ Anti N, ‖a‖ = 1 ∧
    TT a + VV β v a ≤ TT a0 + VV β v a0 + η ∧ ∀ k, ‖k‖ ≤ 1 → ∀ ω : ℝ, 0 ≤ ω → ω ≤ 1 →
    N * (3 * ω ^ 2 * ‖k‖ ^ 2 - ‖k‖ ^ 6 / 4) ≤ 4 * ω ^ 3 * aa β a k ^ 2 + 3 * ‖k‖ ^ 2 * ob (fun p => ⟪k, p⟫_ℝ ^ 2) a + (∫ q, hs β v a k q) + η := by
  obtain ⟨e, e0, pos, he⟩ := ground β hv v0 h0 n0
  --> e : ℝ;  e0 : 0 ≤ e;  pos : ∀ a ∈ Anti N, 0 ≤ ri a ((Lo β hv e) a)
  --> he : ∀ c > 0, ∃ a ∈ Anti N, ‖a‖ = 1 ∧ ‖(Lo β hv e) a‖ < c
  obtain ⟨A, A0, hA⟩ := A_bd (N := N) β 1
  --> A : ℝ;  A0 : 0 ≤ A;  hA : ∀ (k : Space), ‖k‖ ≤ 1 → ∀ (a : H N), ‖(Ao β k) a‖ ≤ A * ‖a‖
  obtain ⟨C, C0, hC⟩ : ∃ C, 0 ≤ C ∧ ∀ a : H N, ‖a‖ = 1 → ‖Lo β hv e a‖ ≤ 1 → ∀ k, ‖k‖ ≤ 1 → ‖Jo (-k) (Jo k a)‖ ≤ C := by
    obtain ⟨C, C0, hC⟩ := JJ_bd (N := N)
    --> C : ℝ;  C0 : 0 ≤ C
    --> hC : ∀ (k : Space), ‖k‖ ≤ 1 → ∀ (a : H N), ‖(Jo (-k)) ((Jo k) a)‖ ≤ C * ‖To a + a‖
    obtain ⟨D, D0, hD⟩ := Vo_bd (N := N) β hv
    --> D : ℝ;  D0 : 0 ≤ D;  hD : ∀ (a : H N), ‖(Vo β hv) a‖ ≤ D * ‖a‖
    refine ⟨C * (1 + D + ‖(e + 1 : ℂ)‖), by positivity, fun a n l k hk => ?_⟩
    --> a : H N;  n : ‖a‖ = 1;  l : ‖(Lo β hv e) a‖ ≤ 1;  k : Space;  hk : ‖k‖ ≤ 1
    --> ⊢ ‖(Jo (-k)) ((Jo k) a)‖ ≤ C * (1 + D + ‖↑e + 1‖)
    grw [hC k hk, show To a + a = Lo β hv e a - Vo β hv a + (e + 1 : ℂ) • a by rw [Lo_eq]; module, norm_add_le, norm_sub_le, l, hD, norm_smul, n]; /-> ⊢ C * (1 + D * 1 + ‖↑e + 1‖ * 1) ≤ C * (1 + D + ‖↑e + 1‖) -/ simp
  obtain ⟨a, h, n, l⟩ := he (min (min 1 η) (η / 2 / (C + 2 * (C + 1) * A + A * A + 1))) (by positivity)
  --> a : H N;  h : a ∈ Anti N;  n : ‖a‖ = 1
  --> l : ‖(Lo β hv e) a‖ < min (min 1 η) (η / 2 / (C + 2 * (C + 1) * A + A * A + 1))
  rw [lt_min_iff, lt_min_iff, lt_div_iff₀ (by positivity)] at l
  --> l : (‖(Lo β hv e) a‖ < 1 ∧ ‖(Lo β hv e) a‖ < η) ∧ ‖(Lo β hv e) a‖ * (C + 2 * (C + 1) * A + A * A + 1) < η / 2
  refine ⟨a, h, n, ?_, fun k hk ω w0 w1 => ?_⟩
  --> ⊢ TT a + VV β v a ≤ TT a0 + VV β v a0 + η
  · have h1 := pos a0 h0
    --> h1 : 0 ≤ ri a0 ((Lo β hv e) a0)
    have h2 := (le_abs_self _).trans (ri_le a (Lo β hv e a))
    --> h2 : ri a ((Lo β hv e) a) ≤ ‖a‖ * ‖(Lo β hv e) a‖
    simp only [Lo_ri, n, n0] at h1 h2; /-> h1 : 0 ≤ TT a0 + VV β v a0 - e * 1 ^ 2;  h2 : TT a + VV β v a - e * 1 ^ 2 ≤ 1 * ‖(Lo β hv e) a‖ -/ linarith [l.1.2]
  --> k : Space;  hk : ‖k‖ ≤ 1;  ω : ℝ;  w0 : 0 ≤ ω;  w1 : ω ≤ 1
  have sy (a d : H N) : ri a (Lo β hv e d) = ri d (Lo β hv e a) := by simp [Lo_eq, Vo_ri, To_ri a, ri_comm]
  have key (k) (hk : ‖k‖ ≤ 1) : 3 * ω ^ 2 * ri (Ao β k a) (Jo k a) ≤ 2 * ω ^ 3 * aa β a k ^ 2 + ri (Jo k a) (Lo β hv e (Jo k a)) + ri a (Lo β hv e (Jo (-k) (Jo k a))) + η / 2 := by
    have LA : Lo β hv e (Ao β k a) = Jo k a + Ao β k (Lo β hv e a) := by
      simp only [Lo_eq, Vo_A]; simp only [Ao_eq, map_add, map_sub, map_smul, T_ro]; /-> ⊢ (ro k) (To a) + (Jo k) a - β.b k • To a + ((ro k) ((Vo β hv) a) - β.b k • (Vo β hv) a) - ↑e • ((ro k) a - β.b k • a) = (Jo k) a + ((ro k) (To a) - β.b k • To a + ((ro k) ((Vo β hv) a) - β.b k • (Vo β hv) a) - ↑e • ((ro k) a - β.b k • a)) -/ module
    have h1 := pos (Jo k a - (ω:ℂ) • Ao β k a) (sub_mem (O_anti (by fun_prop) _ h) (Submodule.smul_mem _ _ (A_anti β k h)))
    --> h1 : 0 ≤ ri ((Jo k) a - ↑ω • (Ao β k) a) ((Lo β hv e) ((Jo k) a - ↑ω • (Ao β k) a))
    have h2 := mul_nonneg w0 (sq_nonneg ‖Jo k a - (ω:ℂ) • Ao β k a‖)
    --> h2 : 0 ≤ ω * ‖(Jo k) a - ↑ω • (Ao β k) a‖ ^ 2
    simp only [aa, ← ri_self, map_sub, map_smul, ri_sub, sub_ri, ri_smul, smul_ri, sy (Ao β k a) (Jo k a), LA, ri_add, ri_comm (Jo k a) (Ao β k a)] at h1 h2 ⊢
    --> h1 : 0 ≤ ri ((Jo k) a) ((Lo β hv e) ((Jo k) a)) - ω * (ri ((Jo k) a) ((Jo k) a) + ri ((Jo k) a) ((Ao β k) ((Lo β hv e) a))) - ω * (ri ((Jo k) a) ((Jo k) a) - ω * ri ((Ao β k) a) ((Jo k) a) + (ri ((Jo k) a) ((Ao β k) ((Lo β hv e) a)) - ω * ri ((Ao β k) a) ((Ao β k) ((Lo β hv e) a))))
    --> h2 : 0 ≤ ω * (ri ((Jo k) a) ((Jo k) a) - ω * ri ((Ao β k) a) ((Jo k) a) - ω * (ri ((Ao β k) a) ((Jo k) a) - ω * ri ((Ao β k) a) ((Ao β k) a)))
    --> ⊢ … ≤ 2 * ω ^ 3 * ri ((Ao β k) a) ((Ao β k) a) + … + … + η / 2
    have c := hC a n l.1.1.le k hk
    --> c : ‖(Jo (-k)) ((Jo k) a)‖ ≤ C
    have j : ‖Jo k a‖ ≤ C + 1 := by
      have := ri_le a (Jo (-k) (Jo k a))
      --> this : |ri a ((Jo (-k)) ((Jo k) a))| ≤ ‖a‖ * ‖(Jo (-k)) ((Jo k) a)‖
      simp [Jo_ri, ri_self, n] at this; /-> this : ‖(Jo k) a‖ ^ 2 ≤ ‖(Jo (-k)) ((Jo k) a)‖ -/ nlinarith [sq_nonneg (‖Jo k a‖ - 1)]
    rw [sy a]; generalize Lo β hv e a = r at *
    --> r : H N;  l : (‖r‖ < 1 ∧ ‖r‖ < η) ∧ ‖r‖ * (C + 2 * (C + 1) * A + A * A + 1) < η / 2
    --> LA : (Lo β hv e) ((Ao β k) a) = (Jo k) a + (Ao β k) r
    --> h1 : 0 ≤ … - ω * (ri ((Jo k) a) ((Jo k) a) + ri ((Jo k) a) ((Ao β k) r)) - ω * (… + (ri ((Jo k) a) ((Ao β k) r) - ω * ri ((Ao β k) a) ((Ao β k) r)))
    --> ⊢ … ≤ … + ri ((Jo (-k)) ((Jo k) a)) r + η / 2
    have b1 : |ri (Jo (-k) (Jo k a)) r| ≤ C * ‖r‖ := by grw [ri_le, c]
    have b2 : |ω * ri (Jo k a) (Ao β k r)| ≤ 1 * ((C + 1) * (A * ‖r‖)) := by grw [abs_mul, abs_of_nonneg w0, ri_le, j, hA k hk, w1]
    have b3 : |ω ^ 2 * ri (Ao β k a) (Ao β k r)| ≤ 1 ^ 2 * ((A * 1) * (A * ‖r‖)) := by grw [abs_mul, abs_sq, ri_le, hA k hk, hA k hk, w1, n]
    linarith [(abs_le.1 b1).1, (abs_le.1 b2).1, (abs_le.1 b3).2, l.2, norm_nonneg r]
  have h1 := key k hk
  --> h1 : 3 * ω ^ 2 * ri ((Ao β k) a) ((Jo k) a) ≤ 2 * ω ^ 3 * aa β a k ^ 2 + ri ((Jo k) a) ((Lo β hv e) ((Jo k) a)) + ri a ((Lo β hv e) ((Jo (-k)) ((Jo k) a))) + η / 2
  have h2 := key (-k) (by simpa)
  --> h2 : 3 * ω ^ 2 * ri ((Ao β (-k)) a) ((Jo (-k)) a) ≤ 2 * ω ^ 3 * aa β a (-k) ^ 2 + ri ((Jo (-k)) a) ((Lo β hv e) ((Jo (-k)) a)) + ri a ((Lo β hv e) ((Jo (- -k)) ((Jo (-k)) a))) + η / 2
  have h3 := dc_L β hv e k a
  --> h3 : dc (fun a b => ri a ((Lo β hv e) b)) k a = ob (fun p => 3 * ‖k‖ ^ 2 * ⟪k, p⟫_ℝ ^ 2 + ‖k‖ ^ 6 / 4) a + ∫ (q : Space), hs β v a k q
  rw [ob_add (by fun_prop) (by fun_prop), ob_mul, ob_const _ n, dc] at h3
  --> h3 : ri ((Jo k) a) ((Lo β hv e) ((Jo k) a)) + ri ((Jo (-k)) a) ((Lo β hv e) ((Jo (-k)) a)) + ri a ((Lo β hv e) ((Jo (-k)) ((Jo k) a))) + ri a ((Lo β hv e) ((Jo k) ((Jo (-k)) a))) = 3 * ‖k‖ ^ 2 * ob (fun p => ⟪k, p⟫_ℝ ^ 2) a + ↑N * (‖k‖ ^ 6 / 4) + ∫ (q : Space), hs β v a k q
  have h4 : aa β a (-k) ^ 2 = aa β a k ^ 2 := by simp only [aa, ← ri_self, ← Ao_ri, neg_neg, A_A β k]
  have h5 : ri (Ao β (-k) a) (Jo (-k) a) = N * ‖k‖ ^ 2 - ri (Ao β k a) (Jo k a) := by
    rw [Jo_ri, J_A, ri_comm, ri_add, Ao_ri, ri_smul, add_neg_cancel, ro, ob_eq (by fun_prop), ob_const _ n]; simp; /-> ⊢ ‖k‖ ^ 2 * ↑N + -ri ((Ao β k) a) ((Jo k) a) = ↑N * ‖k‖ ^ 2 - ri ((Ao β k) a) ((Jo k) a) -/ ring
  rw [h4, h5, neg_neg] at h2; /-> h2 : 3 * ω ^ 2 * (↑N * ‖k‖ ^ 2 - ri ((Ao β k) a) ((Jo k) a)) ≤ 2 * ω ^ 3 * aa β a k ^ 2 + … + ri a ((Lo β hv e) ((Jo k) ((Jo (-k)) a))) + η / 2 -/ linarith
end J
end
noncomputable section
namespace J
open MeasureTheory Filter Topology Set ComplexConjugate
open scoped Real InnerProductSpace
/-! Consequences of antisymmetry. -/
variable {N : ℕ}
lemma Fam.tr (a : H N) (i) : Fam fun q => o1 i (fun _ => 1) q a := (Fam.const a).op1 (f := fun _ _ => 1) (by fun_prop) .id i
lemma two_spin (x : Fin N → H N) : ‖∑ i, x i‖ ^ 2 ≤ 2 * ∑ i : Fin N, ∑ j : Fin N, (if (i.val < N / 2 ↔ j.val < N / 2) then 1 else 0) * ri (x i) (x j) := by
  have := sq_nonneg ‖∑ i : Fin N, ((if i.val < N / 2 then 1 else -1 : ℝ) : ℂ) • x i‖
  --> this : 0 ≤ ‖∑ i, ↑(if ↑i < N / 2 then 1 else -1) • x i‖ ^ 2
  refine (le_add_of_nonneg_right this).trans ?_
  --> ⊢ ‖∑ i, x i‖ ^ 2 + ‖∑ i, ↑(if ↑i < N / 2 then 1 else -1) • x i‖ ^ 2 ≤ …
  simp only [← ri_self, sum_ri]
  --> ⊢ ∑ i, ri (x i) (∑ i, x i) + ∑ i, ri (↑(if ↑i < N / 2 then 1 else -1) • x i) (∑ i, …) ≤ …
  simp only [ri_sum, ri_smul, smul_ri, Finset.mul_sum, ← Finset.sum_add_distrib]
  --> ⊢ ∑ x_1, ∑ x_2, (ri (x x_1) (x x_2) + (if ↑x_2 < N / 2 then 1 else -1) * ((if ↑x_1 < N / 2 then 1 else -1) * ri (x x_1) (x x_2))) ≤ ∑ x_1, ∑ i, 2 * ((if ↑x_1 < N / 2 ↔ ↑i < N / 2 then 1 else 0) * ri (x x_1) (x i))
  gcongr with i _ j; /-> i : Fin N;  a✝¹ : i ∈ Finset.univ;  j : Fin N;  a✝ : j ∈ Finset.univ  ⊢ ri (x i) (x j) + (if ↑j < N / 2 then 1 else -1) * ((if ↑i < N / 2 then 1 else -1) * ri (x i) (x j)) ≤ 2 * ((if ↑i < N / 2 ↔ ↑j < N / 2 then 1 else 0) * ri (x i) (x j)) -/ split_ifs <;> first | omega | linarith
lemma diag_sum {f : Fin N → Fin N → ℝ} (h : ∀ i j, Same i j → f i j ≤ 0) :
    ∑ i : Fin N, ∑ j : Fin N, (if (i.val < N / 2 ↔ j.val < N / 2) then 1 else 0) * f i j ≤ ∑ i, f i i := by
  gcongr with i
  --> i : Fin N;  a✝ : i ∈ Finset.univ  ⊢ ∑ j, (if ↑i < N / 2 ↔ ↑j < N / 2 then 1 else 0) * f i j ≤ f i i
  rw [← Fintype.sum_ite_eq i (f i)]; gcongr with j; have := h i j; unfold Same at this
  --> j : Fin N;  a✝ : j ∈ Finset.univ;  this : i ≠ j ∧ (↑i < N / 2 ↔ ↑j < N / 2) → f i j ≤ 0
  --> ⊢ (if ↑i < N / 2 ↔ ↑j < N / 2 then 1 else 0) * f i j ≤ if i = j then f i j else 0
  by_cases e : i = j
  --> e : i = j
  · simp [e]
  --> e : ¬i = j
  split_ifs with k
  --> k : ↑i < N / 2 ↔ ↑j < N / 2  ⊢ 1 * f i j ≤ 0
  · simpa using this ⟨e, k⟩
  --> k : ¬(↑i < N / 2 ↔ ↑j < N / 2)  ⊢ 0 * f i j ≤ 0
  · simp
lemma posdef (i : Fin N) (l : Space →ₗ[ℝ] E N) (hl : ∀ q, pr i (l q) = q) {G : E N → ℂ} (hG : BS G) :
    0 ≤ (∫ p, conj (∫ q, G (p + l q)) * G p).re := by
  have hb : BS fun p => conj (∫ q, G (p + l q)) * G p := by
    simp only [← integral_conj, ← integral_mul_const]
    --> ⊢ BS fun p => ∫ (a : Space), (starRingEnd ℂ) (G (p + l a)) * G p
    obtain ⟨a, R, hR⟩ := hG
    --> a : LB G;  R : ℝ;  hR : ∀ (x : E N), G x ≠ 0 → ‖x‖ ≤ R
    have := LB.cont l.continuous_of_finiteDimensional
    --> this : LB ⇑l
    refine BS.marg volume (f := fun z : E N × Space => conj (G (z.1 + l z.2)) * G z.1) ⟨by fun_prop, max R (R + R), fun z hz => ?_⟩
    --> z : E N × Space;  hz : (starRingEnd ℂ) (G (z.1 + l z.2)) * G z.1 ≠ 0  ⊢ ‖z‖ ≤ max R (R + R)
    simp at hz
    --> hz : ¬G (z.1 + l z.2) = 0 ∧ ¬G z.1 = 0
    refine max_le_max (hR _ hz.2) (le_trans ?_ (norm_sub_le_of_le (hR _ hz.1) (hR _ hz.2)))
    --> ⊢ ‖z.2‖ ≤ ‖z.1 + l z.2 - z.1‖
    simpa [hl] using (pr_le _ _ : ‖pr i (l z.2)‖ ≤ _).trans' (congrArg norm (hl z.2)).ge
  have := fibre i l hl (bl_bs 1).ofR hb
  --> this : ∫ (p : E N), ↑(bl 1 (pr i p)) * ∫ (q : Space), (starRingEnd ℂ) (∫ (q_1 : Space), G (p + l q + l q_1)) * G (p + l q) = (∫ (q : Space), ↑(bl 1 q)) * ∫ (p : E N), (starRingEnd ℂ) (∫ (q : Space), G (p + l q)) * G p
  have e (p k) : ∫ q, G (p + l k + l q) = ∫ q, G (p + l q) := by
    simpa [add_assoc] using integral_add_left_eq_self (μ := volume) (fun q => G (p + l q)) k
  simp only [e, integral_const_mul, Complex.conj_mul', ← Complex.ofReal_pow, ← Complex.ofReal_mul, int_ofR] at this
  --> this : ↑(∫ (x : E N), bl 1 (pr i x) * ‖∫ (q : Space), G (x + l q)‖ ^ 2) = ↑(∫ (x : Space), bl 1 x) * …
  refine nonneg_of_mul_nonneg_right ?_ bl_pos
  --> ⊢ 0 ≤ (∫ (q : Space), bl 1 q) * (∫ (p : E N), (starRingEnd ℂ) (∫ (q : Space), G (p + l q)) * G p).re
  rw [← Complex.re_ofReal_mul, ← this]; /-> ⊢ 0 ≤ (↑(∫ (x : E N), bl 1 (pr i x) * ‖∫ (q : Space), G (x + l q)‖ ^ 2)).re -/ exact integral_nonneg fun _ => mul_nonneg (bl_nn _ _) (sq_nonneg _)
def lo (w u : Space → ℝ) (i : Fin N) (k) := o1 i (fun p => u (p + k) * w p) (-k)
lemma low {w u : Space → ℝ} (hw : BS w) (hu : LB u) {a} (h : a ∈ Anti N) :
    ∃ f : Space → ℝ, Integrable f ∧ (∀ k, ‖∑ i, lo w u i k a‖ ^ 2 ≤ f k) ∧ ∫ k, f k ≤ 2 * (∫ p, w p ^ 2) * ob (fun p => u p ^ 2) a := by
  have hl := hw.l
  --> hl : LB w
  have lf (i k p) : (lo w u i k a).f p = u (pr i p + k) * w (pr i p) * a.f (p + io i k) := by rw [lo, o1_f (by fun_prop)]; /-> ⊢ ↑(u (pr i p + k) * w (pr i p)) * a.f (p - (io i) (-k)) = … -/ simp
  have bs (i) : BS fun z : Space × E N => (lo w u i z.1 a).f z.2 := by
    simp only [lf]
    --> ⊢ BS fun z => ↑(u (pr i z.2 + z.1)) * ↑(w (pr i z.2)) * a.f (z.2 + (io i) z.1)
    obtain ⟨R, hR⟩ := hw.s; obtain ⟨S, hS⟩ := a.bs.s; obtain ⟨C, hC⟩ := (io_lb i).b (S + R)
    --> R : ℝ;  hR : ∀ (x : Space), w x ≠ 0 → ‖x‖ ≤ R;  S : ℝ;  hS : ∀ (x : E N), a.f x ≠ 0 → ‖x‖ ≤ S;  C : ℝ
    --> hC : ∀ (x : Space), ‖x‖ ≤ S + R → ‖(io i) x‖ ≤ C
    refine ⟨by fun_prop, max (S + R) (S + C), fun z hz => ?_⟩
    --> z : Space × E N;  hz : ↑(u (pr i z.2 + z.1)) * ↑(w (pr i z.2)) * a.f (z.2 + (io i) z.1) ≠ 0
    --> ⊢ ‖z‖ ≤ max (S + R) (S + C)
    simp at hz
    --> hz : (¬u (pr i z.2 + z.1) = 0 ∧ ¬w (pr i z.2) = 0) ∧ ¬a.f (z.2 + (io i) z.1) = 0
    have : ‖z.1‖ ≤ S + R := by simpa using norm_sub_le_of_le ((pr_le _ i).trans (hS _ hz.2)) (hR _ hz.1.2)
    exact max_le_max this (by simpa using norm_sub_le_of_le (hS _ hz.2) (hC _ this))
  have I (i j) := ((bs j).lmul (LB.cj.comp (bs i).l)).int (μ := volume.prod volume)
  --> I : ∀ (i j : Fin N), Integrable (fun x => (starRingEnd ℂ) (((lo w u i x.1) a).f x.2) * ((lo w u j x.1) a).f x.2) (volume.prod volume)
  have I1 (i j) : Integrable fun k => ri (lo w u i k a) (lo w u j k a) := by
    simp only [ri, H.inn]; /-> ⊢ Integrable (fun k => (∫ (p : E N), (starRingEnd ℂ) (((lo w u i k) a).f p) * ((lo w u j k) a).f p).re) volume -/ exact (I i j).integral_prod_left.re
  have e (i j) : ∫ k, ri (lo w u i k a) (lo w u j k a) = (∫ p, ∫ k, conj ((lo w u i k a).f (p - io j k)) * (u (pr j p) * w (pr j p - k) * a.f p)).re := by
    simp only [ri, H.inn]; rw [← int_re (I i j).integral_prod_left]; congr 1
    --> ⊢ ∫ (x : Space) (y : E N), (starRingEnd ℂ) (((lo w u i (x, y).1) a).f (x, y).2) * ((lo w u j (x, y).1) a).f (x, y).2 = ∫ (p : E N) (k : Space), …
    have h2 := ((MeasurePreserving.id (volume : Measure Space)).skew_product (g := fun q p => p - io j q) (μc := (volume : Measure (E N))) (by fun_prop) (.of_forall fun q => map_sub_right_eq_self _ _)).integrable_comp_of_integrable (I i j)
    --> h2 : Integrable ((fun x => (starRingEnd ℂ) (((lo w u i x.1) a).f x.2) * ((lo w u j x.1) a).f x.2) ∘ fun p => (id p.1, p.2 - (io j) p.1)) (volume.prod volume)
    simp [Function.comp_def, lf j] at h2
    --> h2 : Integrable (fun x => (starRingEnd ℂ) (((lo w u i x.1) a).f (x.2 - (io j) x.1)) * (↑(u (pr j x.2)) * ↑(w (pr j x.2 - x.1)) * a.f x.2)) (volume.prod volume)
    refine .trans ?_ (integral_integral_swap (by exact h2)); congr 1; ext k
    --> k : Space
    --> ⊢ ∫ (y : E N), (starRingEnd ℂ) (((lo w u i (k, y).1) a).f (k, y).2) * ((lo w u j (k, y).1) a).f (k, y).2 = ∫ (y : E N), (starRingEnd ℂ) (((lo w u i k) a).f (y - (io j) k)) * (↑(u (pr j y)) * ↑(w (pr j y - k)) * a.f y)
    rw [← integral_sub_right_eq_self _ (io j k)]; /-> ⊢ ∫ (x : E N), (starRingEnd ℂ) (((lo w u i (k, x - (io j) k).1) a).f (k, x - (io j) k).2) * ((lo w u j (k, x - (io j) k).1) a).f (k, x - (io j) k).2 ∂volume = … -/ simp [lf j]
  refine ⟨_, ?_, fun k => two_spin _, ?_⟩
  --> ⊢ Integrable (fun k => 2 * ∑ i, ∑ j, (if ↑i < N / 2 ↔ ↑j < N / 2 then 1 else 0) * ri ((lo w u i k) a) ((lo w u j k) a)) volume
  · exact (integrable_finset_sum _ fun i _ => integrable_finset_sum _ fun j _ => (I1 i j).const_mul _).const_mul _
  --> ⊢ ∫ (k : Space), 2 * ∑ i, ∑ j, (if ↑i < N / 2 ↔ ↑j < N / 2 then 1 else 0) * ri ((lo w u i k) a) ((lo w u j k) a) ≤ …
  rw [integral_const_mul, integral_finset_sum _ fun i _ => integrable_finset_sum _ fun j _ => (I1 i j).const_mul _]
  --> ⊢ 2 * ∑ i, ∫ (a_1 : Space), ∑ i_1, (if ↑i < N / 2 ↔ ↑i_1 < N / 2 then 1 else 0) * ri ((lo w u i a_1) a) ((lo w u i_1 a_1) a) ≤ …
  rw [Finset.sum_congr rfl fun i _ => integral_finset_sum _ fun j _ => (I1 i j).const_mul _]
  --> ⊢ 2 * ∑ i, ∑ i_1, ∫ (a_1 : Space), … ∂volume ≤ …
  simp only [integral_const_mul]
  --> ⊢ 2 * ∑ x, ∑ x_1, (if ↑x < N / 2 ↔ ↑x_1 < N / 2 then 1 else 0) * ∫ (a_1 : Space), ri ((lo w u x a_1) a) ((lo w u x_1 a_1) a) ∂volume ≤ …
  rw [mul_assoc, ob]; gcongr 2 * ?_; rw [Finset.mul_sum]
  --> ⊢ … ≤ ∑ i, (∫ (p : Space), w p ^ 2) * ∫ (p : E N), u (pr i p) ^ 2 * ‖a.f p‖ ^ 2
  refine (diag_sum fun i j s => ?_).trans (Finset.sum_le_sum fun i _ => le_of_eq ?_)
  --> i j : Fin N;  s : Same i j  ⊢ ∫ (a_1 : Space), ri ((lo w u i a_1) a) ((lo w u j a_1) a) ∂volume ≤ 0
  · have := posdef j (io j - io i) (by simp [s.1.symm]) (G := fun p => (w (pr i p) * u (pr j p)) * a.f p) (a.bs.lmul (by fun_prop))
    --> this : 0 ≤ (∫ (p : E N), (starRingEnd ℂ) (∫ (q : Space), ↑(w (pr i (p + (io j - io i) q))) * ↑(u (pr j (p + (io j - io i) q))) * a.f (p + (io j - io i) q)) * (↑(w (pr i p)) * ↑(u (pr j p)) * a.f p)).re
    rw [e, ← neg_nonneg, ← Complex.neg_re]; convert this using 2
    --> ⊢ -∫ (p : E N) (k : Space), (starRingEnd ℂ) (((lo w u i k) a).f (p - (io j) k)) * (↑(u (pr j p)) * ↑(w (pr j p - k)) * a.f p) = ∫ (p : E N), (starRingEnd ℂ) (∫ (q : Space), ↑(w (pr i (p + (io j - io i) q))) * ↑(u (pr j (p + (io j - io i) q))) * a.f (p + (io j - io i) q)) * (↑(w (pr i p)) * ↑(u (pr j p)) * a.f p)
    simp only [← integral_neg, ← integral_conj, ← integral_mul_const]; congr 1; ext p
    --> p : E N
    --> ⊢ ∫ (a_1 : Space), -((starRingEnd ℂ) (((lo w u i a_1) a).f (p - (io j) a_1)) * (↑(u (pr j p)) * ↑(w (pr j p - a_1)) * a.f p)) = ∫ (a_1 : Space), (starRingEnd ℂ) (↑(w (pr i (p + (io j - io i) a_1))) * ↑(u (pr j (p + (io j - io i) a_1))) * a.f (p + (io j - io i) a_1)) * …
    rw [← integral_add_left_eq_self _ (pr j p - pr i p)]; congr 1; ext k
    --> k : Space
    --> ⊢ -((starRingEnd ℂ) (((lo w u i (pr j p - pr i p + k)) a).f (p - (io j) (pr j p - pr i p + k))) * (↑(u (pr j p)) * ↑(w (pr j p - (pr j p - pr i p + k))) * a.f p)) = (starRingEnd ℂ) (↑(w (pr i (p + (io j - io i) k))) * ↑(u (pr j (p + (io j - io i) k))) * a.f (p + (io j - io i) k)) * …
    rw [lf, show p - io j (pr j p - pr i p + k) + io i (pr j p - pr i p + k) = sw i j (p + (io j - io i) k) from pr_ext fun m => ?_, h i j s]
    --> ⊢ -((starRingEnd ℂ) (↑(u (pr i (p - (io j) (pr j p - pr i p + k)) + (pr j p - pr i p + k))) * ↑(w (pr i (p - (io j) (pr j p - pr i p + k)))) * -a.f (p + (io j - io i) k)) * …) = …
    · simp [s.1, s.1.symm]
      --> ⊢ ↑(u (pr i p + (pr j p - pr i p + k))) * ↑(w (pr i p)) * (starRingEnd ℂ) (a.f (p + ((io j) k - (io i) k))) * … = ↑(w (pr i p + -k)) * ↑(u (pr j p + k)) * (starRingEnd ℂ) (a.f (p + ((io j) k - (io i) k))) * …
      rw [show pr i p + (pr j p - pr i p + k) = pr j p + k by abel, show pr j p - (pr j p - pr i p + k) = pr i p + -k by abel]; /-> ⊢ ↑(u (pr j p + k)) * ↑(w (pr i p)) * … * (↑(u (pr j p)) * ↑(w (pr i p + -k)) * a.f p) = … -/ ring
    --> m : Fin N
    --> ⊢ pr m (p - (io j) (pr j p - pr i p + k) + (io i) (pr j p - pr i p + k)) = pr m ((sw i j) (p + (io j - io i) k))
    by_cases a : m = i
    --> h : a✝ ∈ Anti N
    --> lf : ∀ (i : Fin N) (k : Space) (p : E N), ((lo w u i k) a✝).f p = ↑(u (pr i p + k)) * ↑(w (pr i p)) * a✝.f (p + (io i) k)
    --> bs : ∀ (i : Fin N), BS fun z => ((lo w u i z.1) a✝).f z.2
    --> I : ∀ (i j : Fin N), Integrable (fun x => (starRingEnd ℂ) (((lo w u i x.1) a✝).f x.2) * ((lo w u j x.1) a✝).f x.2) (volume.prod volume)
    --> I1 : ∀ (i j : Fin N), Integrable (fun k => ri ((lo w u i k) a✝) ((lo w u j k) a✝)) volume
    --> e : ∀ (i j : Fin N), ∫ (k : Space), ri ((lo w u i k) a✝) ((lo w u j k) a✝) = (∫ (p : E N) (k : Space), (starRingEnd ℂ) (((lo w u i k) a✝).f (p - (io j) k)) * (↑(u (pr j p)) * ↑(w (pr j p - k)) * a✝.f p)).re
    --> this : 0 ≤ (∫ (p : E N), (starRingEnd ℂ) (∫ (q : Space), … * a✝.f (p + (io j - io i) q)) * (↑(w (pr i p)) * ↑(u (pr j p)) * a✝.f p)).re
    --> a : m = i
    · simp [a, s.1, s.1.symm]; /-> ⊢ pr i p + (pr j p - pr i p + k) = pr j p + k -/ abel
    --> h : a✝ ∈ Anti N
    --> lf : ∀ (i : Fin N) (k : Space) (p : E N), ((lo w u i k) a✝).f p = ↑(u (pr i p + k)) * ↑(w (pr i p)) * a✝.f (p + (io i) k)
    --> bs : ∀ (i : Fin N), BS fun z => ((lo w u i z.1) a✝).f z.2
    --> I : ∀ (i j : Fin N), Integrable (fun x => (starRingEnd ℂ) (((lo w u i x.1) a✝).f x.2) * ((lo w u j x.1) a✝).f x.2) (volume.prod volume)
    --> I1 : ∀ (i j : Fin N), Integrable (fun k => ri ((lo w u i k) a✝) ((lo w u j k) a✝)) volume
    --> e : ∀ (i j : Fin N), ∫ (k : Space), ri ((lo w u i k) a✝) ((lo w u j k) a✝) = (∫ (p : E N) (k : Space), (starRingEnd ℂ) (((lo w u i k) a✝).f (p - (io j) k)) * (↑(u (pr j p)) * ↑(w (pr j p - k)) * a✝.f p)).re
    --> this : 0 ≤ (∫ (p : E N), (starRingEnd ℂ) (∫ (q : Space), … * a✝.f (p + (io j - io i) q)) * (↑(w (pr i p)) * ↑(u (pr j p)) * a✝.f p)).re
    --> a : ¬m = i
    by_cases b : m = j
    --> b : m = j
    · simp [b, s.1, s.1.symm]; /-> ⊢ pr j p - (pr j p - pr i p + k) = pr i p + -k -/ abel
    --> b : ¬m = j
    simp [a, b, Equiv.swap_apply_def]
  --> i : Fin N;  x✝ : i ∈ Finset.univ
  --> ⊢ ∫ (a_1 : Space), ri ((lo w u i a_1) a) ((lo w u i a_1) a) ∂volume = …
  · rw [e, ← Complex.ofReal_re (_ * _), ← integral_const_mul, ← int_ofR]; congr 2; ext p
    --> p : E N
    --> ⊢ ∫ (k : Space), (starRingEnd ℂ) (((lo w u i k) a).f (p - (io i) k)) * (↑(u (pr i p)) * ↑(w (pr i p - k)) * a.f p) = ↑((∫ (p : Space), w p ^ 2) * (u (pr i p) ^ 2 * ‖a.f p‖ ^ 2))
    rw [← integral_mul_const, ← int_ofR, ← integral_sub_left_eq_self _ _ (pr i p)]; congr 1; ext k
    --> k : Space
    --> ⊢ (starRingEnd ℂ) (((lo w u i (pr i p - k)) a).f (p - (io i) (pr i p - k))) * (↑(u (pr i p)) * ↑(w (pr i p - (pr i p - k))) * a.f p) = ↑(w k ^ 2 * (u (pr i p) ^ 2 * ‖a.f p‖ ^ 2))
    rw [lf, sub_add_cancel]; simp [← Complex.conj_mul']; /-> ⊢ ↑(u (pr i p)) * ↑(w k) * (starRingEnd ℂ) (a.f p) * (↑(u (pr i p)) * ↑(w k) * a.f p) = ↑(w k) ^ 2 * (↑(u (pr i p)) ^ 2 * ((starRingEnd ℂ) (a.f p) * a.f p)) -/ ring
def gg (w u z : ℕ → Space → ℝ) (k p : Space) := ∑ r ∈ .range 3, z r k * (u r p * w r (p - k))
def cost (w u : ℕ → Space → ℝ) (p : Space) := ∑ r ∈ .range 3, 2 * (∫ p, w r p ^ 2) * u r p ^ 2
lemma sum3 {M : Type} [AddCommMonoid M] (f : ℕ → M) : ∑ r ∈ .range 3, f r = f 0 + f 1 + f 2 := by simp [Finset.sum_range_succ]
lemma cost_lb (w) {u : ℕ → Space → ℝ} (hu : ∀ r, LB (u r)) : LB (cost w u) := by unfold cost; simp only [sum3]; /-> ⊢ LB fun p => (2 * ∫ (p : Space), w 0 p ^ 2) * u 0 p ^ 2 + (2 * ∫ (p : Space), w 1 p ^ 2) * u 1 p ^ 2 + (2 * ∫ (p : Space), w 2 p ^ 2) * u 2 p ^ 2 -/ fun_prop
lemma gg_lb {w u z : ℕ → Space → ℝ} (hw : ∀ r, LB (w r)) (hu : ∀ r, LB (u r)) (hz : ∀ r, LB (z r)) : LB fun x : Space × Space => gg w u z x.1 x.2 := by simp only [gg, sum3]; /-> ⊢ LB fun x => z 0 x.1 * (u 0 x.2 * w 0 (x.2 - x.1)) + z 1 x.1 * (u 1 x.2 * w 1 (x.2 - x.1)) + z 2 x.1 * (u 2 x.2 * w 2 (x.2 - x.1)) -/ fun_prop
lemma low3 {w u z : ℕ → Space → ℝ} (hw : ∀ r, BS (w r)) (hu : ∀ r, LB (u r)) (hz : ∀ r, LB (z r)) (z1 : ∀ k, ∑ r ∈ .range 3, z r k ^ 2 ≤ 1) {a} (h : a ∈ Anti N) :
    ∃ f : Space → ℝ, Integrable f ∧ (∀ k, ‖O N (fun p => gg w u z k (p + k)) (-k) a‖ ^ 2 ≤ f k) ∧ ∫ k, f k ≤ ob (cost w u) a := by
  choose f fi f1 f2 using fun r => low (hw r) (hu r) h
  --> f : ℕ → Space → ℝ;  fi : ∀ (r : ℕ), Integrable (f r) volume
  --> f1 : ∀ (r : ℕ) (k : Space), ‖∑ i, (lo (w r) (u r) i k) a‖ ^ 2 ≤ f r k
  --> f2 : ∀ (r : ℕ), ∫ (k : Space), f r k ≤ (2 * ∫ (p : Space), w r p ^ 2) * ob (fun p => u r p ^ 2) a
  have lw : ∀ r, LB (w r) := fun r => (hw r).l
  refine ⟨_, integrable_finset_sum (.range 3) fun r _ => fi r, fun k => ?_, ?_⟩
  --> k : Space  ⊢ ‖(O N (fun p => gg w u z k (p + k)) (-k)) a‖ ^ 2 ≤ ∑ i ∈ Finset.range 3, f i k
  · have : O N (fun p => gg w u z k (p + k)) (-k) a = ∑ r ∈ .range 3, (z r k : ℂ) • ∑ i, lo (w r) (u r) i k a := by
      ext p; rw [O_f (by simp only [gg, sum3]; /-> p : E N  ⊢ LB fun p => z 0 k * (u 0 (p + k) * w 0 (p + k - k)) + z 1 k * (u 1 (p + k) * w 1 (p + k - k)) + z 2 k * (u 2 (p + k) * w 2 (p + k - k)) -/ fun_prop)]
      --> p : E N  ⊢ ∑ i, ↑(gg w u z k (pr i p + k)) * a.f (p - (io i) (-k)) = (∑ r ∈ Finset.range 3, …).f p
      simp only [H.sum_f, H.smul_f, gg, Complex.ofReal_sum, Finset.sum_mul, Finset.mul_sum]; rw [Finset.sum_comm]
      --> ⊢ ∑ y ∈ Finset.range 3, ∑ x, ↑(z y k * (u y (pr x p + k) * w y (pr x p + k - k))) * a.f (p - (io x) (-k)) = ∑ i ∈ Finset.range 3, ∑ i_1, ↑(z i k) * ((lo (w i) (u i) i_1 k) a).f p
      refine Finset.sum_congr rfl fun r _ => Finset.sum_congr rfl fun i _ => ?_
      --> r : ℕ;  x✝¹ : r ∈ Finset.range 3;  i : Fin N;  x✝ : i ∈ Finset.univ
      --> ⊢ ↑(z r k * (u r (pr i p + k) * w r (pr i p + k - k))) * a.f (p - (io i) (-k)) = ↑(z r k) * ((lo (w r) (u r) i k) a).f p
      rw [lo, o1_f (by fun_prop)]; /-> ⊢ … = ↑(z r k) * (↑(u r (pr i p + k) * w r (pr i p)) * a.f (p - (io i) (-k))) -/ simp [mul_assoc]
    grw [this, norm_sum_le]; simp only [norm_smul]; grw [Finset.sum_mul_sq_le_sq_mul_sq]
    --> ⊢ (∑ i ∈ Finset.range 3, ‖↑(z i k)‖ ^ 2) * ∑ i ∈ Finset.range 3, ‖∑ i_1, (lo (w i) (u i) i_1 k) a‖ ^ 2 ≤ ∑ i ∈ Finset.range 3, f i k
    simp only [Complex.norm_real, Real.norm_eq_abs, sq_abs]; grw [z1, one_mul]; /-> ⊢ ∑ i ∈ Finset.range 3, ‖∑ i_1, (lo (w i) (u i) i_1 k) a‖ ^ 2 ≤ ∑ i ∈ Finset.range 3, f i k -/ exact Finset.sum_le_sum fun r _ => f1 r k
  --> ⊢ ∫ (k : Space), ∑ i ∈ Finset.range 3, f i k ≤ ob (cost w u) a
  rw [integral_finset_sum _ fun r _ => fi r]; unfold cost; simp only [sum3]
  --> ⊢ ∫ (a : Space), f 0 a ∂volume + ∫ (a : Space), f 1 a ∂volume + ∫ (a : Space), f 2 a ∂volume ≤ ob (fun p => (2 * ∫ (p : Space), w 0 p ^ 2) * u 0 p ^ 2 + (2 * ∫ (p : Space), w 1 p ^ 2) * u 1 p ^ 2 + (2 * ∫ (p : Space), w 2 p ^ 2) * u 2 p ^ 2) a
  rw [ob_add (by fun_prop) (by fun_prop), ob_add (by fun_prop) (by fun_prop)]; simp only [ob_mul]
  --> ⊢ … ≤ (2 * ∫ (p : Space), w 0 p ^ 2) * ob (fun p => u 0 p ^ 2) a + (2 * ∫ (p : Space), w 1 p ^ 2) * ob (fun p => u 1 p ^ 2) a + (2 * ∫ (p : Space), w 2 p ^ 2) * ob (fun p => u 2 p ^ 2) a
  exact add_le_add_three (f2 0) (f2 1) (f2 2)
def sg (G : Space → Space → ℝ) (φ y : Space → ℝ) (k p : Space) : ℝ := 2 * φ k * (G k (p + k) - G k p) + -y k * (G k (p + k) ^ 2 - G k p ^ 2)
theorem bbound (β : Bg) {w u z : ℕ → Space → ℝ} {φ y v : Space → ℝ} (hw : ∀ r, BS (w r)) (hu : ∀ r, LB (u r)) (hz : ∀ r, LB (z r)) (z1 : ∀ k, ∑ r ∈ .range 3, z r k ^ 2 ≤ 1) (hφ : LB φ) (hy : BS y) (hv : BS v)
    (c : ∀ k, 0 ≤ v k ∧ 0 ≤ y k ∧ y k ≤ 1 ∧ φ k ^ 2 ≤ v k * y k * (1 - y k)) {a} (h : a ∈ Anti N)
    {g : Space → ℝ} (hg : LB g) (le : ∀ p, g p + cost w u p ≤ ‖p‖ ^ 2 / 2 + ∫ k, sg (gg w u z) φ y k p) : ob g a ≤ TT a + VV β v a := by
  have := hy.l
  --> this : LB y
  have lc := cost_lb w hu
  --> lc : LB (cost w u)
  have lG : LB fun x : Space × Space => gg w u z x.1 x.2 := gg_lb (fun r => (hw r).l) hu hz
  obtain ⟨f, fi, f1, f2⟩ := low3 hw hu hz z1 h
  --> f : Space → ℝ;  fi : Integrable f volume
  --> f1 : ∀ (k : Space), ‖(O N (fun p => gg w u z k (p + k)) (-k)) a‖ ^ 2 ≤ f k
  --> f2 : ∫ (k : Space), f k ≤ ob (cost w u) a
  generalize gg w u z = G at *
  --> G : Space → Space → ℝ
  --> le : ∀ (p : Space), g p + cost w u p ≤ ‖p‖ ^ 2 / 2 + ∫ (k : Space), sg G φ y k p
  --> lG : LB fun x => G x.1 x.2;  f1 : ∀ (k : Space), ‖(O N (fun p => G k (p + k)) (-k)) a‖ ^ 2 ≤ f k
  have lk : ∀ k, LB (G k) := fun k => lG.comp ((LB.const k).pair .id)
  have l2 : LB fun x : Space × Space => G x.1 (x.2 + x.1) := lG.comp (f := fun x : Space × Space => (x.1, x.2 + x.1)) (by fun_prop)
  obtain ⟨i1, e1, i2⟩ := ob_avg hy (F := sg G φ y) (.add (.mul (by fun_prop) (l2.sub lG)) (.mul (by fun_prop) ((l2.pow 2).sub (lG.pow 2)))) (fun k p e => by have := c k; simp [e] at this; simp [sg, e, this]) a
  --> i1 : Integrable (fun k => ob (sg G φ y k) a) volume
  --> e1 : ∫ (k : Space), ob (sg G φ y k) a = ob (fun p => ∫ (k : Space), sg G φ y k p) a
  --> i2 : ∀ (i : Fin N), Integrable (fun p => (∫ (k : Space), sg G φ y k (pr i p)) * ‖a.f p‖ ^ 2) volume
  have key (k) : ob (sg G φ y k) a ≤ v k * aa β a k ^ 2 + f k := by
    clear lG l2
    let B := O N (fun p => G k p) k
    let b := O N (fun p => G k (p + k)) (-k)
    have ad (x y) : ri x (b y) = ri (B x) y := congrArg _ (O_adj (by fun_prop) k (by simp) x y).symm
    have c1 : ro (-k) (B a) = B (ro (-k) a) + _ := O_comm (h := fun p => G k (p + k) - G k p) (by fun_prop) (by fun_prop) (by fun_prop) _ _ 1 (by simp) a
    --> c1 : (ro (-k)) (B a) = B ((ro (-k)) a) + ↑1 • (O N (fun p => G k (p + k) - G k p) (-k + k)) a
    have c2 : b (B a) = B (b a) + _ := O_comm (h := fun p => (G k (p + k)) ^ 2 - (G k p) ^ 2) (by fun_prop) (by fun_prop) (by fun_prop) _ _ 1 (by simp [sq]) a
    --> c2 : b (B a) = B (b a) + ↑1 • (O N (fun p => G k (p + k) ^ 2 - G k p ^ 2) (-k + k)) a
    rw [← sub_eq_iff_eq_add', Complex.ofReal_one, one_smul, neg_add_cancel] at c1 c2
    --> c1 : (ro (-k)) (B a) - B ((ro (-k)) a) = (O N (fun p => G k (p + k) - G k p) 0) a
    --> c2 : b (B a) - B (b a) = (O N (fun p => G k (p + k) ^ 2 - G k p ^ 2) 0) a
    have c3 : ro (-k) (B a) - B (ro (-k) a) = Ao β (-k) (B a) - B (Ao β (-k) a) := by simp [Ao_eq]
    have h4 : ‖Ao β (-k) a‖ = aa β a k := by
      rw [aa, ← sq_eq_sq₀ (by simp) (by simp)]; /-> ⊢ ‖(Ao β (-k)) a‖ ^ 2 = ‖(Ao β k) a‖ ^ 2 -/ simp only [← ri_self, ← Ao_ri, neg_neg, A_A β k]
    unfold sg
    --> ⊢ ob (fun p => 2 * φ k * (G k (p + k) - G k p) + -y k * (G k (p + k) ^ 2 - G k p ^ 2)) a ≤ v k * aa β a k ^ 2 + f k
    rw [ob_add (by fun_prop) (by fun_prop), ob_mul, ob_mul, ← ob_eq (by fun_prop), ← ob_eq (by fun_prop), ← c1, ← c2, c3, ri_sub, ri_sub, Ao_ri, ad, ri_self, ri_comm a, ri_comm a, ← ad, ← ad, ri_self]
    --> ⊢ 2 * φ k * (ri ((Ao β k) a) (B a) - ri ((Ao β (-k)) a) (b a)) + -y k * (‖B a‖ ^ 2 - ‖b a‖ ^ 2) ≤ v k * aa β a k ^ 2 + f k
    have h5 : φ k * (ri (Ao β k a) (B a) - ri (Ao β (-k) a) (b a)) ≤ |φ k| * (aa β a k * ‖B a‖ + aa β a k * ‖b a‖) := by
      refine (le_abs_self _).trans ?_; /-> ⊢ |φ k * (ri ((Ao β k) a) (B a) - ri ((Ao β (-k)) a) (b a))| ≤ |φ k| * (aa β a k * ‖B a‖ + aa β a k * ‖b a‖) -/ grw [abs_mul, abs_sub, ri_le, ri_le, h4, aa]
    have h6 : ‖b a‖ ^ 2 ≤ f k := f1 k
    obtain ⟨v0, y0, y1, p⟩ := c k
    --> v0 : 0 ≤ v k;  y0 : 0 ≤ y k;  y1 : y k ≤ 1;  p : φ k ^ 2 ≤ v k * y k * (1 - y k)
    have y2 := sub_nonneg.2 y1
    --> y2 : 0 ≤ 1 - y k
    have this (x s t : ℝ) : 2 * (|φ k| * (x * s + x * t)) ≤ v k * x ^ 2 + (y k * s ^ 2 + (1 - y k) * t ^ 2) := by
      refine two_mul_le_add_of_sq_le_mul (by positivity) (by positivity) ?_
      --> ⊢ (|φ k| * (x * s + x * t)) ^ 2 ≤ v k * x ^ 2 * (y k * s ^ 2 + (1 - y k) * t ^ 2)
      grw [mul_pow, sq_abs, p]; /-> ⊢ v k * y k * (1 - y k) * (x * s + x * t) ^ 2 ≤ v k * x ^ 2 * (y k * s ^ 2 + (1 - y k) * t ^ 2) -/ linarith [mul_nonneg v0 (sq_nonneg (x * (y k * s - (1 - y k) * t)))]
    linarith [this (aa β a k) ‖B a‖ ‖b a‖]
  have i3 : Integrable fun k => v k * aa β a k ^ 2 := (hv.mul (by fun_prop)).int
  have h1 := integral_mono i1 (i3.fun_add fi) key
  --> h1 : ∫ (x : Space), ob (sg G φ y x) a ≤ ∫ (x : Space), v x * aa β a x ^ 2 + f x
  rw [e1, integral_add i3 fi] at h1
  --> h1 : ob (fun p => ∫ (k : Space), sg G φ y k p) a ≤ (∫ (a_1 : Space), v a_1 * aa β a a_1 ^ 2) + ∫ (a : Space), f a
  have h2 : ob (fun p => g p + cost w u p) a ≤ TT a + ob (fun p => ∫ k, sg G φ y k p) a := by
    rw [TT, ob, ob, ob, ← Finset.sum_add_distrib]; gcongr with i
    --> i : Fin N;  a✝ : i ∈ Finset.univ
    --> ⊢ ∫ (p : E N), (g (pr i p) + cost w u (pr i p)) * ‖a.f p‖ ^ 2 ≤ (∫ (p : E N), ‖pr i p‖ ^ 2 / 2 * ‖a.f p‖ ^ 2) + ∫ (p : E N), (∫ (k : Space), sg G φ y k (pr i p)) * ‖a.f p‖ ^ 2
    have t := ob_int (f := fun p => ‖p‖ ^ 2 / 2) (by fun_prop) a i
    --> t : Integrable (fun p => ‖pr i p‖ ^ 2 / 2 * ‖a.f p‖ ^ 2) volume
    rw [← integral_add t (i2 i)]
    --> ⊢ … ≤ ∫ (a_1 : E N), ‖pr i a_1‖ ^ 2 / 2 * ‖a.f a_1‖ ^ 2 + (∫ (k : Space), sg G φ y k (pr i a_1)) * ‖a.f a_1‖ ^ 2
    exact integral_mono (a.sqb.lmul (by fun_prop)).int (t.add (i2 i)) fun p => by simp only; /-> p : E N  ⊢ … ≤ ‖pr i p‖ ^ 2 / 2 * ‖a.f p‖ ^ 2 + (∫ (k : Space), sg G φ y k (pr i p)) * ‖a.f p‖ ^ 2 -/ grw [le, add_mul]
  rw [ob_add hg lc] at h2
  --> h2 : ob g a + ob (cost w u) a ≤ TT a + ob (fun p => ∫ (k : Space), sg G φ y k p) a
  unfold aa at h1; unfold VV; /-> h1 : … ≤ (∫ (a_1 : Space), v a_1 * ‖(Ao β a_1) a‖ ^ 2) + ∫ (a : Space), f a  ⊢ ob g a ≤ TT a + ∫ (q : Space), v q * ‖(Ao β q) a‖ ^ 2 -/ linarith
variable {K : Space → ℂ} (hK : BS K)
def Ko (i : Fin N) (a : H N) := (Fam.tr a i).av hK
lemma Ko_f (i : Fin N) (a p) : (Ko hK i a).f p = ∫ q, K (pr i p - q) * a.f (up i p q) := by
  rw [← integral_sub_left_eq_self _ _ (pr i p)]; /-> ⊢ (Ko hK i a).f p = ∫ (x : Space), K (pr i p - (pr i p - x)) * a.f (up i p (pr i p - x)) ∂volume -/ simp [Ko, Fam.av, o1_f (LB.const _), up, ← sub_eq_add_neg]
lemma pauli1 {a} (h : a ∈ Anti N) (n : ‖a‖ = 1) (k) : ∑ i, ∫ p, ‖K (k - pr i p) * (Ko hK i a).f (up i p k)‖ ^ 2 ≤ 2 * (∫ q, ‖K q‖ ^ 2) ^ 2 := by
  have hl := hK.l
  --> hl : LB K
  set c := ∫ q, ‖K q‖ ^ 2
  --> ⊢ ∑ i, ∫ (p : E N), ‖K (k - pr i p) * (Ko hK i a).f (up i p k)‖ ^ 2 ≤ 2 * c ^ 2
  have hc : ∫ q, (‖K (k - q)‖ : ℂ) ^ 2 = c := by norm_cast; /-> ⊢ ∫ (x : Space), ‖K (k - x)‖ ^ 2 = c -/ exact integral_sub_left_eq_self (fun q => ‖K q‖ ^ 2) _ _
  have bs (i) : BS fun p => conj (K (k - pr i p)) * (Ko hK i a).f (up i p k) := by
    obtain ⟨R, hR⟩ := hK.s; obtain ⟨S, hS⟩ := (Ko hK i a).bs.s; obtain ⟨C, hC⟩ := (io_lb i).b R
    --> R : ℝ;  hR : ∀ (x : Space), K x ≠ 0 → ‖x‖ ≤ R;  S : ℝ
    --> hS : ∀ (x : E N), (Ko hK i a).f x ≠ 0 → ‖x‖ ≤ S;  C : ℝ;  hC : ∀ (x : Space), ‖x‖ ≤ R → ‖(io i) x‖ ≤ C
    refine ⟨by unfold up; fun_prop, S + C, fun p hp => ?_⟩
    --> p : E N;  hp : (starRingEnd ℂ) (K (k - pr i p)) * (Ko hK i a).f (up i p k) ≠ 0  ⊢ ‖p‖ ≤ S + C
    simp at hp; /-> hp : ¬K (k - pr i p) = 0 ∧ ¬(Ko hK i a).f (up i p k) = 0 -/ simpa [up] using norm_sub_le_of_le (hS _ hp.2) (hC _ (hR _ hp.1))
  let x i := H.mk _ (bs i)
  have e1 (i) : c * ri a (x i) = ri (x i) (x i) := by
    rw [← smul_ri, ri, ri, H.inn, H.inn]; congr 1
    --> ⊢ ∫ (p : E N), (starRingEnd ℂ) ((↑c • a).f p) * (x i).f p = ∫ (p : E N), (starRingEnd ℂ) ((x i).f p) * (x i).f p
    refine fibre_eq i ((x i).bs.lmul (by fun_prop)) ((x i).bs.lmul (by fun_prop)) fun p => ?_
    --> p : E N
    --> ⊢ ∫ (q : Space), (starRingEnd ℂ) ((↑c • a).f (up i p q)) * (x i).f (up i p q) = ∫ (q : Space), (starRingEnd ℂ) ((x i).f (up i p q)) * (x i).f (up i p q)
    trans c * conj ((Ko hK i a).f (up i p k)) * (Ko hK i a).f (up i p k)
    --> ⊢ … = ↑c * (starRingEnd ℂ) ((Ko hK i a).f (up i p k)) * (Ko hK i a).f (up i p k)
    · nth_rw 1 [Ko_f]; rw [← integral_conj, ← integral_const_mul, ← integral_mul_const]; congr 1; ext q; rw [H.smul_f]; simp [x]; /-> q : Space  ⊢ ↑c * (starRingEnd ℂ) (a.f (up i p q)) * ((starRingEnd ℂ) (K (k - q)) * (Ko hK i a).f (up i p k)) = ↑c * ((starRingEnd ℂ) (K (k - q)) * (starRingEnd ℂ) (a.f (up i p q))) * (Ko hK i a).f (up i p k) -/ ring
    --> ⊢ ↑c * (starRingEnd ℂ) ((Ko hK i a).f (up i p k)) * (Ko hK i a).f (up i p k) = …
    · rw [← hc, ← integral_mul_const, ← integral_mul_const]; congr 1; ext q; simp [x, ← Complex.conj_mul']; /-> q : Space  ⊢ (starRingEnd ℂ) (K (k - q)) * K (k - q) * … * (Ko hK i a).f (up i p k) = K (k - q) * (starRingEnd ℂ) ((Ko hK i a).f (up i p k)) * ((starRingEnd ℂ) (K (k - q)) * (Ko hK i a).f (up i p k)) -/ ring
  have e2 (i j) (s : Same i j) : ri (x i) (x j) ≤ 0 := by
    rw [ri, H.inn, fibre_eq i ((x j).bs.lmul (by fun_prop)) BS.zero]; /-> ⊢ (∫ (p : E N), 0).re ≤ 0 -/ · simp
    --> ⊢ ∀ (p : E N), ∫ (q : Space), (starRingEnd ℂ) ((x i).f (up i p q)) * (x j).f (up i p q) = ∫ (q : Space), 0
    intro p
    --> p : E N
    let F (q r) := K (k - q) * (K (k - r) * a.f (up j (up i p q) r))
    have an (q r) : F r q = -F q r := by
      have : up j (up i p r) q = sw i j (up j (up i p q) r) := pr_ext fun m => by have := s.1; simp; /-> m : Fin N;  this : i ≠ j  ⊢ (if m = j then q else if m = i then r else pr m p) = if (Equiv.swap i j) m = j then r else if (Equiv.swap i j) m = i then q else pr ((Equiv.swap i j) m) p -/ grind
      simp only [F, this, h i j s]; /-> ⊢ K (k - r) * (K (k - q) * -a.f (up j (up i p q) r)) = -(K (k - q) * (K (k - r) * a.f (up j (up i p q) r))) -/ ring
    have k2 : BS fun q => K (k - q) := ⟨by fun_prop, let ⟨R, hR⟩ := hK.s; ⟨‖k‖ + R, fun q hq => by simpa using norm_sub_le_of_le (le_refl ‖k‖) (hR _ hq)⟩⟩
    have z := integral_integral_swap (μ := volume) (ν := volume) (f := F) (BS.int ((k2.shear k2 (.const 0)).of (by unfold Function.uncurry F up; fun_prop) (by simp [F]; /-> ⊢ ∀ (a_1 b : Space), K (k - a_1) = 0 ∨ K (k - b) = 0 → K (k - a_1) = 0 ∨ K (k - b) = 0 ∨ a.f (up j (up i p a_1) b) = 0 -/ tauto)))
    --> z : ∫ (x : Space) (y : Space), F x y = ∫ (y : Space) (x : Space), F x y
    conv_rhs at z => enter [2, q, 2, r]; rw [an]
    --> z : ∫ (x : Space) (y : Space), F x y = ∫ (q : Space) (r : Space), -F q r
    simp only [integral_neg, self_eq_neg, F, integral_const_mul] at z
    --> z : ∫ (x : Space), K (k - x) * ∫ (a_1 : Space), K (k - a_1) * a.f (up j (up i p x) a_1) = 0
    rw [integral_zero, ← zero_mul (conj ((Ko hK i a).f (up i p k)) * conj (K (k - pr j p))), ← z, ← integral_mul_const]
    --> ⊢ … = ∫ (a_1 : Space), (K (k - a_1) * ∫ (a_2 : Space), K (k - a_2) * a.f (up j (up i p a_1) a_2)) * ((starRingEnd ℂ) ((Ko hK i a).f (up i p k)) * (starRingEnd ℂ) (K (k - pr j p)))
    congr 1; ext q; simp [x, Ko_f hK j, s.1.symm]; /-> q : Space  ⊢ K (k - q) * … * ((starRingEnd ℂ) (K (k - pr j p)) * ∫ (q_1 : Space), K (k - q_1) * a.f (up j (up i p q) q_1)) = (K (k - q) * ∫ (q_1 : Space), K (k - q_1) * a.f (up j (up i p q) q_1)) * ((starRingEnd ℂ) ((Ko hK i a).f (up i p k)) * (starRingEnd ℂ) (K (k - pr j p))) -/ ring
  have h1 := two_spin x
  --> h1 : ‖∑ i, x i‖ ^ 2 ≤ 2 * ∑ i, ∑ j, (if ↑i < N / 2 ↔ ↑j < N / 2 then 1 else 0) * ri (x i) (x j)
  grw [diag_sum e2] at h1
  --> h1 : ‖∑ i, x i‖ ^ 2 ≤ 2 * ∑ i, ri (x i) (x i)
  have h2 := sq_nonneg ‖((2 * c : ℝ) : ℂ) • a - ∑ i, x i‖
  --> h2 : 0 ≤ ‖↑(2 * c) • a - ∑ i, x i‖ ^ 2
  have h3 : c * ri a (∑ i, x i) = ∑ i, ri (x i) (x i) := by simp only [ri_sum, Finset.mul_sum, e1]
  simp only [← ri_self, ri_sub, sub_ri, ri_smul, smul_ri, ri_comm _ a] at h1 h2
  --> h1 : ri (∑ i, x i) (∑ i, x i) ≤ 2 * ∑ i, ri (x i) (x i)
  --> h2 : 0 ≤ 2 * c * (2 * c * ri a a - ri a (∑ i, x i)) - (2 * c * ri a (∑ i, x i) - ri (∑ i, x i) (∑ i, x i))
  rw [ri_self a, n] at h2
  --> h2 : 0 ≤ 2 * c * (2 * c * 1 ^ 2 - ri a (∑ i, x i)) - (2 * c * ri a (∑ i, x i) - ri (∑ i, x i) (∑ i, x i))
  refine le_trans (b := ∑ i, ri (x i) (x i)) (by simp [ri_self, H.nsq, x]) (by linarith)
lemma pauli {a} (h : a ∈ Anti N) (n : ‖a‖ = 1) {m : Space → ℝ} (hm : BS m) (m0 : ∀ k, 0 ≤ m k) :
    ∑ i, ∫ p, m (pr i p) * ‖(Ko hK i a).f p‖ ^ 2 ≤ 2 * (∫ q, ‖K q‖ ^ 2) * ∫ k, m k := by
  have hl := hK.l; have ml := hm.l
  --> hl : LB K;  ml : LB m
  have k2 : BS fun q => ‖K q‖ ^ 2 := hK.of (by fun_prop)
  rcases (show 0 ≤ ∫ q, ‖K q‖ ^ 2 by positivity).eq_or_lt with z | z
  --> z : 0 = ∫ (q : Space), ‖K q‖ ^ 2
  · have := (integral_eq_zero_iff_of_nonneg (fun _ => sq_nonneg _) k2.int).1 z.symm
    --> this : (fun x => ‖K x‖ ^ 2) =ᵐ[volume] 0
    have this (i p) : (Ko hK i a).f p = 0 := integral_eq_zero_of_ae (this.mono fun q e => by simp at e; /-> i : Fin N;  p : E N;  q : Space;  e : K q = 0  ⊢ (fun q => K q * ((fun q => (o1 i (fun x => 1) q) a) q).f p) q = 0 q -/ simp [e])
    simp [this, ← z]
  --> z : 0 < ∫ (q : Space), ‖K q‖ ^ 2
  have this (i) : Integrable (fun k => m k * ∫ p, ‖K (k - pr i p) * (Ko hK i a).f (up i p k)‖ ^ 2) ∧
      (∫ q, ‖K q‖ ^ 2) * ∫ p, m (pr i p) * ‖(Ko hK i a).f p‖ ^ 2 = ∫ k, m k * ∫ p, ‖K (k - pr i p) * (Ko hK i a).f (up i p k)‖ ^ 2 := by
    generalize Ko hK i a = b
    --> b : H N
    --> ⊢ Integrable (fun k => m k * ∫ (p : E N), ‖K (k - pr i p) * b.f (up i p k)‖ ^ 2) volume ∧ (∫ (q : Space), ‖K q‖ ^ 2) * ∫ (p : E N), m (pr i p) * ‖b.f p‖ ^ 2 = ∫ (k : Space), m k * ∫ (p : E N), ‖K (k - pr i p) * b.f (up i p k)‖ ^ 2
    have I := (k2.shear (b.sqb.lmul (ml.comp (pr_lb i))) (io_lb i).neg).swap.int (μ := volume.prod volume)
    --> I : Integrable (fun z => ‖K (z.2, z.1).1‖ ^ 2 * (m (pr i ((z.2, z.1).2 - -(io i) (z.2, z.1).1)) * ‖b.f ((z.2, z.1).2 - -(io i) (z.2, z.1).1)‖ ^ 2)) (volume.prod volume)
    simp only [sub_neg_eq_add] at I
    --> I : Integrable (fun z => ‖K z.2‖ ^ 2 * (m (pr i (z.1 + (io i) z.2)) * ‖b.f (z.1 + (io i) z.2)‖ ^ 2)) (volume.prod volume)
    have I2 : Integrable (fun z : E N × Space => m z.2 * ‖K (z.2 - pr i z.1) * b.f (up i z.1 z.2)‖ ^ 2) (volume.prod volume) := by
      refine (((MeasurePreserving.id (volume : Measure (E N))).skew_product (g := fun p q => q - pr i p) (μc := (volume : Measure Space)) (by fun_prop) (.of_forall fun q => map_sub_right_eq_self _ _)).integrable_comp_of_integrable I).congr (.of_forall fun z => ?_)
      --> z : E N × Space
      --> ⊢ ((fun z => ‖K z.2‖ ^ 2 * (m (pr i (z.1 + (io i) z.2)) * ‖b.f (z.1 + (io i) z.2)‖ ^ 2)) ∘ fun p => (id p.1, p.2 - pr i p.1)) z = … z
      simp [up]; /-> ⊢ ‖K (z.2 - pr i z.1)‖ ^ 2 * (m z.2 * ‖b.f (z.1 + ((io i) z.2 - (io i) (pr i z.1)))‖ ^ 2) = m z.2 * (‖K (z.2 - pr i z.1)‖ * ‖b.f (z.1 + ((io i) z.2 - (io i) (pr i z.1)))‖) ^ 2 -/ ring
    constructor
    --> ⊢ Integrable (fun k => m k * ∫ (p : E N), ‖K (k - pr i p) * b.f (up i p k)‖ ^ 2) volume
    · simpa only [integral_const_mul] using I2.integral_prod_right
    --> ⊢ (∫ (q : Space), ‖K q‖ ^ 2) * ∫ (p : E N), m (pr i p) * ‖b.f p‖ ^ 2 = ∫ (k : Space), m k * ∫ (p : E N), ‖K (k - pr i p) * b.f (up i p k)‖ ^ 2
    trans ∫ q, ∫ p, ‖K q‖ ^ 2 * (m (pr i (p + io i q)) * ‖b.f (p + io i q)‖ ^ 2)
    --> ⊢ … = ∫ (q : Space) (p : E N), ‖K q‖ ^ 2 * (m (pr i (p + (io i) q)) * ‖b.f (p + (io i) q)‖ ^ 2)
    · rw [← integral_mul_const]; congr 1; ext q; /-> q : Space  ⊢ ‖K q‖ ^ 2 * … = ∫ (p : E N), … -/ rw [← integral_add_right_eq_self _ (io i q), integral_const_mul]
    --> ⊢ ∫ (q : Space) (p : E N), ‖K q‖ ^ 2 * (m (pr i (p + (io i) q)) * ‖b.f (p + (io i) q)‖ ^ 2) = …
    simp only [← integral_const_mul]
    --> ⊢ … = ∫ (k : Space) (a : E N), m k * ‖K (k - pr i a) * b.f (up i a k)‖ ^ 2
    rw [← integral_integral_swap (by exact I), ← integral_integral_swap (f := fun p k => m k * ‖K (k - pr i p) * b.f (up i p k)‖ ^ 2) I2]; congr 1; ext p
    --> p : E N
    --> ⊢ ∫ (y : Space), ‖K y‖ ^ 2 * (m (pr i (p + (io i) y)) * ‖b.f (p + (io i) y)‖ ^ 2) = ∫ (y : Space), m y * ‖K (y - pr i p) * b.f (up i p y)‖ ^ 2
    rw [← integral_sub_right_eq_self _ (pr i p)]; congr 1; ext k; simp [up]; /-> k : Space  ⊢ ‖K (k - pr i p)‖ ^ 2 * (m k * ‖b.f (p + ((io i) k - (io i) (pr i p)))‖ ^ 2) = m k * (‖K (k - pr i p)‖ * ‖b.f (p + ((io i) k - (io i) (pr i p)))‖) ^ 2 -/ ring
  refine le_of_mul_le_mul_left ?_ z
  --> ⊢ (∫ (q : Space), ‖K q‖ ^ 2) * … ≤ (∫ (q : Space), ‖K q‖ ^ 2) * ((2 * ∫ (q : Space), ‖K q‖ ^ 2) * ∫ (k : Space), m k)
  simp only [Finset.mul_sum, (this _).2]
  --> ⊢ ∑ x, ∫ (k : Space), m k * ∫ (p : E N), ‖K (k - pr x p) * (Ko hK x a).f (up x p k)‖ ^ 2 ≤ …
  rw [← integral_finset_sum _ fun i _ => (this i).1]
  --> ⊢ ∫ (a_1 : Space), ∑ i, m a_1 * ∫ (p : E N), ‖K (a_1 - pr i p) * (Ko hK i a).f (up i p a_1)‖ ^ 2 ≤ …
  refine (integral_mono (integrable_finset_sum _ fun i _ => (this i).1) (hm.int.mul_const (2 * (∫ q, ‖K q‖ ^ 2) ^ 2)) fun k => ?_).trans (by rw [integral_mul_const]; /-> ⊢ (∫ (a : Space), m a) * (2 * (∫ (q : Space), ‖K q‖ ^ 2) ^ 2) ≤ … -/ linarith)
  --> k : Space
  --> ⊢ ∑ i, m k * ∫ (p : E N), ‖K (k - pr i p) * (Ko hK i a).f (up i p k)‖ ^ 2 ≤ m k * (2 * (∫ (q : Space), ‖K q‖ ^ 2) ^ 2)
  simp only [← Finset.mul_sum]; /-> ⊢ m k * ∑ i, … ≤ … -/ exact mul_le_mul_of_nonneg_left (pauli1 hK h n k) (m0 k)
end J
end
noncomputable section
namespace J
open MeasureTheory Filter Topology Set ComplexConjugate
open scoped Real InnerProductSpace
/-! Back to position space. -/
open scoped FourierTransform SchwartzMap
variable {N n : ℕ}
abbrev Fi : L2 N ≃ₗᵢ[ℂ] L2 N := (Lp.fourierTransformₗᵢ (E N) ℂ).symm
lemma Fi_s (s : 𝓢(E N, ℂ)) : Fi (s.toLp 2) = (𝓕⁻ s).toLp 2 := s.toLp_fourierInv_eq
lemma Fi_tr (v : E N) (g h : L2 N) (e : h =ᵐ[volume] fun p => g (p - v)) : Fi h =ᵐ[volume] fun x => ex ⟪v, x⟫_ℝ * Fi g x := by
  have mem (g : L2 N) : MemLp (fun x => ex ⟪v, x⟫_ℝ * g x) 2 := (Lp.memLp g).of_le (.mul (Continuous.aestronglyMeasurable (by fun_prop)) (Lp.memLp g).1) (by simp)
  have c : Isometry fun g => (mem g).toLp _ := fun a b => by
    --> a b : ↥(L2 N)
    --> ⊢ edist ((fun g => MemLp.toLp (fun x => ex ⟪v, x⟫_ℝ * ↑↑g x) ⋯) a) ((fun g => MemLp.toLp (fun x => ex ⟪v, x⟫_ℝ * ↑↑g x) ⋯) b) = edist a b
    rw [Lp.edist_toLp_toLp, Lp.edist_def]; /-> ⊢ eLpNorm ((fun x => ex ⟪v, x⟫_ℝ * ↑↑a x) - fun x => ex ⟪v, x⟫_ℝ * ↑↑b x) 2 volume = eLpNorm (↑↑a - ↑↑b) 2 volume -/ exact eLpNorm_congr_norm_ae (by simp [← mul_sub])
  --> c : Isometry fun g => MemLp.toLp (fun x => ex ⟪v, x⟫_ℝ * ↑↑g x) ⋯
  have mp := measurePreserving_sub_right volume v
  --> mp : MeasurePreserving (fun x => x - v) volume volume
  have : h = Lp.compMeasurePreserving _ mp g := Lp.ext (e.trans (Lp.coeFn_compMeasurePreserving g mp).symm)
  --> this : h = (Lp.compMeasurePreserving (fun x => x - v) mp) g
  suffices Fi h = (mem (Fi g)).toLp _ by rw [this]; /-> this : Fi h = MemLp.toLp (fun x => ex ⟪v, x⟫_ℝ * ↑↑(Fi g) x) ⋯  ⊢ ↑↑(MemLp.toLp (fun x => ex ⟪v, x⟫_ℝ * ↑↑(Fi g) x) ⋯) =ᵐ[volume] fun x => ex ⟪v, x⟫_ℝ * ↑↑(Fi g) x -/ exact MemLp.coeFn_toLp _
  --> ⊢ Fi h = MemLp.toLp (fun x => ex ⟪v, x⟫_ℝ * ↑↑(Fi g) x) ⋯
  rw [this]; clear this e
  --> ⊢ Fi ((Lp.compMeasurePreserving (fun x => x - v) mp) g) = MemLp.toLp (fun x => ex ⟪v, x⟫_ℝ * ↑↑(Fi g) x) ⋯
  refine (SchwartzMap.denseRange_toLpCLM (p := 2) (by simp)).induction_on g (isClosed_eq (Fi.continuous.comp (Lp.isometry_compMeasurePreserving mp).continuous) (c.continuous.comp Fi.continuous)) fun s => ?_
  --> s : 𝓢(E N, ℂ)
  --> ⊢ Fi (… ((SchwartzMap.toLpCLM ℝ ℂ 2 volume) s)) = MemLp.toLp (fun x => ex ⟪v, x⟫_ℝ * ↑↑(Fi ((SchwartzMap.toLpCLM ℝ ℂ 2 volume) s)) x) ⋯
  have : Lp.compMeasurePreserving _ mp (s.toLp 2) = (s.compSubConstCLM ℂ v).toLp 2 :=
    Lp.ext (((Lp.coeFn_compMeasurePreserving _ mp).trans (mp.quasiMeasurePreserving.ae_eq_comp (s.coeFn_toLp 2 _))).trans ((s.compSubConstCLM ℂ v).coeFn_toLp 2 _).symm)
  --> this : … (s.toLp 2 volume) = ((SchwartzMap.compSubConstCLM ℂ v) s).toLp 2 volume
  simp only [SchwartzMap.toLpCLM_apply, this, Fi_s]
  --> ⊢ (𝓕⁻ ((SchwartzMap.compSubConstCLM ℂ v) s)).toLp 2 volume = MemLp.toLp (fun x => ex ⟪v, x⟫_ℝ * ↑↑((𝓕⁻ s).toLp 2 volume) x) ⋯
  refine MemLp.toLp_congr _ _ ?_
  --> ⊢ ⇑(𝓕⁻ ((SchwartzMap.compSubConstCLM ℂ v) s)) =ᵐ[volume] fun x => ex ⟪v, x⟫_ℝ * ↑↑((𝓕⁻ s).toLp 2 volume) x
  filter_upwards [(𝓕⁻ s).coeFn_toLp 2 volume] with x e
  --> x : E N;  e : ↑↑((𝓕⁻ s).toLp 2 volume) x = (𝓕⁻ s) x
  --> ⊢ (𝓕⁻ ((SchwartzMap.compSubConstCLM ℂ v) s)) x = ex ⟪v, x⟫_ℝ * ↑↑((𝓕⁻ s).toLp 2 volume) x
  rw [e, SchwartzMap.fourierInv_coe, SchwartzMap.fourierInv_coe, Real.fourierInv_eq', Real.fourierInv_eq', ← integral_add_left_eq_self _ v, ← integral_const_mul]
  --> ⊢ ∫ (x_1 : E N), Complex.exp (↑(2 * π * ⟪v + x_1, x⟫_ℝ) * Complex.I) • … (v + x_1) ∂volume = ∫ (a : E N), ex ⟪v, x⟫_ℝ * Complex.exp (↑(2 * π * ⟪a, x⟫_ℝ) * Complex.I) • s a
  simp only [← ex.eq_1]; /-> ⊢ ∫ (x_1 : E N), ex ⟪v + x_1, x⟫_ℝ • … ∂volume = ∫ (a : E N), ex ⟪v, x⟫_ℝ * ex ⟪a, x⟫_ℝ • s a -/ simp [inner_add_left, ex_add, mul_assoc]
def FF : H N →ₗ[ℂ] L2 N := Fi.toLinearEquiv.toLinearMap ∘ₗ toL
lemma FF_norm (a : H N) : ‖FF a‖ = ‖a‖ := Fi.norm_map _
lemma FF_inn (a b : H N) : ⟪a, b⟫_ℂ = ∫ x, FF b x * conj (FF a x) := (Fi.inner_map_map (toL a) (toL b)).symm
lemma FF_tr (a : H N) (i q) : FF (o1 i (fun _ => 1) q a) =ᵐ[volume] fun x => ex ⟪q, pr i x⟫_ℝ * FF a x := by
  simp only [← io_inner]; apply Fi_tr
  --> ⊢ ↑↑(toL ((o1 i (fun x => 1) q) a)) =ᵐ[volume] fun p => ↑↑(toL a) (p - (io i) q)
  filter_upwards [toL_ae (o1 i (fun _ => 1) q a), (measurePreserving_sub_right volume (io i q)).quasiMeasurePreserving.ae (toL_ae a)] with p e d
  --> p : E N;  e : ↑↑(toL ((o1 i (fun x => 1) q) a)) p = ((o1 i (fun x => 1) q) a).f p
  --> d : ↑↑(toL a) (p - (io i) q) = a.f (p - (io i) q)
  --> ⊢ ↑↑(toL ((o1 i (fun x => 1) q) a)) p = ↑↑(toL a) (p - (io i) q)
  simp [e, d, o1_f (LB.const _)]
lemma L2_nsq (g : L2 N) : ‖g‖ ^ 2 = ∫ x, ‖g x‖ ^ 2 := by
  rw [← real_inner_self_eq_norm_sq, MeasureTheory.L2.inner_def]; /-> ⊢ ∫ (a : E N), ⟪↑↑g a, ↑↑g a⟫_ℝ = ∫ (x : E N), ‖↑↑g x‖ ^ 2 -/ simp only [real_inner_self_eq_norm_sq]
lemma L2_int (g : L2 N) : Integrable fun x => ‖g x‖ ^ 2 := (memLp_two_iff_integrable_sq_norm (Lp.memLp g).1).1 (Lp.memLp g)
def bg (n : ℕ) : Bg := ⟨be n, .cont (be_cont n), by simp [be, ch_neg]⟩
lemma FF_A (a : H N) (q) : ‖Ao (bg n) q a‖ ^ 2 = ∫ x, ‖FF a x‖ ^ 2 * ‖del n (pr · x) q‖ ^ 2 := by
  have this (s : Finset (Fin N)) : FF (∑ i ∈ s, o1 i (fun _ => 1) q a) =ᵐ[volume] fun x => (∑ i ∈ s, ex ⟪q, pr i x⟫_ℝ) * FF a x := by
    induction s using Finset.induction with
    --> ⊢ ↑↑(FF (∑ i ∈ ∅, (o1 i (fun x => 1) q) a)) =ᵐ[volume] fun x => (∑ i ∈ ∅, ex ⟪q, pr i x⟫_ℝ) * ↑↑(FF a) x
    | empty => simp only [Finset.sum_empty, map_zero, zero_mul]; /-> ⊢ ↑↑0 =ᵐ[volume] fun x => 0 -/ exact Lp.coeFn_zero ..
    --> i : Fin N;  h : i ∉ s
    --> ih : ↑↑(FF (∑ i ∈ s, (o1 i (fun x => 1) q) a)) =ᵐ[volume] fun x => (∑ i ∈ s, ex ⟪q, pr i x⟫_ℝ) * ↑↑(FF a) x
    --> ⊢ ↑↑(FF (∑ i ∈ insert i s, (o1 i (fun x => 1) q) a)) =ᵐ[volume] fun x => (∑ i ∈ insert i s, ex ⟪q, pr i x⟫_ℝ) * ↑↑(FF a) x
    | insert i s h ih => simp only [Finset.sum_insert h, map_add, add_mul]; /-> ⊢ ↑↑(FF ((o1 i (fun x => 1) q) a) + FF (∑ i ∈ s, (o1 i (fun x => 1) q) a)) =ᵐ[volume] fun x => ex ⟪q, pr i x⟫_ℝ * ↑↑(FF a) x + (∑ i ∈ s, ex ⟪q, pr i x⟫_ℝ) * ↑↑(FF a) x -/ exact (Lp.coeFn_add _ _).trans ((FF_tr a i q).add ih)
  --> this : ∀ (s : Finset (Fin N)), ↑↑(FF (∑ i ∈ s, (o1 i (fun x => 1) q) a)) =ᵐ[volume] fun x => (∑ i ∈ s, ex ⟪q, pr i x⟫_ℝ) * ↑↑(FF a) x
  rw [← FF_norm, L2_nsq, Ao_eq, map_sub, map_smul, ro, O, LinearMap.sum_apply]
  --> ⊢ ∫ (x : E N), ‖↑↑(FF (∑ d, (o1 d (fun x => 1) q) a) - (bg n).b q • FF a) x‖ ^ 2 = …
  refine integral_congr_ae (((Lp.coeFn_sub _ _).trans ((this .univ).sub (Lp.coeFn_smul (be n q) (FF a)))).mono fun x e => ?_)
  --> x : E N
  --> e : ↑↑(FF (∑ i, (o1 i (fun x => 1) q) a) - be n q • FF a) x = ((fun x => (∑ i, ex ⟪q, pr i x⟫_ℝ) * ↑↑(FF a) x) - be n q • ↑↑(FF a)) x
  --> ⊢ (fun x => …) x = (fun x => …) x
  simp only [bg, e, del, ← mul_pow, ← norm_mul]; congr 2; simp; /-> ⊢ (∑ i, ex ⟪q, pr i x⟫_ℝ) * ↑↑(FF a) x - be n q * ↑↑(FF a) x = ↑↑(FF a) x * (∑ x_1, ex ⟪q, pr x_1 x⟫_ℝ - be n q) -/ ring
lemma VV_pos {v : Space → ℝ} (h : Integrable v) (n) (a : H N) : Integrable (fun q => v q * ‖Ao (bg n) q a‖ ^ 2) ∧
    Integrable (fun x => PV n v (pr · x) * ‖FF a x‖ ^ 2) ∧ VV (bg n) v a = ∫ x, PV n v (pr · x) * ‖FF a x‖ ^ 2 := by
  have I := (h.mul_prod (L2_int (FF a))).mul_bdd (Continuous.aestronglyMeasurable (by unfold del; fun_prop)) (.of_forall fun z => del_bd (n := n) (pr · z.2) z.1)
  --> I : Integrable (fun x => v x.1 * ‖↑↑(FF a) x.2‖ ^ 2 * ‖del n (fun x_1 => pr x_1 x.2) x.1‖ ^ 2) (volume.prod volume)
  simp only [VV, PV, FF_A, ← integral_const_mul, ← integral_mul_const, ← mul_assoc, mul_right_comm _ (‖del _ _ _‖ ^ 2)]
  --> ⊢ Integrable (fun q => ∫ (a_1 : E N), v q * ‖↑↑(FF a) a_1‖ ^ 2 * ‖del n (fun x => pr x a_1) q‖ ^ 2) volume ∧ Integrable (fun x => ∫ (a_1 : Space), v a_1 * ‖↑↑(FF a) x‖ ^ 2 * ‖del n (fun x_1 => pr x_1 x) a_1‖ ^ 2) volume ∧ ∫ (q : Space) (a_1 : E N), v q * ‖↑↑(FF a) a_1‖ ^ 2 * ‖del n (fun x => pr x a_1) q‖ ^ 2 = ∫ (x : E N) (a_1 : Space), v a_1 * ‖↑↑(FF a) x‖ ^ 2 * ‖del n (fun x_1 => pr x_1 x) a_1‖ ^ 2
  exact ⟨I.integral_prod_left, I.integral_prod_right, integral_integral_swap I⟩
lemma FF_one {a : H N} (h : ‖a‖ = 1) : ∫ x, ‖FF a x‖ ^ 2 = 1 := by rw [← L2_nsq, FF_norm, h, one_pow]
lemma VV_dbl (h : 0 < n) {a : H (n ^ 3)} (o : ‖a‖ = 1) : VV (bg n) (gh 2) a ≤ VV (bg n) (gh 16⁻¹) a + 50 * n ^ 3 := by
  obtain ⟨-, i, e⟩ := VV_pos (gh_int two_pos) n a
  --> i : Integrable (fun x => (PV n (gh 2) fun x_1 => pr x_1 x) * ‖↑↑(FF a) x‖ ^ 2) volume
  --> e : VV (bg n) (gh 2) a = ∫ (x : E (n ^ 3)), (PV n (gh 2) fun x_1 => pr x_1 x) * ‖↑↑(FF a) x‖ ^ 2
  obtain ⟨-, j, d⟩ := VV_pos (gh_int (t := 16⁻¹) (by norm_num)) n a
  --> j : Integrable (fun x => (PV n (gh 16⁻¹) fun x_1 => pr x_1 x) * ‖↑↑(FF a) x‖ ^ 2) volume
  --> d : VV (bg n) (gh 16⁻¹) a = ∫ (x : E (n ^ 3)), (PV n (gh 16⁻¹) fun x_1 => pr x_1 x) * ‖↑↑(FF a) x‖ ^ 2
  have k := (L2_int (FF a)).const_mul (50 * n ^ 3)
  --> k : Integrable (fun x => 50 * ↑n ^ 3 * ‖↑↑(FF a) x‖ ^ 2) volume
  have := integral_mono i (j.fun_add k) fun x => by simp only; /-> x : E (n ^ 3)  ⊢ (PV n (gh 2) fun x_1 => pr x_1 x) * ‖↑↑(FF a) x‖ ^ 2 ≤ (PV n (gh 16⁻¹) fun x_1 => pr x_1 x) * ‖↑↑(FF a) x‖ ^ 2 + 50 * ↑n ^ 3 * ‖↑↑(FF a) x‖ ^ 2 -/ grw [PV_dbl h, add_mul]
  --> this : ∫ (x : E (n ^ 3)), (PV n (gh 2) fun x_1 => pr x_1 x) * ‖↑↑(FF a) x‖ ^ 2 ≤ ∫ (x : E (n ^ 3)), (PV n (gh 16⁻¹) fun x_1 => pr x_1 x) * ‖↑↑(FF a) x‖ ^ 2 + 50 * ↑n ^ 3 * ‖↑↑(FF a) x‖ ^ 2
  rwa [integral_add j k, ← e, ← d, integral_const_mul, FF_one o, mul_one] at this
def ze (K : Space → ℂ) (r : Space) := ∫ q, K q * ex ⟪q, r⟫_ℝ
lemma ze_cont {K} (h : Integrable K) : Continuous (ze K) :=
  continuous_of_dominated (fun r => (int_ex h (by fun_prop)).1) (fun r => by simp) h.norm (.of_forall fun k => by fun_prop)
lemma ze_bd (K r) : ‖ze K r‖ ≤ ∫ k, ‖K k‖ := (norm_integral_le_integral_norm _).trans (by simp)
lemma ze_inn {K : Space → ℂ} (h : Integrable K) (i) (b a : H N) : Integrable (fun q => K q * ⟪b, o1 i (fun _ => 1) q a⟫_ℂ) ∧
    Integrable (fun x => ze K (pr i x) * (FF a x * conj (FF b x))) ∧ ∫ q, K q * ⟪b, o1 i (fun _ => 1) q a⟫_ℂ = ∫ x, ze K (pr i x) * (FF a x * conj (FF b x)) := by
  have I := int_ex (h.mul_prod (MeasureTheory.L2.integrable_inner (𝕜 := ℂ) (FF b) (FF a))) (g := fun z => ⟪z.1, pr i z.2⟫_ℝ) (by fun_prop)
  --> I : Integrable (fun x => K x.1 * ⟪↑↑(FF b) x.2, ↑↑(FF a) x.2⟫_ℂ * ex ⟪x.1, pr i x.2⟫_ℝ) (volume.prod volume)
  have e (q) : ⟪b, o1 i (fun _ => 1) q a⟫_ℂ = ∫ x, (FF a x * conj (FF b x)) * ex ⟪q, pr i x⟫_ℝ :=
    (FF_inn _ _).trans (integral_congr_ae ((FF_tr a i q).mono fun x e => by simp only [e]; /-> q : Space;  x : E N;  e : ↑↑(FF ((o1 i (fun x => 1) q) a)) x = (fun x => ex ⟪q, pr i x⟫_ℝ * ↑↑(FF a) x) x  ⊢ ex ⟪q, pr i x⟫_ℝ * ↑↑(FF a) x * (starRingEnd ℂ) (↑↑(FF b) x) = ↑↑(FF a) x * (starRingEnd ℂ) (↑↑(FF b) x) * ex ⟪q, pr i x⟫_ℝ -/ ring))
  --> e : ∀ (q : Space), ⟪b, (o1 i (fun x => 1) q) a⟫_ℂ = ∫ (x : E N), ↑↑(FF a) x * (starRingEnd ℂ) (↑↑(FF b) x) * ex ⟪q, pr i x⟫_ℝ
  simp only [ze, e, ← integral_const_mul, ← integral_mul_const, ← mul_assoc (K _) _ (ex _), mul_right_comm _ (ex _)]
  --> ⊢ Integrable (fun q => ∫ (a_1 : E N), K q * (↑↑(FF a) a_1 * (starRingEnd ℂ) (↑↑(FF b) a_1)) * ex ⟪q, pr i a_1⟫_ℝ) volume ∧ Integrable (fun x => ∫ (a_1 : Space), K a_1 * … * ex ⟪a_1, pr i x⟫_ℝ) volume ∧ ∫ (q : Space) (a_1 : E N), K q * (↑↑(FF a) a_1 * (starRingEnd ℂ) (↑↑(FF b) a_1)) * ex ⟪q, pr i a_1⟫_ℝ = ∫ (x : E N) (a_1 : Space), K a_1 * … * ex ⟪a_1, pr i x⟫_ℝ
  exact ⟨I.integral_prod_left, I.integral_prod_right, integral_integral_swap I⟩
lemma Ko_err {K} (h : BS K) (i) (a : H N) : ‖a - Ko h i a‖ ^ 2 ≤ ∫ x, ‖1 - ze K (pr i x)‖ ^ 2 * ‖FF a x‖ ^ 2 := by
  set b := a - Ko h i a with hb
  --> ⊢ ‖b‖ ^ 2 ≤ ∫ (x : E N), ‖1 - ze K (pr i x)‖ ^ 2 * ‖↑↑(FF a) x‖ ^ 2
  have c := ze_cont h.int
  --> c : Continuous (ze K)
  obtain ⟨-, j, e⟩ := ze_inn h.int i b a
  --> j : Integrable (fun x => ze K (pr i x) * (↑↑(FF a) x * (starRingEnd ℂ) (↑↑(FF b) x))) volume
  --> e : ∫ (q : Space), K q * ⟪b, (o1 i (fun x => 1) q) a⟫_ℂ = ∫ (x : E N), ze K (pr i x) * (↑↑(FF a) x * (starRingEnd ℂ) (↑↑(FF b) x))
  have k : Integrable fun x => FF a x * conj (FF b x) := MeasureTheory.L2.integrable_inner (𝕜 := ℂ) (FF b) (FF a)
  have l : Integrable fun x => ‖1 - ze K (pr i x)‖ ^ 2 * ‖FF a x‖ ^ 2 :=
    (L2_int _).bdd_mul (c := (1 + ∫ k, ‖K k‖) ^ 2) (by fun_prop) (.of_forall fun x => by grw [norm_pow, norm_norm, norm_sub_le, ze_bd, norm_one])
  have h1 : ⟪b, b⟫_ℂ = ⟪b, a⟫_ℂ - ⟪b, Ko h i a⟫_ℂ := inner_sub_right ..
  rw [Ko, Fam.av_inn, e, FF_inn b a, ← integral_sub k j] at h1
  --> h1 : ⟪b, b⟫_ℂ = ∫ (a_1 : E N), ↑↑(FF a) a_1 * (starRingEnd ℂ) (↑↑(FF b) a_1) - ze K (pr i a_1) * (↑↑(FF a) a_1 * (starRingEnd ℂ) (↑↑(FF b) a_1))
  have h2 : ‖⟪b, b⟫_ℂ‖ ≤ ∫ x, (‖1 - ze K (pr i x)‖ ^ 2 * ‖FF a x‖ ^ 2 + ‖FF b x‖ ^ 2) / 2 := by
    rw [h1]; refine norm_integral_le_of_norm_le ((l.fun_add (L2_int _)).div_const 2) (.of_forall fun x => ?_)
    --> x : E N
    --> ⊢ ‖↑↑(FF a) x * (starRingEnd ℂ) (↑↑(FF b) x) - ze K (pr i x) * (↑↑(FF a) x * (starRingEnd ℂ) (↑↑(FF b) x))‖ ≤ …
    rw [← one_sub_mul, norm_mul, norm_mul, Complex.norm_conj]; /-> ⊢ ‖1 - ze K (pr i x)‖ * (‖↑↑(FF a) x‖ * ‖↑↑(FF b) x‖) ≤ … -/ linarith [sq_nonneg (‖1 - ze K (pr i x)‖ * ‖FF a x‖ - ‖FF b x‖)]
  rw [integral_div, integral_add l (L2_int _), ← L2_nsq, FF_norm] at h2
  --> h2 : ‖⟪b, b⟫_ℂ‖ ≤ ((∫ (a_1 : E N), ‖1 - ze K (pr i a_1)‖ ^ 2 * ‖↑↑(FF a) a_1‖ ^ 2) + ‖b‖ ^ 2) / 2
  simp at h2; /-> h2 : ‖b‖ ^ 2 ≤ ((∫ (a_1 : E N), ‖1 - ze K (pr i a_1)‖ ^ 2 * ‖↑↑(FF a) a_1‖ ^ 2) + ‖b‖ ^ 2) / 2 -/ linarith
lemma trunc_lim {X Y : Type} [NormedAddCommGroup X] [MeasureSpace X] [BorelSpace X] [NormedAddCommGroup Y] [NormedSpace ℝ Y] {f : X → Y} (h : Integrable f) :
    Tendsto (fun R : ℝ => ∫ x, if ‖x‖ < R then f x else 0) atTop (𝓝 (∫ x, f x)) := by
  refine ((aecover_ball (x := (0:X)) tendsto_id).integral_tendsto_of_countably_generated h).congr fun R => ?_
  --> R : ℝ  ⊢ ∫ (x : X) in Metric.ball 0 (id R), f x = ∫ (x : X), if ‖x‖ < R then f x else 0
  rw [← integral_indicator measurableSet_ball]; /-> ⊢ ∫ (x : X), (Metric.ball 0 (id R)).indicator f x = ∫ (x : X), if ‖x‖ < R then f x else 0 -/ simp [indicator]
lemma LB.trunc {X : Type} [NormedAddCommGroup X] [MeasurableSpace X] [BorelSpace X] {f : X → ℂ} (h : LB f) (R : ℝ) : BS fun x => if ‖x‖ < R then f x else 0 :=
  ⟨⟨.ite (measurableSet_lt (by fun_prop) (by fun_prop)) h.m (by fun_prop), fun S => (h.b S).imp fun C k x hx => le_trans (by split_ifs <;> simp) (k x hx)⟩, R, by simp; /-> ⊢ ∀ (x : X), ‖x‖ < R → ¬f x = 0 → ‖x‖ ≤ R -/ grind⟩
lemma pauli2 {a} (h : a ∈ Anti N) (o : ‖a‖ = 1) {m : Space → ℝ} (hm : BS m) (m0 : ∀ k, 0 ≤ m k) {C δ : ℝ} (hC : ∀ k, m k ≤ C) (hδ : 0 < δ)
    {K : Space → ℂ} (l : LB K) (i1 : Integrable K) (i2 : Integrable fun q => ‖K q‖ ^ 2) :
    ob m a ≤ (1 + δ) * (2 * (∫ q, ‖K q‖ ^ 2) * ∫ k, m k) + (1 + δ⁻¹) * C * ∑ i, ∫ x, ‖1 - ze K (pr i x)‖ ^ 2 * ‖FF a x‖ ^ 2 := by
  have le (R q) : ‖if ‖q‖ < R then K q else 0‖ ≤ ‖K q‖ := by split_ifs <;> simp
  have C0 := (m0 0).trans (hC 0)
  --> C0 : 0 ≤ C
  have this (i) : Tendsto (fun R : ℝ => ∫ x, ‖1 - ze (fun q => if ‖q‖ < R then K q else 0) (pr i x)‖ ^ 2 * ‖FF a x‖ ^ 2) atTop (𝓝 (∫ x, ‖1 - ze K (pr i x)‖ ^ 2 * ‖FF a x‖ ^ 2)) := by
    refine tendsto_integral_filter_of_dominated_convergence _ (.of_forall fun R => ?_) (.of_forall fun R => .of_forall fun x => ?_) ((L2_int (FF a)).const_mul ((1 + ∫ k, ‖K k‖) ^ 2)) (.of_forall fun x => ?_)
    --> R : ℝ  ⊢ AEStronglyMeasurable (fun x => …) volume
    · have := ze_cont (l.trunc R).int
      --> this : Continuous (ze fun x => if ‖x‖ < R then K x else 0)
      exact .mul (by fun_prop) (L2_int _).1
    --> R : ℝ;  x : E N  ⊢ ‖…‖ ≤ (1 + ∫ (k : Space), ‖K k‖) ^ 2 * ‖↑↑(FF a) x‖ ^ 2
    · simp only [norm_mul, norm_pow, norm_norm]; /-> ⊢ ‖1 - ze (fun q => if ‖q‖ < R then K q else 0) (pr i x)‖ ^ 2 * ‖↑↑(FF a) x‖ ^ 2 ≤ (1 + ∫ (k : Space), ‖K k‖) ^ 2 * ‖↑↑(FF a) x‖ ^ 2 -/ grw [norm_sub_le, ze_bd, norm_one, integral_mono (l.trunc R).int.norm i1.norm (le R)]
    --> x : E N
    --> ⊢ Tendsto (fun n => ‖1 - ze (fun q => if ‖q‖ < n then K q else 0) (pr i x)‖ ^ 2 * ‖↑↑(FF a) x‖ ^ 2) atTop (𝓝 (‖1 - ze K (pr i x)‖ ^ 2 * ‖↑↑(FF a) x‖ ^ 2))
    · simp only [ze, ite_mul, zero_mul]; /-> ⊢ Tendsto (fun n => ‖1 - ∫ (q : Space), if ‖q‖ < n then K q * ex ⟪q, pr i x⟫_ℝ else 0‖ ^ 2 * ‖↑↑(FF a) x‖ ^ 2) atTop (𝓝 (‖1 - ∫ (q : Space), K q * ex ⟪q, pr i x⟫_ℝ‖ ^ 2 * ‖↑↑(FF a) x‖ ^ 2)) -/ exact (((trunc_lim (int_ex i1 (by fun_prop))).const_sub _).norm.pow _).mul_const _
  refine ge_of_tendsto' (((tendsto_finset_sum _ fun i _ => this i).const_mul _).const_add _) fun R => ?_
  --> R : ℝ
  --> ⊢ ob m a ≤ … + (1 + δ⁻¹) * C * ∑ c, ∫ (x : E N), ‖1 - ze (fun q => if ‖q‖ < R then K q else 0) (pr c x)‖ ^ 2 * ‖↑↑(FF a) x‖ ^ 2
  have k := l.trunc R
  --> k : BS fun x => if ‖x‖ < R then K x else 0
  have : 0 ≤ ∫ k, m k := integral_nonneg m0
  grw [← Finset.sum_le_sum fun i _ => Ko_err k i a, ← integral_mono_of_nonneg (.of_forall fun _ => sq_nonneg _) i2 (.of_forall fun q => pow_le_pow_left₀ (norm_nonneg _) (le R q) 2), ← pauli k h o hm m0]
  --> ⊢ ob m a ≤ ((1 + δ) * ∑ i, ∫ (p : E N), m (pr i p) * ‖(Ko k i a).f p‖ ^ 2) + (1 + δ⁻¹) * C * ∑ i, ‖a - Ko k i a‖ ^ 2
  simp only [ob, Finset.mul_sum, ← Finset.sum_add_distrib, H.nsq, ← integral_const_mul]; gcongr with i
  --> i : Fin N;  a✝ : i ∈ Finset.univ
  --> ⊢ ∫ (p : E N), m (pr i p) * ‖a.f p‖ ^ 2 ≤ (∫ (a_1 : E N), (1 + δ) * (m (pr i a_1) * ‖(Ko k i a).f a_1‖ ^ 2)) + ∫ (a_1 : E N), (1 + δ⁻¹) * C * ‖(a - Ko k i a).f a_1‖ ^ 2
  have j1 := (ob_int hm.l (Ko k i a) i).const_mul (1 + δ)
  --> j1 : Integrable (fun x => (1 + δ) * (m (pr i x) * ‖(Ko k i a).f x‖ ^ 2)) volume
  have j2 := ((a - Ko k i a).sqb.int (μ := volume)).const_mul ((1 + δ⁻¹) * C)
  --> j2 : Integrable (fun x => (1 + δ⁻¹) * C * ‖(a - Ko k i a).f x‖ ^ 2) volume
  rw [← integral_add j1 j2]; refine integral_mono (ob_int hm.l a i) (j1.add j2) fun p => ?_
  --> p : E N
  --> ⊢ m (pr i p) * ‖a.f p‖ ^ 2 ≤ (1 + δ) * (m (pr i p) * ‖(Ko k i a).f p‖ ^ 2) + (1 + δ⁻¹) * C * ‖(a - Ko k i a).f p‖ ^ 2
  have := m0 (pr i p)
  --> this : 0 ≤ m (pr i p)
  simp only [H.sub_f]; grw [← hC (pr i p), norm_le_norm_add_norm_sub' (a.f p) ((Ko k i a).f p)]
  --> ⊢ m (pr i p) * (‖(Ko k i a).f p‖ + ‖a.f p - (Ko k i a).f p‖) ^ 2 ≤ … + (1 + δ⁻¹) * m (pr i p) * ‖a.f p - (Ko k i a).f p‖ ^ 2
  generalize ‖a.f p - _‖ = y; generalize ‖(Ko k i a).f p‖ = x
  --> y x : ℝ  ⊢ m (pr i p) * (x + y) ^ 2 ≤ (1 + δ) * (m (pr i p) * x ^ 2) + (1 + δ⁻¹) * m (pr i p) * y ^ 2
  field_simp; /-> ⊢ m (pr i p) * (x + y) ^ 2 * δ ≤ m (pr i p) * (x ^ 2 * δ * (1 + δ) + y ^ 2 * (δ + 1)) -/ linarith [mul_nonneg this (sq_nonneg (δ * x - y))]
lemma quad_cont {P : E N → ℝ} (m : AEStronglyMeasurable P volume) {C} (b : ∀ x, ‖P x‖ ≤ C) : Continuous fun g : L2 N => ∫ x, P x * ‖g x‖ ^ 2 := by
  have mem (g : L2 N) : MemLp (fun x => P x • g x) 2 := (Lp.memLp g).of_le_mul (c := C) (m.smul (Lp.memLp g).1) (.of_forall fun x => by grw [norm_smul, b])
  have c : Continuous fun g => (mem g).toLp _ := (LipschitzWith.of_dist_le' (K := C) fun g h => by
    --> g h : ↥(L2 N)
    --> ⊢ dist (MemLp.toLp (fun x => P x • ↑↑g x) ⋯) (MemLp.toLp (fun x => P x • ↑↑h x) ⋯) ≤ C * dist g h
    simp only [dist_eq_norm, ← MemLp.toLp_sub]; apply Lp.norm_le_mul_norm_of_ae_le_mul
    --> ⊢ ∀ᵐ (x : E N), ‖↑↑(MemLp.toLp ((fun x => P x • ↑↑g x) - fun x => P x • ↑↑h x) ⋯) x‖ ≤ C * ‖↑↑(g - h) x‖
    filter_upwards [((mem g).sub (mem h)).coeFn_toLp, Lp.coeFn_sub g h] with x e d
    --> x : E N
    --> e : ↑↑(MemLp.toLp ((fun x => P x • ↑↑g x) - fun x => P x • ↑↑h x) ⋯) x = ((fun x => P x • ↑↑g x) - fun x => P x • ↑↑h x) x
    --> d : ↑↑(g - h) x = (↑↑g - ↑↑h) x
    simp only [e, d, Pi.sub_apply]; grw [← smul_sub, norm_smul, b]).continuous
  --> c : Continuous fun g => MemLp.toLp (fun x => P x • ↑↑g x) ⋯
  refine (c.inner (𝕜 := ℝ) continuous_id).congr fun g => integral_congr_ae ((mem g).coeFn_toLp.mono fun x e => ?_)
  --> g : ↥(L2 N);  x : E N;  e : ↑↑(MemLp.toLp (fun x => P x • ↑↑g x) ⋯) x = (fun x => P x • ↑↑g x) x
  --> ⊢ (fun a => ⟪↑↑(MemLp.toLp (fun x => P x • ↑↑g x) ⋯) a, ↑↑(id g) a⟫_ℝ) x = (fun x => P x * ‖↑↑g x‖ ^ 2) x
  simp only [e, real_inner_smul_left, id, real_inner_self_eq_norm_sq]
lemma PV_bd {v} (h : Integrable v) (x : Fin N → Space) : ‖PV n v x‖ ≤ ∫ q, ‖v q‖ * (N + n ^ 3) ^ 2 :=
  norm_integral_le_of_norm_le (h.norm.mul_const _) (.of_forall fun q => by grw [norm_mul, del_bd])
lemma PV_cont {v} (h : Integrable v) : Continuous (PV (N := N) n v) :=
  continuous_of_dominated (fun x => h.1.mul (Continuous.aestronglyMeasurable (by unfold del; fun_prop))) (fun x => .of_forall fun q => by grw [norm_mul, del_bd]) (h.norm.mul_const ((N + n ^ 3) ^ 2)) (.of_forall fun q => by unfold del; /-> ⊢ Continuous fun x => v q * ‖∑ i, ex ⟪q, x i⟫_ℝ - be n q‖ ^ 2 -/ fun_prop)
open LineDeriv in
lemma transfer1 {v} (hv : Integrable v) {e : ℝ} (h : ∀ a ∈ Anti N, ‖a‖ = 1 → e ≤ TT a + VV (bg n) v a) (s : 𝓢(E N, ℂ))
    (an : ∀ i j, Same i j → ∀ x, s (sw i j x) = -s x) :
    e * ∫ x, ‖s x‖ ^ 2 ≤ (∫ x, ∑ i, ∑ c, ‖fderiv ℝ s x (io i (EuclideanSpace.single c 1))‖ ^ 2) / (8 * π ^ 2) + ∫ x, PV n v (pr · x) * ‖s x‖ ^ 2 := by
  have sq (s : 𝓢(E N, ℂ)) : Integrable fun x => ‖s x‖ ^ 2 := (memLp_two_iff_integrable_sq_norm (s.memLp 2).1).1 (s.memLp 2)
  let a (R : ℝ) := H.mk _ ((LB.cont (𝓕 s).continuous).trunc R)
  have ha (R) : a R ∈ Anti N := fun i j k p => by
    --> R : ℝ;  i j : Fin N;  k : Same i j;  p : E N  ⊢ (a R).f ((sw i j) p) = -(a R).f p
    have : 𝓕 s (sw i j p) = -𝓕 s p := by
      rw [SchwartzMap.fourier_coe, ← Real.fourier_comp_linearIsometry]; /-> ⊢ 𝓕 (⇑s ∘ ⇑(sw i j)) p = -𝓕 (⇑s) p -/ simp [Real.fourier_eq, an i j k, integral_neg]
    simp [a, this, neg_ite]
  have l : Tendsto (fun R => toL (a R)) atTop (𝓝 ((𝓕 s).toLp 2)) := by
    have := ((trunc_lim (sq (𝓕 s))).const_sub (∫ x, ‖𝓕 s x‖ ^ 2)).sqrt
    --> this : Tendsto (fun x => √((∫ (x : E N), ‖(𝓕 s) x‖ ^ 2) - ∫ (x_1 : E N), if ‖x_1‖ < x then ‖(𝓕 s) x_1‖ ^ 2 else 0)) atTop (𝓝 √((∫ (x : E N), ‖(𝓕 s) x‖ ^ 2) - ∫ (x : E N), ‖(𝓕 s) x‖ ^ 2))
    rw [sub_self, Real.sqrt_zero] at this
    --> this : Tendsto … atTop (𝓝 0)
    refine tendsto_iff_norm_sub_tendsto_zero.2 (this.congr fun R => ?_)
    --> R : ℝ
    --> ⊢ √((∫ (x : E N), ‖(𝓕 s) x‖ ^ 2) - ∫ (x : E N), if ‖x‖ < R then ‖(𝓕 s) x‖ ^ 2 else 0) = ‖toL (a R) - (𝓕 s).toLp 2 volume‖
    rw [← Real.sqrt_sq (norm_nonneg (_ - _)), L2_nsq, ← integral_sub (sq _) ((a R).sqb.int.congr (.of_forall fun p => by simp [a]; /-> p : E N  ⊢ ‖if ‖p‖ < R then (𝓕 s) p else 0‖ ^ 2 = if ‖p‖ < R then ‖(𝓕 s) p‖ ^ 2 else 0 -/ split_ifs <;> simp))]
    --> ⊢ √(∫ (a : E N), ‖(𝓕 s) a‖ ^ 2 - if ‖a‖ < R then ‖(𝓕 s) a‖ ^ 2 else 0) = √(∫ (x : E N), ‖↑↑(toL (a R) - (𝓕 s).toLp 2 volume) x‖ ^ 2)
    congr 1; refine integral_congr_ae (((Lp.coeFn_sub _ _).trans ((toL_ae (a R)).sub ((𝓕 s).coeFn_toLp 2 _))).mono fun p e => ?_)
    --> h : ∀ a ∈ Anti N, ‖a‖ = 1 → e✝ ≤ TT a + VV (bg n) v a;  p : E N
    --> e : ↑↑(toL (a R) - (𝓕 s).toLp 2 volume) p = ((a R).f - ⇑(𝓕 s)) p  ⊢ (fun a => …) p = (fun x => …) p
    simp only [e]; simp [a]; /-> ⊢ (‖(𝓕 s) p‖ ^ 2 - if ‖p‖ < R then ‖(𝓕 s) p‖ ^ 2 else 0) = ‖(if ‖p‖ < R then (𝓕 s) p else 0) - (𝓕 s) p‖ ^ 2 -/ split_ifs <;> simp
  replace l := (Fi.continuous.tendsto _).comp l
  --> l : Tendsto (⇑Fi ∘ fun R => toL (a R)) atTop (𝓝 (Fi ((𝓕 s).toLp 2 volume)))
  rw [Fi_s, FourierTransform.fourierInv_fourier_eq] at l
  --> l : Tendsto (⇑Fi ∘ fun R => toL (a R)) atTop (𝓝 (s.toLp 2 volume))
  have l2 := ((quad_cont (P := fun x => PV n v (pr · x)) ((PV_cont hv).comp (by fun_prop)).aestronglyMeasurable fun _ => PV_bd hv _).tendsto _).comp l
  --> l2 : Tendsto ((fun g => ∫ (x : E N), (PV n v fun x_1 => pr x_1 x) * ‖↑↑g x‖ ^ 2) ∘ ⇑Fi ∘ fun R => toL (a R)) atTop (𝓝 (∫ (x : E N), (PV n v fun x_1 => pr x_1 x) * ‖↑↑(s.toLp 2 volume) x‖ ^ 2))
  have l1 := l.norm.pow 2
  --> l1 : Tendsto (fun x => ‖(⇑Fi ∘ fun R => toL (a R)) x‖ ^ 2) atTop (𝓝 (‖s.toLp 2 volume‖ ^ 2))
  have c := s.coeFn_toLp 2 volume
  --> c : ↑↑(s.toLp 2 volume) =ᵐ[volume] ⇑s
  rw [L2_nsq, integral_congr_ae (g := fun x => ‖s x‖ ^ 2) (c.mono fun x e => by simp only [e])] at l1
  --> l1 : Tendsto (fun x => ‖(⇑Fi ∘ fun R => toL (a R)) x‖ ^ 2) atTop (𝓝 (∫ (a : E N), ‖s a‖ ^ 2))
  rw [integral_congr_ae (g := fun x => PV n v (pr · x) * ‖s x‖ ^ 2) (c.mono fun x e => by simp only [e])] at l2
  --> l2 : Tendsto … atTop (𝓝 (∫ (a : E N), (PV n v fun x => pr x a) * ‖s a‖ ^ 2))
  refine le_of_tendsto_of_tendsto' (l1.const_mul _) (l2.const_add _) fun R => ?_
  --> R : ℝ
  --> ⊢ e * ‖(⇑Fi ∘ fun R => toL (a R)) R‖ ^ 2 ≤ … + ((fun g => ∫ (x : E N), (PV n v fun x_1 => pr x_1 x) * ‖↑↑g x‖ ^ 2) ∘ ⇑Fi ∘ fun R => toL (a R)) R
  change e * ‖FF (a R)‖ ^ 2 ≤ _ + ∫ x, PV n v (pr · x) * ‖FF (a R) x‖ ^ 2
  --> ⊢ e * ‖FF (a R)‖ ^ 2 ≤ … + ∫ (x : E N), (PV n v fun x_1 => pr x_1 x) * ‖↑↑(FF (a R)) x‖ ^ 2
  trans TT (a R) + VV (bg n) v (a R)
  --> ⊢ e * ‖FF (a R)‖ ^ 2 ≤ TT (a R) + VV (bg n) v (a R)
  · by_cases k : ‖a R‖ = 0
    --> k : ‖a R‖ = 0
    · have : FF (a R) = 0 := by rwa [← norm_eq_zero, FF_norm]
      simp [(VV_pos hv n _).2.2, this, TT_nn]
    --> k : ¬‖a R‖ = 0
    obtain ⟨b, hb, o, t, ht, d⟩ := unit (ha R) k
    --> b : H N;  hb : b ∈ Anti N;  o : ‖b‖ = 1;  t : ℝ;  ht : 0 < t;  d : a R = ↑t • b
    simp only [FF_norm, d, ← TT_eq, VV, map_smul, ri_smul, smul_ri, norm_smul, mul_pow, mul_left_comm (v _), integral_const_mul, Complex.norm_real, Real.norm_of_nonneg ht.le, o]
    --> ⊢ e * (t ^ 2 * 1 ^ 2) ≤ t * (t * ri b (To b)) + t ^ 2 * ∫ (a : Space), v a * ‖(Ao (bg n) a) b‖ ^ 2
    grw [TT_eq, h b hb o, VV]; /-> ⊢ (TT b + ∫ (q : Space), v q * ‖(Ao (bg n) q) b‖ ^ 2) * (t ^ 2 * 1 ^ 2) ≤ t * (t * TT b) + … -/ linarith
  --> ⊢ TT (a R) + VV (bg n) v (a R) ≤ …
  refine add_le_add ?_ (VV_pos hv n _).2.2.le
  --> ⊢ TT (a R) ≤ (∫ (x : E N), ∑ i, ∑ c, ‖(fderiv ℝ (⇑s) x) ((io i) (EuclideanSpace.single c 1))‖ ^ 2) / (8 * π ^ 2)
  simp only [← SchwartzMap.lineDerivOp_apply_eq_fderiv]
  --> ⊢ TT (a R) ≤ (∫ (x : E N), ∑ i, ∑ c, ‖(∂_{(io i) (EuclideanSpace.single c 1)} s) x‖ ^ 2) / (8 * π ^ 2)
  rw [integral_finset_sum _ fun i _ => integrable_finset_sum _ fun c _ => sq _, Finset.sum_div, TT, ob]; gcongr with i
  --> i : Fin N;  a✝ : i ∈ Finset.univ
  --> ⊢ ∫ (p : E N), ‖pr i p‖ ^ 2 / 2 * ‖(a R).f p‖ ^ 2 ≤ (∫ (a : E N), ∑ i_1, ‖(∂_{(io i) (EuclideanSpace.single i_1 1)} s) a‖ ^ 2) / (8 * π ^ 2)
  rw [integral_finset_sum _ fun c _ => sq _, ← Finset.sum_congr rfl fun c _ => SchwartzMap.integral_norm_sq_fourier _, ← integral_finset_sum _ fun c _ => sq _, ← integral_div]
  --> ⊢ … ≤ ∫ (a : E N), (∑ i_1, ‖(𝓕 …) a‖ ^ 2) / (8 * π ^ 2)
  refine integral_mono_of_nonneg (.of_forall fun p => by positivity) ((integrable_finset_sum _ fun c _ => sq _).div_const _) (.of_forall fun p => ?_)
  --> p : E N  ⊢ (fun p => ‖pr i p‖ ^ 2 / 2 * ‖(a R).f p‖ ^ 2) p ≤ (fun a => …) p
  have t (m : E N) : (inner ℝ · m).HasTemperateGrowth := by fun_prop
  have : ‖(a R).f p‖ ≤ ‖𝓕 s p‖ := by simp [a]; /-> ⊢ ‖if ‖p‖ < R then (𝓕 s) p else 0‖ ≤ ‖(𝓕 s) p‖ -/ split_ifs <;> simp
  simp only [SchwartzMap.fourier_lineDerivOp_eq, SchwartzMap.smul_apply, SchwartzMap.smulLeftCLM_apply_apply (t _), real_inner_comm (io _ _) p, io_inner]
  --> ⊢ ‖pr i p‖ ^ 2 / 2 * ‖(a R).f p‖ ^ 2 ≤ (∑ x, ‖(2 * ↑π * Complex.I) • ⟪EuclideanSpace.single x 1, pr i p⟫_ℝ • (𝓕 s) p‖ ^ 2) / (8 * π ^ 2)
  grw [this, EuclideanSpace.norm_sq_eq]
  --> ⊢ (∑ i_1, ‖(pr i p).ofLp i_1‖ ^ 2) / 2 * ‖(𝓕 s) p‖ ^ 2 ≤ …
  simp [mul_pow, EuclideanSpace.inner_single_left, ← Finset.mul_sum, ← Finset.sum_mul]; apply le_of_eq; field_simp; /-> ⊢ (∑ x, (pr i p).ofLp x ^ 2) * ‖(𝓕 s) p‖ ^ 2 * 8 = (∑ x, (pr i p).ofLp x ^ 2) * 2 ^ 3 * ‖(𝓕 s) p‖ ^ 2 -/ ring
lemma transfer {v} (hv : Integrable v) {e : ℝ} (h : ∀ a ∈ Anti N, ‖a‖ = 1 → e ≤ TT a + VV (bg n) v a) {ψ} (st : IsState N (N / 2) ψ) :
    e ≤ kinetic ψ / (4 * π ^ 2) + ∫ x, PV n v x * ψ x ^ 2 := by
  obtain ⟨sm, cs, an, o⟩ := st
  --> sm : ContDiff ℝ (↑⊤) ψ;  cs : HasCompactSupport ψ
  --> an : ∀ (i j : Fin N), i ≠ j → (↑i < N / 2 ↔ ↑j < N / 2) → ∀ (x : Fin N → Space), ψ (x ∘ ⇑(Equiv.swap i j)) = -ψ x
  --> o : ∫ (x : Fin N → Space), ψ x ^ 2 = 1
  let P := (toP (N := N)).toContinuousLinearEquiv
  obtain ⟨c, c0, hc⟩ : ∃ c : ℝ, 0 < c ∧ ∀ f : (Fin N → Space) → ℝ, c * ∫ x, f x = ∫ x, f (P x) := by
    refine ⟨_, NNReal.coe_pos.2 (Measure.addHaarScalarFactor_pos_of_isAddHaarMeasure (volume.map P) volume), fun f => ?_⟩
    --> f : (Fin N → Space) → ℝ
    --> ⊢ ↑((Measure.map (⇑P) volume).addHaarScalarFactor volume) * ∫ (x : Fin N → Space), f x = ∫ (x : E N), f (P x)
    refine Eq.trans (b := ∫ x, f x ∂volume.map P) ?_ (P.toHomeomorph.measurableEmbedding.integral_map f)
    --> ⊢ … = ∫ (x : Fin N → Space), f x ∂Measure.map (⇑P) volume
    conv_rhs => rw [Measure.isAddLeftInvariant_eq_smul (volume.map P) volume, integral_smul_nnreal_measure]
    --> ⊢ … = (Measure.map (⇑P) volume).addHaarScalarFactor volume • ∫ (x : Fin N → Space), f x ∂volume
    rfl
  have := transfer1 hv h (((cs.comp_homeomorph P.toHomeomorph).comp_left Complex.ofReal_zero).toSchwartzMap (Complex.ofRealCLM.contDiff.comp (sm.comp P.contDiff)))
    fun i j s x => (congrArg _ (an i j s.1 s.2 (P x))).trans (Complex.ofReal_neg _)
  --> this : e * ∫ (x : E N), ‖(⋯.toSchwartzMap ⋯) x‖ ^ 2 ≤ (∫ (x : E N), ∑ i, ∑ c, ‖(fderiv ℝ (⇑(⋯.toSchwartzMap ⋯)) x) ((io i) (EuclideanSpace.single c 1))‖ ^ 2) / (8 * π ^ 2) + ∫ (x : E N), (PV n v fun x_1 => pr x_1 x) * ‖(⋯.toSchwartzMap ⋯) x‖ ^ 2
  have d (x) := (Complex.ofRealCLM.hasFDerivAt.comp x ((sm.differentiable (by simp) _).hasFDerivAt.comp x P.hasFDerivAt)).fderiv
  --> d : ∀ (x : E N), fderiv ℝ (⇑Complex.ofRealCLM ∘ ψ ∘ ⇑P) x = Complex.ofRealCLM ∘SL fderiv ℝ ψ (P x) ∘SL ↑P
  change e * ∫ x, ‖(ψ (P x) : ℂ)‖ ^ 2 ≤ (∫ x, ∑ i, ∑ c, ‖fderiv ℝ (Complex.ofRealCLM ∘ ψ ∘ P) x _‖ ^ 2) / _ + ∫ x, PV n v (P x) * ‖(ψ (P x) : ℂ)‖ ^ 2 at this
  --> this : e * ∫ (x : E N), ‖↑(ψ (P x))‖ ^ 2 ≤ (∫ (x : E N), ∑ i, ∑ c, ‖(fderiv ℝ (⇑Complex.ofRealCLM ∘ ψ ∘ ⇑P) x) …‖ ^ 2) / (8 * π ^ 2) + ∫ (x : E N), PV n v (P x) * ‖↑(ψ (P x))‖ ^ 2
  have p (i k) : P (io i k) = Pi.single i k := rfl
  simp only [d, ContinuousLinearMap.comp_apply, ContinuousLinearEquiv.coe_coe, p, Complex.ofRealCLM_apply, Complex.norm_real, Real.norm_eq_abs, sq_abs] at this
  --> this : e * ∫ (x : E N), ψ (P x) ^ 2 ≤ (∫ (x : E N), ∑ x_1, ∑ x_2, (fderiv ℝ ψ (P x)) (Pi.single x_1 (EuclideanSpace.single x_2 1)) ^ 2) / (8 * π ^ 2) + ∫ (x : E N), PV n v (P x) * ψ (P x) ^ 2
  rw [← hc (ψ · ^ 2), o, ← hc fun x => PV n v x * ψ x ^ 2, ← hc fun x => ∑ i, ∑ k, fderiv ℝ ψ x (Pi.single i (EuclideanSpace.single k 1)) ^ 2] at this
  --> this : e * (c * 1) ≤ (c * ∫ (x : Fin N → Space), ∑ i, ∑ k, (fderiv ℝ ψ x) (Pi.single i (EuclideanSpace.single k 1)) ^ 2) / (8 * π ^ 2) + c * ∫ (x : Fin N → Space), PV n v x * ψ x ^ 2
  refine le_of_mul_le_mul_left ?_ c0
  --> ⊢ c * e ≤ c * (kinetic ψ / (4 * π ^ 2) + ∫ (x : Fin N → Space), PV n v x * ψ x ^ 2)
  unfold kinetic; /-> ⊢ c * e ≤ c * ((1 / 2 * ∫ (x : Fin N → Space), ∑ i, ∑ k, (fderiv ℝ ψ x) (Pi.single i (EuclideanSpace.single k 1)) ^ 2) / (4 * π ^ 2) + …) -/ linear_combination this
end J
end
noncomputable section
namespace J
open MeasureTheory Filter Topology Set ComplexConjugate
open scoped Real InnerProductSpace
/-! Integrals of radial step functions, and of their convolutions. -/
lemma axis (F : ℝ → ℝ → ℝ) (p : Space) (c) : ∫ k : Space, F ‖k‖ ⟪k, p⟫_ℝ = ∫ k : Space, F ‖k‖ (‖p‖ * k c) := by
  obtain ⟨R, e⟩ : ∃ R : Space ≃ₗᵢ[ℝ] Space, R (EuclideanSpace.single c ‖p‖) = p := ⟨_, Submodule.reflection_sub (by simp)⟩
  rw [← R.measurePreserving.integral_comp R.toHomeomorph.measurableEmbedding]; congr 1; ext k
  --> k : Space  ⊢ F ‖R k‖ ⟪R k, p⟫_ℝ = F ‖k‖ (‖p‖ * k.ofLp c)
  nth_rw 1 [← e]; /-> ⊢ F ‖R k‖ ⟪R k, R (EuclideanSpace.single c ‖p‖)⟫_ℝ = F ‖k‖ (‖p‖ * k.ofLp c) -/ simp [EuclideanSpace.inner_single_right]
lemma iso {b : ℝ → ℝ} (h : BS fun k : Space => b ‖k‖) (p : Space) : ∫ k, b ‖k‖ * ⟪k, p⟫_ℝ ^ 2 = (∫ k : Space, b ‖k‖ * ‖k‖ ^ 2) / 3 * ‖p‖ ^ 2 := by
  have := Finset.sum_congr (s₁ := .univ) rfl fun c _ => axis (fun r z => b r * z ^ 2) p c
  --> this : ∑ c, ∫ (k : Space), b ‖k‖ * ⟪k, p⟫_ℝ ^ 2 = ∑ c, ∫ (k : Space), b ‖k‖ * (‖p‖ * k.ofLp c) ^ 2
  rw [Fin.sum_const, ← integral_finset_sum _ fun c _ => (h.mul (.cont (by fun_prop))).int] at this
  --> this : 3 • ∫ (k : Space), b ‖k‖ * ⟪k, p⟫_ℝ ^ 2 = ∫ (a : Space), ∑ i, b ‖a‖ * (‖p‖ * a.ofLp i) ^ 2 ∂volume
  simp only [mul_pow, ← Finset.mul_sum, ← EuclideanSpace.real_norm_sq_eq, mul_left_comm (b _), integral_const_mul] at this
  --> this : 3 • ∫ (k : Space), b ‖k‖ * ⟪k, p⟫_ℝ ^ 2 = ‖p‖ ^ 2 * ∫ (a : Space), b ‖a‖ * ‖a‖ ^ 2 ∂volume
  simp at this; /-> this : 3 * ∫ (k : Space), b ‖k‖ * ⟪k, p⟫_ℝ ^ 2 = ‖p‖ ^ 2 * ∫ (a : Space), b ‖a‖ * ‖a‖ ^ 2 ∂volume -/ linarith
lemma plane (f : ℝ → ℝ) : ∫ w : Fin 2 → ℝ, f (∑ c, w c ^ 2) = π * ∫ s in Ioi 0, f s := by
  rw [← (EuclideanSpace.volume_preserving_symm_measurableEquiv_toLp (Fin 2)).integral_comp', ← integral_comp_rpow_Ioi_of_pos two_pos]
  --> ⊢ ∫ (x : WithLp 2 (Fin 2 → ℝ)), f (∑ c, (MeasurableEquiv.toLp 2 (Fin 2 → ℝ)).symm x c ^ 2) ∂volume = π * ∫ (x : ℝ) in Ioi 0, (2 * x ^ (2 - 1)) • f (x ^ 2)
  refine Eq.trans (by simp [EuclideanSpace.real_norm_sq_eq]) ((integral_fun_norm_addHaar (E := EuclideanSpace ℝ (Fin 2)) volume fun r => f (r ^ 2)).trans ?_)
  --> ⊢ Module.finrank ℝ (EuclideanSpace ℝ (Fin 2)) • volume.real (Metric.ball 0 1) • ∫ (y : ℝ) in Ioi 0, y ^ (Module.finrank ℝ (EuclideanSpace ℝ (Fin 2)) - 1) • f (y ^ 2) = …
  norm_num [Measure.real, Real.pi_pos.le, mul_assoc, integral_const_mul]; /-> ⊢ 2 * (π * ∫ (y : ℝ) in Ioi 0, y * f (y ^ 2)) = π * (2 * ∫ (a : ℝ) in Ioi 0, a * f (a ^ 2)) -/ ring
lemma bipolar {f g : ℝ → ℝ} (hf : BS f) (hg : LB g) {p : Space} (hp : 0 < ‖p‖) :
    ∫ k, f (‖k‖ ^ 2) * g (‖p - k‖ ^ 2) = π / (2 * ‖p‖) * ∫ A, ∫ B, if (A + ‖p‖ ^ 2 - B) ^ 2 ≤ A * (2 * ‖p‖) ^ 2 then f A * g B else 0 := by
  have := hf.l; obtain ⟨R, hR⟩ := hf.s
  --> this : LB f;  R : ℝ;  hR : ∀ (x : ℝ), f x ≠ 0 → ‖x‖ ≤ R
  let F (A z : ℝ) := f A * g (A + ‖p‖ ^ 2 - 2 * (‖p‖ * z))
  have e1 : ∫ k, f (‖k‖ ^ 2) * g (‖p - k‖ ^ 2) = ∫ k : Space, F (‖k‖ ^ 2) (k 0) := by
    refine .trans ?_ (axis (fun r z => f (r ^ 2) * g (r ^ 2 + ‖p‖ ^ 2 - 2 * z)) p 0)
    --> ⊢ … = ∫ (k : Space), f (‖k‖ ^ 2) * g (‖k‖ ^ 2 + ‖p‖ ^ 2 - 2 * ⟪k, p⟫_ℝ)
    congr 1; ext k; rw [norm_sub_rev, norm_sub_sq_real]; /-> k : Space  ⊢ f (‖k‖ ^ 2) * g (‖k‖ ^ 2 - 2 * ⟪k, p⟫_ℝ + ‖p‖ ^ 2) = f (‖k‖ ^ 2) * g (‖k‖ ^ 2 + ‖p‖ ^ 2 - 2 * ⟪k, p⟫_ℝ) -/ ring_nf
  have l0 : LB fun k : Space => k 0 := .cont (by fun_prop)
  have lF : LB fun z : ℝ × ℝ => F z.2 z.1 := by unfold F; /-> ⊢ LB fun z => f z.2 * g (z.2 + ‖p‖ ^ 2 - 2 * (‖p‖ * z.1)) -/ fun_prop
  have i1 : Integrable fun k : Space => F (‖k‖ ^ 2) (k 0) := BS.int ⟨lF.comp (l0.pair (LB.id.nrm.pow 2)), R + 1, fun k h => by
    --> k : Space;  h : F (‖k‖ ^ 2) (k.ofLp 0) ≠ 0  ⊢ ‖k‖ ≤ R + 1
    have := hR _ (left_ne_zero_of_mul h); simp at this; /-> this : ‖k‖ ^ 2 ≤ R -/ nlinarith [sq_nonneg (‖k‖ - 1)]⟩
  have mp := (PiLp.volume_preserving_toLp (Fin 3)).comp (volume_preserving_piFinSuccAbove (fun _ : Fin 3 => ℝ) 0).symm
  --> mp : MeasurePreserving (WithLp.toLp 2 ∘ ⇑(MeasurableEquiv.piFinSuccAbove (fun x => ℝ) 0).symm) volume volume
  rw [e1, ← mp.integral_comp ((MeasurableEquiv.toLp 2 _).measurableEmbedding.comp (MeasurableEquiv.measurableEmbedding _))]
  --> ⊢ ∫ (x : ℝ × (Fin 2 → ℝ)), F (‖(WithLp.toLp 2 ∘ ⇑(MeasurableEquiv.piFinSuccAbove (fun x => ℝ) 0).symm) x‖ ^ 2) (((WithLp.toLp 2 ∘ ⇑(MeasurableEquiv.piFinSuccAbove (fun x => ℝ) 0).symm) x).ofLp 0) ∂volume = …
  refine (integral_prod _ (mp.integrable_comp_of_integrable i1)).trans ?_
  --> ⊢ ∫ (x : ℝ) (y : Fin 2 → ℝ), ((fun k => F (‖k‖ ^ 2) (k.ofLp 0)) ∘ WithLp.toLp 2 ∘ …) (x, y) = …
  trans ∫ z, π * ∫ A, if z ^ 2 ≤ A then F A z else 0
  --> ⊢ … = ∫ (z : ℝ), π * ∫ (A : ℝ), if z ^ 2 ≤ A then F A z else 0
  · congr 1; ext z
    --> z : ℝ  ⊢ ∫ (y : Fin 2 → ℝ), … (z, y) = …
    refine Eq.trans ?_ ((plane fun s => F (z ^ 2 + s) z).trans ?_)
    --> ⊢ … = ∫ (w : Fin 2 → ℝ), F (z ^ 2 + ∑ c, w c ^ 2) z
    · congr 1; ext w; simp only [Function.comp, EuclideanSpace.real_norm_sq_eq]; rw [Fin.sum_univ_succ]; /-> w : Fin 2 → ℝ  ⊢ F (… (z, w) 0 ^ 2 + ∑ i, (MeasurableEquiv.piFinSuccAbove (fun x => ℝ) 0).symm (z, w) i.succ ^ 2) ((MeasurableEquiv.piFinSuccAbove (fun x => ℝ) 0).symm (z, w) 0) = F (z ^ 2 + ∑ c, w c ^ 2) z -/ simp [Fin.insertNthEquiv]
    --> ⊢ π * ∫ (s : ℝ) in Ioi 0, F (z ^ 2 + s) z = π * ∫ (A : ℝ), if z ^ 2 ≤ A then F A z else 0
    · rw [← integral_Ici_eq_integral_Ioi, ← integral_indicator measurableSet_Ici]; symm
      --> ⊢ (π * …) = π * ∫ (x : ℝ), (Ici 0).indicator (fun t => F (z ^ 2 + t) z) x
      rw [← integral_add_left_eq_self _ (z ^ 2)]; /-> ⊢ π * ∫ (x : ℝ), if z ^ 2 ≤ z ^ 2 + x then F (z ^ 2 + x) z else 0 ∂volume = … -/ simp [indicator]
  --> ⊢ (∫ (z : ℝ), π * ∫ (A : ℝ), if z ^ 2 ≤ A then F A z else 0) = …
  rw [integral_const_mul, integral_integral_swap, div_eq_mul_inv, mul_assoc, ← integral_const_mul _⁻¹]
  --> ⊢ (π * ∫ (y : ℝ) (x : ℝ), if x ^ 2 ≤ y then F y x else 0) = π * ∫ (a : ℝ), (2 * ‖p‖)⁻¹ * ∫ (B : ℝ), if (a + ‖p‖ ^ 2 - B) ^ 2 ≤ a * (2 * ‖p‖) ^ 2 then f a * g B else 0
  · congr 2; ext A; symm
    --> A : ℝ
    --> ⊢ ((2 * ‖p‖)⁻¹ * ∫ (B : ℝ), if (A + ‖p‖ ^ 2 - B) ^ 2 ≤ A * (2 * ‖p‖) ^ 2 then f A * g B else 0) = ∫ (x : ℝ), if x ^ 2 ≤ A then F A x else 0
    rw [← integral_sub_left_eq_self _ _ (A + ‖p‖ ^ 2), ← abs_of_pos (show 0 < (2 * ‖p‖)⁻¹ by positivity), ← smul_eq_mul, ← Measure.integral_comp_mul_right]
    --> ⊢ (∫ (x : ℝ), if (A + ‖p‖ ^ 2 - (A + ‖p‖ ^ 2 - x * (2 * ‖p‖))) ^ 2 ≤ A * (2 * ‖p‖) ^ 2 then f A * g (A + ‖p‖ ^ 2 - x * (2 * ‖p‖)) else 0) = …
    congr 1; ext z; simp only [sub_sub_cancel, mul_pow z, mul_le_mul_iff_left₀ (show 0 < (2 * ‖p‖) ^ 2 by positivity), F]; /-> z : ℝ  ⊢ (if z ^ 2 ≤ A then f A * g (A + ‖p‖ ^ 2 - z * (2 * ‖p‖)) else 0) = if z ^ 2 ≤ A then f A * g (A + ‖p‖ ^ 2 - 2 * (‖p‖ * z)) else 0 -/ ring_nf
  --> ⊢ Integrable (Function.uncurry fun a A => if a ^ 2 ≤ A then F A a else 0) (volume.prod volume)
  refine BS.int ⟨⟨.ite (measurableSet_le (by fun_prop) (by fun_prop)) lF.m (by fun_prop), fun S => (lF.b S).imp fun C k x hx => le_trans (by simp only [Function.uncurry]; split_ifs <;> simp) (k x hx)⟩, max (R + 1) R, fun z hz => ?_⟩
  --> z : ℝ × ℝ;  hz : Function.uncurry (fun a A => if a ^ 2 ≤ A then F A a else 0) z ≠ 0
  --> ⊢ ‖z‖ ≤ max (R + 1) R
  simp [Function.uncurry] at hz
  --> hz : z.1 ^ 2 ≤ z.2 ∧ ¬F z.2 z.1 = 0
  have := hR _ (left_ne_zero_of_mul hz.2)
  --> this : ‖z.2‖ ≤ R
  exact max_le_max (by simp at this ⊢; nlinarith [sq_nonneg (|z.1| - 1), sq_abs z.1, le_abs_self z.2, hz.1]) this
def ix (h r : ℝ) : ℕ := ⌊r / h⌋₊
variable {h : ℝ}
lemma ix_eq (h0 : 0 < h) {r} (r0 : 0 ≤ r) (i : ℕ) : ix h r = i ↔ i * h ≤ r ∧ r < (i + 1) * h := by
  rw [ix, Nat.floor_eq_iff (by positivity), le_div_iff₀ h0, div_lt_iff₀ h0]
lemma ix_le (h0 : 0 < h) (k : Space) : ix h ‖k‖ * h ≤ ‖k‖ := ((ix_eq h0 (norm_nonneg k) _).1 rfl).1
lemma ix_gt (h0 : 0 < h) (k : Space) : ‖k‖ < (ix h ‖k‖ + 1) * h := ((ix_eq h0 (norm_nonneg k) _).1 rfl).2
lemma ix_lt (h0 : 0 < h) (k : Space) (n : ℕ) : ix h ‖k‖ < n ↔ ‖k‖ < n * h := by rw [ix, Nat.floor_lt (by positivity), div_lt_iff₀ h0]
lemma ix_tri (h0 : 0 < h) {a b c : Space} (t : ‖a‖ ≤ ‖b‖ + ‖c‖) : ix h ‖a‖ < ix h ‖b‖ + ix h ‖c‖ + 2 := by
  rw [ix_lt h0]; push_cast; /-> ⊢ ‖a‖ < (↑(ix h ‖b‖) + ↑(ix h ‖c‖) + 2) * h -/ linarith [ix_gt h0 b, ix_gt h0 c]
lemma ix_rng (h0 : 0 < h) (p k : Space) : ix h ‖p - k‖ ∈ Finset.Ico (ix h ‖k‖ - ix h ‖p‖ + (ix h ‖p‖ - ix h ‖k‖) - 1) (ix h ‖k‖ + ix h ‖p‖ + 2) := by
  have := ix_tri h0 (norm_sub_le p k); have := ix_tri h0 (norm_le_norm_add_norm_sub p k); have := ix_tri h0 (norm_le_norm_add_norm_sub' p k)
  --> this✝¹ : ix h ‖p - k‖ < ix h ‖p‖ + ix h ‖k‖ + 2;  this✝ : ix h ‖k‖ < ix h ‖p‖ + ix h ‖p - k‖ + 2
  --> this : ix h ‖p‖ < ix h ‖k‖ + ix h ‖p - k‖ + 2
  rw [Finset.mem_Ico]; /-> ⊢ ix h ‖k‖ - ix h ‖p‖ + (ix h ‖p‖ - ix h ‖k‖) - 1 ≤ ix h ‖p - k‖ ∧ ix h ‖p - k‖ < ix h ‖k‖ + ix h ‖p‖ + 2 -/ omega
def st (h : ℝ) (F : ℕ → ℝ) (k : Space) := F (ix h ‖k‖)
lemma st_lb (h0 : 0 < h) (F) : LB (st h F) := ⟨(measurable_of_countable F).comp (Measurable.nat_floor (by fun_prop)), fun R =>
  ⟨∑ i ∈ .Iic (ix h R), ‖F i‖, fun k hk => Finset.single_le_sum (f := (‖F ·‖)) (by simp) (by simp only [Finset.mem_Iic, ix]; /-> ⊢ ⌊‖k‖ / h⌋₊ ≤ ⌊R / h⌋₊ -/ gcongr)⟩⟩
def Cut (n : ℕ) (F : ℕ → ℝ) := ∀ i, ¬ i < n → F i = 0
lemma st_bs (h0 : 0 < h) {n F} (c : Cut n F) : BS (st h F) := ⟨st_lb h0 F, n * h, fun k e => ((ix_lt h0 k n).1 (not_imp_comm.1 (c _) e)).le⟩
def sh (h : ℝ) (i : ℕ) := st h fun j => if j = i then 1 else 0
lemma sh_bs (h0 : 0 < h) (i) : BS (sh h i) := st_bs h0 (n := i + 1) fun j _ => if_neg (by omega)
lemma st_sum {n F} (c : Cut n F) (k) : st h F k = ∑ i ∈ .range n, F i * sh h i k := by
  simp [sh, st]; /-> ⊢ n ≤ ix h ‖k‖ → F (ix h ‖k‖) = 0 -/ exact fun e => c _ (by omega)
lemma sh_int (h0 : 0 < h) (i : ℕ) (f : ℝ → ℝ) : ∫ k, sh h i k * f ‖k‖ = 4 * π * ∫ r in i * h..(i + 1) * h, r ^ 2 * f r := by
  refine (integral_fun_norm_addHaar (E := Space) volume fun r => (if ix h r = i then 1 else 0) * f r).trans ?_
  --> ⊢ Module.finrank ℝ Space • volume.real (Metric.ball 0 1) • ∫ (y : ℝ) in Ioi 0, y ^ (Module.finrank ℝ Space - 1) • ((if ix h y = i then 1 else 0) * f y) = …
  rw [intervalIntegral.integral_of_le (by linarith), ← integral_Ico_eq_integral_Ioc, ← integral_Ici_eq_integral_Ioi, ← smul_assoc, smul_eq_mul]; congr 1
  --> ⊢ Module.finrank ℝ Space • volume.real (Metric.ball 0 1) = 4 * π
  · simp [Measure.real]; rw [ENNReal.toReal_ofReal (by positivity)]; /-> ⊢ 3 * (π * 4 / 3) = 4 * π -/ ring
  --> ⊢ ∫ (t : ℝ) in Ici 0, t ^ (Module.finrank ℝ Space - 1) • ((if ix h t = i then 1 else 0) * f t) = ∫ (t : ℝ) in Ico (↑i * h) ((↑i + 1) * h), t ^ 2 * f t ∂volume
  rw [← integral_indicator measurableSet_Ici, ← integral_indicator measurableSet_Ico]; congr 1; ext r
  --> r : ℝ
  --> ⊢ (Ici 0).indicator (fun t => …) r = (Ico (↑i * h) ((↑i + 1) * h)).indicator (fun t => t ^ 2 * f t) r
  by_cases e : 0 ≤ r
  --> e : 0 ≤ r
  · simp [indicator, e, ix_eq h0 e]
  --> e : ¬0 ≤ r
  · have : ¬ i * h ≤ r := fun k => e (le_trans (by positivity) k)
    simp [indicator, e, this]
def vol (h : ℝ) (i : ℕ) : ℝ := 4 * π / 3 * h ^ 3 * (3 * i * (i + 1) + 1)
lemma vol_nn (h0 : 0 < h) (i) : 0 ≤ vol h i := by unfold vol; /-> ⊢ 0 ≤ 4 * π / 3 * h ^ 3 * (3 * ↑i * (↑i + 1) + 1) -/ positivity
lemma st_int (h0 : 0 < h) {n F} (c : Cut n F) : ∫ k, st h F k = ∑ i ∈ .range n, F i * vol h i := by
  simp only [st_sum c]; rw [integral_finset_sum _ fun i _ => (sh_bs h0 i).int.const_mul _]; congr 1; ext i
  --> i : ℕ  ⊢ ∫ (a : Space), F i * sh h i a ∂volume = F i * vol h i
  have := sh_int h0 i 1
  --> this : ∫ (k : Space), sh h i k * 1 ‖k‖ = 4 * π * ∫ (r : ℝ) in ↑i * h..(↑i + 1) * h, r ^ 2 * 1 r
  simp at this; rw [integral_const_mul, this, vol]; /-> this : ∫ (k : Space), sh h i k = 4 * π * ((((↑i + 1) * h) ^ 3 - (↑i * h) ^ 3) / (2 + 1))  ⊢ F i * (4 * π * ((((↑i + 1) * h) ^ 3 - (↑i * h) ^ 3) / (2 + 1))) = F i * (4 * π / 3 * h ^ 3 * (3 * ↑i * (↑i + 1) + 1)) -/ ring
lemma st_int2 (h0 : 0 < h) {n F} (c : Cut n F) : ∫ k, st h F k / ‖k‖ ^ 2 = 4 * π * h * ∑ i ∈ .range n, F i := by
  simp only [st_sum c, Finset.sum_div, mul_div_assoc, Finset.mul_sum]; rw [integral_finset_sum _ fun i _ => (sh_bs h0 i).int2.const_mul _]; congr 1; ext i
  --> i : ℕ  ⊢ ∫ (a : Space), F i * (sh h i a / ‖a‖ ^ 2) = 4 * π * h * F i
  have := sh_int h0 i fun r => (r ^ 2)⁻¹
  --> this : ∫ (k : Space), sh h i k * (‖k‖ ^ 2)⁻¹ = 4 * π * ∫ (r : ℝ) in ↑i * h..(↑i + 1) * h, r ^ 2 * (r ^ 2)⁻¹
  rw [intervalIntegral.integral_congr_ae (g := fun _ => 1) ((volume.ae_ne (0:ℝ)).mono fun r e _ => by simp [e])] at this
  --> this : ∫ (k : Space), sh h i k * (‖k‖ ^ 2)⁻¹ = 4 * π * ∫ (x : ℝ) in ↑i * h..(↑i + 1) * h, 1
  simp [div_eq_mul_inv, integral_const_mul, this]; /-> ⊢ F i * (4 * π * ((↑i + 1) * h - ↑i * h)) = 4 * π * h * F i -/ ring
lemma st_hi (h0 : 0 < h) {n F} (c : Cut n F) {f : Space → ℝ} (f0 : ∀ k, 0 ≤ f k) (l : ∀ k, f k ≤ F (ix h ‖k‖)) : ∫ k, f k ≤ ∑ i ∈ .range n, F i * vol h i :=
  st_int h0 c ▸ integral_mono_of_nonneg (.of_forall f0) (st_bs h0 c).int (.of_forall l)
lemma st_lo (h0 : 0 < h) {n F} (c : Cut n F) {f : Space → ℝ} (i : Integrable f) (l : ∀ k, F (ix h ‖k‖) ≤ f k) : ∑ i ∈ .range n, F i * vol h i ≤ ∫ k, f k :=
  st_int h0 c ▸ integral_mono (st_bs h0 c).int i l
def iv (h : ℝ) (i : ℕ) : ℝ → ℝ := (Ico ((i * h) ^ 2) (((i + 1) * h) ^ 2)).indicator 1
lemma iv_nn (i A) : 0 ≤ iv h i A := indicator_nonneg (by simp) _
lemma iv_bs (i) : BS (iv h i) := ⟨⟨measurable_one.indicator measurableSet_Ico, fun _ => ⟨‖(1:ℝ)‖, fun x _ => norm_indicator_le_norm_self (1 : ℝ → ℝ) x⟩⟩,
  (Metric.isBounded_Ico _ _).exists_norm_le.imp fun _ k x hx => k x (mem_of_indicator_ne_zero hx)⟩
lemma iv_int (i) : ∫ A, iv h i A = (2 * i + 1) * h ^ 2 := by
  rw [iv, integral_indicator_one measurableSet_Ico, Real.volume_real_Ico_of_le (by rw [mul_pow, mul_pow]; gcongr; simp)]; /-> ⊢ ((↑i + 1) * h) ^ 2 - (↑i * h) ^ 2 = (2 * ↑i + 1) * h ^ 2 -/ ring
lemma sh_iv (h0 : 0 < h) (i k) : sh h i k = iv h i (‖k‖ ^ 2) := by
  simp (disch := positivity) only [sh, st, iv, indicator, ix_eq, mem_Ico, sq_le_sq₀, sq_lt_sq₀, Pi.one_apply]
def ovl (h : ℝ) (p : Space) (i j : ℕ) := ∫ k, sh h i k * sh h j (p - k)
lemma ovl_nn (p i j) : 0 ≤ ovl h p i j := by unfold ovl sh st; /-> ⊢ 0 ≤ ∫ (k : Space), (fun j => if j = i then 1 else 0) (ix h ‖k‖) * (fun j_1 => if j_1 = j then 1 else 0) (ix h ‖p - k‖) -/ positivity
lemma ovl_hi (h0 : 0 < h) {p : Space} (hl : ix h ‖p‖ ≠ 0) (i j : ℕ) : ovl h p i j ≤ π * h ^ 3 / (2 * ix h ‖p‖) * ((2 * i + 1) * (2 * j + 1)) := by
  have hp : 0 < ‖p‖ := lt_of_lt_of_le (by positivity) (ix_le h0 p)
  have z (A B) := mul_nonneg (iv_nn (h := h) i A) (iv_nn (h := h) j B)
  --> z : ∀ (A B : ℝ), 0 ≤ iv h i A * iv h j B
  simp only [ovl, sh_iv h0, bipolar (iv_bs i) (iv_bs j).l hp]
  --> ⊢ (π / (2 * ‖p‖) * ∫ (A : ℝ) (B : ℝ), if (A + ‖p‖ ^ 2 - B) ^ 2 ≤ A * (2 * ‖p‖) ^ 2 then iv h i A * iv h j B else 0) ≤ …
  trans π / (2 * ‖p‖) * ∫ A, ∫ B, iv h i A * iv h j B
  --> ⊢ … ≤ π / (2 * ‖p‖) * ∫ (A : ℝ) (B : ℝ), iv h i A * iv h j B
  · gcongr _ * ?_
    --> ⊢ (∫ (A : ℝ) (B : ℝ), …) ≤ …
    refine integral_mono_of_nonneg (.of_forall fun A => integral_nonneg fun B => ite_nonneg (z A B) le_rfl) (by simpa only [integral_const_mul] using (iv_bs i).int.mul_const _) (.of_forall fun A => ?_)
    --> A : ℝ  ⊢ (fun A => ∫ (B : ℝ), …) A ≤ (fun A => ∫ (B : ℝ), iv h i A * iv h j B) A
    exact integral_mono_of_nonneg (.of_forall fun B => ite_nonneg (z A B) le_rfl) ((iv_bs j).int.const_mul _) (.of_forall fun B => by simp only; /-> B : ℝ  ⊢ (if (A + ‖p‖ ^ 2 - B) ^ 2 ≤ A * (2 * ‖p‖) ^ 2 then iv h i A * iv h j B else 0) ≤ iv h i A * iv h j B -/ split_ifs <;> simp [z])
  --> ⊢ π / (2 * ‖p‖) * ∫ (A : ℝ) (B : ℝ), iv h i A * iv h j B ≤ …
  simp only [integral_const_mul, integral_mul_const, iv_int]; nth_grw 1 [← ix_le h0 p]; apply le_of_eq; /-> ⊢ π / (2 * (↑(ix h ‖p‖) * h)) * ((2 * ↑i + 1) * h ^ 2 * ((2 * ↑j + 1) * h ^ 2)) = … -/ field_simp
lemma ovl_lo (h0 : 0 < h) {p : Space} {l i j : ℕ} (hl : ix h ‖p‖ = l) (a : i - l + (l - i) + 1 ≤ j) (b : j < i + l) : π * h ^ 3 / (2 * (l + 1)) * ((2 * i + 1) * (2 * j + 1)) ≤ ovl h p i j := by
  obtain ⟨p1, p2⟩ := (ix_eq h0 (norm_nonneg _) _).1 hl
  --> p1 : ↑l * h ≤ ‖p‖;  p2 : ‖p‖ < (↑l + 1) * h
  have : 0 < l := by omega
  have hp : 0 < ‖p‖ := lt_of_lt_of_le (by positivity) p1
  have e (A B) : (if (A + ‖p‖ ^ 2 - B) ^ 2 ≤ A * (2 * ‖p‖) ^ 2 then iv h i A * iv h j B else 0) = iv h i A * iv h j B := by
    rw [ite_eq_left_iff, not_imp_comm]; intro e
    --> e : ¬0 = iv h i A * iv h j B  ⊢ (A + ‖p‖ ^ 2 - B) ^ 2 ≤ A * (2 * ‖p‖) ^ 2
    have s {i A} (e : iv h i A ≠ 0) : ∃ r, A = r ^ 2 ∧ i * h ≤ r ∧ r ≤ (i + 1) * h :=
      let m := mem_of_indicator_ne_zero e
      ⟨√A, (Real.sq_sqrt ((sq_nonneg _).trans m.1)).symm, Real.le_sqrt_of_sq_le m.1, Real.sqrt_le_iff.2 ⟨by positivity, m.2.le⟩⟩
    obtain ⟨k, rfl, k1, k2⟩ := s (left_ne_zero_of_mul (Ne.symm e))
    --> k : ℝ;  e : ¬0 = iv h i (k ^ 2) * iv h j B;  k1 : ↑i * h ≤ k;  k2 : k ≤ (↑i + 1) * h
    --> ⊢ (k ^ 2 + ‖p‖ ^ 2 - B) ^ 2 ≤ k ^ 2 * (2 * ‖p‖) ^ 2
    obtain ⟨q, rfl, q1, q2⟩ := s (right_ne_zero_of_mul (Ne.symm e))
    --> q : ℝ;  e : ¬0 = iv h i (k ^ 2) * iv h j (q ^ 2);  q1 : ↑j * h ≤ q;  q2 : q ≤ (↑j + 1) * h
    --> ⊢ (k ^ 2 + ‖p‖ ^ 2 - q ^ 2) ^ 2 ≤ k ^ 2 * (2 * ‖p‖) ^ 2
    have t (a b c : ℕ) (e : a < b + c) : (a + 1) * h ≤ (b + c) * h := by gcongr ?_ * _; /-> ⊢ ↑a + 1 ≤ ↑b + ↑c -/ norm_cast
    have t1 : 0 ≤ k + ‖p‖ - q := by linarith [t j i l b]
    have t2 : 0 ≤ q + ‖p‖ - k := by linarith [t i j l (by omega)]
    have t3 : 0 ≤ q + k - ‖p‖ := by linarith [t l i j (by omega)]
    linarith [mul_nonneg (mul_nonneg t1 t2) (mul_nonneg t3 (add_nonneg t1 (add_nonneg t2 t3)))]
  simp only [ovl, sh_iv h0, bipolar (iv_bs i) (iv_bs j).l hp, e, integral_const_mul, integral_mul_const, iv_int]
  --> ⊢ … ≤ π / (2 * ‖p‖) * ((2 * ↑i + 1) * h ^ 2 * ((2 * ↑j + 1) * h ^ 2))
  grw [p2]; apply le_of_eq; /-> ⊢ … = π / (2 * ((↑l + 1) * h)) * … -/ field_simp
lemma two_eq (h0 : 0 < h) {n F} (c : Cut n F) (G : ℕ → ℕ → ℝ) {p : Space} {l} (hl : ix h ‖p‖ = l) :
    Integrable (fun k => st h F k * G (ix h ‖k‖) (ix h ‖p - k‖)) ∧
    ∫ k, st h F k * G (ix h ‖k‖) (ix h ‖p - k‖) = ∑ i ∈ .range n, ∑ j ∈ .Ico (i - l + (l - i) - 1) (i + l + 2), F i * G i j * ovl h p i j := by
  have e (k) : st h F k * G (ix h ‖k‖) (ix h ‖p - k‖) = ∑ i ∈ .range n, ∑ j ∈ .Ico (i - l + (l - i) - 1) (i + l + 2), F i * G i j * (sh h i k * sh h j (p - k)) := by
    rw [st_sum c, Finset.sum_mul]; congr 1; ext i
    --> i : ℕ  ⊢ F i * sh h i k * G (ix h ‖k‖) (ix h ‖p - k‖) = …
    by_cases e : ix h ‖k‖ = i
    --> e : ix h ‖k‖ = i
    · subst e hl; /-> ⊢ F (ix h ‖k‖) * sh h (ix h ‖k‖) k * G (ix h ‖k‖) (ix h ‖p - k‖) = ∑ j ∈ Finset.Ico (ix h ‖k‖ - ix h ‖p‖ + (ix h ‖p‖ - ix h ‖k‖) - 1) (ix h ‖k‖ + ix h ‖p‖ + 2), F (ix h ‖k‖) * G (ix h ‖k‖) j * (sh h (ix h ‖k‖) k * sh h j (p - k)) -/ simp only [sh, st, mul_ite, mul_zero, mul_one, if_true, Finset.sum_ite_eq, ix_rng h0]
    --> e : ¬ix h ‖k‖ = i
    · simp [sh, st, e]
  have I (i j) : Integrable fun k => F i * G i j * (sh h i k * sh h j (p - k)) := ((sh_bs h0 i).mul ((sh_bs h0 j).l.comp (by fun_prop))).int.const_mul _
  have K (i s) := integrable_finset_sum s fun j _ => I i j
  --> K : ∀ (i : ℕ) (s : Finset ℕ), Integrable (fun a => ∑ i_1 ∈ s, F i * G i i_1 * (sh h i a * sh h i_1 (p - a))) volume
  simp only [e, integral_finset_sum _ fun i _ => K i _, integral_finset_sum _ fun _ _ => I _ _, integral_const_mul]
  --> ⊢ Integrable (fun k => ∑ i ∈ Finset.range n, ∑ j ∈ …, F i * G i j * (sh h i k * sh h j (p - k))) volume ∧ ∑ x ∈ Finset.range n, ∑ x_1 ∈ Finset.Ico (x - l + (l - x) - 1) (x + l + 2), F x * G x x_1 * ∫ (a : Space), sh h x a * sh h x_1 (p - a) = ∑ i ∈ Finset.range n, ∑ j ∈ Finset.Ico (i - l + (l - i) - 1) (i + l + 2), F i * G i j * ovl h p i j
  exact ⟨integrable_finset_sum _ fun i _ => K i _, rfl⟩
lemma two_hi (h0 : 0 < h) {n F} (c : Cut n F) (F0 : ∀ i, 0 ≤ F i) (G : ℕ → ℕ → ℝ) (G0 : ∀ i j, 0 ≤ G i j) {p : Space} {l} (hl : ix h ‖p‖ = l) (l0 : l ≠ 0)
    {f : Space → ℝ} (f0 : ∀ k, 0 ≤ f k) (le : ∀ k, f k ≤ st h F k * G (ix h ‖k‖) (ix h ‖p - k‖)) :
    ∫ k, f k ≤ π * h ^ 3 / (2 * l) * ∑ i ∈ .range n, (2 * i + 1) * F i * ∑ j ∈ .Ico (i - l + (l - i) - 1) (i + l + 2), (2 * j + 1) * G i j := by
  obtain ⟨i, e⟩ := two_eq h0 c G hl
  --> i : Integrable (fun k => st h F k * G (ix h ‖k‖) (ix h ‖p - k‖)) volume
  --> e : ∫ (k : Space), st h F k * G (ix h ‖k‖) (ix h ‖p - k‖) = ∑ i ∈ Finset.range n, ∑ j ∈ Finset.Ico (i - l + (l - i) - 1) (i + l + 2), F i * G i j * ovl h p i j
  refine (integral_mono_of_nonneg (.of_forall f0) i (.of_forall le)).trans ?_
  --> ⊢ ∫ (a : Space), st h F a * G (ix h ‖a‖) (ix h ‖p - a‖) ≤ …
  simp only [e, Finset.mul_sum]; gcongr 2 with i _ j
  --> i : ℕ;  a✝¹ : i ∈ Finset.range n;  j : ℕ;  a✝ : j ∈ Finset.Ico (i - l + (l - i) - 1) (i + l + 2)
  --> ⊢ F i * G i j * ovl h p i j ≤ π * h ^ 3 / (2 * ↑l) * ((2 * ↑i + 1) * F i * ((2 * ↑j + 1) * G i j))
  have := F0 i; have := G0 i j
  --> this✝ : 0 ≤ F i;  this : 0 ≤ G i j
  grw [ovl_hi h0 (hl ▸ l0), hl]; /-> ⊢ F i * G i j * (π * h ^ 3 / (2 * ↑l) * ((2 * ↑i + 1) * (2 * ↑j + 1))) ≤ … -/ linarith
def Pre (P G : ℕ → ℝ) := ∀ m, P (m + 1) = P m + (2 * m + 1) * G m
lemma Pre.sum {P G} (p : Pre P G) {a b} (h : a ≤ b) : P b - P a = ∑ j ∈ .Ico a b, (2 * j + 1) * G j := by
  simp [← Finset.sum_Ico_sub P h, p _]
def mx (G : ℕ → ℝ) (i) := max (G (i - 1)) (max (G i) (G (i + 1)))
lemma le_mx (h0 : 0 < h) {p : Space} (hl : ix h ‖p‖ = 0) (G k) : st h G (p - k) ≤ mx G (ix h ‖k‖) := by
  have := Finset.mem_Ico.1 (ix_rng h0 p k)
  --> this : ix h ‖k‖ - ix h ‖p‖ + (ix h ‖p‖ - ix h ‖k‖) - 1 ≤ ix h ‖p - k‖ ∧ ix h ‖p - k‖ < ix h ‖k‖ + ix h ‖p‖ + 2
  obtain e | e | e : ix h ‖p - k‖ = ix h ‖k‖ - 1 ∨ ix h ‖p - k‖ = ix h ‖k‖ ∨ ix h ‖p - k‖ = ix h ‖k‖ + 1 := by omega
  all_goals simp [st, mx, e]
def cH (h : ℝ) (n : ℕ) (F G P : ℕ → ℝ) (l : ℕ) := if l = 0 then ∑ i ∈ .range n, F i * mx G i * vol h i else
  π * h ^ 3 / (2 * l) * ∑ i ∈ .range n, (2 * i + 1) * F i * (P (i + l + 2) - P (i - l + (l - i) - 1))
def cL (h : ℝ) (n : ℕ) (F P : ℕ → ℝ) (l : ℕ) :=
  π * h ^ 3 / (2 * (l + 1)) * ∑ i ∈ .range n, (2 * i + 1) * F i * (P (i + l) - P (min (i + l) (i - l + (l - i) + 1)))
lemma conv_hi (h0 : 0 < h) {n F G P} (c : Cut n F) (F0 : ∀ i, 0 ≤ F i) (pre : Pre P G) (G0 : ∀ i, 0 ≤ G i) (p) :
    ∫ k, st h F k * st h G (p - k) ≤ cH h n F G P (ix h ‖p‖) := by
  unfold cH; split_ifs with e
  --> e : ix h ‖p‖ = 0
  --> ⊢ ∫ (k : Space), st h F k * st h G (p - k) ≤ ∑ i ∈ Finset.range n, F i * mx G i * vol h i
  · exact st_hi h0 (fun i k => by simp [c i k]) (fun _ => mul_nonneg (F0 _) (G0 _)) fun k => mul_le_mul_of_nonneg_left (le_mx h0 e G k) (F0 _)
  --> e : ¬ix h ‖p‖ = 0
  --> ⊢ … ≤ π * h ^ 3 / (2 * ↑(ix h ‖p‖)) * ∑ i ∈ Finset.range n, (2 * ↑i + 1) * F i * (P (i + ix h ‖p‖ + 2) - P (i - ix h ‖p‖ + (ix h ‖p‖ - i) - 1))
  refine (two_hi h0 c F0 (fun _ => G) (fun _ => G0) rfl e (fun _ => mul_nonneg (F0 _) (G0 _)) fun _ => le_rfl).trans_eq ?_
  --> ⊢ π * h ^ 3 / (2 * ↑(ix h ‖p‖)) * ∑ i ∈ Finset.range n, (2 * ↑i + 1) * F i * ∑ j ∈ Finset.Ico (i - ix h ‖p‖ + (ix h ‖p‖ - i) - 1) (i + ix h ‖p‖ + 2), (2 * ↑j + 1) * G j = …
  congr 2; ext i; /-> i : ℕ  ⊢ (2 * ↑i + 1) * F i * ∑ j ∈ Finset.Ico (i - ix h ‖p‖ + (ix h ‖p‖ - i) - 1) (i + ix h ‖p‖ + 2), (2 * ↑j + 1) * G j = (2 * ↑i + 1) * F i * (P (i + ix h ‖p‖ + 2) - P (i - ix h ‖p‖ + (ix h ‖p‖ - i) - 1)) -/ rw [pre.sum (by omega)]
lemma conv_lo (h0 : 0 < h) {n F G P} (c : Cut n F) (F0 : ∀ i, 0 ≤ F i) (pre : Pre P G) (G0 : ∀ i, 0 ≤ G i) (p) :
    cL h n F P (ix h ‖p‖) ≤ ∫ k, st h F k * st h G (p - k) := by
  refine le_trans ?_ (two_eq h0 c (fun _ => G) rfl).2.ge
  --> ⊢ cL h n F P (ix h ‖p‖) ≤ ∑ i ∈ Finset.range n, ∑ j ∈ Finset.Ico (i - ix h ‖p‖ + (ix h ‖p‖ - i) - 1) (i + ix h ‖p‖ + 2), F i * G j * ovl h p i j
  simp only [cL, pre.sum (min_le_left _ _), Finset.mul_sum]; gcongr 1 with i
  --> i : ℕ;  a✝ : i ∈ Finset.range n
  --> ⊢ ∑ i_1 ∈ Finset.Ico (min (i + ix h ‖p‖) (i - ix h ‖p‖ + (ix h ‖p‖ - i) + 1)) (i + ix h ‖p‖), π * h ^ 3 / (2 * (↑(ix h ‖p‖) + 1)) * ((2 * ↑i + 1) * F i * ((2 * ↑i_1 + 1) * G i_1)) ≤ …
  have := F0 i
  --> this : 0 ≤ F i
  refine le_trans (Finset.sum_le_sum fun j hj => ?_) (Finset.sum_le_sum_of_subset_of_nonneg (fun j => by simp only [Finset.mem_Ico]; omega) fun j _ _ => mul_nonneg (mul_nonneg (F0 i) (G0 j)) (ovl_nn _ _ _))
  --> j : ℕ;  hj : j ∈ Finset.Ico (min (i + ix h ‖p‖) (i - ix h ‖p‖ + (ix h ‖p‖ - i) + 1)) (i + ix h ‖p‖)
  --> ⊢ π * h ^ 3 / (2 * (↑(ix h ‖p‖) + 1)) * ((2 * ↑i + 1) * F i * ((2 * ↑j + 1) * G j)) ≤ F i * G j * ovl h p i j
  have := G0 j; rw [Finset.mem_Ico] at hj
  --> hj : min (i + ix h ‖p‖) (i - ix h ‖p‖ + (ix h ‖p‖ - i) + 1) ≤ j ∧ j < i + ix h ‖p‖;  this : 0 ≤ G j
  grw [← ovl_lo h0 rfl (by omega) hj.2]; /-> ⊢ … ≤ F i * G j * (π * h ^ 3 / (2 * (↑(ix h ‖p‖) + 1)) * ((2 * ↑i + 1) * (2 * ↑j + 1))) -/ linarith
def mH (h : ℝ) (n : ℕ) (F G P Q R : ℕ → ℝ) (l : ℕ) := if l = 0 then ∑ i ∈ .range n, F i * (mx G i * ((i + 1) * h * ((i + 2) * h)) ^ 2) * vol h i else
  π * h ^ 7 / (8 * l) * ∑ i ∈ .range n, (2 * i + 1) * F i * (1 + 1 / (i / 3 + 1 : ℕ)) *
    let a := i - l + (l - i) - 1; let b := i + l + 2; let y : ℝ := l * (l + 1) - i * (i + 1)
    (y * y + (i / 3 + 1 : ℕ) * 4 * b * b) * (P b - P a) - y * (Q b - Q a) + (R b - R a)
lemma mom_hi (h0 : 0 < h) {n F G P Q R} (c : Cut n F) (F0 : ∀ i, 0 ≤ F i) (p0 : Pre P G) (p1 : Pre Q fun j => 2 * (j * (j + 1)) * G j)
    (p2 : Pre R fun j => (j * (j + 1)) ^ 2 * G j) (G0 : ∀ i, 0 ≤ G i) (p) :
    ∫ k, st h F k * (st h G (p - k) * ⟪k, p - k⟫_ℝ ^ 2) ≤ mH h n F G P Q R (ix h ‖p‖) := by
  have nn (k) : 0 ≤ st h F k * (st h G (p - k) * ⟪k, p - k⟫_ℝ ^ 2) := mul_nonneg (F0 _) (mul_nonneg (G0 _) (sq_nonneg _))
  unfold mH; split_ifs with e
  --> e : ix h ‖p‖ = 0
  --> ⊢ … ≤ ∑ i ∈ Finset.range n, F i * (mx G i * ((↑i + 1) * h * ((↑i + 2) * h)) ^ 2) * vol h i
  · refine st_hi h0 (fun i k => by simp [c i k]) nn fun k => mul_le_mul_of_nonneg_left (mul_le_mul_of_nonneg (le_mx h0 e G k) ?_ (G0 _) (sq_nonneg _)) (F0 _)
    --> k : Space  ⊢ ⟪k, p - k⟫_ℝ ^ 2 ≤ ((↑(ix h ‖k‖) + 1) * h * ((↑(ix h ‖k‖) + 2) * h)) ^ 2
    have := (ix_lt h0 _ _).1 (Finset.mem_Ico.1 (ix_rng h0 p k)).2
    --> this : ‖p - k‖ < ↑(ix h ‖k‖ + ix h ‖p‖ + 2) * h
    simp [e] at this
    --> this : ‖p - k‖ < (↑(ix h ‖k‖) + 2) * h
    grw [← sq_abs, abs_real_inner_le_norm, ← this, ← ix_gt h0 k]
  --> e : ¬ix h ‖p‖ = 0
  --> ⊢ … ≤ π * h ^ 7 / (8 * ↑(ix h ‖p‖)) * ∑ i ∈ Finset.range n, (2 * ↑i + 1) * F i * (1 + 1 / ↑(i / 3 + 1)) * have a := i - ix h ‖p‖ + (ix h ‖p‖ - i) - 1; have b := i + ix h ‖p‖ + 2; have y := ↑(ix h ‖p‖) * (↑(ix h ‖p‖) + 1) - ↑i * (↑i + 1); (y * y + ↑(i / 3 + 1) * 4 * ↑b * ↑b) * (P b - P a) - y * (Q b - Q a) + (R b - R a)
  generalize hl : ix h ‖p‖ = l at *
  --> l : ℕ;  hl : ix h ‖p‖ = l;  e : ¬l = 0
  --> ⊢ … ≤ π * h ^ 7 / (8 * ↑l) * ∑ i ∈ Finset.range n, … * have a := i - l + (l - i) - 1; have b := i + l + 2; have y := ↑l * (↑l + 1) - ↑i * (↑i + 1); …
  refine (two_hi h0 c F0 (fun i j => G j * (h ^ 4 / 4 * (1 + 1 / (i / 3 + 1 : ℕ)) * ((l * (l + 1) - i * (i + 1) - j * (j + 1)) ^ 2 + (i / 3 + 1 : ℕ) * (2 * (i + l + 2)) ^ 2)))
    (fun i j => mul_nonneg (G0 _) (by positivity)) hl e nn fun k => mul_le_mul_of_nonneg_left (mul_le_mul_of_nonneg_left ?_ (G0 _)) (F0 _)).trans_eq ?_
  --> k : Space
  --> ⊢ ⟪k, p - k⟫_ℝ ^ 2 ≤ h ^ 4 / 4 * (1 + 1 / ↑(ix h ‖k‖ / 3 + 1)) * ((↑l * (↑l + 1) - ↑(ix h ‖k‖) * (↑(ix h ‖k‖) + 1) - ↑(ix h ‖p - k‖) * (↑(ix h ‖p - k‖) + 1)) ^ 2 + ↑(ix h ‖k‖ / 3 + 1) * (2 * (↑(ix h ‖k‖) + ↑l + 2)) ^ 2)
  · have aux (z x r t : ℝ) (ht : 0 < t) (e : |2 * z - h ^ 2 * x| ≤ h ^ 2 * r) : z ^ 2 ≤ h ^ 4 / 4 * (1 + 1 / t) * (x ^ 2 + t * r ^ 2) := by
      have : t * (t + 1) * (2 * z - h ^ 2 * x) ^ 2 ≤ t * (t + 1) * (h ^ 2 * r) ^ 2 := by grw [← e, sq_abs]
      field_simp; /-> ⊢ z ^ 2 * 4 * t ≤ h ^ 4 * (t + 1) * (x ^ 2 + t * r ^ 2) -/ linarith [sq_nonneg (t * (2 * z - h ^ 2 * x) - h ^ 2 * x)]
    have a (k : Space) := pow_le_pow_left₀ (by positivity) (ix_le h0 k) 2
    --> a : ∀ (k : Space), (↑(ix h ‖k‖) * h) ^ 2 ≤ ‖k‖ ^ 2
    have b (k : Space) := pow_le_pow_left₀ (by positivity) (ix_gt h0 k).le 2
    --> b : ∀ (k : Space), ‖k‖ ^ 2 ≤ ((↑(ix h ‖k‖) + 1) * h) ^ 2
    have : h ^ 2 * ix h ‖p - k‖ ≤ h ^ 2 * (ix h ‖k‖ + l + 2) := by gcongr; subst hl; /-> e : ¬ix h ‖p‖ = 0  ⊢ ↑(ix h ‖p - k‖) ≤ ↑(ix h ‖k‖) + ↑(ix h ‖p‖) + 2 -/ exact_mod_cast (Finset.mem_Ico.1 (ix_rng h0 p k)).2.le
    have z := norm_add_sq_real k (p - k); rw [add_sub_cancel] at z; subst hl
    --> z : ‖p‖ ^ 2 = ‖k‖ ^ 2 + 2 * ⟪k, p - k⟫_ℝ + ‖p - k‖ ^ 2;  e : ¬ix h ‖p‖ = 0
    --> this : h ^ 2 * ↑(ix h ‖p - k‖) ≤ h ^ 2 * (↑(ix h ‖k‖) + ↑(ix h ‖p‖) + 2)
    --> ⊢ ⟪k, p - k⟫_ℝ ^ 2 ≤ … * ((↑(ix h ‖p‖) * (↑(ix h ‖p‖) + 1) - ↑(ix h ‖k‖) * (↑(ix h ‖k‖) + 1) - …) ^ 2 + ↑(ix h ‖k‖ / 3 + 1) * (2 * (↑(ix h ‖k‖) + ↑(ix h ‖p‖) + 2)) ^ 2)
    exact aux _ _ _ _ (by positivity) (abs_le.2 ⟨by linarith [a p, b k, b (p - k), sq_nonneg h], by linarith [b p, a k, a (p - k), sq_nonneg h]⟩)
  --> ⊢ π * h ^ 3 / (2 * ↑l) * ∑ i ∈ Finset.range n, (2 * ↑i + 1) * F i * ∑ j ∈ Finset.Ico (i - l + (l - i) - 1) (i + l + 2), (2 * ↑j + 1) * (G j * (h ^ 4 / 4 * (1 + 1 / ↑(i / 3 + 1)) * ((↑l * (↑l + 1) - ↑i * (↑i + 1) - ↑j * (↑j + 1)) ^ 2 + ↑(i / 3 + 1) * (2 * (↑i + ↑l + 2)) ^ 2))) = …
  have o (i) : i - l + (l - i) - 1 ≤ i + l + 2 := by omega
  simp only [p0.sum (o _), p1.sum (o _), p2.sum (o _), Finset.mul_sum, ← Finset.sum_sub_distrib, ← Finset.sum_add_distrib]
  congr 1; ext i; congr 1; ext j; push_cast; /-> i j : ℕ  ⊢ (long) -/ ring
end J
end
noncomputable section
namespace J
open MeasureTheory Filter Topology Set ComplexConjugate
open scoped Real InnerProductSpace
/-! Lower bounds for a chain of interactions. -/
variable {N n : ℕ} {v w : Space → ℝ}
abbrev W (n : ℕ) (v : Space → ℝ) (a : H N) := VV (bg n) v a
lemma W_add (h : Integrable v) (k : Integrable w) (a : H N) : W n (fun q => v q + w q) a = W n v a + W n w a := by
  simp only [W, VV, add_mul]; /-> ⊢ ∫ (q : Space), v q * ‖(Ao (bg n) q) a‖ ^ 2 + w q * ‖(Ao (bg n) q) a‖ ^ 2 = (∫ (q : Space), v q * ‖(Ao (bg n) q) a‖ ^ 2) + ∫ (q : Space), w q * ‖(Ao (bg n) q) a‖ ^ 2 -/ exact integral_add (VV_pos h n a).1 (VV_pos k n a).1
lemma W_mul (c : ℝ) (a : H N) : W n (fun q => c * v q) a = c * W n v a := by simp only [W, VV, mul_assoc, integral_const_mul]
lemma W_mono (h : Integrable v) (k : Integrable w) (l : ∀ q ≠ 0, v q ≤ w q) (n) (a : H N) : W n v a ≤ W n w a :=
  integral_mono_ae (VV_pos h n a).1 (VV_pos k n a).1 ((volume.ae_ne 0).mono fun q e => by simp only; /-> ⊢ v q * ‖(Ao (bg n) q) a‖ ^ 2 ≤ w q * ‖(Ao (bg n) q) a‖ ^ 2 -/ grw [l q e])
lemma W_nn (l : ∀ q, 0 ≤ v q) (n) (a : H N) : 0 ≤ W n v a := integral_nonneg fun q => mul_nonneg (l q) (sq_nonneg _)
def pen (n : ℕ) (q : Space) := bl 1 q * (max ‖q‖ (1 / (n + 7)))⁻¹
lemma pen_nn (q) : 0 ≤ pen n q := mul_nonneg (bl_nn _ _) (by positivity)
lemma pen_bs : BS (pen n) := (bl_bs 1).mul (.cont (.inv₀ (by fun_prop) fun _ => by positivity))
@[fun_prop] lemma pen_int : Integrable (pen n) := pen_bs.int
@[fun_prop] lemma bl_int (R) : Integrable (bl R) := (bl_bs R).int
@[fun_prop] lemma g2_int : Integrable (gh 2) := gh_int two_pos
lemma bl_pen {R} (h : (1 / (n + 7) : ℝ) ≤ R) (k : R ≤ 1) {q} (e : q ≠ 0) : bl R q ≤ R * pen n q := by
  unfold bl; split_ifs with l
  --> l : ‖q‖ < R  ⊢ 1 ≤ R * pen n q
  · rw [pen, bl, if_pos (l.trans_le k), one_mul, le_mul_inv_iff₀ (by positivity), one_mul]; /-> ⊢ max ‖q‖ (1 / (↑n + 7)) ≤ R -/ exact max_le l.le h
  --> l : ¬‖q‖ < R  ⊢ 0 ≤ R * pen n q
  · exact mul_nonneg (le_trans (by positivity) h) (pen_nn q)
def ZZ (n : ℕ) (a : H N) := n ^ 3 + W n (pen n) a
lemma ZZ_nn (n) (a : H N) : 0 ≤ ZZ n a := add_nonneg (by positivity) (W_nn pen_nn n a)
lemma le_ZZ (n : ℕ) (a : H N) : n ^ 3 ≤ ZZ n a := le_add_of_nonneg_right (W_nn pen_nn n a)
lemma pen_ZZ (n : ℕ) (a : H N) : W n (pen n) a ≤ ZZ n a := by simp [ZZ]
lemma dbl (h : 0 < n) {a : H (n ^ 3)} (o : ‖a‖ = 1) : W n (gh 2) a ≤ 8192 * W n (bl 0.15) a + 100 * n ^ 3 := by
  have := W_mono (gh_int (t := 16⁻¹) (by norm_num)) (w := fun q => 4096 * bl 0.15 q + 2⁻¹ * gh 2 q) (by fun_prop) (fun q _ => by
    --> q : Space;  x✝ : q ≠ 0  ⊢ gh 16⁻¹ q ≤ 4096 * bl 0.15 q + 2⁻¹ * gh 2 q
    unfold bl gh; rw [inv_inv]; split_ifs with e
    --> e : ‖q‖ < 0.15  ⊢ 16 ^ 3 * ga 16 q ≤ 4096 * 1 + 2⁻¹ * (2⁻¹ ^ 3 * ga 2⁻¹ q)
    · linarith [ga_le 16 q, ga_pos 2⁻¹ q]
    --> e : ¬‖q‖ < 0.15  ⊢ 16 ^ 3 * ga 16 q ≤ 4096 * 0 + 2⁻¹ * (2⁻¹ ^ 3 * ga 2⁻¹ q)
    have : 2 ^ 16 * ga 16 q ≤ ga 2⁻¹ q := by
      have : 3 * 0.15 ^ 2 ≤ π * ‖q‖ ^ 2 := by grw [← Real.pi_gt_three, ← not_lt.1 e]
      refine (mul_le_mul_of_nonneg_right (pow_le_pow_left₀ (by simp) Real.exp_one_gt_two.le 16) (ga_pos _ _).le).trans ?_
      --> ⊢ rexp 1 ^ 16 * ga 16 q ≤ ga 2⁻¹ q
      rw [Real.exp_one_pow, ga, ga, ← Real.exp_add]; gcongr; push_cast; /-> ⊢ 16 + -(π * 16 ^ 2) * ‖q‖ ^ 2 ≤ -(π * 2⁻¹ ^ 2) * ‖q‖ ^ 2 -/ linarith
    linarith) n a
  --> this : W n (gh 16⁻¹) a ≤ W n (fun q => 4096 * bl 0.15 q + 2⁻¹ * gh 2 q) a
  rw [W_add (by fun_prop) (by fun_prop), W_mul, W_mul] at this; /-> this : W n (gh 16⁻¹) a ≤ 4096 * W n (bl 0.15) a + 2⁻¹ * W n (gh 2) a -/ linarith [VV_dbl h o]
lemma g2_ZZ (h : 0 < n) {a : H (n ^ 3)} (o : ‖a‖ = 1) : W n (gh 2) a ≤ 8192 * ZZ n a := by
  have := W_mono (bl_int 0.15) (by fun_prop) (fun q => bl_pen (n := n) (by field_simp; linarith [n.cast_nonneg (α := ℝ)]) (by norm_num)) n a
  --> this : W n (bl 0.15) a ≤ W n (fun q => 0.15 * pen n q) a
  rw [W_mul] at this; /-> this : W n (bl 0.15) a ≤ 0.15 * W n (pen n) a -/ linarith [dbl h o, le_ZZ n a, pen_ZZ n a, ZZ_nn n a]
def sl (q : Space) := 524288 * bl 0.15 q + -1 * bl 1.5 q
@[fun_prop] lemma sl_int : Integrable sl := by unfold sl; /-> ⊢ Integrable (fun q => 524288 * bl 0.15 q + -1 * bl 1.5 q) volume -/ fun_prop
lemma slack (h : 0 < n) {a : H (n ^ 3)} (o : ‖a‖ = 1) : -6400 * n ^ 3 ≤ W n sl a := by
  have := W_mono (bl_int 1.5) (g2_int.const_mul 64) (fun q _ => by
    --> q : Space;  x✝ : q ≠ 0  ⊢ bl 1.5 q ≤ 64 * gh 2 q
    unfold bl gh; split_ifs with e
    --> e : ‖q‖ < 1.5  ⊢ 1 ≤ 64 * (2⁻¹ ^ 3 * ga 2⁻¹ q)
    · grw [← ga_mono e.le, Real.pi_lt_d2, ← show -Real.log (2 ^ 3) ≤ -(3.15 * 2⁻¹ ^ 2) * 1.5 ^ 2 by rw [Real.log_pow]; push_cast; /-> ⊢ -(3 * Real.log 2) ≤ -(3.15 * 2⁻¹ ^ 2) * 1.5 ^ 2 -/ linarith [Real.log_two_gt_d9]]
      --> ⊢ 1 ≤ 64 * (2⁻¹ ^ 3 * rexp (-Real.log (2 ^ 3)))
      norm_num [Real.exp_neg, Real.exp_log]
    --> e : ¬‖q‖ < 1.5  ⊢ 0 ≤ 64 * (2⁻¹ ^ 3 * ga 2⁻¹ q)
    · linarith [ga_pos 2⁻¹ q]) n a
  --> this : W n (bl 1.5) a ≤ W n (fun x => 64 * gh 2 x) a
  rw [W_mul] at this; unfold sl; rw [W_add (by fun_prop) (by fun_prop), W_mul, W_mul]; /-> this : W n (bl 1.5) a ≤ 64 * W n (gh 2) a  ⊢ -6400 * ↑n ^ 3 ≤ 524288 * W n (bl 0.15) a + -1 * W n (bl 1.5) a -/ linarith [dbl h o]
lemma g2_le (q) : gh 2 q ≤ 1 := by unfold gh; /-> ⊢ 2⁻¹ ^ 3 * ga 2⁻¹ q ≤ 1 -/ linarith [ga_le 2⁻¹ q]
lemma BS.g2 (h : BS v) : ∃ C, 0 < C ∧ ∀ k, v k ≤ C * gh 2 k :=
  let ⟨C, p, l⟩ := h.ga 2⁻¹; ⟨8 * C, by positivity, fun k => by unfold gh; /-> ⊢ v k ≤ 8 * C * (2⁻¹ ^ 3 * J.ga 2⁻¹ k) -/ linarith [l k, le_abs_self (v k)]⟩
lemma be_bdd (h : 0 < n) (m : Measurable v) {C} (b : ∀ q, ‖v q‖ ≤ C) : Integrable fun q => v q * ‖be n q‖ ^ 2 := (be_int h).bdd_mul m.aestronglyMeasurable (.of_forall b)
lemma cross {ε : ℝ} (hε : 0 < ε) : ∀ᶠ n : ℕ in atTop, ∀ a : H (n ^ 3), ‖a‖ = 1 →
    Integrable (fun q => gh 2 q * (aa (bg n) a q * ‖be n q‖)) ∧ ∫ q, gh 2 q * (aa (bg n) a q * ‖be n q‖) ≤ ε * ZZ n a := by
  obtain ⟨t, t0, t1, t2⟩ : ∃ t > 0, t ≤ 1 ∧ t ≤ ε / 9000 := ⟨_, by positivity, min_le_left .., min_le_right ..⟩
  let g (q) := t + (1 - bl (t ^ 2) q) / t
  have m : Measurable g := LB.m (by unfold g; /-> ⊢ LB fun q => t + (1 - bl (t ^ 2) q) / t -/ fun_prop)
  have b (q) : ‖g q‖ ≤ ‖t‖ + (‖(1:ℝ)‖ + 1) / ‖t‖ := by unfold g; /-> ⊢ ‖t + (1 - bl (t ^ 2) q) / t‖ ≤ ‖t‖ + (‖1‖ + 1) / ‖t‖ -/ grw [norm_add_le, norm_div, norm_sub_le, Real.norm_of_nonneg (bl_nn _ _), bl_le]
  have ev : ∀ᶠ q in 𝓝 0, g q = t := by filter_upwards [Metric.ball_mem_nhds 0 (pow_pos t0 2)] with q h; simp at h; /-> q : Space;  h : ‖q‖ < t ^ 2 -/ simp [g, bl, h]
  filter_upwards [eventually_gt_atTop 0, conc m b (EventuallyEq.continuousAt ev) (t := 2 * t) (by linarith [ev.self_of_nhds]), ((tendsto_atTop_add_const_right _ (7:ℝ) tendsto_natCast_atTop_atTop).const_div_atTop 1).eventually_le_const (pow_pos t0 2)] with n h c hn a o
  --> n : ℕ;  h : 0 < n;  c : ∫ (q : Space), g q * ‖be n q‖ ^ 2 ≤ ↑n ^ 3 * rho * (2 * t)
  --> hn : 1 / (↑n + 7) ≤ t ^ 2;  a : H (n ^ 3);  o : ‖a‖ = 1
  have i := (VV_pos ((pen_int (n := n)).fun_add g2_int) n a).1.const_mul t
  --> i : Integrable (fun x => t * ((pen n x + gh 2 x) * ‖(Ao (bg n) x) a‖ ^ 2)) volume
  have j := be_bdd h m b
  --> j : Integrable (fun q => g q * ‖be n q‖ ^ 2) volume
  have le : ∀ᵐ q, ‖gh 2 q * (aa (bg n) a q * ‖be n q‖)‖ ≤ t * ((pen n q + gh 2 q) * ‖Ao (bg n) q a‖ ^ 2) + g q * ‖be n q‖ ^ 2 := by
    filter_upwards [volume.ae_ne 0] with q e
    --> q : Space;  e : q ≠ 0
    have p := gh_pos two_pos q; have := pen_nn (n := n) q; have k := bl_pen hn (pow_le_one₀ t0.le t1) e
    --> p : 0 < gh 2 q;  this : 0 ≤ pen n q;  k : bl (t ^ 2) q ≤ t ^ 2 * pen n q
    rw [aa, Real.norm_of_nonneg (by positivity)]
    --> ⊢ gh 2 q * (‖(Ao (bg n) q) a‖ * ‖be n q‖) ≤ …
    set x := ‖Ao (bg n) q a‖; set y := ‖be n q‖
    --> ⊢ gh 2 q * (x * y) ≤ t * ((pen n q + gh 2 q) * x ^ 2) + g q * y ^ 2
    unfold g; unfold bl at k ⊢; split_ifs at k ⊢
    --> h✝ : ‖q‖ < t ^ 2;  k : 1 ≤ t ^ 2 * pen n q
    --> ⊢ gh 2 q * (x * y) ≤ t * ((pen n q + gh 2 q) * x ^ 2) + (t + (1 - 1) / t) * y ^ 2
    · nth_grw 1 [g2_le]; grw [← p]; field_simp; /-> ⊢ x * y * t ≤ x ^ 2 * t ^ 2 * (pen n q + 0) + y ^ 2 * (t ^ 2 + (1 - 1)) -/ nlinarith [sq_nonneg (x - t * y), sq_nonneg x, sq_nonneg (t * y)]
    --> h✝ : ¬‖q‖ < t ^ 2;  k : 0 ≤ t ^ 2 * pen n q
    --> ⊢ gh 2 q * (x * y) ≤ t * ((pen n q + gh 2 q) * x ^ 2) + (t + (1 - 0) / t) * y ^ 2
    · rw [sub_zero]; grw [← g2_le q, ← this]; field_simp; /-> ⊢ gh 2 q * x * y * t ≤ x ^ 2 * t ^ 2 * (0 + gh 2 q) + y ^ 2 * (t ^ 2 + gh 2 q) -/ nlinarith [mul_nonneg p.le (sq_nonneg (t * x - y)), show 0 ≤ gh 2 q * x * y * t by positivity, sq_nonneg (t * y)]
  refine ⟨(i.add j).mono' (g2_int.1.mul ((aa_lb _ _).m.mul (by fun_prop)).aestronglyMeasurable) le, (Real.le_norm_self _).trans ((norm_integral_le_of_norm_le (i.fun_add j) le).trans ?_)⟩
  --> ⊢ ∫ (x : Space), t * ((pen n x + gh 2 x) * ‖(Ao (bg n) x) a‖ ^ 2) + g x * ‖be n x‖ ^ 2 ≤ ε * ZZ n a
  grw [integral_add i j, c, integral_const_mul, ← VV, ← W, W_add pen_int g2_int, pen_ZZ, g2_ZZ h o, rho, le_ZZ n a]
  --> ⊢ t * (ZZ n a + 8192 * ZZ n a) + ZZ n a * (1 / 6.448 ^ 3) * (2 * t) ≤ ε * ZZ n a
  nlinarith [ZZ_nn n a]
lemma rr_le (a : H N) (o : ‖a‖ = 1) (n q) : rr a q ≤ aa (bg n) a q + ‖be n q‖ := by
  simpa [rr, aa, Ao_eq, norm_smul, o, bg] using norm_add_le (Ao (bg n) q a) (be n q • a)
lemma xx_ge (a : H N) (o : ‖a‖ = 1) (n q) : aa (bg n) a q ^ 2 - aa (bg n) a q * ‖be n q‖ ≤ xx (bg n) a q := by
  have := (abs_le.1 (ri_le (be n q • a) (Ao (bg n) q a))).1
  --> this : -(‖be n q • a‖ * ‖(Ao (bg n) q) a‖) ≤ ri (be n q • a) ((Ao (bg n) q) a)
  rw [norm_smul, o] at this
  --> this : -(‖be n q‖ * 1 * ‖(Ao (bg n) q) a‖) ≤ ri (be n q • a) ((Ao (bg n) q) a)
  rw [xx, ← sub_add_cancel (ro q a) ((bg n).b q • a), ← Ao_eq, add_ri, ri_self, aa]; change _ ≤ _ + ri (be n q • a) _; /-> ⊢ ‖(Ao (bg n) q) a‖ ^ 2 - ‖(Ao (bg n) q) a‖ * ‖be n q‖ ≤ ‖(Ao (bg n) q) a‖ ^ 2 + ri (be n q • a) ((Ao (bg n) q) a) -/ linarith
def MM (b v : Space → ℝ) (p) := ∫ k, b k * (v (p - k) * ⟪k, p - k⟫_ℝ ^ 2)
lemma hs_int (β) (a : H N) {b : ℝ → ℝ} (hb : BS fun k : Space => b ‖k‖) (hv : BS v) (ev : ∀ q, v (-q) = v q) : BS (MM (b ‖·‖) v) ∧
    Integrable (fun k => b ‖k‖ * ∫ q, hs β v a k q) ∧ ∫ k, b ‖k‖ * ∫ q, hs β v a k q =
    2 * (∫ p, MM (b ‖·‖) v p * rr a p ^ 2) - 2 * ((∫ k : Space, b ‖k‖ * ‖k‖ ^ 2) / 3 * ∫ q, v q * ‖q‖ ^ 2 * xx β a q) := by
  have b1 := (hb.shear hv .id).mul (g := fun z => ⟪z.1, z.2 - z.1⟫_ℝ ^ 2) (by fun_prop)
  --> b1 : BS fun x => b ‖x.1‖ * v (x.2 - x.1) * ⟪x.1, x.2 - x.1⟫_ℝ ^ 2
  have i1 := (b1.mul (g := fun z => rr a z.2 ^ 2) (by fun_prop)).int (μ := volume.prod volume)
  --> i1 : Integrable (fun x => b ‖x.1‖ * v (x.2 - x.1) * ⟪x.1, x.2 - x.1⟫_ℝ ^ 2 * rr a x.2 ^ 2) (volume.prod volume)
  have i2 := ((hb.shear hv (.const 0)).mul (g := fun z => ⟪z.1, z.2⟫_ℝ ^ 2 * xx β a z.2) (by fun_prop)).int (μ := volume.prod volume)
  --> i2 : Integrable (fun x => b ‖x.1‖ * v (x.2 - 0) * (⟪x.1, x.2⟫_ℝ ^ 2 * xx β a x.2)) (volume.prod volume)
  simp only [sub_zero] at i2
  --> i2 : Integrable (fun x => b ‖x.1‖ * v x.2 * (⟪x.1, x.2⟫_ℝ ^ 2 * xx β a x.2)) (volume.prod volume)
  have e (k) : b ‖k‖ * ∫ q, hs β v a k q = 2 * (∫ p, b ‖k‖ * v (p - k) * ⟪k, p - k⟫_ℝ ^ 2 * rr a p ^ 2) - 2 * ∫ q, b ‖k‖ * v q * (⟪k, q⟫_ℝ ^ 2 * xx β a q) := by
    have i {f : Space → ℝ} (l : LB f) : Integrable fun q => v q * (⟪k, q⟫_ℝ ^ 2 * f q) := (hv.mul (by fun_prop)).int
    symm; rw [← integral_add_left_eq_self _ k]
    --> ⊢ 2 * ∫ (x : Space), b ‖k‖ * v (k + x - k) * ⟪k, k + x - k⟫_ℝ ^ 2 * rr a (k + x) ^ 2 ∂volume - … = b ‖k‖ * ∫ (q : Space), hs β v a k q
    simp only [hs, mul_add, mul_sub]
    --> ⊢ … = b ‖k‖ * ∫ (q : Space), v q * (⟪k, q⟫_ℝ ^ 2 * rr a (k + q) ^ 2) + v q * (⟪k, q⟫_ℝ ^ 2 * rr a (k - q) ^ 2) - v q * (⟪k, q⟫_ℝ ^ 2 * (2 * xx β a q))
    rw [integral_sub ((i (by fun_prop)).fun_add (i (by fun_prop))) (i (by fun_prop)), integral_add (i (by fun_prop)) (i (by fun_prop)), ← integral_neg_eq_self fun q => v q * (_ * rr a (k - q) ^ 2)]
    --> ⊢ … = b ‖k‖ * ((∫ (a_1 : Space), v a_1 * (⟪k, a_1⟫_ℝ ^ 2 * rr a (k + a_1) ^ 2)) + ∫ (x : Space), v (-x) * (⟪k, -x⟫_ℝ ^ 2 * rr a (k - -x) ^ 2) ∂volume - ∫ (a_1 : Space), v a_1 * (⟪k, a_1⟫_ℝ ^ 2 * (2 * xx β a a_1)))
    simp [ev, mul_assoc, mul_left_comm _ (2:ℝ), integral_const_mul]; /-> ⊢ 2 * (b ‖k‖ * ∫ (a_1 : Space), … ∂volume) - 2 * (b ‖k‖ * ∫ (a_1 : Space), v a_1 * (⟪k, a_1⟫_ℝ ^ 2 * xx β a a_1)) = b ‖k‖ * ((∫ (a_1 : Space), v a_1 * (⟪k, a_1⟫_ℝ ^ 2 * rr a (k + a_1) ^ 2)) + ∫ (x : Space), v x * (⟪k, x⟫_ℝ ^ 2 * rr a (k + x) ^ 2) ∂volume - 2 * ∫ (a_1 : Space), v a_1 * (⟪k, a_1⟫_ℝ ^ 2 * xx β a a_1)) -/ ring
  have j1 := i1.integral_prod_left.const_mul 2; have j2 := i2.integral_prod_left.const_mul 2
  --> j1 : Integrable (fun x => 2 * ∫ (y : Space), b ‖(x, y).1‖ * v ((x, y).2 - (x, y).1) * ⟪(x, y).1, (x, y).2 - (x, y).1⟫_ℝ ^ 2 * rr a (x, y).2 ^ 2) volume
  --> j2 : Integrable (fun x => 2 * ∫ (y : Space), b ‖(x, y).1‖ * v (x, y).2 * (⟪(x, y).1, (x, y).2⟫_ℝ ^ 2 * xx β a (x, y).2)) volume
  simp only [e]
  --> ⊢ BS (MM (fun x => b ‖x‖) v) ∧ Integrable (fun k => (2 * ∫ (p : Space), b ‖k‖ * v (p - k) * ⟪k, p - k⟫_ℝ ^ 2 * rr a p ^ 2) - 2 * ∫ (q : Space), b ‖k‖ * v q * (⟪k, q⟫_ℝ ^ 2 * xx β a q)) volume ∧ ∫ (k : Space), (2 * ∫ (p : Space), b ‖k‖ * v (p - k) * ⟪k, p - k⟫_ℝ ^ 2 * rr a p ^ 2) - 2 * ∫ (q : Space), b ‖k‖ * v q * (⟪k, q⟫_ℝ ^ 2 * xx β a q) = …
  refine ⟨by unfold MM; simpa only [mul_assoc] using b1.swap.marg volume, j1.sub j2, ?_⟩
  --> ⊢ ∫ (k : Space), (2 * ∫ (p : Space), b ‖k‖ * v (p - k) * ⟪k, p - k⟫_ℝ ^ 2 * rr a p ^ 2) - 2 * ∫ (q : Space), b ‖k‖ * v q * (⟪k, q⟫_ℝ ^ 2 * xx β a q) = (2 * ∫ (p : Space), MM (fun x => b ‖x‖) v p * rr a p ^ 2) - 2 * ((∫ (k : Space), b ‖k‖ * ‖k‖ ^ 2) / 3 * ∫ (q : Space), v q * ‖q‖ ^ 2 * xx β a q)
  rw [integral_sub j1 j2, integral_const_mul, integral_const_mul]; congr 2
  --> ⊢ ∫ (a_1 : Space) (y : Space), b ‖(a_1, y).1‖ * v ((a_1, y).2 - (a_1, y).1) * ⟪(a_1, y).1, (a_1, y).2 - (a_1, y).1⟫_ℝ ^ 2 * rr a (a_1, y).2 ^ 2 = …
  · rw [integral_integral_swap (by exact i1)]; /-> ⊢ ∫ (y : Space) (x : Space), b ‖(x, y).1‖ * v ((x, y).2 - (x, y).1) * ⟪(x, y).1, (x, y).2 - (x, y).1⟫_ℝ ^ 2 * rr a (x, y).2 ^ 2 = … -/ simp only [MM, ← integral_mul_const, mul_assoc]
  --> ⊢ ∫ (a_1 : Space) (y : Space), b ‖(a_1, y).1‖ * v (a_1, y).2 * (⟪(a_1, y).1, (a_1, y).2⟫_ℝ ^ 2 * xx β a (a_1, y).2) = … * …
  · rw [integral_integral_swap (by exact i2), ← integral_const_mul]; congr 1; ext q
    --> q : Space
    --> ⊢ ∫ (x : Space), b ‖(x, q).1‖ * v (x, q).2 * (⟪(x, q).1, (x, q).2⟫_ℝ ^ 2 * xx β a (x, q).2) = … * (v q * ‖q‖ ^ 2 * xx β a q)
    trans ∫ k, v q * xx β a q * (b ‖k‖ * ⟪k, q⟫_ℝ ^ 2)
    --> ⊢ … = ∫ (k : Space), v q * xx β a q * (b ‖k‖ * ⟪k, q⟫_ℝ ^ 2)
    · congr 1; ext k; /-> k : Space  ⊢ b ‖(k, q).1‖ * v (k, q).2 * (⟪(k, q).1, (k, q).2⟫_ℝ ^ 2 * xx β a (k, q).2) = … -/ ring
    --> ⊢ ∫ (k : Space), v q * xx β a q * (b ‖k‖ * ⟪k, q⟫_ℝ ^ 2) = …
    rw [integral_const_mul, iso hb]; /-> ⊢ v q * xx β a q * (… * ‖q‖ ^ 2) = (∫ (k : Space), b ‖k‖ * ‖k‖ ^ 2) / 3 * (v q * ‖q‖ ^ 2 * xx β a q) -/ ring
end J
end
noncomputable section
namespace J
open MeasureTheory Filter Topology Set ComplexConjugate
open scoped Real InnerProductSpace
variable {N n : ℕ} {v w : Space → ℝ}
def Good (v : Space → ℝ) (e : ℝ) := ∀ ε > 0, ∀ᶠ n : ℕ in atTop, ∀ a ∈ Anti (n ^ 3), ‖a‖ = 1 → n ^ 3 * e ≤ TT a + W n v a + ε * ZZ n a
lemma kkt_int (n) {b : ℝ → ℝ} {ω : Space → ℝ} (hb : BS fun k : Space => b ‖k‖) (b0 : ∀ r, 0 ≤ b r) (b1 : ∀ k : Space, b ‖k‖ ≠ 0 → ‖k‖ ≤ 1) (lω : LB ω) (ω1 : ∀ k, 0 ≤ ω k ∧ ω k ≤ 1)
    (hv : BS v) (v0 : ∀ q, 0 ≤ v q) (ev : ∀ q, v (-q) = v q) {a0} (h0 : a0 ∈ Anti N) (n0 : ‖a0‖ = 1) {η : ℝ} (hη : 0 < η) : ∃ a ∈ Anti N, ‖a‖ = 1 ∧
    TT a + W n v a ≤ TT a0 + W n v a0 + η ∧ N * (∫ k, b ‖k‖ * (3 * ω k ^ 2 * ‖k‖ ^ 2 - ‖k‖ ^ 6 / 4)) ≤
    4 * W n (fun k => b ‖k‖ * ω k ^ 3) a + 2 * (∫ k : Space, b ‖k‖ * ‖k‖ ^ 4) * TT a +
    (2 * (∫ p, MM (b ‖·‖) v p * rr a p ^ 2) - 2 * ((∫ k : Space, b ‖k‖ * ‖k‖ ^ 2) / 3 * ∫ q, v q * ‖q‖ ^ 2 * xx (bg n) a q)) + (∫ k : Space, b ‖k‖) * η := by
  obtain ⟨a, h, o, l, K⟩ := kkt (bg n) hv v0 h0 n0 hη
  --> a : H N;  h : a ∈ Anti N;  o : ‖a‖ = 1;  l : TT a + VV (bg n) v a ≤ TT a0 + VV (bg n) v a0 + η
  --> K : ∀ (k : Space), ‖k‖ ≤ 1 → ∀ (ω : ℝ), 0 ≤ ω → ω ≤ 1 → ↑N * (3 * ω ^ 2 * ‖k‖ ^ 2 - ‖k‖ ^ 6 / 4) ≤ (4 * ω ^ 3 * aa (bg n) a k ^ 2 + 3 * ‖k‖ ^ 2 * ob (fun p => ⟪k, p⟫_ℝ ^ 2) a + ∫ (q : Space), hs (bg n) v a k q) + η
  refine ⟨a, h, o, l, ?_⟩
  --> ⊢ ↑N * ∫ (k : Space), b ‖k‖ * (3 * ω k ^ 2 * ‖k‖ ^ 2 - ‖k‖ ^ 6 / 4) ≤ 4 * W n (fun k => b ‖k‖ * ω k ^ 3) a + (2 * ∫ (k : Space), b ‖k‖ * ‖k‖ ^ 4) * TT a + ((2 * ∫ (p : Space), MM (fun x => b ‖x‖) v p * rr a p ^ 2) - 2 * ((∫ (k : Space), b ‖k‖ * ‖k‖ ^ 2) / 3 * ∫ (q : Space), v q * ‖q‖ ^ 2 * xx (bg n) a q)) + (∫ (k : Space), b ‖k‖) * η
  obtain ⟨-, i3, e3⟩ := hs_int (bg n) a hb hv ev
  --> i3 : Integrable (fun k => b ‖k‖ * ∫ (q : Space), hs (bg n) v a k q) volume
  --> e3 : ∫ (k : Space), b ‖k‖ * ∫ (q : Space), hs (bg n) v a k q = (2 * ∫ (p : Space), MM (fun x => b ‖x‖) v p * rr a p ^ 2) - 2 * ((∫ (k : Space), b ‖k‖ * ‖k‖ ^ 2) / 3 * ∫ (q : Space), v q * ‖q‖ ^ 2 * xx (bg n) a q)
  have b2 : BS fun k : Space => b ‖k‖ * (3 * ‖k‖ ^ 2) := hb.mul (by fun_prop)
  obtain ⟨i2, e2, -⟩ := ob_avg hb (F := fun k p => b ‖k‖ * (3 * ‖k‖ ^ 2) * ⟪k, p⟫_ℝ ^ 2) ((b2.l.comp LB.id.fst).mul (by fun_prop)) (by simp +contextual) a
  --> i2 : Integrable (fun k => ob (fun p => b ‖k‖ * (3 * ‖k‖ ^ 2) * ⟪k, p⟫_ℝ ^ 2) a) volume
  --> e2 : ∫ (k : Space), ob (fun p => b ‖k‖ * (3 * ‖k‖ ^ 2) * ⟪k, p⟫_ℝ ^ 2) a = ob (fun p => ∫ (k : Space), b ‖k‖ * (3 * ‖k‖ ^ 2) * ⟪k, p⟫_ℝ ^ 2) a
  have this (p) : ∫ k, b ‖k‖ * (3 * ‖k‖ ^ 2) * ⟪k, p⟫_ℝ ^ 2 = 2 * (∫ k : Space, b ‖k‖ * ‖k‖ ^ 4) * (‖(p : Space)‖ ^ 2 / 2) := by
    rw [iso (b := fun r => b r * (3 * r ^ 2)) b2, ← integral_div, ← integral_const_mul, ← integral_mul_const, ← integral_mul_const]; congr 1; ext; /-> ⊢ b ‖x✝‖ * (3 * ‖x✝‖ ^ 2) * ‖x✝‖ ^ 2 / 3 * ‖p‖ ^ 2 = 2 * (b ‖x✝‖ * ‖x✝‖ ^ 4) * (‖p‖ ^ 2 / 2) -/ ring
  simp only [this, ob_mul] at e2 i2
  --> e2 : ∫ (k : Space), b ‖k‖ * (3 * ‖k‖ ^ 2) * ob (fun p => ⟪k, p⟫_ℝ ^ 2) a = (2 * ∫ (k : Space), b ‖k‖ * ‖k‖ ^ 4) * ob (fun p => ‖p‖ ^ 2 / 2) a
  --> i2 : Integrable (fun k => b ‖k‖ * (3 * ‖k‖ ^ 2) * ob (fun p => ⟪k, p⟫_ℝ ^ 2) a) volume
  have i1 := (VV_pos (hb.mul (lω.pow 3)).int n a).1.const_mul 4
  --> i1 : Integrable (fun x => 4 * (b ‖x‖ * ω x ^ 3 * ‖(Ao (bg n) x) a‖ ^ 2)) volume
  have i4 := (hb.int (μ := volume)).mul_const η
  --> i4 : Integrable (fun x => b ‖x‖ * η) volume
  rw [← e3, TT, ← e2, W, VV, ← integral_const_mul, ← integral_const_mul, ← integral_mul_const, ← integral_add i1 i2, ← integral_add (i1.fun_add i2) i3, ← integral_add ((i1.fun_add i2).fun_add i3) i4]
  --> ⊢ ∫ (a : Space), ↑N * (b ‖a‖ * (3 * ω a ^ 2 * ‖a‖ ^ 2 - ‖a‖ ^ 6 / 4)) ≤ ∫ (a_1 : Space), (4 * (b ‖a_1‖ * ω a_1 ^ 3 * ‖(Ao (bg n) a_1) a‖ ^ 2) + b ‖a_1‖ * (3 * ‖a_1‖ ^ 2) * ob (fun p => ⟪a_1, p⟫_ℝ ^ 2) a + b ‖a_1‖ * ∫ (q : Space), hs (bg n) v a a_1 q) + b ‖a_1‖ * η
  refine integral_mono ((hb.mul (by fun_prop)).int.const_mul _) (((i1.add i2).add i3).add i4) fun k => ?_
  --> k : Space
  --> ⊢ ↑N * (b ‖k‖ * (3 * ω k ^ 2 * ‖k‖ ^ 2 - ‖k‖ ^ 6 / 4)) ≤ (4 * (b ‖k‖ * ω k ^ 3 * ‖(Ao (bg n) k) a‖ ^ 2) + b ‖k‖ * (3 * ‖k‖ ^ 2) * ob (fun p => ⟪k, p⟫_ℝ ^ 2) a + b ‖k‖ * ∫ (q : Space), hs (bg n) v a k q) + b ‖k‖ * η
  by_cases e : b ‖k‖ = 0
  --> e : b ‖k‖ = 0
  · simp [e]
  --> e : ¬b ‖k‖ = 0
  simp only [← aa.eq_1]; /-> ⊢ … ≤ (4 * (b ‖k‖ * ω k ^ 3 * aa (bg n) a k ^ 2) + … + …) + b ‖k‖ * η -/ linarith [mul_le_mul_of_nonneg_left (K k (b1 k e) _ (ω1 k).1 (ω1 k).2) (b0 ‖k‖)]
lemma MM_pen {b : Space → ℝ} (hb : BS b) (b0 : ∀ r, 0 ≤ b r) (b1 : ∀ k, b k ≠ 0 → ‖k‖ ≤ 1) (hv : LB v) {δ : ℝ} (d : 0 < δ) (p) :
    MM b (fun q => v q + δ * pen n q) p ≤ MM b v p + δ * ((∫ k, b k) * bl 2 p) := by
  have := (pen_bs (n := n)).l
  --> this : LB (pen n)
  rw [MM, MM, mul_left_comm, ← integral_mul_const, ← integral_add (hb.mul (by fun_prop)).int (hb.mul (by fun_prop)).int]
  --> ⊢ ∫ (k : Space), b k * ((v (p - k) + δ * pen n (p - k)) * ⟪k, p - k⟫_ℝ ^ 2) ≤ ∫ (a : Space), b a * (v (p - a) * ⟪a, p - a⟫_ℝ ^ 2) + b a * (δ * bl 2 p) ∂volume
  simp only [← mul_add]
  --> ⊢ … ≤ ∫ (a : Space), b a * (v (p - a) * ⟪a, p - a⟫_ℝ ^ 2 + δ * bl 2 p) ∂volume
  refine integral_mono (hb.mul (by fun_prop)).int (hb.mul (by fun_prop)).int fun k => ?_
  --> k : Space
  --> ⊢ b k * ((v (p - k) + δ * pen n (p - k)) * ⟪k, p - k⟫_ℝ ^ 2) ≤ b k * (v (p - k) * ⟪k, p - k⟫_ℝ ^ 2 + δ * bl 2 p)
  by_cases e : b k = 0
  --> e : b k = 0
  · simp [e]
  --> e : ¬b k = 0
  have := b0 k
  --> this : 0 ≤ b k
  simp only [add_mul, mul_assoc]; gcongr _ * (_ + _ * ?_)
  --> ⊢ pen n (p - k) * ⟪k, p - k⟫_ℝ ^ 2 ≤ bl 2 p
  rw [pen, bl]; split_ifs with l
  --> l : ‖p - k‖ < 1  ⊢ 1 * (max ‖p - k‖ (1 / (↑n + 7)))⁻¹ * ⟪k, p - k⟫_ℝ ^ 2 ≤ bl 2 p
  · rw [bl, if_pos (by linarith [b1 k e, norm_sub_norm_le p k]), one_mul, inv_mul_le_iff₀ (by positivity)]
    --> ⊢ ⟪k, p - k⟫_ℝ ^ 2 ≤ max ‖p - k‖ (1 / (↑n + 7)) * 1
    grw [← sq_abs, abs_real_inner_le_norm, b1 k e, ← le_max_left]; /-> ⊢ (1 * ‖p - k‖) ^ 2 ≤ ‖p - k‖ * 1 -/ nlinarith [norm_nonneg (p - k)]
  --> l : ¬‖p - k‖ < 1  ⊢ 0 * (max ‖p - k‖ (1 / (↑n + 7)))⁻¹ * ⟪k, p - k⟫_ℝ ^ 2 ≤ bl 2 p
  · simp [bl_nn]
lemma hess (h : 0 < n) {a : H N} (o : ‖a‖ = 1) (i : Integrable fun q => gh 2 q * (aa (bg n) a q * ‖be n q‖)) {M u g : Space → ℝ} (hM : BS M) (hu : BS u) (hw : Integrable w)
    (hg : Integrable fun q => g q * ‖be n q‖ ^ 2) {C} (c : ∀ q, 0 ≤ M q ∧ 0 ≤ u q ∧ M q - u q ≤ w q ∧ M q ≤ g q ∧ 2 * M q + u q ≤ C * gh 2 q) :
    (∫ p, M p * rr a p ^ 2) - (∫ q, u q * xx (bg n) a q) ≤ W n w a + (∫ q, g q * ‖be n q‖ ^ 2) + C * ∫ q, gh 2 q * (aa (bg n) a q * ‖be n q‖) := by
  have i1 := (hM.mul ((rr_lb a).pow 2)).int (μ := volume); have i2 := (hu.mul (xx_lb (bg n) a)).int (μ := volume)
  --> i1 : Integrable (fun x => M x * rr a x ^ 2) volume
  --> i2 : Integrable (fun x => u x * xx (bg n) a x) volume
  have i3 := (VV_pos hw n a).1
  --> i3 : Integrable (fun q => w q * ‖(Ao (bg n) q) a‖ ^ 2) volume
  rw [← integral_sub i1 i2, W, VV, ← integral_const_mul, ← integral_add i3 hg, ← integral_add (i3.fun_add hg) (i.const_mul _)]
  --> ⊢ ∫ (a_1 : Space), M a_1 * rr a a_1 ^ 2 - u a_1 * xx (bg n) a a_1 ≤ ∫ (a_1 : Space), w a_1 * ‖(Ao (bg n) a_1) a‖ ^ 2 + g a_1 * ‖be n a_1‖ ^ 2 + C * (gh 2 a_1 * (aa (bg n) a a_1 * ‖be n a_1‖))
  refine integral_mono (i1.sub i2) ((i3.add hg).add (i.const_mul _)) fun q => ?_
  --> q : Space
  --> ⊢ M q * rr a q ^ 2 - u q * xx (bg n) a q ≤ w q * ‖(Ao (bg n) q) a‖ ^ 2 + g q * ‖be n q‖ ^ 2 + C * (gh 2 q * (aa (bg n) a q * ‖be n q‖))
  obtain ⟨c1, c2, c3, c4, c5⟩ := c q
  --> c1 : 0 ≤ M q;  c2 : 0 ≤ u q;  c3 : M q - u q ≤ w q;  c4 : M q ≤ g q;  c5 : 2 * M q + u q ≤ C * gh 2 q
  simp only; grw [← xx_ge a o, pow_le_pow_left₀ (a := rr a q) (norm_nonneg _) (rr_le a o n q) 2, aa, ← mul_assoc, ← c3, ← c4, ← c5]; /-> ⊢ M q * (‖(Ao (bg n) q) a‖ + ‖be n q‖) ^ 2 - u q * (‖(Ao (bg n) q) a‖ ^ 2 - ‖(Ao (bg n) q) a‖ * ‖be n q‖) ≤ (M q - u q) * ‖(Ao (bg n) q) a‖ ^ 2 + M q * ‖be n q‖ ^ 2 + (2 * M q + u q) * (‖(Ao (bg n) q) a‖ * ‖be n q‖) -/ linarith
lemma pen_sq (q) : pen n q * ‖q‖ ^ 2 ≤ bl 1 q := by
  rw [pen, bl]; split_ifs with l
  --> l : ‖q‖ < 1  ⊢ 1 * (max ‖q‖ (1 / (↑n + 7)))⁻¹ * ‖q‖ ^ 2 ≤ 1
  · rw [one_mul, inv_mul_le_iff₀ (by positivity)]; grw [← le_max_left]; /-> ⊢ ‖q‖ ^ 2 ≤ ‖q‖ * 1 -/ nlinarith [norm_nonneg q]
  --> l : ¬‖q‖ < 1  ⊢ 0 * (max ‖q‖ (1 / (↑n + 7)))⁻¹ * ‖q‖ ^ 2 ≤ 0
  · simp
lemma small {ε : ℝ} (h : 0 < ε) (C : ℝ) : ∃ δ > 0, δ ≤ 1 ∧ δ * C ≤ ε :=
  ⟨ε / (|C| + ε), by positivity, by field_simp; simp, by field_simp; /-> ⊢ C ≤ |C| + ε -/ linarith [le_abs_self C]⟩
set_option maxHeartbeats 1000000 in
theorem Good.step {v' Mh ω : Space → ℝ} {e θ g B s : ℝ} {b : ℝ → ℝ} (G : Good v' e) (hv' : Integrable v')
    (hb : BS fun k : Space => b ‖k‖) (b0 : ∀ r, 0 ≤ b r) (b1 : ∀ k : Space, b ‖k‖ ≠ 0 → ‖k‖ ≤ 1) (lω : LB ω) (ω1 : ∀ k, 0 ≤ ω k ∧ ω k ≤ 1)
    (hv : BS v) (v1 : ∀ q, bl 0.15 q ≤ 1000 * v q) (ev : ∀ q, v (-q) = v q) (hM : BS Mh) (cM : ContinuousAt Mh 0) (lM : ∀ p, MM (b ‖·‖) v p ≤ Mh p)
    (hB : B ≤ ∫ k : Space, b ‖k‖ * ‖k‖ ^ 2) (hθ : ∫ k : Space, b ‖k‖ * ‖k‖ ^ 4 ≤ θ) (θ1 : θ ≤ 2) (hg : g ≤ ∫ k, b ‖k‖ * (3 * ω k ^ 2 * ‖k‖ ^ 2 - ‖k‖ ^ 6 / 4)) (s0 : 0 ≤ s)
    (le : ∀ q, (1 - θ / 2) * v' q + b ‖q‖ * ω q ^ 3 + Mh q / 2 - B / 6 * (v q * ‖q‖ ^ 2) + s * sl q ≤ v q) :
    Good v ((1 - θ / 2) * e + (g / 4 - rho * Mh 0 / 2 - 6400 * s)) := by
  intro ε hε
  --> ε : ℝ;  hε : ε > 0
  --> ⊢ ∀ᶠ (n : ℕ) in atTop, ∀ a ∈ Anti (n ^ 3), ‖a‖ = 1 → ↑n ^ 3 * … ≤ TT a + W n v a + ε * ZZ n a
  generalize hE : (1 - θ / 2) * e + _ = e1
  --> e1 : ℝ;  hE : (1 - θ / 2) * e + (g / 4 - rho * Mh 0 / 2 - 6400 * s) = e1
  --> ⊢ ∀ᶠ (n : ℕ) in atTop, ∀ a ∈ Anti (n ^ 3), ‖a‖ = 1 → ↑n ^ 3 * e1 ≤ TT a + W n v a + ε * ZZ n a
  have v0 (q) : 0 ≤ v q := by linarith [v1 q, bl_nn 0.15 q]
  have bp (m : ℕ) : 0 ≤ ∫ k : Space, b ‖k‖ * ‖k‖ ^ m := integral_nonneg fun k => mul_nonneg (b0 _) (by positivity)
  obtain ⟨C, C0, hC⟩ := ((bl_bs 2).lmul (.const (∫ k : Space, b ‖k‖))).g2
  --> C : ℝ;  C0 : 0 < C;  hC : ∀ (k : Space), (∫ (k : Space), b ‖k‖) * bl 2 k ≤ C * gh 2 k
  obtain ⟨D, D0, hD⟩ := ((hM.add hM).add (((hv.mul (LB.id.nrm.pow 2)).add (bl_bs 1)).lmul (.const ((∫ k : Space, b ‖k‖ * ‖k‖ ^ 2) / 3)))).g2
  --> D : ℝ;  D0 : 0 < D
  --> hD : ∀ (k : Space), Mh k + Mh k + (∫ (k : Space), b ‖k‖ * ‖k‖ ^ 2) / 3 * (v k * ‖k‖ ^ 2 + bl 1 k) ≤ D * gh 2 k
  obtain ⟨δ, d0, d1, d2⟩ := small hε (3 + (∫ k : Space, b ‖k‖) / 4 + rho * (C + 1) / 2 + C * (8192000 * (e1 + 1) + 100) / 2)
  --> δ : ℝ;  d0 : δ > 0;  d1 : δ ≤ 1
  --> d2 : δ * (3 + (∫ (k : Space), b ‖k‖) / 4 + rho * (C + 1) / 2 + C * (8192000 * (e1 + 1) + 100) / 2) ≤ ε
  obtain ⟨t, t0, -, t2⟩ := small d0 (1 + (2 * C + D) / 2)
  --> t : ℝ;  t0 : t > 0;  t2 : t * (1 + (2 * C + D) / 2) ≤ δ
  obtain ⟨F, -, hF⟩ := hM.bd
  --> F : ℝ;  hF : ∀ (x : Space), ‖Mh x‖ ≤ F
  have m := hM.l.m.add_const (δ * C); have bd (q) := norm_add_le_of_le (hF q) (le_refl ‖δ * C‖)
  --> m : Measurable fun x => Mh x + δ * C;  bd : ∀ (q : Space), ‖Mh q + δ * C‖ ≤ F + ‖δ * C‖
  filter_upwards [eventually_gt_atTop 0, G t t0, cross t0, conc m bd (cM.add_const _) (lt_add_of_pos_right _ d0)] with n h G X Y a0 h0 n0
  --> n : ℕ;  h : 0 < n;  G : ∀ a ∈ Anti (n ^ 3), ‖a‖ = 1 → ↑n ^ 3 * e ≤ TT a + W n v' a + t * ZZ n a
  --> X : ∀ (a : H (n ^ 3)), ‖a‖ = 1 → Integrable (fun q => gh 2 q * (aa (bg n) a q * ‖be n q‖)) volume ∧ ∫ (q : Space), gh 2 q * (aa (bg n) a q * ‖be n q‖) ≤ t * ZZ n a
  --> Y : ∫ (q : Space), (Mh q + δ * C) * ‖be n q‖ ^ 2 ≤ ↑n ^ 3 * rho * (Mh 0 + δ * C + δ);  a0 : H (n ^ 3)
  --> h0 : a0 ∈ Anti (n ^ 3);  n0 : ‖a0‖ = 1  ⊢ ↑n ^ 3 * e1 ≤ TT a0 + W n v a0 + ε * ZZ n a0
  by_contra! no
  --> no : TT a0 + W n v a0 + ε * ZZ n a0 < ↑n ^ 3 * e1  ⊢ False
  have N0 : (0:ℝ) < n ^ 3 := by positivity
  have e0 : 0 < e1 := pos_of_mul_pos_right (by linarith only [no, TT_nn a0, W_nn v0 n a0, mul_nonneg hε.le (ZZ_nn n a0)]) N0.le
  have hw := hv.add ((pen_bs (n := n)).lmul (.const δ))
  --> hw : BS fun x => v x + δ * pen n x
  have w0 (q) := add_nonneg (v0 q) (mul_nonneg d0.le (pen_nn (n := n) q))
  --> w0 : ∀ (q : Space), 0 ≤ v q + δ * pen n q
  have ew (q) : v (-q) + δ * pen n (-q) = v q + δ * pen n q := by simp [ev, pen, bl]
  obtain ⟨a, ha, o, l, K⟩ := kkt_int n hb b0 b1 lω ω1 hw w0 ew h0 n0 (mul_pos d0 N0)
  --> a : H (n ^ 3);  ha : a ∈ Anti (n ^ 3);  o : ‖a‖ = 1
  --> l : TT a + W n (fun x => v x + δ * pen n x) a ≤ TT a0 + W n (fun x => v x + δ * pen n x) a0 + δ * ↑n ^ 3
  --> K : ↑(n ^ 3) * ∫ (k : Space), b ‖k‖ * (3 * ω k ^ 2 * ‖k‖ ^ 2 - ‖k‖ ^ 6 / 4) ≤ 4 * W n (fun k => b ‖k‖ * ω k ^ 3) a + (2 * ∫ (k : Space), b ‖k‖ * ‖k‖ ^ 4) * TT a + ((2 * ∫ (p : Space), MM (fun x => b ‖x‖) (fun x => v x + δ * pen n x) p * rr a p ^ 2) - 2 * ((∫ (k : Space), b ‖k‖ * ‖k‖ ^ 2) / 3 * ∫ (q : Space), (v q + δ * pen n q) * ‖q‖ ^ 2 * xx (bg n) a q)) + (∫ (k : Space), b ‖k‖) * (δ * ↑n ^ 3)
  have iv := hv.int (μ := volume); have ic := (hb.mul (lω.pow 3)).int (μ := volume)
  --> iv : Integrable v volume;  ic : Integrable (fun x => b ‖x‖ * ω x ^ 3) volume
  have Hs := hess h o (X a o).1 (hs_int (bg n) a hb hw ew).1 ((hw.mul (LB.id.nrm.pow 2)).lmul (.const ((∫ k : Space, b ‖k‖ * ‖k‖ ^ 2) / 3)))
    (w := fun q => 2 * v q + (θ - 2) * v' q + (-2 * s) * sl q + δ * C * gh 2 q + -2 * (b ‖q‖ * ω q ^ 3)) (.fun_add (by fun_prop) (ic.const_mul _)) (be_bdd h m bd) (C := 2 * C + D) fun q => by
      --> q : Space  ⊢ (long)
      have h1 := MM_pen (n := n) hb (fun _ => b0 _) b1 hv.l d0 q
      --> h1 : MM (fun k => b ‖k‖) (fun q => v q + δ * pen n q) q ≤ MM (fun k => b ‖k‖) v q + δ * ((∫ (k : Space), b ‖k‖) * bl 2 q)
      --> ⊢ (long)
      grw [hC, lM] at h1
      --> h1 : MM (fun k => b ‖k‖) (fun q => v q + δ * pen n q) q ≤ Mh q + δ * (C * gh 2 q)  ⊢ (long)
      have := bp 2; have := w0 q; have := v0 q; have := pen_nn (n := n) q; have := gh_pos two_pos q
      --> this✝³ : 0 ≤ ∫ (k : Space), b ‖k‖ * ‖k‖ ^ 2;  this✝² : 0 ≤ v q + δ * pen n q;  this✝¹ : 0 ≤ v q
      --> this✝ : 0 ≤ pen n q;  this : 0 < gh 2 q  ⊢ (long)
      refine ⟨integral_nonneg fun _ => mul_nonneg (b0 _) (mul_nonneg (w0 _) (sq_nonneg _)), by positivity, ?_, by grw [h1, g2_le, mul_one], ?_⟩
      --> ⊢ MM (fun x => b ‖x‖) (fun x => v x + δ * pen n x) q - (∫ (k : Space), b ‖k‖ * ‖k‖ ^ 2) / 3 * ((v q + δ * pen n q) * ‖q‖ ^ 2) ≤ 2 * v q + (θ - 2) * v' q + -2 * s * sl q + δ * C * gh 2 q + -2 * (b ‖q‖ * ω q ^ 3)
      · have h2 := le q; grw [hB] at h2; grw [h1, ← pen_nn]; /-> h2 : (1 - θ / 2) * v' q + b ‖q‖ * ω q ^ 3 + Mh q / 2 - (∫ (k : Space), b ‖k‖ * ‖k‖ ^ 2) / 6 * (v q * ‖q‖ ^ 2) + s * sl q ≤ v q  ⊢ Mh q + δ * (C * gh 2 q) - … * ((v q + δ * 0) * ‖q‖ ^ 2) ≤ … -/ linarith only [h2]
      --> ⊢ 2 * MM (fun x => b ‖x‖) (fun x => v x + δ * pen n x) q + (∫ (k : Space), b ‖k‖ * ‖k‖ ^ 2) / 3 * ((v q + δ * pen n q) * ‖q‖ ^ 2) ≤ (2 * C + D) * gh 2 q
      · grw [h1, d1, one_mul, one_mul, add_mul (v q), pen_sq]; /-> ⊢ 2 * (Mh q + C * gh 2 q) + … * (v q * ‖q‖ ^ 2 + bl 1 q) ≤ (2 * C + D) * gh 2 q -/ linarith only [hD q]
  --> Hs : (∫ (p : Space), MM (fun x => b ‖x‖) (fun x => v x + δ * pen n x) p * rr a p ^ 2) - ∫ (q : Space), (∫ (k : Space), b ‖k‖ * ‖k‖ ^ 2) / 3 * ((v q + δ * pen n q) * ‖q‖ ^ 2) * xx (bg n) a q ≤ (W n (fun q => 2 * v q + (θ - 2) * v' q + -2 * s * sl q + δ * C * gh 2 q + -2 * (b ‖q‖ * ω q ^ 3)) a + ∫ (q : Space), (Mh q + δ * C) * ‖be n q‖ ^ 2) + (2 * C + D) * ∫ (q : Space), gh 2 q * (aa (bg n) a q * ‖be n q‖)
  rw [W_add (by fun_prop) (ic.const_mul _)] at Hs
  --> Hs : … ≤ (W n (fun q => …) a + W n (fun x => -2 * (b ‖x‖ * ω x ^ 3)) a + …) + …
  repeat rw [W_add (by fun_prop) (by fun_prop)] at Hs
  --> Hs : … ≤ (W n (fun q => 2 * v q) a + W n (fun q => (θ - 2) * v' q) a + W n (fun q => -2 * s * sl q) a + W n (fun q => δ * C * gh 2 q) a + … + …) + …
  repeat rw [W_add (by fun_prop) (by fun_prop)] at l
  --> l : TT a + (W n v a + W n (fun x => δ * pen n x) a) ≤ TT a0 + (W n v a0 + W n (fun x => δ * pen n x) a0) + δ * ↑n ^ 3
  simp only [W_mul, mul_assoc (_ / (3:ℝ)), integral_const_mul] at Hs l
  --> Hs : … - … * ∫ (a_1 : Space), (v a_1 + δ * pen n a_1) * ‖a_1‖ ^ 2 * xx (bg n) a a_1 ≤ (2 * W n v a + (θ - 2) * W n v' a + -2 * s * W n sl a + δ * C * W n (gh 2) a + -2 * W n (fun q => b ‖q‖ * ω q ^ 3) a + …) + …
  --> l : TT a + (W n v a + δ * W n (pen n) a) ≤ TT a0 + (W n v a0 + δ * W n (pen n) a0) + δ * ↑n ^ 3
  have de : δ ≤ ε := by
    have := rho_pos; have : 0 ≤ ∫ k : Space, b ‖k‖ := integral_nonneg fun _ => b0 _
    refine (le_mul_of_one_le_right d0.le ?_).trans d2
    --> ⊢ 1 ≤ 3 + (∫ (k : Space), b ‖k‖) / 4 + rho * (C + 1) / 2 + C * (8192000 * (e1 + 1) + 100) / 2
    iterate 3 refine le_add_of_le_of_nonneg ?_ (by positivity)
    --> ⊢ 1 ≤ 3
    simp
  have T0 := TT_nn a
  --> T0 : 0 ≤ TT a
  have p1 := mul_le_mul_of_nonneg_right de (W_nn (pen_nn (n := n)) n a0)
  --> p1 : δ * W n (pen n) a0 ≤ ε * W n (pen n) a0
  rw [ZZ] at no
  --> no : TT a0 + W n v a0 + ε * (↑n ^ 3 + W n (pen n) a0) < ↑n ^ 3 * e1
  have p2 : W n (gh 2) a ≤ (8192000 * (e1 + 1) + 100) * n ^ 3 := by
    have := W_mono (bl_int _) (iv.const_mul _) (fun q _ => v1 q) n a
    --> this : W n (bl 0.15) a ≤ W n (fun x => 1000 * v x) a
    rw [W_mul] at this
    --> this : W n (bl 0.15) a ≤ 1000 * W n v a
    linarith only [this, dbl h o, no, l, p1, T0, mul_pos hε N0, mul_nonneg d0.le (W_nn (pen_nn (n := n)) n a), mul_le_mul_of_nonneg_right d1 N0.le]
  grw [Y, (X a o).2, p2] at Hs
  --> Hs : … ≤ … + δ * C * ((8192000 * (e1 + 1) + 100) * ↑n ^ 3) + … + ↑n ^ 3 * rho * (Mh 0 + δ * C + δ) + (2 * C + D) * (t * ZZ n a)
  push_cast at K; grw [← hg, hθ] at K
  --> K : ↑n ^ 3 * g ≤ … + 2 * θ * TT a + … + (∫ (x : Space), b ‖x‖) * (δ * ↑n ^ 3)
  have p3 := mul_le_mul_of_nonneg_left (G a ha o) (sub_nonneg.2 θ1)
  --> p3 : (2 - θ) * (↑n ^ 3 * e) ≤ (2 - θ) * (TT a + W n v' a + t * ZZ n a)
  have p4 : δ * ZZ n a = δ * (n ^ 3 + W n (pen n) a) := rfl
  subst hE
  --> d2 : δ * (… + C * (8192000 * ((1 - θ / 2) * e + (g / 4 - rho * Mh 0 / 2 - 6400 * s) + 1) + 100) / 2) ≤ ε
  --> no : … < ↑n ^ 3 * ((1 - θ / 2) * e + (g / 4 - rho * Mh 0 / 2 - 6400 * s))
  --> e0 : 0 < (1 - θ / 2) * e + (g / 4 - rho * Mh 0 / 2 - 6400 * s)
  --> Hs : … ≤ … + δ * C * ((8192000 * ((1 - θ / 2) * e + (g / 4 - rho * Mh 0 / 2 - 6400 * s) + 1) + 100) * ↑n ^ 3) + … + ↑n ^ 3 * rho * (Mh 0 + δ * C + δ) + (2 * C + D) * (t * ZZ n a)
  --> p2 : W n (gh 2) a ≤ (8192000 * ((1 - θ / 2) * e + (g / 4 - rho * Mh 0 / 2 - 6400 * s) + 1) + 100) * ↑n ^ 3
  refine lt_irrefl (0:ℝ) ?_
  --> ⊢ 0 < 0
  linear_combination K / 4 + Hs / 2 + mul_pos d0 N0 + l + no + p1 + p3 / 2 + p4 + s * slack h o + (n:ℝ) ^ 3 * d2 + mul_le_mul_of_nonneg_right t2 (ZZ_nn n a) + mul_nonneg ((bp 4).trans hθ) (mul_nonneg t0.le (ZZ_nn n a)) / 2
lemma int_be (h : 0 < n) : ∫ q, ‖be n q‖ ^ 2 = n ^ 3 * rho := by simpa [int_cu] using be_scale h 1
lemma pauli3 {m : Space → ℝ} (hm : BS m) (m0 : ∀ k, 0 ≤ m k) {ε : ℝ} (hε : 0 < ε) : ∀ᶠ n : ℕ in atTop, ∀ a ∈ Anti (n ^ 3), ‖a‖ = 1 →
    ob m a ≤ n ^ 3 * (2 / rho * ∫ k, m k) + ε * ZZ n a := by
  obtain ⟨C, C0, hC⟩ := hm.bd
  --> C : ℝ;  C0 : 0 < C;  hC : ∀ (x : Space), ‖m x‖ ≤ C
  obtain ⟨δ, d0, -, d2⟩ := small (half_pos hε) (2 / rho * ∫ k, m k)
  --> δ : ℝ;  d0 : δ > 0;  d2 : δ * (2 / rho * ∫ (k : Space), m k) ≤ ε / 2
  obtain ⟨t, t0, -, t2⟩ := small (half_pos hε) ((1 + δ⁻¹) * C * (1 + 8 / rho))
  --> t : ℝ;  t0 : t > 0;  t2 : t * ((1 + δ⁻¹) * C * (1 + 8 / rho)) ≤ ε / 2
  have r := rho_pos; have p : (0:ℝ) < 2⁻¹ := by norm_num
  --> r : 0 < rho
  have bd (q) : ‖1 - ga 2⁻¹ q‖ ≤ 1 := by rw [Real.norm_of_nonneg (sub_nonneg.2 (ga_le _ _))]; /-> ⊢ 1 - ga 2⁻¹ q ≤ 1 -/ simp [(ga_pos _ _).le]
  filter_upwards [eventually_gt_atTop 0, cross t0, conc (by fun_prop) bd (by fun_prop) (t := t) (by simpa [ga])] with n h X Y a ha o
  --> n : ℕ;  h : 0 < n
  --> X : ∀ (a : H (n ^ 3)), ‖a‖ = 1 → Integrable (fun q => gh 2 q * (aa (bg n) a q * ‖be n q‖)) volume ∧ ∫ (q : Space), gh 2 q * (aa (bg n) a q * ‖be n q‖) ≤ t * ZZ n a
  --> Y : ∫ (q : Space), (1 - ga 2⁻¹ q) * ‖be n q‖ ^ 2 ≤ ↑n ^ 3 * rho * t;  a : H (n ^ 3)
  --> ha : a ∈ Anti (n ^ 3);  o : ‖a‖ = 1
  let K (q) := ga 2⁻¹ q * conj (be n q) / rho
  have cK : Continuous K := by unfold K; /-> ⊢ Continuous fun q => ↑(ga 2⁻¹ q) * (starRingEnd ℂ) (be n q) / ↑rho -/ fun_prop
  have i1 : Integrable K := (vbe_int (ga_int p) n).div_const _
  have le (q) : ‖K q‖ ^ 2 ≤ ‖be n q‖ ^ 2 / rho ^ 2 := by have := ga_pos 2⁻¹ q; simp [K, div_pow, mul_pow]; grw [ga_le]; /-> this : 0 < ga 2⁻¹ q  ⊢ 1 ^ 2 * ‖be n q‖ ^ 2 / rho ^ 2 ≤ ‖be n q‖ ^ 2 / rho ^ 2 -/ simp
  have i2 : Integrable fun q => ‖K q‖ ^ 2 := ((be_int h).div_const _).mono' (by fun_prop) (.of_forall fun q => by simpa using le q)
  have z (x) : ze K x = (UU n (gh 2⁻¹) x / rho : ℝ) := by rw [Complex.ofReal_div, UU_ft (ga_int p) (ft_ga p), ← integral_div, ze]; congr 1; ext; /-> ⊢ K x✝ * ex ⟪x✝, x⟫_ℝ = ↑(ga 2⁻¹ x✝) * (starRingEnd ℂ) (be n x✝) * ex ⟪x✝, x⟫_ℝ / ↑rho -/ ring
  have out : ∑ i, ∫ x, ‖1 - ze K (pr i x)‖ ^ 2 * ‖FF a x‖ ^ 2 ≤ t * (1 + 8 / rho) * ZZ n a := by
    trans ∑ i, (1 - (∫ q, K q * ⟪a, o1 i (fun _ => 1) q a⟫_ℂ).re)
    --> ⊢ … ≤ ∑ i, (1 - (∫ (q : Space), K q * ⟪a, (o1 i (fun x => 1) q) a⟫_ℂ).re)
    · gcongr with i
      --> i : Fin (n ^ 3);  a✝ : i ∈ Finset.univ
      --> ⊢ ∫ (x : E (n ^ 3)), ‖1 - ze K (pr i x)‖ ^ 2 * ‖↑↑(FF a) x‖ ^ 2 ≤ 1 - (∫ (q : Space), K q * ⟪a, (o1 i (fun x => 1) q) a⟫_ℂ).re
      obtain ⟨-, j, e⟩ := ze_inn i1 i a a
      --> j : Integrable (fun x => ze K (pr i x) * (↑↑(FF a) x * (starRingEnd ℂ) (↑↑(FF a) x))) volume
      --> e : ∫ (q : Space), K q * ⟪a, (o1 i (fun x => 1) q) a⟫_ℂ = ∫ (x : E (n ^ 3)), ze K (pr i x) * (↑↑(FF a) x * (starRingEnd ℂ) (↑↑(FF a) x))
      conv_rhs => rw [e, int_re j, ← FF_one o, ← integral_sub (L2_int _) (by exact j.re)]
      --> ⊢ … ≤ ∫ (a_1 : E (n ^ 3)), ‖↑↑(FF a) a_1‖ ^ 2 - (ze K (pr i a_1) * (↑↑(FF a) a_1 * (starRingEnd ℂ) (↑↑(FF a) a_1))).re
      refine integral_mono_of_nonneg (.of_forall fun _ => by positivity) ((L2_int _).sub j.re) (.of_forall fun x => ?_)
      --> x : E (n ^ 3)  ⊢ (fun x => …) x ≤ (fun a_1 => …) x
      have u0 := div_nonneg (UU_nn (.of_forall fun q => (gh_pos p q).le) h (pr i x)) r.le
      --> u0 : 0 ≤ UU n (gh 2⁻¹) (pr i x) / rho
      have u1 := (div_le_iff₀' r).2 (UU_le (gh_int p) (.of_forall fun q => (gh_pos p q).le) h (pr i x))
      --> u1 : UU n (gh 2⁻¹) (pr i x) / rho ≤ ∫ (r : Space), gh 2⁻¹ r
      rw [int_gh p] at u1
      --> u1 : UU n (gh 2⁻¹) (pr i x) / rho ≤ 1
      simp only [z, Complex.mul_conj']; norm_cast; rw [Real.norm_eq_abs, sq_abs, ← one_sub_mul]; gcongr ?_ * _; /-> ⊢ (1 - UU n (gh 2⁻¹) (pr i x) / rho) ^ 2 ≤ 1 - UU n (gh 2⁻¹) (pr i x) / rho -/ nlinarith
    --> ⊢ ∑ i, (1 - (∫ (q : Space), K q * ⟪a, (o1 i (fun x => 1) q) a⟫_ℂ).re) ≤ t * (1 + 8 / rho) * ZZ n a
    have j := integrable_finset_sum .univ fun i _ => (ze_inn i1 i a a).1
    --> j : Integrable (fun a_1 => ∑ i, K a_1 * ⟪a, (o1 i (fun x => 1) a_1) a⟫_ℂ) volume
    rw [Finset.sum_sub_distrib, ← Complex.re_sum, ← integral_finset_sum _ fun i _ => (ze_inn i1 i a a).1, int_re j]
    --> ⊢ ∑ x, 1 - ∫ (x : Space), (∑ i, K x * ⟪a, (o1 i (fun x => 1) x) a⟫_ℂ).re ≤ t * (1 + 8 / rho) * ZZ n a
    have j1 := be_bdd h (by fun_prop) bd; have j2 := (X a o).1.const_mul 8
    --> j1 : Integrable (fun q => (1 - ga 2⁻¹ q) * ‖be n q‖ ^ 2) volume
    --> j2 : Integrable (fun x => 8 * (gh 2 x * (aa (bg n) a x * ‖be n x‖))) volume
    have j3 : Integrable fun q => ‖be n q‖ ^ 2 - (1 - ga 2⁻¹ q) * ‖be n q‖ ^ 2 := (be_int h).sub j1
    have := integral_mono ((j3.sub j2).div_const rho) j.re fun q => by
      --> q : Space
      --> ⊢ ((fun q => ‖be n q‖ ^ 2 - (1 - ga 2⁻¹ q) * ‖be n q‖ ^ 2) - fun x => 8 * (gh 2 x * (aa (bg n) a x * ‖be n x‖))) q / rho ≤ RCLike.re (∑ i, K q * ⟪a, (o1 i (fun x => 1) q) a⟫_ℂ)
      have e : ∑ i, o1 i (fun _ => 1) q a = Ao (bg n) q a + be n q • a := by simp [Ao_eq, ro, O, bg]
      --> e : ∑ i, (o1 i (fun x => 1) q) a = (Ao (bg n) q) a + be n q • a
      have k := (abs_le.1 (ri_le (be n q • a) (Ao (bg n) q a))).1
      --> k : -(‖be n q • a‖ * ‖(Ao (bg n) q) a‖) ≤ ri (be n q • a) ((Ao (bg n) q) a)
      have g := ga_pos 2⁻¹ q
      --> g : 0 < ga 2⁻¹ q
      simp only [← Finset.mul_sum, ← inner_sum, e]
      --> ⊢ … ≤ RCLike.re (K q * ⟪a, (Ao (bg n) q) a + be n q • a⟫_ℂ)
      trans ga 2⁻¹ q / rho * ri (be n q • a) (Ao (bg n) q a + be n q • a)
      --> ⊢ … ≤ ga 2⁻¹ q / rho * ri (be n q • a) ((Ao (bg n) q) a + be n q • a)
      · grw [ri_add, ← k, ri_self, norm_smul, o]; simp only [Pi.sub_apply, gh, aa]; apply le_of_eq; /-> ⊢ (… - 8 * (2⁻¹ ^ 3 * ga 2⁻¹ q * (‖(Ao (bg n) q) a‖ * ‖be n q‖))) / rho = ga 2⁻¹ q / rho * (-(‖be n q‖ * 1 * ‖(Ao (bg n) q) a‖) + (‖be n q‖ * 1) ^ 2) -/ ring
      --> ⊢ ga 2⁻¹ q / rho * ri (be n q • a) ((Ao (bg n) q) a + be n q • a) ≤ …
      · rw [ri, inner_smul_left, ← Complex.re_ofReal_mul]; /-> ⊢ (↑(ga 2⁻¹ q / rho) * ((starRingEnd ℂ) (be n q) * ⟪a, (Ao (bg n) q) a + be n q • a⟫_ℂ)).re ≤ … -/ exact (congrArg Complex.re (by push_cast; ring)).le
    --> this : ∫ (x : Space), ((fun q => ‖be n q‖ ^ 2 - (1 - ga 2⁻¹ q) * ‖be n q‖ ^ 2) - fun x => 8 * (gh 2 x * (aa (bg n) a x * ‖be n x‖))) x / rho ≤ ∫ (x : Space), RCLike.re (∑ i, K x * ⟪a, (o1 i (fun x => 1) x) a⟫_ℂ)
    simp only [Pi.sub_apply, RCLike.re_to_complex] at this
    --> this : ∫ (x : Space), (‖be n x‖ ^ 2 - (1 - ga 2⁻¹ x) * ‖be n x‖ ^ 2 - …) / rho ≤ ∫ (x : Space), ….re
    grw [← this, integral_div, integral_sub j3 j2, integral_sub (be_int h) j1, int_be h, Y, integral_const_mul, (X a o).2]
    --> ⊢ ∑ x, 1 - (↑n ^ 3 * rho - ↑n ^ 3 * rho * t - 8 * (t * ZZ n a)) / rho ≤ t * (1 + 8 / rho) * ZZ n a
    simp; field_simp; /-> ⊢ ↑n ^ 3 * rho ≤ t * (rho + 8) * ZZ n a + (↑n ^ 3 * rho * (1 - t) - t * 8 * ZZ n a) -/ nlinarith [le_ZZ n a, mul_pos r t0]
  have : 0 ≤ ∫ k, m k := integral_nonneg m0
  grw [pauli2 ha o hm m0 (fun k => (le_abs_self _).trans (hC k)) d0 (.cont cK) i1 i2, out, integral_mono i2 ((be_int h).div_const _) le, integral_div, int_be h, show n ^ 3 * rho / rho ^ 2 = n ^ 3 / rho by field_simp]
  --> ⊢ (1 + δ) * (2 * (↑n ^ 3 / rho) * ∫ (k : Space), m k) + (1 + δ⁻¹) * C * (t * (1 + 8 / rho) * ZZ n a) ≤ …
  have := ZZ_nn n a
  --> this : 0 ≤ ZZ n a
  linear_combination (n:ℝ) ^ 3 * d2 + ZZ n a * t2 + ε / 2 * le_ZZ n a
theorem Good.base {w u z : ℕ → Space → ℝ} {φ y m : Space → ℝ} {μ} (hw : ∀ r, BS (w r)) (hu : ∀ r, LB (u r)) (hz : ∀ r, LB (z r)) (z1 : ∀ k, ∑ r ∈ .range 3, z r k ^ 2 ≤ 1) (hφ : LB φ) (hy : BS y) (hv : BS v)
    (c : ∀ k, 0 ≤ v k ∧ 0 ≤ y k ∧ y k ≤ 1 ∧ φ k ^ 2 ≤ v k * y k * (1 - y k)) (hm : BS m) (m0 : ∀ k, 0 ≤ m k)
    (le : ∀ p, μ + -1 * m p + cost w u p ≤ ‖p‖ ^ 2 / 2 + ∫ k, sg (gg w u z) φ y k p) : Good v (μ - 2 / rho * ∫ k, m k) := fun ε hε => by
  --> ⊢ ∀ᶠ (n : ℕ) in atTop, ∀ a ∈ Anti (n ^ 3), ‖a‖ = 1 → ↑n ^ 3 * (μ - 2 / rho * ∫ (k : Space), m k) ≤ TT a + W n v a + ε * ZZ n a
  filter_upwards [pauli3 hm m0 hε] with n P a h o
  --> n : ℕ
  --> P : ∀ a ∈ Anti (n ^ 3), ‖a‖ = 1 → ob m a ≤ ↑n ^ 3 * (2 / rho * ∫ (k : Space), m k) + ε * ZZ n a
  --> a : H (n ^ 3);  h : a ∈ Anti (n ^ 3);  o : ‖a‖ = 1
  have := hm.l
  --> this : LB m
  have := bbound (bg n) hw hu hz z1 hφ hy hv c h (by fun_prop) le
  --> this : ob (fun p => μ + -1 * m p) a ≤ TT a + VV (bg n) v a
  rw [ob_add (by fun_prop) (by fun_prop), ob_mul, ob_const _ o] at this
  --> this : ↑(n ^ 3) * μ + -1 * ob m a ≤ TT a + VV (bg n) v a
  push_cast at this; /-> this : ↑n ^ 3 * μ + -1 * ob m a ≤ TT a + VV (bg n) v a -/ linarith [P a h o]
theorem Good.claim {e s Λ : ℝ} {p P : Space → ℝ} (G : Good v e) (hv : Integrable v) (s0 : 0 ≤ s) (hΛ : 0 < Λ) (ip : Integrable p) (iP : Integrable P)
    (fp : ∀ r, ft p r = P r) (P0 : ∀ r, 0 ≤ P r) (le : ∀ q ≠ 0, 8 * π ^ 2 * (v q + s * sl q) + p q ≤ 0.9999999 * vL Λ q) {c}
    (hc : c < 4 * π ^ 2 * (e - 6400 * s) - Λ + P 0 / 2 - rho / 2 * (1 / Λ ^ 2 + ∫ r, P r)) : Claim c := by
  obtain ⟨C, C0, hC⟩ := (bl_bs 1).ga Λ⁻¹
  --> C : ℝ;  C0 : 0 < C;  hC : ∀ (k : Space), |bl 1 k| ≤ C * ga Λ⁻¹ k
  obtain ⟨δ, d0, -, d2⟩ := small (sub_pos.2 hc) (4 * π ^ 2 + rho / 2)
  --> δ : ℝ;  d0 : δ > 0
  --> d2 : δ * (4 * π ^ 2 + rho / 2) ≤ 4 * π ^ 2 * (e - 6400 * s) - Λ + P 0 / 2 - rho / 2 * (1 / Λ ^ 2 + ∫ (r : Space), P r) - c
  obtain ⟨t, t0, t1, t2⟩ := small (ε := 0.0000001) (by norm_num) (δ * 8 * π ^ 3 * C)
  --> t : ℝ;  t0 : t > 0;  t1 : t ≤ 1;  t2 : t * (δ * 8 * π ^ 3 * C) ≤ 1e-7
  have iL := vL_int hΛ; have kL := VL_ker hΛ; have kP := Ker.ft ip fp
  --> iL : Integrable (vL Λ) volume;  kL : Ker (VL Λ);  kP : Ker P
  have iw : Integrable fun q => vL Λ q - p q := iL.sub ip
  have fw (r) : ft (fun q => vL Λ q - p q) r = (VL Λ r - P r : ℝ) := by
    push_cast [← fp, ← ft_vL hΛ, ft, sub_mul]; /-> ⊢ ∫ (k : Space), ↑(vL Λ k) * ex ⟪k, r⟫_ℝ - ↑(p k) * ex ⟪k, r⟫_ℝ = (∫ (k : Space), ↑(vL Λ k) * ex ⟪k, r⟫_ℝ) - ∫ (k : Space), ↑(p k) * ex ⟪k, r⟫_ℝ -/ exact integral_sub (int_ex iL.ofReal (by fun_prop)) (int_ex ip.ofReal (by fun_prop))
  have ir := (rem_int hΛ).fun_add iP
  --> ir : Integrable (fun i => 1 / ‖i‖ - VL Λ i + P i) volume
  have mr : Measurable fun r => 1 / ‖r‖ - VL Λ r + P r := (co_ker.m.sub kL.m).add kP.m
  have k1 := Ker.ft iw fw; have k2 := Ker.int mr ir
  --> k1 : Ker fun r => VL Λ r - P r;  k2 : Ker fun r => 1 / ‖r‖ - VL Λ r + P r
  filter_upwards [eventually_gt_atTop 0, G _ (mul_pos t0 d0), CC_pos mr ir (fun r h => by linarith [P0 r, VL_le hΛ h]) d0] with n h G X ψ st
  --> n : ℕ;  h : 0 < n;  G : ∀ a ∈ Anti (n ^ 3), ‖a‖ = 1 → ↑n ^ 3 * e ≤ TT a + W n v a + t * δ * ZZ n a
  --> X : ∀ᵐ (x : Fin (n ^ 3) → Space), -(↑n ^ 3 * rho / 2 * ((∫ (r : Space), 1 / ‖r‖ - VL Λ r + P r) + δ)) ≤ CC n (fun r => 1 / ‖r‖ - VL Λ r + P r) x
  --> ψ : (Fin (n ^ 3) → Space) → ℝ;  st : IsState (n ^ 3) (n ^ 3 / 2) ψ
  --> ⊢ ↑n ^ 3 * c ≤ energy (coulomb n) ψ
  have T := transfer (n := n) (iw.const_mul (8 * π ^ 2)⁻¹) (e := n ^ 3 * (e - 6400 * s - δ)) (fun a ha o => by
    --> a : H (n ^ 3);  ha : a ∈ Anti (n ^ 3);  o : ‖a‖ = 1
    --> ⊢ ↑n ^ 3 * (e - 6400 * s - δ) ≤ TT a + VV (bg n) (fun x => (8 * π ^ 2)⁻¹ * (vL Λ x - p x)) a
    refine le_trans ?_ (add_le_add le_rfl <| W_mono (v := fun q => v q + s * sl q + t * δ * pen n q) (by fun_prop) (iw.const_mul _) (fun q e => ?_) n a)
    --> ⊢ ↑n ^ 3 * (e - 6400 * s - δ) ≤ TT a + W n (fun q => v q + s * sl q + t * δ * pen n q) a
    · rw [W_add (by fun_prop) (by fun_prop), W_add hv (by fun_prop), W_mul, W_mul]
      --> ⊢ ↑n ^ 3 * (e - 6400 * s - δ) ≤ TT a + (W n v a + s * W n sl a + t * δ * W n (pen n) a)
      have := G a ha o; rw [ZZ] at this
      --> this : ↑n ^ 3 * e ≤ TT a + W n v a + t * δ * (↑n ^ 3 + W n (pen n) a)
      linear_combination this + s * slack h o + δ * n ^ 3 * t1
    --> G✝ : Good v e✝
    --> hc : c < 4 * π ^ 2 * (e✝ - 6400 * s) - Λ + P 0 / 2 - rho / 2 * (1 / Λ ^ 2 + ∫ (r : Space), P r)
    --> d2 : δ * (4 * π ^ 2 + rho / 2) ≤ 4 * π ^ 2 * (e✝ - 6400 * s) - Λ + P 0 / 2 - … - c
    --> G : ∀ a ∈ Anti (n ^ 3), ‖a‖ = 1 → ↑n ^ 3 * e✝ ≤ TT a + W n v a + t * δ * ZZ n a;  q : Space
    --> e : q ≠ 0  ⊢ v q + s * sl q + t * δ * pen n q ≤ (8 * π ^ 2)⁻¹ * (vL Λ q - p q)
    have : pen n q ≤ π * C * vL Λ q := by
      have := (pen_sq (n := n) q).trans ((le_abs_self _).trans (hC q)); unfold vL; generalize ga _ q = z at *; field_simp; /-> z : ℝ;  this : pen n q * ‖q‖ ^ 2 ≤ C * z  ⊢ pen n q * ‖q‖ ^ 2 ≤ C * z -/ linarith
    have z := vL_nn Λ q
    --> z : 0 ≤ vL Λ q
    rw [le_inv_mul_iff₀ (by positivity)]; grw [this]; linear_combination le q e + vL Λ q * t2) st
  --> T : ↑n ^ 3 * (e - 6400 * s - δ) ≤ kinetic ψ / (4 * π ^ 2) + ∫ (x : Fin (n ^ 3) → Space), PV n (fun x => (8 * π ^ 2)⁻¹ * (vL Λ x - p x)) x * ψ x ^ 2
  have i1 := k1.psi h st.1.continuous st.2.1; have i2 := k2.psi h st.1.continuous st.2.1
  --> i1 : Integrable (fun x => CC n (fun r => VL Λ r - P r) x * ψ x ^ 2) volume
  --> i2 : Integrable (fun x => CC n (fun r => 1 / ‖r‖ - VL Λ r + P r) x * ψ x ^ 2) volume
  have i0 : Integrable (ψ · ^ 2) := .of_integral_ne_zero (by simp [st.2.2.2])
  have h2 := integral_mono_ae (i0.const_mul _) i2 (X.mono fun x l => mul_le_mul_of_nonneg_right l (sq_nonneg _))
  --> h2 : ∫ (x : Fin (n ^ 3) → Space), -(↑n ^ 3 * rho / 2 * ((∫ (r : Space), 1 / ‖r‖ - VL Λ r + P r) + δ)) * ψ x ^ 2 ≤ ∫ (x : Fin (n ^ 3) → Space), CC n (fun r => 1 / ‖r‖ - VL Λ r + P r) x * ψ x ^ 2
  have e1 (x : Fin (n ^ 3) → Space) := CC_add k1 k2 h x
  --> e1 : ∀ (x : Fin (n ^ 3) → Space), CC n (fun r => VL Λ r - P r + (1 / ‖r‖ - VL Λ r + P r)) x = CC n (fun r => VL Λ r - P r) x + CC n (fun r => 1 / ‖r‖ - VL Λ r + P r) x
  simp only [show ∀ r, VL Λ r - P r + (1 / ‖r‖ - VL Λ r + P r) = co r from fun r => by unfold co; ring] at e1
  --> e1 : ∀ (x : Fin (n ^ 3) → Space), CC n (fun r => co r) x = …
  simp only [PV, mul_assoc _⁻¹, integral_const_mul] at T
  --> T : ↑n ^ 3 * (e - 6400 * s - δ) ≤ kinetic ψ / (4 * π ^ 2) + (8 * π ^ 2)⁻¹ * ∫ (a : Fin (n ^ 3) → Space), (∫ (a_1 : Space), (vL Λ a_1 - p a_1) * ‖del n a a_1‖ ^ 2) * ψ a ^ 2
  simp only [← PV.eq_1 n fun q => vL Λ q - p q, PV_eq iw fw, add_mul, mul_assoc (2:ℝ)] at T
  --> T : ↑n ^ 3 * (e - 6400 * s - δ) ≤ kinetic ψ / (4 * π ^ 2) + (8 * π ^ 2)⁻¹ * ∫ (a : Fin (n ^ 3) → Space), 2 * (CC n (fun r => VL Λ r - P r) a * ψ a ^ 2) + ↑(n ^ 3) * (VL Λ 0 - P 0) * ψ a ^ 2
  rw [integral_add (i1.const_mul 2) (i0.const_mul _), integral_const_mul, integral_const_mul, st.2.2.2, show VL Λ 0 = 2 * Λ by simp [VL, ga, hΛ.le]] at T
  --> T : ↑n ^ 3 * (e - 6400 * s - δ) ≤ kinetic ψ / (4 * π ^ 2) + (8 * π ^ 2)⁻¹ * ((2 * ∫ (a : Fin (n ^ 3) → Space), CC n (fun r => VL Λ r - P r) a * ψ a ^ 2) + ↑(n ^ 3) * (2 * Λ - P 0) * 1)
  simp only [energy, coulomb_eq h, e1, add_mul]
  --> ⊢ ↑n ^ 3 * c ≤ kinetic ψ + ∫ (x : Fin (n ^ 3) → Space), CC n (fun r => VL Λ r - P r) x * ψ x ^ 2 + CC n (fun r => 1 / ‖r‖ - VL Λ r + P r) x * ψ x ^ 2
  grw [integral_add i1 i2, ← h2, integral_const_mul, st.2.2.2, integral_add (rem_int hΛ) iP, int_rem hΛ]
  --> ⊢ ↑n ^ 3 * c ≤ kinetic ψ + ((∫ (a : Fin (n ^ 3) → Space), CC n (fun r => VL Λ r - P r) a * ψ a ^ 2) + -(↑n ^ 3 * rho / 2 * ((1 / Λ ^ 2 + ∫ (a : Space), P a) + δ)) * 1)
  generalize ∫ x, CC n (fun r => VL Λ r - P r) x * ψ x ^ 2 = z at *
  --> z : ℝ
  --> T : ↑n ^ 3 * (e - 6400 * s - δ) ≤ kinetic ψ / (4 * π ^ 2) + (8 * π ^ 2)⁻¹ * (2 * z + ↑(n ^ 3) * (2 * Λ - P 0) * 1)
  --> ⊢ ↑n ^ 3 * c ≤ kinetic ψ + (z + -(↑n ^ 3 * rho / 2 * ((1 / Λ ^ 2 + ∫ (a : Space), P a) + δ)) * 1)
  push_cast at T; field_simp at T
  --> T : ↑n ^ 3 * (e - 6400 * s - δ) * 4 * π ^ 2 * 8 ≤ kinetic ψ * 8 + 4 * (2 * z + ↑n ^ 3 * (2 * Λ - P 0))
  linear_combination T / 8 + (n:ℝ) ^ 3 * d2
end J
end
noncomputable section
namespace J
open MeasureTheory Filter Topology Set ComplexConjugate
open scoped Real InnerProductSpace
/-! The numerical facts give the lower bound. -/
namespace Low
open Numerics
lemma ix_div {h : ℝ} {m : ℕ} (hm : 0 < m) (r) : ix (h / m) r / m = ix h r := by
  rw [ix, ← Nat.floor_div_natCast, ix]; congr 1; /-> ⊢ r / (h / ↑m) / ↑m = r / h -/ field_simp
lemma B_nn (s i) : 0 ≤ B s i := by unfold B; /-> ⊢ 0 ≤ if i < nB then |dB s i| else 0 -/ positivity
lemma v_nn (s i) : 0 ≤ v s i := by unfold v; /-> ⊢ 0 ≤ if i < nv then |dv s i| else 0 -/ positivity
lemma b_nn (s i) : 0 ≤ b s i := by unfold b; /-> ⊢ 0 ≤ if i < nb then |db s i| else 0 -/ positivity
lemma B_cut (s) : Cut nB (B s) := fun _ h => if_neg h
lemma v_cut (s) : Cut nv (v s) := fun _ h => if_neg h
lemma b_cut (s) : Cut nb (b s) := fun _ h => if_neg h
lemma y_nn (i) : 0 ≤ y i := le_min zero_le_one (B_nn _ _)
lemma base (h0 : 0 < hc) (r0 : 0 < rf) (hm : mu ≤ (nB * hf) ^ 2 / 2) : Good (st hc (v 0)) e0 := by
  have h1 : 0 < hf := by unfold hf; /-> ⊢ 0 < hc / ↑rf -/ positivity
  have Fc (r q) : Cut nB (F r q) := fun i h => by simp [F, nn, B_cut _ i h]
  have n0 (r i) : 0 ≤ nn r i := div_nonneg (B_nn _ _) (Real.sqrt_nonneg _)
  have F0 (r q i) : 0 ≤ F r q i := mul_nonneg (n0 _ _) (ite_nonneg (by positivity) (mul_nonneg (y_nn _) (n0 _ _)))
  have X0 (t r q i) : 0 ≤ X t r q i := mul_nonneg (B_nn _ _) (ite_nonneg zero_le_one (B_nn _ _))
  have mc : Cut nB mm := fun _ h => if_neg h
  have pre (t r q) : Pre (PB t r q) (X t r q) := fun m => by rw [PB]; /-> t r q m : ℕ  ⊢ (if m + 1 = 0 then 0 else PB t r q (m + 1 - 1) + (2 * ↑(m + 1 - 1) + 1) * X t r q (m + 1 - 1)) = PB t r q m + (2 * ↑m + 1) * X t r q m -/ simp
  have lb := st_lb h1
  --> lb : ∀ (F : ℕ → ℝ), LB (st hf F)
  have := Good.base (μ := mu) (fun r => st_bs h1 (B_cut r)) (fun r => lb (B (3 + r))) (fun r => lb (nn r))
    (fun k => by simp only [st, nn, div_pow, ← Finset.sum_div]; rw [Real.sq_sqrt (by positivity)]; /-> k : Space  ⊢ (∑ i ∈ Finset.range 3, B (6 + i) (ix hf ‖k‖) ^ 2) / ∑ q ∈ Finset.range 3, B (6 + q) (ix hf ‖k‖) ^ 2 ≤ 1 -/ exact div_self_le_one _)
    (lb fun i => √(v 0 (i / rf) * y i * (1 - y i))) (st_bs (n := nB) (F := y) h1 fun i h => by simp [y, B_cut _ i h]) (st_bs h0 (v_cut 0))
    (fun k => ⟨v_nn _ _, y_nn _, min_le_left _ _, ?_⟩) (st_bs h1 mc) (fun k => ite_nonneg (le_max_left _ _) le_rfl) fun p => ?_
  --> this : Good (st hc (v 0)) (mu - 2 / rho * ∫ (k : Space), st hf mm k)
  · rwa [st_int h1 mc] at this
  --> k : Space
  --> ⊢ st hf (fun i => √(v 0 (i / rf) * y i * (1 - y i))) k ^ 2 ≤ st hc (v 0) k * st hf y k * (1 - st hf y k)
  · unfold st; rw [← ix_div (h := hc) r0]
    --> ⊢ … (ix hf ‖k‖) ^ 2 ≤ v 0 (ix (hc / ↑rf) ‖k‖ / rf) * y (ix hf ‖k‖) * (1 - y (ix hf ‖k‖))
    exact (Real.sq_sqrt (mul_nonneg (mul_nonneg (v_nn _ _) (y_nn _)) (sub_nonneg.2 (min_le_left _ _)))).le
  --> p : Space
  --> ⊢ mu + -1 * st hf mm p + cost (fun r => st hf (B r)) (fun r => st hf (B (3 + r))) p ≤ ‖p‖ ^ 2 / 2 + ∫ (k : Space), sg (gg (fun r => st hf (B r)) (fun r => st hf (B (3 + r))) fun r => st hf (nn r)) (st hf fun i => √(v 0 (i / rf) * y i * (1 - y i))) (st hf y) k p
  have hw (r) : ∫ p, st hf (B r) p ^ 2 = ww r := st_int h1 (F := (B r · ^ 2)) fun i h => by simp [B_cut _ i h]
  by_cases c : ¬ ix hf ‖p‖ < nB
  --> c : ¬ix hf ‖p‖ < nB
  · simp [sg, gg, cost, st, B_cut _ _ c, mc _ c]; rw [ix_lt h1, not_lt] at c; /-> c : ↑nB * hf ≤ ‖p‖  ⊢ mu ≤ ‖p‖ ^ 2 / 2 -/ grw [hm, c]
  --> c : ¬¬ix hf ‖p‖ < nB
  let I (t r q : ℕ) (k : Space) := st hf (F r q) k * st hf (X t r q) (p - if t = 0 then k else -k)
  have ie (t r q) : ∫ k, I t r q k = ∫ k, st hf (F r q) k * st hf (X t r q) (p - k) := by
    by_cases e : t = 0
    --> e : t = 0
    · simp [I, e]
    --> e : ¬t = 0
    rw [← integral_neg_eq_self]; /-> ⊢ ∫ (x : Space), I t r q (-x) = ∫ (k : Space), st hf (F r q) k * st hf (X t r q) (p - k) -/ simp [I, e, st]
  have hi (t r q) : ∫ k, I t r q k ≤ bH t r q (ix hf ‖p‖) := (ie ..).trans_le (conv_hi h1 (Fc r q) (F0 r q) (pre t r q) (X0 t r q) p)
  have lo (t r q) : bL t r q (ix hf ‖p‖) ≤ ∫ k, I t r q k := (conv_lo h1 (Fc r q) (F0 r q) (pre t r q) (X0 t r q) p).trans (ie ..).ge
  have i (t r q c) : Integrable fun k => c * I t r q k := ((st_bs h1 (Fc r q)).mul ((lb _).comp (by split_ifs <;> fun_prop))).int.const_mul c
  let T (t r q k) := X (1 - t) r q (ix hf ‖p‖) * I t r q k - X t r q (ix hf ‖p‖) * I (1 - t) r q k
  have j (t r q) : Integrable (T t r q) := (i ..).sub (i ..)
  have g (t r q) : ∫ k, T t r q k ≤ gap t r q (ix hf ‖p‖) := by
    have z (a b : ℝ) : (if a = 0 then 0 else a * b) = a * b := by simp +contextual
    rw [gap, z, z, integral_sub (i ..) (i ..), integral_const_mul, integral_const_mul]
    --> ⊢ (X (1 - t) r q (ix hf ‖p‖) * ∫ (a : Space), I t r q a) - X t r q (ix hf ‖p‖) * ∫ (a : Space), I (1 - t) r q a ≤ X (1 - t) r q (ix hf ‖p‖) * bH t r q (ix hf ‖p‖) - X t r q (ix hf ‖p‖) * bL (1 - t) r q (ix hf ‖p‖)
    exact sub_le_sub (mul_le_mul_of_nonneg_left (hi ..) (X0 ..)) (mul_le_mul_of_nonneg_left (lo ..) (X0 ..))
  have k (r) := integrable_finset_sum (.range 3) fun q _ => j 1 r q
  --> k : ∀ (r : ℕ), Integrable (fun a => ∑ i ∈ Finset.range 3, T 1 r i a) volume
  rw [integral_congr_ae (g := fun k => -∑ r ∈ .range 3, (T 0 r 3 k + ∑ q ∈ .range 3, T 1 r q k)) (.of_forall fun k => by simp [sg, gg, sum3, T, I, st, F, X]; /-> k : Space  ⊢ (long) -/ ring),
    integral_neg, integral_finset_sum _ fun r _ => (j 0 r 3).fun_add (k r)]
  --> ⊢ … ≤ ‖p‖ ^ 2 / 2 + -∑ i ∈ Finset.range 3, ∫ (a : Space), T 0 i 3 a + ∑ i_1 ∈ Finset.range 3, T 1 i i_1 a
  simp only [integral_add (j _ _ _) (k _), integral_finset_sum _ fun _ _ => j _ _ _, cost, hw]
  --> ⊢ mu + -1 * st hf mm p + ∑ x ∈ Finset.range 3, 2 * ww x * st hf (B (3 + x)) p ^ 2 ≤ ‖p‖ ^ 2 / 2 + -∑ x ∈ Finset.range 3, ((∫ (a : Space), T 0 x 3 a) + ∑ i ∈ Finset.range 3, ∫ (a : Space), T 1 x i a)
  simp only [st, mm, if_pos (not_not.1 c)]
  --> ⊢ mu + -1 * max 0 (mu + ∑ r ∈ Finset.range 3, 2 * ww r * B (3 + r) (ix hf ‖p‖) ^ 2 - (↑(ix hf ‖p‖) * hf) ^ 2 / 2 + ∑ r ∈ Finset.range 3, (gap 0 r 3 (ix hf ‖p‖) + ∑ q ∈ Finset.range 3, gap 1 r q (ix hf ‖p‖))) + ∑ x ∈ Finset.range 3, 2 * ww x * B (3 + x) (ix hf ‖p‖) ^ 2 ≤ …
  grw [neg_one_mul, ← le_max_right]
  --> ⊢ mu + -… + … ≤ …
  linarith only [pow_le_pow_left₀ (by positivity) (ix_le h1 p) 2, Finset.sum_le_sum (s := .range 3) fun r _ => add_le_add (g 0 r 3) (Finset.sum_le_sum (s := .range 3) fun q _ => g 1 r q)]
lemma M_ge (h0 : 0 < hc) (s p) : MM (st hc (b s)) (st hc (v (s + 1))) p ≤ st hc (fun l => if l < nv + nb + 1 then M s l else 0) p := by
  rw [st]; split_ifs with c
  --> c : ix hc ‖p‖ < nv + nb + 1  ⊢ MM (st hc (b s)) (st hc (v (s + 1))) p ≤ M s (ix hc ‖p‖)
  · refine (mom_hi (P := P0 (s + 1)) (Q := P1 (s + 1)) (R := P2 (s + 1)) h0 (b_cut s) (b_nn s) (fun m => by rw [P0]; simp) (fun m => by rw [P1]; simp) (fun m => by rw [P2]; simp) (v_nn (s + 1)) p).trans_eq ?_
    --> ⊢ mH hc nb (b s) (v (s + 1)) (P0 (s + 1)) (P1 (s + 1)) (P2 (s + 1)) (ix hc ‖p‖) = M s (ix hc ‖p‖)
    simp only [mH, M, bw, term, shell, vol]; push_cast; rfl
  --> c : ¬ix hc ‖p‖ < nv + nb + 1  ⊢ MM (st hc (b s)) (st hc (v (s + 1))) p ≤ 0
  refine (integral_eq_zero_of_ae (.of_forall fun k => ?_)).le
  --> k : Space  ⊢ st hc (b s) k * (st hc (v (s + 1)) (p - k) * ⟪k, p - k⟫_ℝ ^ 2) = 0 k
  have := ix_tri h0 (norm_le_norm_add_norm_sub' p k)
  --> this : ix hc ‖p‖ < ix hc ‖k‖ + ix hc ‖p - k‖ + 2
  by_cases e : ix hc ‖k‖ < nb
  --> e : ix hc ‖k‖ < nb
  · simp [st, v_cut _ (ix hc ‖p - k‖) (by omega)]
  --> e : ¬ix hc ‖k‖ < nb
  · simp [st, b_cut _ _ e]
lemma sl_le (h0 : 0 < hc) (h1 : 0.15 ≤ n1 * hc) {K : ℕ} (h2 : K * hc ≤ 1.5) {q} (c : ix hc ‖q‖ < K) : sl q ≤ slk (ix hc ‖q‖) := by
  simp only [sl, slk, bl, ix_lt h0] at c ⊢; /-> c : ‖q‖ < ↑K * hc  ⊢ ((524288 * if ‖q‖ < 0.15 then 1 else 0) + -1 * if ‖q‖ < 1.5 then 1 else 0) ≤ if ‖q‖ < ↑n1 * hc then 524287 else -1.0 -/ split_ifs <;> linarith
lemma sl_neg {q} (h : 1 ≤ ‖q‖) : sl q ≤ 0 := by simp only [sl, bl]; /-> ⊢ ((524288 * if ‖q‖ < 0.15 then 1 else 0) + -1 * if ‖q‖ < 1.5 then 1 else 0) ≤ 0 -/ split_ifs <;> linarith
lemma good (f : Facts) (s) (hs : s ≤ ns) : Good (st hc (v s)) (en s) := by
  obtain ⟨⟨h0, r0, h1, -, h2, h3, h4, -, hm⟩, S, -⟩ := f
  --> h0 : 0 < hc;  r0 : 0 < rf;  h1 : 0.15 ≤ ↑n1 * hc;  h2 : ↑nb * hc ≤ 1;  h3 : ↑(nv + nb + 1) * hc ≤ 1.5
  --> h4 : 1 ≤ ↑(nv + nb + 1) * hc;  hm : mu ≤ (↑nB * hf) ^ 2 / 2
  --> S : ∀ s < ns, B4 s ≤ 2 ∧ 0 ≤ B2 s ∧ (∀ l < n1, 1 ≤ 1000 * v (s + 1) l) ∧ ∀ l < nv + nb + 1, (1 - B4 s / 2) * v s l + b s l * om s l ^ 3 + M s l / 2 - B2 s / 6 * (v (s + 1) l * (↑l * hc) ^ 2) + |dsl s| * slk l ≤ v (s + 1) l
  induction s with
  --> hs : 0 ≤ ns  ⊢ Good (st hc (v 0)) (en 0)
  | zero => rw [en]; /-> ⊢ Good (st hc (v 0)) (if 0 = 0 then e0 else (1 - B4 (0 - 1) / 2) * en (0 - 1) + (gain (0 - 1) / 4 - dens * M (0 - 1) 0 / 2 - 6400 * |dsl (0 - 1)|)) -/ exact base h0 r0 hm
  | succ s ih =>
  --> ih : s ≤ ns → Good (st hc (v s)) (en s);  hs : s + 1 ≤ ns  ⊢ Good (st hc (v (s + 1))) (en (s + 1))
  obtain ⟨s1, s2, s3, s4⟩ := S s hs
  --> s1 : B4 s ≤ 2;  s2 : 0 ≤ B2 s;  s3 : ∀ l < n1, 1 ≤ 1000 * v (s + 1) l
  --> s4 : ∀ l < nv + nb + 1, (1 - B4 s / 2) * v s l + b s l * om s l ^ 3 + M s l / 2 - B2 s / 6 * (v (s + 1) l * (↑l * hc) ^ 2) + |dsl s| * slk l ≤ v (s + 1) l
  have lω := st_lb h0 (om s); have hb := st_bs h0 (b_cut s)
  --> lω : LB (st hc (om s));  hb : BS (st hc (b s))
  have ev : ∀ᶠ q in 𝓝 0, st hc (fun l => if l < nv + nb + 1 then M s l else 0) q = M s 0 := by
    filter_upwards [Metric.ball_mem_nhds 0 h0] with q h
    --> q : Space;  h : q ∈ Metric.ball 0 hc
    simp [st, Nat.lt_one_iff.1 ((ix_lt h0 q 1).2 (by simpa using h))]
  rw [en, if_neg s.succ_ne_zero, Nat.add_sub_cancel, ← ev.self_of_nhds]
  --> ⊢ Good (st hc (v (s + 1))) ((1 - B4 s / 2) * en s + (gain s / 4 - dens * st hc (fun l => if l < nv + nb + 1 then M s l else 0) 0 / 2 - 6400 * |dsl s|))
  refine (ih (by omega)).step (B := B2 s) (b := fun r => b s (ix hc r)) (st_bs h0 (v_cut s)).int hb (fun _ => b_nn _ _)
    (fun k e => ((ix_lt h0 k _).1 (not_imp_comm.1 (b_cut _ _) e)).le.trans h2) lω (fun k => by unfold st om; split_ifs <;> simp) (st_bs h0 (v_cut _)) (fun q => ?_) (by simp [st])
    (st_bs h0 fun _ h => if_neg h) (EventuallyEq.continuousAt ev) (M_ge h0 s)
    (st_lo (n := nb) (F := fun i => b s i * (i * hc) ^ 2) h0 (fun i h => by simp [b_cut s i h]) (hb.mul (by fun_prop)).int fun k => mul_le_mul_of_nonneg_left (by grw [ix_le h0]) (b_nn _ _))
    (st_hi h0 (fun i h => by simp [b_cut s i h]) (fun _ => mul_nonneg (b_nn _ _) (by positivity)) fun k => mul_le_mul_of_nonneg_left (by grw [← ix_gt h0]) (b_nn _ _)) s1
    (st_lo h0 (fun i h => by simp [b_cut s i h]) (hb.mul (by fun_prop)).int fun k => mul_le_mul_of_nonneg_left (by grw [ix_le h0, ← ix_gt h0, st]) (b_nn _ _)) (abs_nonneg _) fun q => ?_
  --> q : Space  ⊢ bl 0.15 q ≤ 1000 * st hc (v (s + 1)) q
  · unfold bl; split_ifs with c
    --> c : ‖q‖ < 0.15  ⊢ 1 ≤ 1000 * st hc (v (s + 1)) q
    · exact s3 _ ((ix_lt h0 _ _).2 (c.trans_le h1))
    --> c : ¬‖q‖ < 0.15  ⊢ 0 ≤ 1000 * st hc (v (s + 1)) q
    · exact mul_nonneg (by simp) (v_nn _ _)
  --> q : Space
  --> ⊢ (1 - B4 s / 2) * st hc (v s) q + b s (ix hc ‖q‖) * st hc (om s) q ^ 3 + st hc … q / 2 - B2 s / 6 * (st hc (v (s + 1)) q * ‖q‖ ^ 2) + |dsl s| * sl q ≤ st hc (v (s + 1)) q
  simp only [st]; split_ifs with c
  --> c : ix hc ‖q‖ < nv + nb + 1
  --> ⊢ (1 - B4 s / 2) * v s (ix hc ‖q‖) + b s (ix hc ‖q‖) * om s (ix hc ‖q‖) ^ 3 + M s (ix hc ‖q‖) / 2 - B2 s / 6 * (v (s + 1) (ix hc ‖q‖) * ‖q‖ ^ 2) + |dsl s| * sl q ≤ v (s + 1) (ix hc ‖q‖)
  · refine le_trans ?_ (s4 _ c)
    --> ⊢ … ≤ (1 - B4 s / 2) * v s (ix hc ‖q‖) + b s (ix hc ‖q‖) * om s (ix hc ‖q‖) ^ 3 + M s (ix hc ‖q‖) / 2 - B2 s / 6 * (v (s + 1) (ix hc ‖q‖) * (↑(ix hc ‖q‖) * hc) ^ 2) + |dsl s| * slk (ix hc ‖q‖)
    have := v_nn (s + 1) (ix hc ‖q‖)
    --> this : 0 ≤ v (s + 1) (ix hc ‖q‖)
    grw [sl_le h0 h1 h3 c, ix_le h0]
  --> c : ¬ix hc ‖q‖ < nv + nb + 1
  --> ⊢ (1 - B4 s / 2) * v s (ix hc ‖q‖) + b s (ix hc ‖q‖) * om s (ix hc ‖q‖) ^ 3 + 0 / 2 - B2 s / 6 * (v (s + 1) (ix hc ‖q‖) * ‖q‖ ^ 2) + |dsl s| * sl q ≤ v (s + 1) (ix hc ‖q‖)
  rw [v_cut _ _ (by omega), v_cut _ _ (by omega), b_cut _ _ (by omega)]
  --> ⊢ (1 - B4 s / 2) * 0 + 0 * om s (ix hc ‖q‖) ^ 3 + 0 / 2 - B2 s / 6 * (0 * ‖q‖ ^ 2) + |dsl s| * sl q ≤ 0
  rw [ix_lt h0] at c; grw [sl_neg (by linarith)]; /-> c : ¬‖q‖ < ↑(nv + nb + 1) * hc  ⊢ (1 - B4 s / 2) * 0 + 0 * om s (ix hc ‖q‖) ^ 3 + 0 / 2 - B2 s / 6 * (0 * ‖q‖ ^ 2) + |dsl s| * 0 ≤ 0 -/ simp
lemma ga_gau (t q) : ga t⁻¹ q = gau t ‖q‖ := by simp [ga, gau]
theorem claim (f : Facts) {c} (lt : c < Numerics.lower) : Claim c := by
  have G := good f ns le_rfl
  --> G : Good (st hc (v ns)) (en ns)
  obtain ⟨⟨h0, -, h1, -, -, h3, h4, hL, -⟩, -, ps, ht, tl, tp, -⟩ := f
  --> h0 : 0 < hc;  h1 : 0.15 ≤ ↑n1 * hc;  h3 : ↑(nv + nb + 1) * hc ≤ 1.5;  h4 : 1 ≤ ↑(nv + nb + 1) * hc
  --> hL : 0 < Lam;  ps : psd nq fun a c => Q a c;  ht : ∀ a < nq, ∀ c < nq, 0 < tt a c ∧ 1 ≤ dd a c
  --> tl : ∑ a ∈ Finset.range nq, ∑ c ∈ Finset.range nq, |Q a c| * (1 / tt a c) ^ 3 * (π * rexp (-dd a c)) ≤ 0.9999999
  --> tp : ∀ l < nv + nb + 1, ∀ j < 16, 8 * π ^ 2 * (v ns l + |dsl ns| * slk l) + ∑ a ∈ Finset.range nq, ∑ c ∈ Finset.range nq, Q a c * (1 / tt a c) ^ 3 * gau (tt a c) (↑(16 * l + j + if 0 ≤ Q a c then 0 else 1) * (hc / 16)) ≤ 0.9999999 * (gau Lam (↑(16 * l + j + 1) * (hc / 16)) / (π * (↑(16 * l + j + 1) * (hc / 16)) ^ 2))
  let S := Finset.range nq ×ˢ Finset.range nq
  replace ht (z) (h : z ∈ S) := ht z.1 (by simp [S] at h; exact h.1) z.2 (by simp [S] at h; /-> z : ℕ × ℕ;  h : z.1 < nq ∧ z.2 < nq  ⊢ z.2 < nq -/ exact h.2)
  --> ht : ∀ z ∈ S, 0 < tt z.1 z.2 ∧ 1 ≤ dd z.1 z.2
  have i1 (z h) := (gh_int (ht z h).1).const_mul (Q z.1 z.2); have i2 (z h) := (ga_int (ht z h).1).const_mul (Q z.1 z.2)
  --> i1 : ∀ z ∈ S, Integrable (fun x => Q z.1 z.2 * gh (tt z.1 z.2) x) volume
  --> i2 : ∀ z ∈ S, Integrable (fun x => Q z.1 z.2 * ga (tt z.1 z.2) x) volume
  refine G.claim (st_bs h0 (v_cut _)).int (abs_nonneg (dsl ns)) hL (integrable_finset_sum S i1) (integrable_finset_sum S i2) (fun r => ?_) (fun r => ?_) (fun q q0 => ?_) (lt.trans_eq ?_)
  --> r : Space
  --> ⊢ ft (fun a => ∑ i ∈ S, Q i.1 i.2 * gh (tt i.1 i.2) a) r = ↑(∑ i ∈ S, Q i.1 i.2 * ga (tt i.1 i.2) r)
  · simp only [ft, Complex.ofReal_sum, Finset.sum_mul]
    --> ⊢ ∫ (k : Space), ∑ i ∈ S, ↑(Q i.1 i.2 * gh (tt i.1 i.2) k) * ex ⟪k, r⟫_ℝ = ∑ i ∈ S, ↑(Q i.1 i.2 * ga (tt i.1 i.2) r)
    rw [integral_finset_sum _ fun z h => by exact int_ex (i1 z h).ofReal (by fun_prop)]
    --> ⊢ ∑ i ∈ S, ∫ (a : Space), ↑(Q i.1 i.2 * gh (tt i.1 i.2) a) * ex ⟪a, r⟫_ℝ = …
    exact Finset.sum_congr rfl fun z h => (ft_mul _ _ _).trans (by simp [ft_gh (ht z h).1])
  --> r : Space  ⊢ 0 ≤ ∑ i ∈ S, Q i.1 i.2 * ga (tt i.1 i.2) r
  · refine (ps fun a => ga (al a) r).trans_eq ?_
    --> ⊢ ∑ i ∈ Finset.range nq, ∑ j ∈ Finset.range nq, ga (al i) r * (fun a c => Q a c) i j * ga (al j) r = …
    rw [Finset.sum_product]; congr 1; ext a; congr 1; ext c
    --> lt : c✝ < Numerics.lower;  a c : ℕ
    --> ⊢ ga (al a) r * (fun a c => Q a c) a c * ga (al c) r = Q (a, c).1 (a, c).2 * ga (tt (a, c).1 (a, c).2) r
    have : ga (tt a c) r = ga (al a) r * ga (al c) r := by unfold ga tt; rw [Real.sq_sqrt (by positivity), ← Real.exp_add]; /-> ⊢ rexp (-(π * (al a ^ 2 + al c ^ 2)) * ‖r‖ ^ 2) = rexp (-(π * al a ^ 2) * ‖r‖ ^ 2 + -(π * al c ^ 2) * ‖r‖ ^ 2) -/ ring_nf
    simp only [this]; /-> ⊢ ga (al a) r * Q a c * ga (al c) r = Q a c * (ga (al a) r * ga (al c) r) -/ ring
  --> q : Space;  q0 : q ≠ 0
  --> ⊢ 8 * π ^ 2 * (st hc (v ns) q + |dsl ns| * sl q) + ∑ i ∈ S, Q i.1 i.2 * gh (tt i.1 i.2) q ≤ 0.9999999 * vL Lam q
  · simp only [gh, vL, ga_gau, st]
    --> ⊢ 8 * π ^ 2 * (v ns (ix hc ‖q‖) + |dsl ns| * sl q) + ∑ x ∈ S, Q x.1 x.2 * ((tt x.1 x.2)⁻¹ ^ 3 * gau (tt x.1 x.2) ‖q‖) ≤ 0.9999999 * (gau Lam ‖q‖ / (π * ‖q‖ ^ 2))
    by_cases c : ix hc ‖q‖ < nv + nb + 1
    --> lt : c✝ < Numerics.lower;  c : ix hc ‖q‖ < nv + nb + 1
    · have := tp _ c _ (Nat.mod_lt (ix (hc / 16) ‖q‖) (by simp))
      --> this : 8 * π ^ 2 * (v ns (ix hc ‖q‖) + |dsl ns| * slk (ix hc ‖q‖)) + ∑ a ∈ Finset.range nq, ∑ c ∈ Finset.range nq, Q a c * (1 / tt a c) ^ 3 * gau (tt a c) (↑(16 * ix hc ‖q‖ + ix (hc / 16) ‖q‖ % 16 + if 0 ≤ Q a c then 0 else 1) * (hc / 16)) ≤ 0.9999999 * (gau Lam (↑(16 * ix hc ‖q‖ + ix (hc / 16) ‖q‖ % 16 + 1) * (hc / 16)) / (π * (↑(16 * ix hc ‖q‖ + ix (hc / 16) ‖q‖ % 16 + 1) * (hc / 16)) ^ 2))
      have e : 16 * ix hc ‖q‖ + ix (hc / 16) ‖q‖ % 16 = ix (hc / 16) ‖q‖ := by rw [← ix_div (h := hc) (m := 16) (by simp)]; /-> ⊢ 16 * (ix (hc / ↑16) ‖q‖ / 16) + ix (hc / 16) ‖q‖ % 16 = ix (hc / 16) ‖q‖ -/ exact Nat.div_add_mod _ _
      have h5 : 0 < hc / 16 := by positivity
      have l := ix_le h5 q; have u := (ix_gt h5 q).le
      --> l : ↑(ix (hc / 16) ‖q‖) * (hc / 16) ≤ ‖q‖;  u : ‖q‖ ≤ (↑(ix (hc / 16) ‖q‖) + 1) * (hc / 16)
      rw [e] at this; push_cast at this
      --> this : … + ∑ x ∈ Finset.range nq, ∑ x_1 ∈ Finset.range nq, Q x x_1 * (1 / tt x x_1) ^ 3 * gau (tt x x_1) ((↑(ix (hc / 16) ‖q‖) + if 0 ≤ Q x x_1 then 0 else 1) * (hc / 16)) ≤ 0.9999999 * (gau Lam ((↑(ix (hc / 16) ‖q‖) + 1) * (hc / 16)) / (π * ((↑(ix (hc / 16) ‖q‖) + 1) * (hc / 16)) ^ 2))
      refine le_trans ?_ (this.trans (by unfold gau; simp only [neg_mul]; /-> ⊢ 0.9999999 * (rexp (-(π * (1 / Lam) ^ 2 * ((↑(ix (hc / 16) ‖q‖) + 1) * (hc / 16)) ^ 2)) / (π * ((↑(ix (hc / 16) ‖q‖) + 1) * (hc / 16)) ^ 2)) ≤ 0.9999999 * (rexp (-(π * (1 / Lam) ^ 2 * ‖q‖ ^ 2)) / (π * ‖q‖ ^ 2)) -/ gcongr))
      --> ⊢ … ≤ 8 * π ^ 2 * (v ns (ix hc ‖q‖) + |dsl ns| * slk (ix hc ‖q‖)) + ∑ x ∈ Finset.range nq, ∑ x_1 ∈ Finset.range nq, Q x x_1 * (1 / tt x x_1) ^ 3 * gau (tt x x_1) ((↑(ix (hc / 16) ‖q‖) + if 0 ≤ Q x x_1 then 0 else 1) * (hc / 16))
      grw [sl_le h0 h1 h3 c, Finset.sum_product]; gcongr 3 with a _ c
      --> lt : c✝¹ < Numerics.lower;  a : ℕ;  a✝¹ : a ∈ Finset.range nq;  c : ℕ;  a✝ : c ∈ Finset.range nq
      --> ⊢ Q (a, c).1 (a, c).2 * ((tt (a, c).1 (a, c).2)⁻¹ ^ 3 * gau (tt (a, c).1 (a, c).2) ‖q‖) ≤ Q a c * (1 / tt a c) ^ 3 * gau (tt a c) ((↑(ix (hc / 16) ‖q‖) + if 0 ≤ Q a c then 0 else 1) * (hc / 16))
      simp only [gau, neg_mul, one_div, mul_assoc (Q _ _)]
      --> ⊢ Q a c * ((tt a c)⁻¹ ^ 3 * rexp (-(π * (tt a c)⁻¹ ^ 2 * ‖q‖ ^ 2))) ≤ Q a c * ((tt a c)⁻¹ ^ 3 * rexp (-(π * (tt a c)⁻¹ ^ 2 * … ^ 2)))
      have : 0 ≤ tt a c := Real.sqrt_nonneg _
      split_ifs with k
      --> k : 0 ≤ Q a c
      --> ⊢ … ≤ Q a c * ((tt a c)⁻¹ ^ 3 * rexp (-(π * (tt a c)⁻¹ ^ 2 * ((↑(ix (hc / 16) ‖q‖) + 0) * (hc / 16)) ^ 2)))
      · rw [add_zero]; /-> ⊢ … ≤ Q a c * ((tt a c)⁻¹ ^ 3 * rexp (-(π * (tt a c)⁻¹ ^ 2 * (↑(ix (hc / 16) ‖q‖) * (hc / 16)) ^ 2))) -/ gcongr
      --> k : ¬0 ≤ Q a c
      --> ⊢ … ≤ Q a c * ((tt a c)⁻¹ ^ 3 * rexp (-(π * (tt a c)⁻¹ ^ 2 * ((↑(ix (hc / 16) ‖q‖) + 1) * (hc / 16)) ^ 2)))
      · exact mul_le_mul_of_nonpos_left (by gcongr) (not_le.1 k).le
    --> lt : c✝ < Numerics.lower;  c : ¬ix hc ‖q‖ < nv + nb + 1
    rw [v_cut _ _ (by omega)]; rw [ix_lt h0, not_lt] at c
    --> c : ↑(nv + nb + 1) * hc ≤ ‖q‖  ⊢ 8 * π ^ 2 * (0 + |dsl ns| * sl q) + … ≤ …
    have : 0 < gau Lam ‖q‖ := Real.exp_pos _
    grw [sl_neg (h4.trans c), ← tl, ← Finset.sum_product', Finset.sum_mul]; simp only [mul_zero, zero_add]; gcongr 1 with z h
    --> z : ℕ × ℕ;  h : z ∈ S
    --> ⊢ Q z.1 z.2 * ((tt z.1 z.2)⁻¹ ^ 3 * gau (tt z.1 z.2) ‖q‖) ≤ |Q z.1 z.2| * (1 / tt z.1 z.2) ^ 3 * (π * rexp (-dd z.1 z.2)) * (gau Lam ‖q‖ / (π * ‖q‖ ^ 2))
    obtain ⟨t0, d⟩ := ht z h
    --> t0 : 0 < tt z.1 z.2;  d : 1 ≤ dd z.1 z.2
    have e : gau (tt z.1 z.2) ‖q‖ = gau Lam ‖q‖ * Real.exp (-dd z.1 z.2) / Real.exp (dd z.1 z.2 * (‖q‖ ^ 2 - 1)) := by
      simp only [gau, dd, ← Real.exp_add, ← Real.exp_sub]; /-> ⊢ rexp (-(π * (1 / tt z.1 z.2) ^ 2) * ‖q‖ ^ 2) = rexp (-(π * (1 / Lam) ^ 2) * ‖q‖ ^ 2 + -(((1 / tt z.1 z.2) ^ 2 - (1 / Lam) ^ 2) * π) - ((1 / tt z.1 z.2) ^ 2 - (1 / Lam) ^ 2) * π * (‖q‖ ^ 2 - 1)) -/ ring_nf
    have k : ‖q‖ ^ 2 ≤ Real.exp (dd z.1 z.2 * (‖q‖ ^ 2 - 1)) := by grw [← Real.add_one_le_exp]; /-> ⊢ ‖q‖ ^ 2 ≤ dd z.1 z.2 * (‖q‖ ^ 2 - 1) + 1 -/ nlinarith only [d, one_le_pow₀ (n := 2) (h4.trans c)]
    grw [e, le_abs_self (Q _ _), ← k]; apply le_of_eq; /-> ⊢ |Q z.1 z.2| * ((tt z.1 z.2)⁻¹ ^ 3 * (gau Lam ‖q‖ * rexp (-dd z.1 z.2) / ‖q‖ ^ 2)) = … -/ field_simp
  --> ⊢ Numerics.lower = 4 * π ^ 2 * (en ns - 6400 * |dsl ns|) - Lam + (∑ i ∈ S, Q i.1 i.2 * ga (tt i.1 i.2) 0) / 2 - rho / 2 * (1 / Lam ^ 2 + ∫ (r : Space), ∑ i ∈ S, Q i.1 i.2 * ga (tt i.1 i.2) r)
  · rw [integral_finset_sum _ i2, Finset.sum_congr rfl fun z h => (integral_const_mul (Q z.1 z.2) _).trans (congrArg _ (int_ga (ht z h).1))]
    --> ⊢ Numerics.lower = … - rho / 2 * (1 / Lam ^ 2 + ∑ z ∈ S, Q z.1 z.2 * (tt z.1 z.2)⁻¹ ^ 3)
    simp [Numerics.lower, ga, S, Finset.sum_product, dens, rho]
end Low
end J
end
noncomputable section
namespace J
open MeasureTheory Filter Topology Set ComplexConjugate
open scoped Real InnerProductSpace
abbrev Z := Fin 3 → ℤ
def zz (z : Z) : Space := .toLp 2 fun c => z c
@[simp] lemma zz_ap (z c) : zz z c = z c := rfl
def II (N : ℕ) (f : Z → ℝ) : ℝ := (∑' z, f z) / N
def cv (N : ℕ) (f g : Z → ℝ) (q : Z) : ℝ := II N fun k => f k * g (q - k)
lemma II_eq {N f} (B : Finset Z) (h : ∀ z ∉ B, f z = 0) : II N f = (∑ z ∈ B, f z) / N := by rw [II, tsum_eq_sum h]
end J
end
noncomputable section
namespace J
open MeasureTheory Filter Topology Set ComplexConjugate
open scoped Real InnerProductSpace
/-! Lattice sums in the infinite-volume limit, and interval arithmetic for them. -/
lemma cyl {F : ℝ → ℝ → ℝ} (i1 : Integrable fun k : Space => F (‖k‖ ^ 2) (k 0)) : ∫ k : Space, F (‖k‖ ^ 2) (k 0) = ∫ z, π * ∫ A, if z ^ 2 ≤ A then F A z else 0 := by
  have mp := (PiLp.volume_preserving_toLp (Fin 3)).comp (volume_preserving_piFinSuccAbove (fun _ : Fin 3 => ℝ) 0).symm
  --> mp : MeasurePreserving (WithLp.toLp 2 ∘ ⇑(MeasurableEquiv.piFinSuccAbove (fun x => ℝ) 0).symm) volume volume
  rw [← mp.integral_comp ((MeasurableEquiv.toLp 2 _).measurableEmbedding.comp (MeasurableEquiv.measurableEmbedding _))]
  --> ⊢ ∫ (x : ℝ × (Fin 2 → ℝ)), F (‖(WithLp.toLp 2 ∘ ⇑(MeasurableEquiv.piFinSuccAbove (fun x => ℝ) 0).symm) x‖ ^ 2) (((WithLp.toLp 2 ∘ ⇑(MeasurableEquiv.piFinSuccAbove (fun x => ℝ) 0).symm) x).ofLp 0) ∂volume = …
  refine (integral_prod _ (mp.integrable_comp_of_integrable i1)).trans ?_
  --> ⊢ ∫ (x : ℝ) (y : Fin 2 → ℝ), ((fun k => F (‖k‖ ^ 2) (k.ofLp 0)) ∘ WithLp.toLp 2 ∘ …) (x, y) = …
  · congr 1; ext z
    --> z : ℝ  ⊢ ∫ (y : Fin 2 → ℝ), … (z, y) = …
    refine Eq.trans ?_ ((plane fun s => F (z ^ 2 + s) z).trans ?_)
    --> ⊢ … = ∫ (w : Fin 2 → ℝ), F (z ^ 2 + ∑ c, w c ^ 2) z
    · congr 1; ext w; simp only [Function.comp, EuclideanSpace.real_norm_sq_eq]; rw [Fin.sum_univ_succ]; simp [Fin.insertNthEquiv]
    --> ⊢ π * ∫ (s : ℝ) in Ioi 0, F (z ^ 2 + s) z = π * ∫ (A : ℝ), if z ^ 2 ≤ A then F A z else 0
    · rw [← integral_Ici_eq_integral_Ioi, ← integral_indicator measurableSet_Ici]; symm
      --> ⊢ (π * …) = π * ∫ (x : ℝ), (Ici 0).indicator (fun t => F (z ^ 2 + t) z) x
      rw [← integral_add_left_eq_self _ (z ^ 2)]; simp [indicator]
lemma lens {R : ℝ} (h : 0 < R) (p : Space) : ∫ k, bl R k * bl R (p - k) = π * (4 / 3 * R ^ 3 - R ^ 2 * min ‖p‖ (2 * R) + min ‖p‖ (2 * R) ^ 3 / 12) := by
  let F (A z : ℝ) : ℝ := if A < R ^ 2 ∧ A < R ^ 2 - ‖p‖ ^ 2 + 2 * z then 1 else 0
  have e (k p') (n : ‖p'‖ = ‖p‖) : bl R k * bl R (p' - k) = F (‖k‖ ^ 2) ⟪k, p'⟫_ℝ := by
    simp only [bl, ite_zero_mul_ite_zero, ← sq_lt_sq₀ (norm_nonneg _) h.le, norm_sub_sq_real, n, real_inner_comm k, F]; /-> ⊢ (if ‖k‖ ^ 2 < R ^ 2 ∧ ‖p‖ ^ 2 - 2 * ⟪k, p'⟫_ℝ + ‖k‖ ^ 2 < R ^ 2 then 1 * 1 else 0) = if ‖k‖ ^ 2 < R ^ 2 ∧ ‖k‖ ^ 2 < R ^ 2 - ‖p‖ ^ 2 + 2 * ⟪k, p'⟫_ℝ then 1 else 0 -/ grind
  have i := ((bl_bs R).mul (g := fun k => bl R (EuclideanSpace.single 0 ‖p‖ - k)) (by fun_prop)).int (μ := volume)
  --> i : Integrable (fun x => bl R x * bl R (EuclideanSpace.single 0 ‖p‖ - x)) volume
  simp only [e _ (EuclideanSpace.single 0 ‖p‖) (by simp), EuclideanSpace.inner_single_right, conj_trivial] at i
  --> i : Integrable (fun x => F (‖x‖ ^ 2) (‖p‖ * x.ofLp 0)) volume
  simp only [e _ p rfl]; rw [axis (fun r => F (r ^ 2)) p 0, cyl (F := fun A z => F A (‖p‖ * z)) i, integral_const_mul]; congr 1
  --> ⊢ (∫ (a : ℝ) (A : ℝ), if a ^ 2 ≤ A then F A (‖p‖ * a) else 0) = … + min ‖p‖ (2 * R) ^ 3 / 12
  have p0 := norm_nonneg p; simp only [F]; generalize ‖p‖ = t at p0
  --> t : ℝ;  p0 : 0 ≤ t
  --> ⊢ (∫ (a : ℝ) (A : ℝ), if a ^ 2 ≤ A then if A < R ^ 2 ∧ A < R ^ 2 - t ^ 2 + 2 * (t * a) then 1 else 0 else 0) = 4 / 3 * R ^ 3 - R ^ 2 * min t (2 * R) + min t (2 * R) ^ 3 / 12
  rw [← integral_add_right_eq_self _ (t / 2)]
  --> ⊢ ∫ (x : ℝ), ∫ (A : ℝ), if (x + t / 2) ^ 2 ≤ A then if A < R ^ 2 ∧ A < R ^ 2 - t ^ 2 + 2 * (t * (x + t / 2)) then 1 else 0 else 0 ∂volume = …
  trans ∫ z, max (R ^ 2 - (|z| + t / 2) ^ 2) 0
  --> ⊢ … = ∫ (z : ℝ), max (R ^ 2 - (|z| + t / 2) ^ 2) 0
  · congr 1; ext z; simp only [← lt_min_iff, ← ite_and, ← mem_Ico, ← indicator_apply _ (fun _ => (1:ℝ)), integral_indicator_const _ measurableSet_Ico, Real.volume_real_Ico, smul_eq_mul, mul_one]; congr 1
    --> z : ℝ
    --> ⊢ min (R ^ 2) (R ^ 2 - t ^ 2 + 2 * (t * (z + t / 2))) - (z + t / 2) ^ 2 = R ^ 2 - (|z| + t / 2) ^ 2
    rcases le_total 0 z with k | k
    --> k : 0 ≤ z
    · rw [abs_of_nonneg k, min_eq_left (by nlinarith)]
    --> k : z ≤ 0
    · rw [abs_of_nonpos k, min_eq_right (by nlinarith)]; /-> ⊢ R ^ 2 - t ^ 2 + 2 * (t * (z + t / 2)) - (z + t / 2) ^ 2 = R ^ 2 - (-z + t / 2) ^ 2 -/ ring
  --> ⊢ ∫ (z : ℝ), max (R ^ 2 - (|z| + t / 2) ^ 2) 0 = 4 / 3 * R ^ 3 - R ^ 2 * min t (2 * R) + min t (2 * R) ^ 3 / 12
  rw [integral_comp_abs (f := fun z => max (R ^ 2 - (z + t / 2) ^ 2) 0), setIntegral_eq_of_subset_of_forall_diff_eq_zero (s := Ioc 0 (R - t / 2)) measurableSet_Ioi Ioc_subset_Ioi_self
    fun z k => max_eq_right (by have : R - t / 2 < z := not_le.1 fun l => k.2 ⟨k.1, l⟩; /-> z : ℝ;  k : z ∈ Ioi 0 \ Ioc 0 (R - t / 2)  ⊢ R ^ 2 - (z + t / 2) ^ 2 ≤ 0 -/ nlinarith)]
  --> ⊢ 2 * ∫ (x : ℝ) in Ioc 0 (R - t / 2), max (R ^ 2 - (x + t / 2) ^ 2) 0 ∂volume = …
  rcases le_total t (2 * R) with k | k
  --> k : t ≤ 2 * R
  · rw [min_eq_left k, setIntegral_congr_fun measurableSet_Ioc fun z l => max_eq_left (by nlinarith [l.1, l.2]), ← intervalIntegral.integral_of_le (by linarith), intervalIntegral.integral_comp_add_right (R ^ 2 - · ^ 2)]
    --> ⊢ 2 * ∫ (x : ℝ) in 0 + t / 2..R - t / 2 + t / 2, R ^ 2 - x ^ 2 = 4 / 3 * R ^ 3 - R ^ 2 * t + t ^ 3 / 12
    simp; /-> ⊢ 2 * ((R - t / 2) * R ^ 2 - (R ^ 3 - (t / 2) ^ 3) / (2 + 1)) = 4 / 3 * R ^ 3 - R ^ 2 * t + t ^ 3 / 12 -/ ring
  --> k : 2 * R ≤ t
  · rw [min_eq_right k, Ioc_eq_empty (by linarith)]; simp; /-> ⊢ 0 = 4 / 3 * R ^ 3 - R ^ 2 * (2 * R) + (2 * R) ^ 3 / 12 -/ ring
lemma int_bl {R : ℝ} (h : 0 < R) : ∫ k, bl R k = 4 / 3 * π * R ^ 3 := Eq.trans (by simp +contextual [bl]) ((lens h 0).trans (by simp [h.le]; /-> ⊢ π * (4 / 3 * R ^ 3) = 4 / 3 * π * R ^ 3 -/ ring))
def NN (j : ℕ) := 4 * (j + 1) ^ 3
def LL (j : ℕ) : ℝ := 6.448 * (2 * (j + 1) : ℕ)
def nd : ℝ := 1 / 6.448 ^ 3 / 2
lemma nd_pos : 0 < nd := by norm_num [nd]
lemma LL_pos (j) : 0 < LL j := by unfold LL; positivity
lemma NN_pos (j) : 0 < NN j := by unfold NN; /-> ⊢ 0 < 4 * (j + 1) ^ 3 -/ positivity
lemma NN_eq (j) : NN j = nd * LL j ^ 3 := by simp [NN, LL, nd]; /-> ⊢ 4 * (↑j + 1) ^ 3 = (6.448 ^ 3)⁻¹ / 2 * (6.448 * (2 * (↑j + 1))) ^ 3 -/ ring
lemma n_lim : Tendsto (fun j : ℕ => 2 * (j + 1)) atTop atTop := tendsto_atTop_mono (fun j => by simp; omega) tendsto_id
lemma LL_lim : Tendsto LL atTop atTop := (tendsto_natCast_atTop_atTop.comp n_lim).const_mul_atTop (by norm_num)
def pt (j : ℕ) (z : Z) := (LL j)⁻¹ • zz z
@[simp] lemma pt_zero (j) : pt j 0 = 0 := by ext; /-> i✝ : Fin 3  ⊢ (pt j 0).ofLp i✝ = WithLp.ofLp 0 i✝ -/ simp [pt]
@[simp] lemma pt_neg (j z) : pt j (-z) = -pt j z := by ext; /-> i✝ : Fin 3  ⊢ (pt j (-z)).ofLp i✝ = (-pt j z).ofLp i✝ -/ simp [pt]
lemma pt_sub (j y z) : pt j (y - z) = pt j y - pt j z := by ext; /-> i✝ : Fin 3  ⊢ (pt j (y - z)).ofLp i✝ = (pt j y - pt j z).ofLp i✝ -/ simp [pt, mul_sub]
def flo (j : ℕ) (x : Space) : Z := fun c => ⌊LL j * x c⌋
lemma flo_m (j) : Measurable (flo j) := by unfold flo; /-> ⊢ Measurable fun x c => ⌊LL j * x.ofLp c⌋ -/ fun_prop
lemma flo_near (j x) : ‖pt j (flo j x) - x‖ ≤ 2 / LL j := by
  have L := LL_pos j
  --> L : 0 < LL j
  refine le_of_sq_le_sq ?_ (by positivity)
  --> ⊢ ‖pt j (flo j x) - x‖ ^ 2 ≤ (2 / LL j) ^ 2
  grw [EuclideanSpace.real_norm_sq_eq, Finset.sum_le_card_nsmul _ _ (1 / LL j ^ 2)]
  --> ⊢ Finset.univ.card • (1 / LL j ^ 2) ≤ (2 / LL j) ^ 2
  · simp; field_simp; /-> ⊢ 3 ≤ 2 ^ 2 -/ norm_num
  --> ⊢ ∀ x_1 ∈ Finset.univ, (pt j (flo j x) - x).ofLp x_1 ^ 2 ≤ 1 / LL j ^ 2
  intro c _; simp [pt, flo]; field_simp; /-> c : Fin 3;  a✝ : c ∈ Finset.univ  ⊢ (↑⌊LL j * x.ofLp c⌋ - LL j * x.ofLp c) ^ 2 ≤ 1 -/ nlinarith [Int.floor_le (LL j * x c), Int.lt_floor_add_one (LL j * x c)]
lemma flo_lim (x) : Tendsto (fun j => pt j (flo j x)) atTop (𝓝 x) := tendsto_iff_norm_sub_tendsto_zero.2 (squeeze_zero (by simp) (flo_near · x) (LL_lim.const_div_atTop _))
lemma flo_le {j x} (h : flo j x ≠ 0) : ‖x‖ ≤ 3 * ‖pt j (flo j x)‖ := by
  obtain ⟨c, h⟩ := Function.ne_iff.1 h
  --> c : Fin 3;  h : flo j x c ≠ 0 c
  have L := LL_pos j
  --> L : 0 < LL j
  have : (LL j)⁻¹ * 1 ≤ ‖pt j (flo j x)‖ := by grw [pt, norm_smul_of_nonneg (by positivity), ← PiLp.norm_apply_le _ c]; gcongr; simp; /-> ⊢ 1 ≤ |↑(flo j x c)| -/ exact_mod_cast Int.one_le_abs h
  linear_combination norm_le_norm_add_norm_sub (pt j (flo j x)) x + flo_near j x + 2 * this
lemma flo_int (j) {f : Z → ℝ} (i : Integrable fun x => f (flo j x)) : Summable f ∧ II (NN j) f = (∫ x, f (flo j x)) / nd := by
  have L := LL_pos j
  --> L : 0 < LL j
  have e : volume.map (flo j) = ENNReal.ofReal (1 / LL j) ^ 3 • .count := Measure.ext_of_singleton fun z => by
    --> z : Z  ⊢ (Measure.map (flo j) volume) {z} = (ENNReal.ofReal (1 / LL j) ^ 3 • Measure.count) {z}
    rw [Measure.map_apply (flo_m j) (by simp), show flo j ⁻¹' {z} = WithLp.ofLp ⁻¹' univ.pi fun c => Ico (z c / LL j) ((z c + 1) / LL j) by ext x; /-> x : Space  ⊢ x ∈ flo j ⁻¹' {z} ↔ x ∈ WithLp.ofLp ⁻¹' univ.pi fun c => Ico (↑(z c) / LL j) ((↑(z c) + 1) / LL j) -/ simp [flo, funext_iff, Int.floor_eq_iff, div_le_iff₀' L, lt_div_iff₀' L],
      (PiLp.volume_preserving_ofLp _).measure_preimage (MeasurableSet.univ_pi fun _ => measurableSet_Ico).nullMeasurableSet, Real.volume_pi_Ico]
    --> ⊢ ∏ i, ENNReal.ofReal ((↑(z i) + 1) / LL j - ↑(z i) / LL j) = …
    simp [add_div]
  have k := (integrable_map_measure (g := f) .of_discrete (flo_m j).aemeasurable).2 i
  --> k : Integrable f (Measure.map (flo j) volume)
  constructor
  --> ⊢ Summable f
  · rw [e, integrable_smul_measure (by simp [L]) (by simp), integrable_count_iff] at k; /-> k : Summable fun x => ‖f x‖ -/ exact k.of_norm
  --> ⊢ II (NN j) f = (∫ (x : Space), f (flo j x)) / nd
  rw [← integral_map (flo_m j).aemeasurable k.1, integral_countable k, e, II, NN_eq]; simp [Measure.real, L.le, tsum_mul_left]; /-> ⊢ (∑' (z : Z), f z) / (nd * LL j ^ 3) = ((LL j ^ 3)⁻¹ * ∑' (z : Z), f z) / nd -/ ring
abbrev Sq := ℕ → Z → ℝ
def Conv (f : Sq) (F : Space → ℝ) := ∀ᵐ x, ∀ z : ℕ → Z, Tendsto (fun j => pt j (z j)) atTop (𝓝 x) → Tendsto (fun j => f j (z j)) atTop (𝓝 (F x))
def Bd (f : Sq) := ∃ C, ∀ᶠ j in atTop, ∀ z, ‖f j z‖ ≤ C
def Su (R : ℝ) (f : Sq) := ∀ᶠ j in atTop, ∀ z, R ≤ ‖pt j z‖ → f j z = 0
variable {f g : Sq} {F G : Space → ℝ} {R S : ℝ}
lemma Conv.m (c : Conv f F) : AEStronglyMeasurable F volume :=
  aestronglyMeasurable_of_tendsto_ae atTop (fun j => ((measurable_of_countable (f j)).comp (flo_m j)).aestronglyMeasurable) (c.mono fun x h => h _ (flo_lim x))
lemma Conv.dom (c : Conv f F) (i : Integrable G) (l : ∀ᶠ j in atTop, ∀ x ≠ 0, ‖f j (flo j x)‖ ≤ G x) :
    Integrable F ∧ Tendsto (fun j => II (NN j) (f j)) atTop (𝓝 ((∫ x, F x) / nd)) ∧ ∀ᶠ j in atTop, Summable (f j) := by
  have m (j) := ((measurable_of_countable (f j)).comp (flo_m j)).aestronglyMeasurable (μ := volume)
  --> m : ∀ (j : ℕ), AEStronglyMeasurable (f j ∘ flo j) volume
  have b := l.mono fun j => (volume.ae_ne (0:Space)).mono
  --> b : ∀ᶠ (x : ℕ) in atTop, ∀ᵐ (x_1 : Space), ‖f x (flo x x_1)‖ ≤ G x_1
  have e := b.mono fun j h => flo_int j (f := f j) (i.mono' (m j) h)
  --> e : ∀ᶠ (x : ℕ) in atTop, Summable (f x) ∧ II (NN x) (f x) = (∫ (x_1 : Space), f x (flo x x_1)) / nd
  refine ⟨i.mono' c.m ?_, ((tendsto_integral_filter_of_dominated_convergence G (.of_forall m) b i (c.mono fun x h => h _ (flo_lim x))).div_const _).congr' (e.mono fun _ h => h.2.symm), e.mono fun _ h => h.1⟩
  --> ⊢ ∀ᵐ (a : Space), ‖F a‖ ≤ G a
  filter_upwards [c, volume.ae_ne 0] with x h k using le_of_tendsto (h _ (flo_lim x)).norm (l.mono fun _ h => h x k)
lemma Conv.sum (c : Conv f F) (b : Bd f) (s : Su R f) : Integrable F ∧ Tendsto (fun j => II (NN j) (f j)) atTop (𝓝 ((∫ x, F x) / nd)) ∧ ∀ᶠ j in atTop, Summable (f j) := by
  obtain ⟨C, b⟩ := b
  --> C : ℝ;  b : ∀ᶠ (j : ℕ) in atTop, ∀ (z : Z), ‖f j z‖ ≤ C
  refine c.dom ((bl_bs (R + 1)).int.const_mul C) ?_
  --> ⊢ ∀ᶠ (j : ℕ) in atTop, ∀ (x : Space), x ≠ 0 → ‖f j (flo j x)‖ ≤ C * bl (R + 1) x
  filter_upwards [b, s, (LL_lim.const_div_atTop 2).eventually_le_const one_pos] with j b s l x _
  --> j : ℕ;  b : ∀ (z : Z), ‖f j z‖ ≤ C;  s : ∀ (z : Z), R ≤ ‖pt j z‖ → f j z = 0;  l : 2 / LL j ≤ 1
  --> x : Space;  a✝ : x ≠ 0
  unfold bl; split_ifs
  --> h✝ : ‖x‖ < R + 1  ⊢ ‖f j (flo j x)‖ ≤ C * 1
  · simpa using b _
  --> h✝ : ¬‖x‖ < R + 1  ⊢ ‖f j (flo j x)‖ ≤ C * 0
  · simp [s (flo j x) (by linarith [norm_le_norm_add_norm_sub (pt j (flo j x)) x, flo_near j x])]
lemma Conv.op (c : Conv f F) (d : Conv g G) (φ : ℝ → ℝ → ℝ) (h : Continuous fun z : ℝ × ℝ => φ z.1 z.2) : Conv (fun j z => φ (f j z) (g j z)) fun x => φ (F x) (G x) := by
  filter_upwards [c, d] with x c d z l using (h.tendsto (F x, G x)).comp ((c z l).prodMk_nhds (d z l))
lemma Bd.op (c : Bd f) (d : Bd g) (φ : ℝ → ℝ → ℝ) (h : Continuous fun z : ℝ × ℝ => φ z.1 z.2) : Bd fun j z => φ (f j z) (g j z) :=
  let ⟨C, c⟩ := c; let ⟨D, d⟩ := d; ((LB.cont h).b (max C D)).imp fun _ k => (c.and d).mono fun j h z => k (f j z, g j z) (max_le_max (h.1 z) (h.2 z))
lemma Conv.cv (c : Conv f F) (d : Conv g G) (a : Bd f) (b : Bd g) (s : Su R f) : Bd (fun j => cv (NN j) (f j) (g j)) ∧
    Conv (fun j => cv (NN j) (f j) (g j)) (fun p => (∫ k, F k * G (p - k)) / nd) ∧ ∀ p, Integrable fun k => F k * G (p - k) := by
  have this (p) (z : ℕ → Z) (l : Tendsto (fun j => pt j (z j)) atTop (𝓝 p)) := (c.op (g := fun j k => g j (z j - k)) (G := fun k => G (p - k))
    (((Measure.measurePreserving_sub_left volume p).quasiMeasurePreserving.ae d).mono fun x h y k => h _ (by simpa only [pt_sub] using l.sub k)) (· * ·) (by fun_prop)).sum (R := R)
    (a.op (b.imp fun _ h => h.mono fun _ h _ => h _) (· * ·) (by fun_prop)) (s.mono fun _ h z l => by simp [h z l])
  --> this : ∀ (p : Space) (z : ℕ → Z), Tendsto (fun j => pt j (z j)) atTop (𝓝 p) → Integrable (fun x => F x * G (p - x)) volume ∧ Tendsto (fun j => II (NN j) fun z_1 => f j z_1 * g j (z j - z_1)) atTop (𝓝 ((∫ (x : Space), F x * G (p - x)) / nd)) ∧ ∀ᶠ (j : ℕ) in atTop, Summable fun z_1 => f j z_1 * g j (z j - z_1)
  refine ⟨?_, .of_forall fun p z l => (this p z l).2.1, fun p => (this p _ (flo_lim p)).1⟩
  --> ⊢ Bd fun j => J.cv (NN j) (f j) (g j)
  obtain ⟨-, l, m⟩ := (c.op c (fun x _ => ‖x‖) (by fun_prop)).sum (R := R) (a.op a (fun x _ => ‖x‖) (by fun_prop)) (s.mono fun _ h z l => by simp [h z l])
  --> l : Tendsto (fun j => II (NN j) fun z => ‖f j z‖) atTop (𝓝 ((∫ (x : Space), ‖F x‖) / nd))
  --> m : ∀ᶠ (j : ℕ) in atTop, Summable fun z => ‖f j z‖
  obtain ⟨C, hC⟩ := l.isBoundedUnder_le; obtain ⟨D, b⟩ := b
  --> C : ℝ;  hC : ∀ᶠ (x : ℝ) in map (fun j => II (NN j) fun z => ‖f j z‖) atTop, (fun x1 x2 => x1 ≤ x2) x C
  --> D : ℝ;  b : ∀ᶠ (j : ℕ) in atTop, ∀ (z : Z), ‖g j z‖ ≤ D
  refine ⟨C * D, ?_⟩; filter_upwards [eventually_map.1 hC, m, b] with j l m b z
  --> j : ℕ;  l : (II (NN j) fun z => ‖f j z‖) ≤ C;  m : Summable fun z => ‖f j z‖
  --> b : ∀ (z : Z), ‖g j z‖ ≤ D;  z : Z  ⊢ ‖J.cv (NN j) (f j) (g j) z‖ ≤ C * D
  have := (norm_nonneg _).trans (b 0)
  --> this : 0 ≤ D
  grw [← l, J.cv, II, norm_div, tsum_of_norm_bounded (m.hasSum.mul_right D) fun k => norm_mul_le_of_le le_rfl (b _)]; /-> ⊢ (∑' (b : Z), ‖f j b‖) * D / ‖↑(NN j)‖ ≤ (II (NN j) fun z => ‖f j z‖) * D -/ simp [II, div_mul_eq_mul_div]
lemma Su.le (s : Su R f) (h : R ≤ S) : Su S f := s.mono fun _ k z l => k z (h.trans l)
lemma Su.l (s : Su R f) : Su R fun j z => f j z * g j z := s.mono fun _ h z l => by simp [h z l]
lemma Su.r (s : Su R f) : Su R fun j z => g j z * f j z := s.mono fun _ h z l => by simp [h z l]
lemma Su.add (s : Su R f) (t : Su R g) : Su R fun j z => f j z + g j z := (s.and t).mono fun _ h z l => by simp [h.1 z l, h.2 z l]
lemma Su.sub (s : Su R f) (t : Su R g) : Su R fun j z => f j z - g j z := (s.and t).mono fun _ h z l => by simp [h.1 z l, h.2 z l]
lemma Su.cv (s : Su R f) (t : Su S g) : Su (R + S) fun j => cv (NN j) (f j) (g j) := (s.and t).mono fun j h z l => by
  --> ⊢ (fun j => J.cv (NN j) (f j) (g j)) j z = 0
  have this (k) : f j k * g j (z - k) = 0 := mul_eq_zero.2 ((le_total R _).imp (h.1 k) fun e => h.2 _ (by rw [pt_sub]; /-> k : Z;  e : ‖pt j k‖ ≤ R  ⊢ S ≤ ‖pt j z - pt j k‖ -/ linarith [norm_sub_norm_le (pt j z) (pt j k)]))
  simp [J.cv, II, this]
def hh : ℝ := 1 / 65536
lemma hh0 : 0 < hh := by norm_num [hh]
abbrev SN (n : ℕ) (f : Sq) := Su (n * hh) f
lemma Su.up {n m} (s : SN n f) (h : n ≤ m) : SN m f := s.le (by have := hh0; /-> this : 0 < hh  ⊢ ↑n * hh ≤ ↑m * hh -/ gcongr)
lemma Su.cvn {n m} (s : SN n f) (t : SN m g) : SN (n + m) fun j => J.cv (NN j) (f j) (g j) := (s.cv t).le (by simp [add_mul])
def cx (K : ℕ) (x : Space) := min (ix hh ‖x‖) K
def Enc (K : ℕ) (f : Sq) (a b : ℕ → ℝ) := Bd f ∧ ∃ F, Conv f F ∧ ∀ᵐ x, a (cx K x) ≤ F x ∧ F x ≤ b (cx K x)
def Sc (s : ℕ → ℝ) (a b : ℝ) := ∃ c, Tendsto s atTop (𝓝 c) ∧ a ≤ c ∧ c ≤ b
variable {K n m : ℕ} {a b c d : ℕ → ℝ}
lemma Sc.enc {s a b} (h : Sc s a b) : Enc K (fun j _ => s j) (fun _ => a) fun _ => b :=
  let ⟨c, l, k⟩ := h; ⟨l.norm.isBoundedUnder_le.imp fun _ h => (eventually_map.1 h).mono fun _ h _ => h, fun _ => c, .of_forall fun _ _ _ => l, .of_forall fun _ => k⟩
lemma Enc.const (t : ℝ) : Enc K (fun _ _ => t) (fun _ => t) fun _ => t := Sc.enc ⟨t, by simp⟩
lemma Enc.op (h : Enc K f a b) (k : Enc K g c d) (φ : ℝ → ℝ → ℝ) (p : Continuous fun z : ℝ × ℝ => φ z.1 z.2) {u v : ℕ → ℝ}
    (e : ∀ l x y, a l ≤ x → x ≤ b l → c l ≤ y → y ≤ d l → u l ≤ φ x y ∧ φ x y ≤ v l) : Enc K (fun j z => φ (f j z) (g j z)) u v :=
  let ⟨b1, _, c1, l1⟩ := h; let ⟨b2, _, c2, l2⟩ := k
  ⟨b1.op b2 φ p, _, c1.op c2 φ p, (l1.and l2).mono fun _ h => e _ _ _ h.1.1 h.1.2 h.2.1 h.2.2⟩
lemma Enc.add (h : Enc K f a b) (k : Enc K g c d) : Enc K (fun j z => f j z + g j z) (fun l => a l + c l) fun l => b l + d l := h.op k (· + ·) (by fun_prop) (by intros; /-> x✝ y✝ : ℝ;  a✝³ : a l✝ ≤ x✝;  a✝² : x✝ ≤ b l✝;  a✝¹ : c l✝ ≤ y✝;  a✝ : y✝ ≤ d l✝  ⊢ a l✝ + c l✝ ≤ x✝ + y✝ ∧ x✝ + y✝ ≤ b l✝ + d l✝ -/ constructor <;> linarith)
lemma Enc.sub (h : Enc K f a b) (k : Enc K g c d) : Enc K (fun j z => f j z - g j z) (fun l => a l - d l) fun l => b l - c l := h.op k (· - ·) (by fun_prop) (by intros; /-> x✝ y✝ : ℝ;  a✝³ : a l✝ ≤ x✝;  a✝² : x✝ ≤ b l✝;  a✝¹ : c l✝ ≤ y✝;  a✝ : y✝ ≤ d l✝  ⊢ a l✝ - d l✝ ≤ x✝ - y✝ ∧ x✝ - y✝ ≤ b l✝ - c l✝ -/ constructor <;> linarith)
lemma Enc.mul (h : Enc K f a b) (k : Enc K g c d) : Enc K (fun j z => f j z * g j z) (fun l => min (min (a l * c l) (a l * d l)) (min (b l * c l) (b l * d l)))
    fun l => max (max (a l * c l) (a l * d l)) (max (b l * c l) (b l * d l)) := h.op k (· * ·) (by fun_prop) fun l x y p q r s => by
  --> ⊢ min (min (a l * c l) (a l * d l)) (min (b l * c l) (b l * d l)) ≤ x * y ∧ x * y ≤ max (max (a l * c l) (a l * d l)) (max (b l * c l) (b l * d l))
  have e {a b x : ℝ} (p : a ≤ x) (q : x ≤ b) (y) : min (y * a) (y * b) ≤ y * x ∧ y * x ≤ max (y * a) (y * b) :=
    (image_const_mul_uIcc y a b).subset ⟨x, mem_uIcc_of_le p q, rfl⟩
  grw [(e r s _).1, (e r s _).1, ← (e r s _).2, ← (e r s _).2]; /-> ⊢ min (a l * y) (b l * y) ≤ x * y ∧ x * y ≤ max (a l * y) (b l * y) -/ simpa only [mul_comm] using e p q y
lemma Enc.mon (h : Enc K f a b) {φ : ℝ → ℝ} (p : Continuous φ) (m : Monotone φ) : Enc K (fun j z => φ (f j z)) (fun l => φ (a l)) fun l => φ (b l) :=
  h.op h (fun x _ => φ x) (by fun_prop) fun _ _ _ p q _ _ => ⟨m p, m q⟩
lemma Enc.lip (h : Enc K f a b) {φ : ℝ → ℝ} (p : LipschitzWith 1 φ) : Enc K (fun j z => φ (f j z)) (fun l => φ ((a l + b l) / 2) - (b l - a l) / 2) fun l => φ ((a l + b l) / 2) + (b l - a l) / 2 :=
  h.op h (fun x _ => φ x) p.continuous.fst' fun l x _ r q _ _ => by
    --> ⊢ φ ((a l + b l) / 2) - (b l - a l) / 2 ≤ φ x ∧ φ x ≤ φ ((a l + b l) / 2) + (b l - a l) / 2
    have := p.dist_le_mul x ((a l + b l) / 2); simp only [Real.dist_eq, NNReal.coe_one, one_mul] at this
    --> this : |φ x - φ ((a l + b l) / 2)| ≤ |x - (a l + b l) / 2|
    have := abs_le.1 (this.trans (c := (b l - a l) / 2) (abs_le.2 ⟨by linarith, by linarith⟩)); /-> this : -((b l - a l) / 2) ≤ φ x - φ ((a l + b l) / 2) ∧ φ x - φ ((a l + b l) / 2) ≤ (b l - a l) / 2 -/ constructor <;> linarith
lemma Enc.cut (h : Enc K f a b) (s : SN n f) (le : n ≤ K) : ∃ F, Conv f F ∧ ∀ᵐ x, st hh (fun l => if l < n then a l else 0) x ≤ F x ∧ F x ≤ st hh (fun l => if l < n then b l else 0) x := by
  obtain ⟨-, F, c, l⟩ := h; refine ⟨F, c, ?_⟩
  --> F : Space → ℝ;  c : Conv f F;  l : ∀ᵐ (x : Space), a (cx K x) ≤ F x ∧ F x ≤ b (cx K x)
  --> ⊢ ∀ᵐ (x : Space), st hh (fun l => if l < n then a l else 0) x ≤ F x ∧ F x ≤ st hh (fun l => if l < n then b l else 0) x
  filter_upwards [c, l, measure_eq_zero_iff_ae_notMem.1 (Measure.addHaar_sphere volume (0:Space) (n * hh))] with x c l e
  --> x : Space
  --> c : ∀ (z : ℕ → Z), Tendsto (fun j => pt j (z j)) atTop (𝓝 x) → Tendsto (fun j => f j (z j)) atTop (𝓝 (F x))
  --> l : a (cx K x) ≤ F x ∧ F x ≤ b (cx K x);  e : x ∉ Metric.sphere 0 (↑n * hh)
  simp only [st]; split_ifs with k
  --> k : ix hh ‖x‖ < n  ⊢ a (ix hh ‖x‖) ≤ F x ∧ F x ≤ b (ix hh ‖x‖)
  · rwa [cx, min_eq_left (by omega)] at l
  --> k : ¬ix hh ‖x‖ < n  ⊢ 0 ≤ F x ∧ F x ≤ 0
  rw [ix_lt hh0, not_lt] at k
  --> k : ↑n * hh ≤ ‖x‖
  simp [tendsto_nhds_unique (c _ (flo_lim x)) (tendsto_nhds_of_eventually_eq ((s.and ((flo_lim x).norm.eventually_const_le (k.lt_of_ne' (by simpa using e)))).mono fun _ h => h.1 _ h.2))]
lemma cut_if (n) (a : ℕ → ℝ) : Cut n fun l => if l < n then a l else 0 := fun _ h => if_neg h
lemma Enc.sum (h : Enc K f a b) (s : SN n f) (le : n ≤ K) : Sc (fun j => II (NN j) (f j)) ((∑ i ∈ .range n, a i * vol hh i) / nd) ((∑ i ∈ .range n, b i * vol hh i) / nd) := by
  obtain ⟨F, c, l⟩ := h.cut s le; obtain ⟨i, t, -⟩ := c.sum h.1 s
  --> F : Space → ℝ;  c : Conv f F
  --> l : ∀ᵐ (x : Space), st hh (fun l => if l < n then a l else 0) x ≤ F x ∧ F x ≤ st hh (fun l => if l < n then b l else 0) x
  --> i : Integrable F volume;  t : Tendsto (fun j => II (NN j) (f j)) atTop (𝓝 ((∫ (x : Space), F x) / nd))
  have e (a : ℕ → ℝ) := (st_int hh0 (cut_if n a)).trans (Finset.sum_congr (g := fun i => a i * vol hh i) rfl (by simp +contextual))
  --> e : ∀ (a : ℕ → ℝ), ∫ (k : Space), st hh (fun l => if l < n then a l else 0) k = ∑ i ∈ Finset.range n, a i * vol hh i
  have j (a) := (st_bs hh0 (cut_if n a)).int (μ := volume)
  --> j : ∀ (a : ℕ → ℝ), Integrable (st hh fun l => if l < n then a l else 0) volume
  refine ⟨_, t, ?_⟩; simp only [← e, div_le_div_iff_of_pos_right nd_pos]
  --> ⊢ ∫ (k : Space), st hh (fun l => if l < n then a l else 0) k ≤ ∫ (x : Space), F x ∧ ∫ (x : Space), F x ≤ ∫ (k : Space), st hh (fun l => if l < n then b l else 0) k
  exact ⟨integral_mono_ae (j _) i (l.mono fun _ h => h.1), integral_mono_ae i (j _) (l.mono fun _ h => h.2)⟩
lemma Conv.nn (c : Conv f F) (h : ∀ j z, 0 ≤ f j z) : ∀ᵐ x, 0 ≤ F x := c.mono fun x c => ge_of_tendsto' (c _ (flo_lim x)) fun _ => h ..
lemma Enc.cv0 (h : Enc K f a b) (k : Enc K g c d) (s : SN n f) (le : n ≤ K) (f0 : ∀ j z, 0 ≤ f j z) (g0 : ∀ j z, 0 ≤ g j z) {P Q}
    (p : Pre P fun i => max 0 (c (min i K))) (q : Pre Q fun i => max 0 (d (min i K))) (l2 : m ≤ K) : ∃ C,
    Enc K (fun j => J.cv (NN j) (f j) (g j)) (fun l => if l < m then cL hh n (max 0 <| a ·) P l / nd else -C) fun l => if l < m then cH hh n (max 0 <| b ·) (fun i => max 0 (d (min i K))) Q l / nd else C := by
  obtain ⟨F, cF, lF⟩ := h.cut s le; obtain ⟨bg, G, cG, lG⟩ := k
  --> F : Space → ℝ;  cF : Conv f F
  --> lF : ∀ᵐ (x : Space), st hh (fun l => if l < n then a l else 0) x ≤ F x ∧ F x ≤ st hh (fun l => if l < n then b l else 0) x
  --> bg : Bd g;  G : Space → ℝ;  cG : Conv g G;  lG : ∀ᵐ (x : Space), c (cx K x) ≤ G x ∧ G x ≤ d (cx K x)
  obtain ⟨⟨C, B⟩, cc, i⟩ := cF.cv cG h.1 bg s
  --> C : ℝ;  B : ∀ᶠ (j : ℕ) in atTop, ∀ (z : Z), ‖(fun j => cv (NN j) (f j) (g j)) j z‖ ≤ C
  --> cc : Conv (fun j => cv (NN j) (f j) (g j)) fun p => (∫ (k : Space), F k * G (p - k)) / nd
  --> i : ∀ (p : Space), Integrable (fun k => F k * G (p - k)) volume
  refine ⟨C, ⟨C, B⟩, _, cc, cc.mono fun x cc => ?_⟩
  --> x : Space
  --> cc : ∀ (z : ℕ → Z), Tendsto (fun j => pt j (z j)) atTop (𝓝 x) → Tendsto (fun j => (fun j => cv (NN j) (f j) (g j)) j (z j)) atTop (𝓝 ((fun p => …) x))
  --> ⊢ … (cx K x) ≤ (∫ (k : Space), F k * G (x - k)) / nd ∧ (∫ (k : Space), F k * G (x - k)) / nd ≤ (fun l => …) (cx K x)
  simp only; split_ifs with e; swap
  --> e : ¬cx K x < m
  --> ⊢ -C ≤ (∫ (k : Space), F k * G (x - k)) / nd ∧ (∫ (k : Space), F k * G (x - k)) / nd ≤ C
  · exact abs_le.1 (le_of_tendsto (cc _ (flo_lim x)).norm (B.mono fun _ h => h _))
  --> e : cx K x < m
  --> ⊢ cL hh n (fun x => max 0 (a x)) P (cx K x) / nd ≤ … ∧ … ≤ cH hh n (fun x => max 0 (b x)) (fun i => max 0 (d (min i K))) Q (cx K x) / nd
  rw [show cx K x = ix hh ‖x‖ by unfold cx at *; omega]; simp only [div_le_div_iff_of_pos_right nd_pos]
  --> ⊢ cL hh n (fun x => max 0 (a x)) P (ix hh ‖x‖) ≤ ∫ (k : Space), F k * G (x - k) ∧ ∫ (k : Space), F k * G (x - k) ≤ cH hh n (fun x => max 0 (b x)) (fun i => max 0 (d (min i K))) Q (ix hh ‖x‖)
  have A := (lF.and (cF.nn f0)).and ((Measure.measurePreserving_sub_left volume x).quasiMeasurePreserving.ae (lG.and (cG.nn g0)))
  --> A : ∀ᵐ (x_1 : Space), ((st hh (fun l => if l < n then a l else 0) x_1 ≤ F x_1 ∧ F x_1 ≤ st hh (fun l => if l < n then b l else 0) x_1) ∧ 0 ≤ F x_1) ∧ (c (cx K (x - x_1)) ≤ G (x - x_1) ∧ G (x - x_1) ≤ d (cx K (x - x_1))) ∧ 0 ≤ G (x - x_1)
  have j (a c) := ((st_bs hh0 (cut_if n a)).mul ((st_lb hh0 c).comp ((LB.const x).sub .id))).int (μ := volume)
  --> j : ∀ (a c : ℕ → ℝ), Integrable (fun x_1 => st hh (fun l => if l < n then a l else 0) x_1 * st hh c (x - x_1)) volume
  have z (a : ℕ → ℝ) (x) : st hh (fun l => if l < n then max 0 (a l) else 0) x = max 0 (st hh (fun l => if l < n then a l else 0) x) := by simp only [st]; /-> ⊢ (if ix hh ‖x‖ < n then max 0 (a (ix hh ‖x‖)) else 0) = max 0 (if ix hh ‖x‖ < n then a (ix hh ‖x‖) else 0) -/ split_ifs <;> simp
  constructor
  --> ⊢ cL hh n (fun x => max 0 (a x)) P (ix hh ‖x‖) ≤ ∫ (k : Space), F k * G (x - k)
  · refine le_trans (le_of_eq ?_) ((conv_lo hh0 (cut_if n (max 0 <| a ·)) (fun _ => by positivity) p (by simp) x).trans (integral_mono_ae (j ..) (i x) (A.mono fun k h => ?_)))
    --> ⊢ … = cL hh n (fun l => if l < n then max 0 (a l) else 0) P (ix hh ‖x‖)
    · exact congrArg _ (Finset.sum_congr rfl (by simp +contextual))
    --> k : Space
    --> h : ((st hh (fun l => if l < n then a l else 0) k ≤ F k ∧ F k ≤ st hh (fun l => if l < n then b l else 0) k) ∧ 0 ≤ F k) ∧ (c (cx K (x - k)) ≤ G (x - k) ∧ G (x - k) ≤ d (cx K (x - k))) ∧ 0 ≤ G (x - k)
    --> ⊢ (fun k => st hh (fun l => if l < n then max 0 (a l) else 0) k * st hh (fun i => max 0 (c (min i K))) (x - k)) k ≤ (fun k => F k * G (x - k)) k
    simp only [z]; /-> ⊢ max 0 (st hh (fun l => if l < n then a l else 0) k) * … ≤ F k * G (x - k) -/ exact mul_le_mul (max_le h.1.2 h.1.1.1) (max_le h.2.2 h.2.1.1) (le_max_left ..) h.1.2
  --> ⊢ ∫ (k : Space), F k * G (x - k) ≤ cH hh n (fun x => max 0 (b x)) (fun i => max 0 (d (min i K))) Q (ix hh ‖x‖)
  · refine le_trans (integral_mono_ae (i x) (j ..) (A.mono fun k h => ?_)) ((conv_hi hh0 (cut_if n (max 0 <| b ·)) (fun _ => by positivity) q (by simp) x).trans_eq ?_)
    --> k : Space
    --> h : ((st hh (fun l => if l < n then a l else 0) k ≤ F k ∧ F k ≤ st hh (fun l => if l < n then b l else 0) k) ∧ 0 ≤ F k) ∧ (c (cx K (x - k)) ≤ G (x - k) ∧ G (x - k) ≤ d (cx K (x - k))) ∧ 0 ≤ G (x - k)
    --> ⊢ (fun k => F k * G (x - k)) k ≤ (fun x_1 => st hh (fun l => if l < n then max 0 (b l) else 0) x_1 * st hh (fun i => max 0 (d (min i K))) (x - x_1)) k
    · simp only [z]; /-> ⊢ F k * G (x - k) ≤ max 0 (st hh (fun l => if l < n then b l else 0) k) * st hh (fun i => max 0 (d (min i K))) (x - k) -/ exact mul_le_mul (le_max_of_le_right h.1.1.2) (le_max_of_le_right h.2.1.2) h.2.2 (le_max_left ..)
    --> ⊢ cH hh n (fun l => if l < n then max 0 (b l) else 0) (fun i => max 0 (d (min i K))) Q (ix hh ‖x‖) = …
    exact if_congr .rfl (Finset.sum_congr rfl (by simp +contextual)) (congrArg _ (Finset.sum_congr rfl (by simp +contextual)))
lemma ae_nrm (r : ℝ) : ∀ᵐ x : Space, ‖x‖ ≠ r := by simpa using measure_eq_zero_iff_ae_notMem.1 (Measure.addHaar_sphere volume (0:Space) r)
lemma Enc.tail (h : Enc K f a b) (t : ℝ) (s : ∀ᶠ j in atTop, ∀ z, m * hh ≤ ‖pt j z‖ → f j z = t) (e : ∀ l < m, a l = c l ∧ b l = d l) :
    Enc K f (fun l => if l < m then c l else t) fun l => if l < m then d l else t := by
  obtain ⟨B, F, c, l⟩ := h; refine ⟨B, F, c, ?_⟩
  --> e : ∀ l < m, a l = c✝ l ∧ b l = d l;  B : Bd f;  F : Space → ℝ;  c : Conv f F
  --> l : ∀ᵐ (x : Space), a (cx K x) ≤ F x ∧ F x ≤ b (cx K x)
  --> ⊢ ∀ᵐ (x : Space), (fun l => if l < m then c✝ l else t) (cx K x) ≤ F x ∧ F x ≤ (fun l => if l < m then d l else t) (cx K x)
  filter_upwards [c, l, ae_nrm (m * hh)] with x c l n
  --> e : ∀ l < m, a l = c✝¹ l ∧ b l = d l;  x : Space
  --> c : ∀ (z : ℕ → Z), Tendsto (fun j => pt j (z j)) atTop (𝓝 x) → Tendsto (fun j => f j (z j)) atTop (𝓝 (F x))
  --> l : a (cx K x) ≤ F x ∧ F x ≤ b (cx K x);  n : ‖x‖ ≠ ↑m * hh
  --> ⊢ (if cx K x < m then c✝¹ (cx K x) else t) ≤ F x ∧ F x ≤ if cx K x < m then d (cx K x) else t
  split_ifs with k
  --> k : cx K x < m  ⊢ c✝¹ (cx K x) ≤ F x ∧ F x ≤ d (cx K x)
  · simpa only [e _ k] using l
  --> k : ¬cx K x < m  ⊢ t ≤ F x ∧ F x ≤ t
  have k : m * hh ≤ ‖x‖ := by rw [← not_lt, ← ix_lt hh0]; unfold cx at k; /-> k : ¬min (ix hh ‖x‖) K < m  ⊢ ¬ix hh ‖x‖ < m -/ omega
  simp [tendsto_nhds_unique (c _ (flo_lim x)) (tendsto_nhds_of_eventually_eq ((s.and ((flo_lim x).norm.eventually_const_le (k.lt_of_ne' n))).mono fun _ h => h.1 _ h.2))]
lemma Conv.leaf (h : ∀ᵐ x, ContinuousAt F x) : Conv (fun j z => F (pt j z)) F := h.mono fun _ c _ l => c.tendsto.comp l
lemma cx_bd (K : ℕ) (x) : cx K x * hh ≤ min ‖x‖ (K * hh) ∧ min ‖x‖ (K * hh) ≤ (cx K x + 1 : ℕ) * hh := by
  have := hh0
  --> this : 0 < hh
  simp only [cx, ← min_add_add_right, Nat.cast_min, min_mul_of_nonneg _ _ hh0.le]; push_cast
  --> ⊢ min (↑(ix hh ‖x‖) * hh) (↑K * hh) ≤ min ‖x‖ (↑K * hh) ∧ min ‖x‖ (↑K * hh) ≤ min ((↑(ix hh ‖x‖) + 1) * hh) ((↑K + 1) * hh)
  exact ⟨by grw [ix_le hh0], min_le_min (ix_gt hh0 x).le (by linarith)⟩
lemma Enc.nrm : Enc K (fun j z => min ‖pt j z‖ (K * hh)) (fun l => l * hh) fun l => (l + 1 : ℕ) * hh :=
  ⟨⟨K * hh, .of_forall fun j z => (Real.norm_of_nonneg (by have := hh0; positivity)).trans_le (min_le_right ..)⟩, fun x => min ‖x‖ (K * hh), .leaf (.of_forall (by fun_prop)), .of_forall (cx_bd K)⟩
lemma Enc.step (c : Cut K a) : Enc K (fun j z => st hh a (pt j z)) a a := by
  refine ⟨(st_bs hh0 c).bd.imp fun _ h => .of_forall fun _ _ => h.2 _, st hh a, .leaf ((ae_all_iff.2 fun i : ℕ => ae_nrm (i * hh)).mono fun x h => tendsto_nhds_of_eventually_eq ?_), .of_forall fun x => ?_⟩
  --> x : Space;  h : ∀ (i : ℕ), ‖x‖ ≠ ↑i * hh  ⊢ ∀ᶠ (x' : Space) in 𝓝 x, st hh a x' = st hh a x
  · filter_upwards [(continuous_norm.tendsto x) (Ico_mem_nhds ((ix_le hh0 x).lt_of_ne' (h _)) (ix_gt hh0 x))] with y k
    --> y : Space;  k : y ∈ (fun a => ‖a‖) ⁻¹' Ico (↑(ix hh ‖x‖) * hh) ((↑(ix hh ‖x‖) + 1) * hh)
    --> ⊢ st hh a y = st hh a x
    exact congrArg a ((ix_eq hh0 (norm_nonneg _) _).2 k)
  --> x : Space  ⊢ a (cx K x) ≤ st hh a x ∧ st hh a x ≤ a (cx K x)
  rcases le_total (ix hh ‖x‖) K with h | h
  --> h : ix hh ‖x‖ ≤ K
  · simp [cx, st, h]
  --> h : K ≤ ix hh ‖x‖
  · simp [cx, st, h, c K, c _ h.not_gt]
lemma Enc.ydiv (h : Enc K f a b) (f0 : ∀ j z, 0 ≤ f j z) :
    Enc K (fun j z => min 0.249 (f j z / min ‖pt j z‖ (K * hh) ^ 2)) (fun _ => 0) fun l => if l = 0 then 0.249 else min 0.249 (b l / (l * hh) ^ 2) := by
  obtain ⟨-, F, c, l⟩ := h; have := hh0
  --> F : Space → ℝ;  c : Conv f F;  l : ∀ᵐ (x : Space), a (cx K x) ≤ F x ∧ F x ≤ b (cx K x);  this : 0 < hh
  refine ⟨⟨0.249, .of_forall fun j z => (Real.norm_of_nonneg (by have := f0 j z; positivity)).trans_le (min_le_left ..)⟩, fun x => min 0.249 (F x / min ‖x‖ (K * hh) ^ 2), ?_, ?_⟩
  --> ⊢ Conv … fun x => min 0.249 (F x / min ‖x‖ (↑K * hh) ^ 2)
  · filter_upwards [c, volume.ae_ne 0] with x c e z l
    --> x : Space
    --> c : ∀ (z : ℕ → Z), Tendsto (fun j => pt j (z j)) atTop (𝓝 x) → Tendsto (fun j => f j (z j)) atTop (𝓝 (F x))
    --> e : x ≠ 0;  z : ℕ → Z;  l : Tendsto (fun j => pt j (z j)) atTop (𝓝 x)
    --> ⊢ Tendsto (fun j => min 0.249 (f j (z j) / min ‖pt j (z j)‖ (↑K * hh) ^ 2)) atTop (𝓝 (min 0.249 (F x / min ‖x‖ (↑K * hh) ^ 2)))
    rcases K.eq_zero_or_pos with k | k
    --> k : K = 0
    · simp [k]
    --> k : K > 0
    exact tendsto_const_nhds.min ((c z l).div ((l.norm.min tendsto_const_nhds).pow 2) (by positivity))
  --> ⊢ ∀ᵐ (x : Space), (fun x => 0) (cx K x) ≤ (fun x => min 0.249 (F x / min ‖x‖ (↑K * hh) ^ 2)) x ∧ (fun x => min 0.249 (F x / min ‖x‖ (↑K * hh) ^ 2)) x ≤ (fun l => …) (cx K x)
  filter_upwards [l, c.nn f0] with x l p
  --> x : Space;  l : a (cx K x) ≤ F x ∧ F x ≤ b (cx K x);  p : 0 ≤ F x
  --> ⊢ 0 ≤ … ∧ … ≤ if cx K x = 0 then 0.249 else min 0.249 (b (cx K x) / (↑(cx K x) * hh) ^ 2)
  refine ⟨by positivity, ?_⟩; split_ifs with e
  --> e : cx K x = 0  ⊢ min 0.249 (F x / min ‖x‖ (↑K * hh) ^ 2) ≤ 0.249
  · simp
  --> e : ¬cx K x = 0
  --> ⊢ min 0.249 (F x / min ‖x‖ (↑K * hh) ^ 2) ≤ min 0.249 (b (cx K x) / (↑(cx K x) * hh) ^ 2)
  grw [← (cx_bd K x).1, l.2]
def Om (R : ℝ) (x : Space) := min ‖x‖ R ^ 2 / ‖x‖ ^ 4
lemma Om_int (k : 0 < K) (b : ℕ → ℝ) : Integrable (fun x => b (cx K x) * Om (K * hh) x) ∧ ∫ x, b (cx K x) * Om (K * hh) x = 4 * π * hh * (∑ i ∈ .range K, b i + K * b K) := by
  have := hh0; have R0 : 0 < K * hh := by positivity
  --> this : 0 < hh
  have t : ∫ x : Space, (Ici (K * hh)).indicator (1 / · ^ 4) ‖x‖ = 4 * π / (K * hh) := by
    simp only [integral_fun_norm_addHaar, smul_eq_mul, finrank_euclideanSpace_fin, fun (y : ℝ) s (g : ℝ → ℝ) => (indicator_mul_right (i := y) s (· ^ (3 - 1)) g).symm]
    --> ⊢ 3 • (volume.real (Metric.ball 0 1) * ∫ (y : ℝ) in Ioi 0, (Ici (↑K * hh)).indicator (fun j => j ^ (3 - 1) * (1 / j ^ 4)) y) = 4 * π / (↑K * hh)
    rw [setIntegral_indicator measurableSet_Ici, inter_eq_right.2 (Ici_subset_Ioi.2 R0), integral_Ici_eq_integral_Ioi,
      setIntegral_congr_fun (g := (· ^ (-2:ℝ))) measurableSet_Ioi fun r h => by norm_num; field_simp, integral_Ioi_rpow_of_lt (by norm_num) R0]
    --> ⊢ 3 • (volume.real (Metric.ball 0 1) * (-(↑K * hh) ^ (-2 + 1) / (-2 + 1))) = 4 * π / (↑K * hh)
    norm_num [Measure.real, Real.rpow_neg_one]; rw [ENNReal.toReal_ofReal (by positivity)]; /-> ⊢ 3 * (π * 4 / 3 * (hh⁻¹ * (↑K)⁻¹)) = 4 * π / (↑K * hh) -/ ring
  have i := (Integrable.of_integral_ne_zero (t.trans_ne (by positivity))).const_mul (b K * (K * hh) ^ 2)
  --> i : Integrable (fun x => b K * (↑K * hh) ^ 2 * (Ici (↑K * hh)).indicator (fun x => 1 / x ^ 4) ‖x‖) volume
  have j := (st_bs hh0 (cut_if K b)).int2
  --> j : Integrable (fun k => st hh (fun l => if l < K then b l else 0) k / ‖k‖ ^ 2) volume
  have e (x) : b (cx K x) * Om (K * hh) x = st hh (fun l => if l < K then b l else 0) x / ‖x‖ ^ 2 + b K * (K * hh) ^ 2 * (Ici (K * hh)).indicator (1 / · ^ 4) ‖x‖ := by
    by_cases h : ix hh ‖x‖ < K <;> have k := h <;> rw [ix_lt hh0] at k
    --> h : ix hh ‖x‖ < K;  k : ‖x‖ < ↑K * hh
    · simp [cx, st, Om, h, h.le, k.le, k]; /-> ⊢ b (ix hh ‖x‖) * (‖x‖ ^ 2 / ‖x‖ ^ 4) = b (ix hh ‖x‖) / ‖x‖ ^ 2 -/ field_simp
    --> h : ¬ix hh ‖x‖ < K;  k : ¬‖x‖ < ↑K * hh
    · simp [cx, st, Om, h, not_lt.1 h, not_lt.1 k]; /-> ⊢ b K * ((↑K * hh) ^ 2 / ‖x‖ ^ 4) = b K * (↑K * hh) ^ 2 * (‖x‖ ^ 4)⁻¹ -/ ring
  simp only [e]; refine ⟨j.add i, ?_⟩
  --> ⊢ ∫ (x : Space), st hh (fun l => if l < K then b l else 0) x / ‖x‖ ^ 2 + b K * (↑K * hh) ^ 2 * (Ici (↑K * hh)).indicator (fun x => 1 / x ^ 4) ‖x‖ = …
  rw [integral_add j i, st_int2 hh0 (cut_if K b), integral_const_mul, t, Finset.sum_ite_of_true (by simp)]; /-> ⊢ 4 * π * hh * ∑ x ∈ Finset.range K, b x + b K * (↑K * hh) ^ 2 * (4 * π / (↑K * hh)) = … -/ field_simp
lemma Enc.fin (h : Enc K f a b) (k : 0 < K) : (∀ᶠ j in atTop, Summable fun z => f j z * Om (K * hh) (pt j z)) ∧
    Sc (fun j => II (NN j) fun z => f j z * Om (K * hh) (pt j z)) (4 * π * hh * (∑ i ∈ .range K, a i + K * a K) / nd) (4 * π * hh * (∑ i ∈ .range K, b i + K * b K) / nd) := by
  obtain ⟨⟨C, B⟩, F, c, l⟩ := h; have := hh0
  --> C : ℝ;  B : ∀ᶠ (j : ℕ) in atTop, ∀ (z : Z), ‖f j z‖ ≤ C;  F : Space → ℝ;  c : Conv f F
  --> l : ∀ᵐ (x : Space), a (cx K x) ≤ F x ∧ F x ≤ b (cx K x);  this : 0 < hh
  have o (x) : 0 ≤ Om (K * hh) x := by unfold Om; /-> ⊢ 0 ≤ min ‖x‖ (↑K * hh) ^ 2 / ‖x‖ ^ 4 -/ positivity
  obtain ⟨i, t, s⟩ := (c.op (.leaf (F := Om (K * hh)) ((volume.ae_ne 0).mono fun x h => by unfold Om; fun_prop (disch := positivity))) (· * ·) (by fun_prop)).dom (Om_int k fun _ => C * 9 ^ 2).1 (B.mono fun j B x e => by
    --> j : ℕ;  B : ∀ (z : Z), ‖f j z‖ ≤ C;  x : Space;  e : x ≠ 0
    --> ⊢ ‖f j (flo j x) * Om (↑K * hh) (pt j (flo j x))‖ ≤ C * 9 ^ 2 * Om (↑K * hh) x
    rw [mul_assoc]; refine norm_mul_le_of_le (B _) ?_
    --> ⊢ ‖Om (↑K * hh) (pt j (flo j x))‖ ≤ 9 ^ 2 * Om (↑K * hh) x
    rw [Real.norm_of_nonneg (o _)]
    --> ⊢ Om (↑K * hh) (pt j (flo j x)) ≤ 9 ^ 2 * Om (↑K * hh) x
    by_cases z : pt j (flo j x) = 0
    --> z : pt j (flo j x) = 0
    · simp [z, Om]; positivity
    --> z : ¬pt j (flo j x) = 0
    have l := flo_le (j := j) (x := x) fun e => z (by simp [e])
    --> l : ‖x‖ ≤ 3 * ‖pt j (flo j x)‖
    have r (x : Space) : Om (K * hh) x = min (1 / ‖x‖) (K * hh / ‖x‖ ^ 2) ^ 2 := by rw [show 1 / ‖x‖ = ‖x‖ / ‖x‖ ^ 2 by field_simp, min_div_div_right (by simp), Om]; /-> ⊢ min ‖x‖ (↑K * hh) ^ 2 / ‖x‖ ^ 4 = (min ‖x‖ (↑K * hh) / ‖x‖ ^ 2) ^ 2 -/ ring
    rw [r, r, ← mul_pow, mul_min_of_nonneg _ _ (by simp)]; /-> ⊢ min (1 / ‖pt j (flo j x)‖) (↑K * hh / ‖pt j (flo j x)‖ ^ 2) ^ 2 ≤ min (9 * (1 / ‖x‖)) (9 * (↑K * hh / ‖x‖ ^ 2)) ^ 2 -/ gcongr min ?_ ?_ ^ 2 <;> grw [l] <;> field_simp <;> norm_num)
  --> i : Integrable (fun x => F x * Om (↑K * hh) x) volume
  --> t : Tendsto (fun j => II (NN j) fun z => f j z * Om (↑K * hh) (pt j z)) atTop (𝓝 ((∫ (x : Space), F x * Om (↑K * hh) x) / nd))
  --> s : ∀ᶠ (j : ℕ) in atTop, Summable fun z => f j z * Om (↑K * hh) (pt j z)
  refine ⟨s, _, t, ?_⟩; simp only [← (Om_int k _).2, div_le_div_iff_of_pos_right nd_pos]
  --> ⊢ ∫ (x : Space), a (cx K x) * Om (↑K * hh) x ≤ ∫ (x : Space), F x * Om (↑K * hh) x ∧ ∫ (x : Space), F x * Om (↑K * hh) x ≤ ∫ (x : Space), b (cx K x) * Om (↑K * hh) x
  exact ⟨integral_mono_ae (Om_int k _).1 i (l.mono fun x h => mul_le_mul_of_nonneg_right h.1 (o x)), integral_mono_ae i (Om_int k _).1 (l.mono fun x h => mul_le_mul_of_nonneg_right h.2 (o x))⟩
end J
end
noncomputable section
namespace J
open MeasureTheory Filter Topology Set ComplexConjugate
open scoped Real InnerProductSpace
/-! The Fermi sea, and the phase that is given to it. -/
variable {K n m : ℕ} {a b c d P Q : ℕ → ℝ} {f g : Sq}
lemma Enc.congr (h : Enc K f a b) (e : ∀ j z, g j z = f j z) : Enc K g a b := by rwa [funext₂ e]
lemma Enc.cv (h : Enc K f a b) (k : Enc K g c d) (s : SN n f) (le : n ≤ K) (f0 : ∀ j z, 0 ≤ f j z) (g0 : ∀ j z, 0 ≤ g j z)
    (p : Pre P fun i => max 0 (c (min i K))) (q : Pre Q fun i => max 0 (d (min i K))) (l2 : m ≤ K) (t : SN m fun j => J.cv (NN j) (f j) (g j)) :
    Enc K (fun j => J.cv (NN j) (f j) (g j)) (fun l => if l < m then cL hh n (max 0 <| a ·) P l / nd else 0) fun l => if l < m then cH hh n (max 0 <| b ·) (fun i => max 0 (d (min i K))) Q l / nd else 0 :=
  let ⟨_, e⟩ := h.cv0 k s le f0 g0 p q l2; e.tail 0 t fun _ h => ⟨if_pos h, if_pos h⟩
def ind (m : ℕ) := st hh fun l => if l < m then 1 else 0
lemma Enc.cvm (h : Enc K f a b) (k : Enc K g c d) (s : SN n f) (le : n ≤ K) (f0 : ∀ j z, 0 ≤ f j z) (g0 : ∀ j z, 0 ≤ g j z)
    (p : Pre P fun i => max 0 (c (min i K))) (q : Pre Q fun i => max 0 (d (min i K))) (l2 : m ≤ K) :
    Enc K (fun j z => ind m (pt j z) * J.cv (NN j) (f j) (g j) z) (fun l => if l < m then cL hh n (max 0 <| a ·) P l / nd else 0) fun l => if l < m then cH hh n (max 0 <| b ·) (fun i => max 0 (d (min i K))) Q l / nd else 0 :=
  let ⟨_, e⟩ := h.cv0 k s le f0 g0 p q l2
  (Enc.step (a := fun l => if l < m then 1 else 0) fun _ _ => if_neg (by omega)).op e (· * ·) (by fun_prop) fun l x y p q => by rw [le_antisymm q p]; /-> ⊢ (if l < m then cL hh n (fun x => max 0 (a x)) P l / nd else -w✝) ≤ y → (y ≤ if l < m then cH hh n (fun x => max 0 (b x)) (fun i => max 0 (d (min i K))) Q l / nd else w✝) → (if l < m then cL hh n (fun x => max 0 (a x)) P l / nd else 0) ≤ (if l < m then 1 else 0) * y ∧ (if l < m then 1 else 0) * y ≤ if l < m then cH hh n (fun x => max 0 (b x)) (fun i => max 0 (d (min i K))) Q l / nd else 0 -/ split_ifs <;> simp +contextual
lemma bl_cont {R x} (h : ‖x‖ ≠ R) : ContinuousAt (bl R) x := tendsto_nhds_of_eventually_eq (h.lt_or_gt.elim
  (fun h => ((continuous_norm.tendsto x).eventually_lt_const h).mono fun y k => by simp [bl, h, k])
  (fun h => ((continuous_norm.tendsto x).eventually_const_lt h).mono fun y k => by simp [bl, h.not_gt, k.not_gt]))
def bv (R : ℝ) := 4 / 3 * π * R ^ 3 / nd
lemma bv_lt {R S : ℝ} : bv R < bv S ↔ R < S := by rw [bv, bv, div_lt_div_iff_of_pos_right nd_pos, mul_lt_mul_iff_right₀ (by positivity), Odd.pow_lt_pow (by decide)]
lemma count {R} (h : 0 < R) : Tendsto (fun j => II (NN j) fun z => bl R (pt j z)) atTop (𝓝 (bv R)) ∧ ∀ᶠ j in atTop, Summable fun z => bl R (pt j z) := by
  rw [bv, ← int_bl h]
  --> ⊢ Tendsto … atTop (𝓝 ((∫ (k : Space), bl R k) / nd)) ∧ …
  exact ((Conv.leaf ((ae_nrm R).mono fun _ => bl_cont)).sum (R := R) ((bl_bs R).bd.imp fun _ h => .of_forall fun _ _ => h.2 _) (.of_forall (by simp [bl]))).2
lemma zz_neg (z) : zz (-z) = -zz z := by ext; simp
lemma sea0 (m : ℕ) : ∃ F : Finset Z, F.card = 2 * m ∧ (∀ z, -z ∈ F ↔ z ∈ F) ∧ ∀ z ∈ F, ∀ y ∉ F, y ≠ 0 → ‖zz z‖ ≤ ‖zz y‖ := by
  induction m with
  --> ⊢ ∃ F, F.card = 2 * 0 ∧ (∀ (z : Z), -z ∈ F ↔ z ∈ F) ∧ ∀ z ∈ F, ∀ y ∉ F, y ≠ 0 → ‖zz z‖ ≤ ‖zz y‖
  | zero => exact ⟨∅, by simp⟩
  | succ m ih =>
  --> ih : ∃ F, F.card = 2 * m ∧ (∀ (z : Z), -z ∈ F ↔ z ∈ F) ∧ ∀ z ∈ F, ∀ y ∉ F, y ≠ 0 → ‖zz z‖ ≤ ‖zz y‖
  --> ⊢ ∃ F, F.card = 2 * (m + 1) ∧ (∀ (z : Z), -z ∈ F ↔ z ∈ F) ∧ ∀ z ∈ F, ∀ y ∉ F, y ≠ 0 → ‖zz z‖ ≤ ‖zz y‖
  obtain ⟨F, c, e, l⟩ := ih
  --> F : Finset Z;  c : F.card = 2 * m;  e : ∀ (z : Z), -z ∈ F ↔ z ∈ F
  --> l : ∀ z ∈ F, ∀ y ∉ F, y ≠ 0 → ‖zz z‖ ≤ ‖zz y‖
  obtain ⟨z, hz⟩ := exists_minimalFor_of_wellFoundedLT (· ∉ insert 0 F) (fun z : Z => ∑ c, (z c).natAbs ^ 2) (Infinite.exists_notMem_finset _)
  --> z : Z;  hz : MinimalFor (fun x => x ∉ insert 0 F) (fun z => ∑ c, (z c).natAbs ^ 2) z
  have h := hz.1; simp at h
  --> h : ¬z = 0 ∧ z ∉ F
  refine ⟨insert z (insert (-z) F), ?_, fun y => by simp [e, neg_eq_iff_eq_neg]; tauto, fun x hx y hy y0 => ?_⟩
  --> ⊢ (insert z (insert (-z) F)).card = 2 * (m + 1)
  · rw [Finset.card_insert_of_notMem (by simp [e, h, self_eq_neg]), Finset.card_insert_of_notMem (by simp [e, h]), c]; /-> ⊢ 2 * m + 1 + 1 = 2 * (m + 1) -/ rfl
  --> x : Z;  hx : x ∈ insert z (insert (-z) F);  y : Z;  hy : y ∉ insert z (insert (-z) F);  y0 : y ≠ 0
  --> ⊢ ‖zz x‖ ≤ ‖zz y‖
  simp at hx hy
  --> hx : x = z ∨ x = -z ∨ x ∈ F;  hy : ¬y = z ∧ ¬y = -z ∧ y ∉ F
  have : ‖zz z‖ ≤ ‖zz y‖ := le_of_sq_le_sq (by simpa [EuclideanSpace.real_norm_sq_eq] using Nat.cast_le (α := ℝ).2 (hz.le (j := y) (by simp [hy, y0]))) (by simp)
  rcases hx with rfl | rfl | hx
  --> hz : MinimalFor (fun x => x ∉ insert 0 F) (fun z => ∑ c, (z c).natAbs ^ 2) x;  h : ¬x = 0 ∧ x ∉ F
  --> hy : ¬y = x ∧ ¬y = -x ∧ y ∉ F;  this : ‖zz x‖ ≤ ‖zz y‖
  exacts [this, by simpa [zz_neg], l _ hx _ hy.2.2 y0]
def PP (F : ℕ → Finset Z) : Sq := fun j z => if z ∈ F j then 1 else 0
lemma NN_lim : Tendsto (fun j => (NN j : ℝ)) atTop atTop := by simp only [NN_eq]; /-> ⊢ Tendsto (fun j => nd * LL j ^ 3) atTop atTop -/ exact ((tendsto_pow_atTop three_ne_zero).comp LL_lim).const_mul_atTop nd_pos
lemma sea {R} (h : 0 < R) (e : bv R = 1) : ∃ F : ℕ → Finset Z, (∀ j, (F j).card = NN j) ∧ (∀ j z, -z ∈ F j ↔ z ∈ F j) ∧ (∀ S > R, Su S (PP F)) ∧ Conv (PP F) (bl R) := by
  choose F c ev l using fun j => sea0 (2 * (j + 1) ^ 3)
  --> F : ℕ → Finset Z;  c : ∀ (j : ℕ), (F j).card = 2 * (2 * (j + 1) ^ 3)
  --> ev : ∀ (j : ℕ) (z : Z), -z ∈ F j ↔ z ∈ F j
  --> l : ∀ (j : ℕ), ∀ z ∈ F j, ∀ y ∉ F j, y ≠ 0 → ‖zz z‖ ≤ ‖zz y‖
  replace c (j) : (F j).card = NN j := by rw [c, NN]; /-> ⊢ 2 * (2 * (j + 1) ^ 3) = 4 * (j + 1) ^ 3 -/ ring
  replace l (j z) (a : z ∈ F j) (y) (b : y ∉ F j) (c : y ≠ 0) : ‖pt j z‖ ≤ ‖pt j y‖ := by simp only [pt, norm_smul]; /-> ⊢ ‖(LL j)⁻¹‖ * ‖zz z‖ ≤ ‖(LL j)⁻¹‖ * ‖zz y‖ -/ grw [l j z a y b c]
  have s (j) : HasSum (PP F j) (NN j) := by simpa [PP, c] using hasSum_sum_of_ne_finset_zero (L := .unconditional _) (f := PP F j) (s := F j) (by simp [PP])
  have N (j) : (0:ℝ) < NN j := by simp [NN_pos]
  have up (S) (k : S > R) : Su S (PP F) := by
    filter_upwards [(count (h.trans k)).2, ((count (h.trans k)).1.sub (NN_lim.const_div_atTop 1)).eventually_const_lt (u := 1) (by simpa [e] using bv_lt.2 k)] with j a b z hz
    --> j : ℕ;  a : Summable fun z => bl S (pt j z);  b : 1 < (II (NN j) fun z => bl S (pt j z)) - 1 / ↑(NN j)
    --> z : Z;  hz : S ≤ ‖pt j z‖  ⊢ PP F j z = 0
    refine if_neg fun m => ?_
    --> m : z ∈ F j  ⊢ False
    rw [II, ← sub_div, one_lt_div (N j), lt_sub_iff_add_lt] at b
    --> b : ↑(NN j) + 1 < ∑' (z : Z), bl S (pt j z)
    exact b.not_ge (hasSum_le (fun y => by have := l j z m y; simp only [bl, PP]; grind) a.hasSum ((s j).add (hasSum_ite_eq 0 1)))
  refine ⟨F, c, ev, up, ?_⟩
  --> ⊢ Conv (PP F) (bl R)
  filter_upwards [ae_nrm R, volume.ae_ne 0] with x k x0 z t
  --> x : Space;  k : ‖x‖ ≠ R;  x0 : x ≠ 0;  z : ℕ → Z;  t : Tendsto (fun j => pt j (z j)) atTop (𝓝 x)
  --> ⊢ Tendsto (fun j => PP F j (z j)) atTop (𝓝 (bl R x))
  apply tendsto_nhds_of_eventually_eq
  --> ⊢ ∀ᶠ (x' : ℕ) in atTop, PP F x' (z x') = bl R x
  rcases k.lt_or_gt with k | k <;> obtain ⟨S, s1, s2⟩ := exists_between k
  --> k : ‖x‖ < R;  S : ℝ;  s1 : ‖x‖ < S;  s2 : S < R
  · have C := count ((norm_nonneg _).trans_lt s1)
    --> C : Tendsto (fun j => II (NN j) fun z => bl S (pt j z)) atTop (𝓝 (bv S)) ∧ ∀ᶠ (j : ℕ) in atTop, Summable fun z => bl S (pt j z)
    filter_upwards [C.2, C.1.eventually_lt_const (bv_lt.2 s2), t.norm.eventually_lt_const s1, t.eventually_ne x0] with j a b p q
    --> j : ℕ;  a : Summable fun z => bl S (pt j z);  b : (II (NN j) fun z => bl S (pt j z)) < bv R
    --> p : ‖pt j (z j)‖ < S;  q : pt j (z j) ≠ 0  ⊢ PP F j (z j) = bl R x
    rw [bl, if_pos k]; refine if_pos (by_contra fun m => ?_)
    --> m : z j ∉ F j  ⊢ False
    rw [e, II, div_lt_one (N j)] at b
    --> b : ∑' (z : Z), bl S (pt j z) < ↑(NN j)
    exact b.not_ge (hasSum_le (fun y => by have := fun h => l j y h _ m fun e => q (by simp [e]); simp only [bl, PP]; split_ifs with u <;> first | linarith | linarith [this u]) (s j) a.hasSum)
  --> k : R < ‖x‖;  S : ℝ;  s1 : R < S;  s2 : S < ‖x‖
  filter_upwards [up S s1, t.norm.eventually_const_le s2] with j a b; /-> j : ℕ;  a : ∀ (z : Z), S ≤ ‖pt j z‖ → PP F j z = 0;  b : S ≤ ‖pt j (z j)‖  ⊢ PP F j (z j) = bl R x -/ simp [a _ b, bl, k.le]
lemma PP_bd (F) : Bd (PP F) := ⟨1, .of_forall fun _ _ => by unfold PP; /-> ⊢ ‖if x✝ ∈ F x✝¹ then 1 else 0‖ ≤ 1 -/ split_ifs <;> simp⟩
def lz (u : ℝ) := 1 - 1.5 * min u 1 + 0.5 * min u 1 ^ 3
lemma lz_anti {u v} (h : 0 ≤ u) (k : min u 1 ≤ min v 1) : lz v ≤ lz u := by
  have : min u 1 ^ 2 + min u 1 * min v 1 + min v 1 ^ 2 ≤ 3 := by have := le_min h zero_le_one; /-> this : 0 ≤ min u 1 -/ nlinarith [min_le_right v 1]
  unfold lz; /-> ⊢ 1 - 1.5 * min v 1 + 0.5 * min v 1 ^ 3 ≤ 1 - 1.5 * min u 1 + 0.5 * min u 1 ^ 3 -/ nlinarith
lemma sea_enc {F R} (c : Conv (PP F) (bl R)) (s : SN m (PP F)) (e : bv R = 1) (n0 : 0 < n) (r1 : n * hh < R) (r2 : R < (n + 1) * hh) (k : 2 * n ≤ K) :
    Enc K (PP F) (fun l => if l < n then 1 else 0) (fun l => if l < n + 1 then 1 else 0) ∧
    Enc K (fun j => cv (NN j) (PP F j) (PP F j)) (fun l => lz ((l + 1) / (2 * n))) fun l => lz (l / (2 * (n + 1))) := by
  have := hh0; have R0 : 0 < R := lt_trans (by positivity) r1
  --> this : 0 < hh
  obtain ⟨b, cc, -⟩ := c.cv c (PP_bd F) (PP_bd F) s
  --> b : Bd fun j => cv (NN j) (PP F j) (PP F j)
  --> cc : Conv (fun j => cv (NN j) (PP F j) (PP F j)) fun p => (∫ (k : Space), bl R k * bl R (p - k)) / nd
  refine ⟨⟨PP_bd F, _, c, .of_forall fun x => ?_⟩, b, _, cc, .of_forall fun x => ?_⟩
  --> x : Space
  --> ⊢ (fun l => if l < n then 1 else 0) (cx K x) ≤ bl R x ∧ bl R x ≤ (fun l => if l < n + 1 then 1 else 0) (cx K x)
  · simp only [cx, min_lt_iff, show ¬K < n by omega, show ¬K < n + 1 by omega, or_false, ix_lt hh0, bl]; push_cast; /-> ⊢ ((if ‖x‖ < ↑n * hh then 1 else 0) ≤ if ‖x‖ < R then 1 else 0) ∧ (if ‖x‖ < R then 1 else 0) ≤ if ‖x‖ < (↑n + 1) * hh then 1 else 0 -/ split_ifs <;> constructor <;> linarith
  --> x : Space
  --> ⊢ (fun l => lz ((↑l + 1) / (2 * ↑n))) (cx K x) ≤ (∫ (k : Space), bl R k * bl R (x - k)) / nd ∧ (∫ (k : Space), bl R k * bl R (x - k)) / nd ≤ (fun l => lz (↑l / (2 * (↑n + 1)))) (cx K x)
  rw [show (∫ k, bl R k * bl R (x - k)) / nd = bv R * lz (‖x‖ / (2 * R)) by rw [lens R0, lz, show min (‖x‖ / (2 * R)) 1 = min ‖x‖ (2 * R) / (2 * R) by rw [← min_div_div_right (by positivity), div_self (by positivity)], bv]; generalize min ‖x‖ _ = t; field_simp; ring, e, one_mul]
  --> ⊢ … ≤ lz (‖x‖ / (2 * R)) ∧ lz (‖x‖ / (2 * R)) ≤ …
  constructor <;> apply lz_anti (by positivity)
  --> ⊢ min (‖x‖ / (2 * R)) 1 ≤ min ((↑(cx K x) + 1) / (2 * ↑n)) 1
  · rcases le_total (ix hh ‖x‖) K with l | l
    --> l : ix hh ‖x‖ ≤ K
    · rw [cx, min_eq_left l]; gcongr min ?_ _; nth_grw 1 [ix_gt hh0 x]; grw [← r1]; apply le_of_eq; /-> ⊢ (↑(ix hh ‖x‖) + 1) * hh / (2 * (↑n * hh)) = (↑(ix hh ‖x‖) + 1) / (2 * ↑n) -/ field_simp
    --> l : K ≤ ix hh ‖x‖
    · refine (min_le_right ..).trans (le_min ?_ le_rfl); rw [cx, min_eq_right l, one_le_div (by positivity)]; norm_cast; /-> ⊢ 2 * n ≤ K + 1 -/ omega
  --> ⊢ min (↑(cx K x) / (2 * (↑n + 1))) 1 ≤ min (‖x‖ / (2 * R)) 1
  gcongr min ?_ _; grw [← (cx_bd K x).1.trans (min_le_left ..), r2]; apply le_of_eq; /-> ⊢ ↑(cx K x) / (2 * (↑n + 1)) = ↑(cx K x) * hh / (2 * ((↑n + 1) * hh)) -/ field_simp
def EE (θ : Z → ℝ) (k : Z) := ∑' z, (θ z - θ (z + k)) ^ 2
lemma EE_sum {θ : Z → ℝ} (s : Summable (θ · ^ 2)) (k) : Summable (fun z => (θ z - θ (z + k)) ^ 2) ∧ EE θ k ≤ 4 * ∑' z, θ z ^ 2 := by
  have h := (s.hasSum.add ((Equiv.addRight k).hasSum_iff.2 s.hasSum)).mul_left 2
  --> h : HasSum (fun i => 2 * (θ i ^ 2 + ((fun x => θ x ^ 2) ∘ ⇑(Equiv.addRight k)) i)) (2 * (∑' (b : Z), θ b ^ 2 + ∑' (b : Z), θ b ^ 2))
  have l (z) : (θ z - θ (z + k)) ^ 2 ≤ 2 * (θ z ^ 2 + θ (z + k) ^ 2) := by linarith [sq_nonneg (θ z + θ (z + k))]
  have t := h.summable.of_nonneg_of_le (fun _ => sq_nonneg _) l
  --> t : Summable fun x => (θ x - θ (x + k)) ^ 2
  exact ⟨t, (hasSum_le l t.hasSum h).trans (by linarith)⟩
lemma EE_le {θ : Z → ℝ} (s : Summable (θ · ^ 2)) (r : ∀ y z : Z, ∑ c, y c ^ 2 = ∑ c, z c ^ 2 → θ y = θ z) (k) : EE θ k ≤ ‖zz k‖ ^ 2 * (∑ c, EE θ (Pi.single c 1)) / 3 := by
  have H (a b) : HasSum (fun z => (θ (z + a) - θ (z + b)) ^ 2) (EE θ (b - a)) := ((Equiv.addRight a).hasSum_iff.2 (EE_sum s _).1.hasSum).congr_fun (by simp)
  have sy (e : Z → Z) (i : e.Involutive) (a : ∀ y z, e (y + z) = e y + e z) (n : ∀ z, ∑ c, e z c ^ 2 = ∑ c, z c ^ 2) (k) : EE θ (e k) = EE θ k := by
    rw [EE, ← i.toPerm.tsum_eq]; /-> ⊢ ∑' (c : Z), (θ ((Function.Involutive.toPerm e i) c) - θ ((Function.Involutive.toPerm e i) c + e k)) ^ 2 = EE θ k -/ simp [← a, r _ _ (n _), EE]
  have nat (a) (m : ℕ) : EE θ (m • a) ≤ m ^ 2 * EE θ a := by
    induction m with
    --> ⊢ EE θ (0 • a) ≤ ↑0 ^ 2 * EE θ a
    | zero => simp [EE]
    | succ m ih =>
    --> ih : EE θ (m • a) ≤ ↑m ^ 2 * EE θ a  ⊢ EE θ ((m + 1) • a) ≤ ↑(m + 1) ^ 2 * EE θ a
    rcases m.eq_zero_or_pos with rfl | p; /-> ih : EE θ (0 • a) ≤ ↑0 ^ 2 * EE θ a  ⊢ EE θ ((0 + 1) • a) ≤ ↑(0 + 1) ^ 2 * EE θ a -/ · simp
    --> p : m > 0
    have q (x y z : ℝ) : m * (x - z) ^ 2 ≤ (m + 1) * ((x - y) ^ 2 + m * (y - z) ^ 2) := by linarith [sq_nonneg (x - y - m * (y - z))]
    have := hasSum_le (fun _ => q ..) ((H 0 (m • a + a)).mul_left (m:ℝ)) (((H 0 (m • a)).add ((H (m • a) (m • a + a)).mul_left (m:ℝ))).mul_left (m + 1 : ℝ))
    --> this : ↑m * EE θ (m • a + a - 0) ≤ (↑m + 1) * (EE θ (m • a - 0) + ↑m * EE θ (m • a + a - m • a))
    simp only [sub_zero, add_sub_cancel_left] at this; grw [ih] at this
    --> this : ↑m * EE θ (m • a + a) ≤ (↑m + 1) * (↑m ^ 2 * EE θ a + ↑m * EE θ a)
    rw [succ_nsmul]; refine le_of_mul_le_mul_left (this.trans_eq ?_) (by positivity); push_cast; /-> ⊢ (↑m + 1) * (↑m ^ 2 * EE θ a + ↑m * EE θ a) = ↑m * ((↑m + 1) ^ 2 * EE θ a) -/ ring
  have one (c d) (m : ℤ) : EE θ (Pi.single c m) ≤ m ^ 2 * EE θ (Pi.single d 1) := by
    rw [← sy (· ∘ Equiv.swap c d) (fun _ => by ext; simp) (fun _ _ => rfl) fun z => Equiv.sum_comp _ (z · ^ 2), show Pi.single c m ∘ Equiv.swap c d = m • (Pi.single d 1 : Z) by ext; /-> ⊢ (Pi.single c m ∘ ⇑(Equiv.swap c d)) x✝ = (m • Pi.single d 1) x✝ -/ simp [Pi.single_apply, Equiv.swap_apply_eq_iff]]
    --> ⊢ EE θ (m • Pi.single d 1) ≤ ↑m ^ 2 * EE θ (Pi.single d 1)
    obtain ⟨n, rfl | rfl⟩ := m.eq_nat_or_neg
    --> n : ℕ  ⊢ EE θ (↑n • Pi.single d 1) ≤ ↑↑n ^ 2 * EE θ (Pi.single d 1)
    · simpa using nat (Pi.single d 1) n
    --> n : ℕ  ⊢ EE θ (-↑n • Pi.single d 1) ≤ ↑(-↑n) ^ 2 * EE θ (Pi.single d 1)
    · simpa [sy (-·) neg_neg neg_add (by simp)] using nat (Pi.single d 1) n
  have two (a : Z) (c m) (h : a c = 0) : EE θ (a + Pi.single c m) ≤ EE θ a + EE θ (Pi.single c m) := by
    have e : EE θ (a - Pi.single c m) = EE θ (a + Pi.single c m) := by
      rw [← sy (fun z d => (if d = c then -1 else 1) * z d) (fun _ => by ext; grind) (fun _ _ => funext fun _ => mul_add ..) (by simp)]; congr 1; ext d; /-> d : Fin 3  ⊢ (if d = c then -1 else 1) * (a - Pi.single c m) d = (a + Pi.single c m) d -/ by_cases e : d = c <;> simp [e, h]
    generalize (Pi.single c m : Z) = b at e ⊢
    --> b : Fin 3 → ℤ;  e : EE θ (a - b) = EE θ (a + b)  ⊢ EE θ (a + b) ≤ EE θ a + EE θ b
    have q (x y z w : ℝ) : (x - w) ^ 2 + (z - y) ^ 2 ≤ (x - y) ^ 2 + (z - w) ^ 2 + ((x - z) ^ 2 + (y - w) ^ 2) := by linarith [sq_nonneg (x - y - z + w)]
    have := hasSum_le (fun _ => q ..) ((H 0 (a + b)).add (H b a)) (((H 0 a).add (H b (a + b))).add ((H 0 b).add (H a (a + b))))
    --> this : EE θ (a + b - 0) + EE θ (a - b) ≤ EE θ (a - 0) + EE θ (a + b - b) + (EE θ (b - 0) + EE θ (a + b - a))
    simp at this; /-> this : EE θ (a + b) + EE θ (a - b) ≤ EE θ a + EE θ a + (EE θ b + EE θ b) -/ linarith
  nth_rw 1 [← Finset.univ_sum_single k]; simp only [EuclideanSpace.real_norm_sq_eq, Fin.sum_univ_three, zz_ap]
  --> ⊢ EE θ (Pi.single 0 (k 0) + Pi.single 1 (k 1) + Pi.single 2 (k 2)) ≤ (↑(k 0) ^ 2 + ↑(k 1) ^ 2 + ↑(k 2) ^ 2) * (EE θ (Pi.single 0 1) + EE θ (Pi.single 1 1) + EE θ (Pi.single 2 1)) / 3
  grw [two _ _ _ (by simp), two _ _ _ (by simp)]
  --> ⊢ EE θ (Pi.single 0 (k 0)) + EE θ (Pi.single 1 (k 1)) + EE θ (Pi.single 2 (k 2)) ≤ …
  have this (c) := add_le_add_three (one c 0 (k c)) (one c 1 (k c)) (one c 2 (k c))
  --> this : ∀ (c : Fin 3), EE θ (Pi.single c (k c)) + EE θ (Pi.single c (k c)) + EE θ (Pi.single c (k c)) ≤ ↑(k c) ^ 2 * EE θ (Pi.single 0 1) + ↑(k c) ^ 2 * EE θ (Pi.single 1 1) + ↑(k c) ^ 2 * EE θ (Pi.single 2 1)
  linarith [this 0, this 1, this 2]
def thf (θ τ b r : ℝ) := min θ (max 0 (τ * (b * b - r * r)))
lemma thf_zero {θ τ b r : ℝ} (h : 0 ≤ θ) (t : 0 ≤ τ) (b0 : 0 ≤ b) (l : b ≤ r) : thf θ τ b r = 0 := by
  rw [thf, max_eq_left (mul_nonpos_of_nonneg_of_nonpos t (by nlinarith)), min_eq_right h]
lemma thf_EE {θ τ a b C R : ℝ} (h : 0 ≤ θ) (t : 0 ≤ τ) (a0 : 0 < a) (ab : a ≤ b) (l : θ ≤ τ * (b * b - (a + hh) * (a + hh)))
    (c1 : (τ * (2 * b + 4 * hh)) ^ 2 * (bv (b + hh) - bv a) / 3 < C) (c2 : 4 * θ ^ 2 * bv b < C * R ^ 2) :
    ∀ᶠ j in atTop, Summable (thf θ τ b ‖pt j ·‖ ^ 2) ∧ ∀ k, EE (thf θ τ b ‖pt j ·‖) k / NN j ≤ C * min ‖pt j k‖ R ^ 2 := by
  have b0 := a0.trans_le ab; have h0 := hh0; have B := count (add_pos b0 hh0)
  --> b0 : 0 < b;  h0 : 0 < hh
  --> B : Tendsto (fun j => II (NN j) fun z => bl (b + hh) (pt j z)) atTop (𝓝 (bv (b + hh))) ∧ ∀ᶠ (j : ℕ) in atTop, Summable fun z => bl (b + hh) (pt j z)
  filter_upwards [(count b0).2, (count a0).2, B.2, ((count b0).1.const_mul _).eventually_le_const c2, (((B.1.sub (count a0).1).const_mul _).div_const _).eventually_le_const c1, LL_lim.inv_tendsto_atTop.eventually_le_const hh0] with j s1 s2 s3 l1 l2 (l3 : (LL j)⁻¹ ≤ _)
  --> j : ℕ;  s1 : Summable fun z => bl b (pt j z);  s2 : Summable fun z => bl a (pt j z)
  --> s3 : Summable fun z => bl (b + hh) (pt j z)
  --> l1 : (4 * θ ^ 2 * II (NN j) fun z => bl b (pt j z)) ≤ C * R ^ 2
  --> l2 : (τ * (2 * b + 4 * hh)) ^ 2 * ((II (NN j) fun z => bl (b + hh) (pt j z)) - II (NN j) fun z => bl a (pt j z)) / 3 ≤ C
  --> l3 : (LL j)⁻¹ ≤ hh
  have L := LL_pos j
  --> L : 0 < LL j
  have le (z) : thf θ τ b ‖pt j z‖ ^ 2 ≤ θ ^ 2 * bl b (pt j z) := by
    unfold bl; split_ifs with e
    --> e : ‖pt j z‖ < b  ⊢ thf θ τ b ‖pt j z‖ ^ 2 ≤ θ ^ 2 * 1
    · grw [thf, min_le_left, mul_one]
    --> e : ¬‖pt j z‖ < b  ⊢ thf θ τ b ‖pt j z‖ ^ 2 ≤ θ ^ 2 * 0
    · simp [thf_zero h t b0.le (not_lt.1 e)]
  have s := (s1.mul_left _).of_nonneg_of_le (fun _ => sq_nonneg _) le
  --> s : Summable fun x => thf θ τ b ‖pt j x‖ ^ 2
  refine ⟨s, fun k => ?_⟩
  --> k : Z
  rcases min_choice ‖pt j k‖ R with e | e <;> rw [e]; swap
  --> e : min ‖pt j k‖ R = R  ⊢ EE (fun x => thf θ τ b ‖pt j x‖) k / ↑(NN j) ≤ C * R ^ 2
  · grw [(EE_sum s k).2, s.tsum_le_tsum le (s1.mul_left _), ← l1, II, tsum_mul_left]; apply le_of_eq; /-> ⊢ 4 * (θ ^ 2 * ∑' (x : Z), bl b (pt j x)) / ↑(NN j) = 4 * θ ^ 2 * ((∑' (z : Z), bl b (pt j z)) / ↑(NN j)) -/ ring
  --> e : min ‖pt j k‖ R = ‖pt j k‖  ⊢ EE (fun x => thf θ τ b ‖pt j x‖) k / ↑(NN j) ≤ C * ‖pt j k‖ ^ 2
  have := hasSum_le (fun z => ?_) (hasSum_sum (s := .univ) fun c _ => (EE_sum s (Pi.single c 1)).1.hasSum) ((s3.hasSum.sub s2.hasSum).mul_left ((τ * (LL j)⁻¹) ^ 2 * (2 * b + 4 * hh) ^ 2))
  --> this : ∑ i, ∑' (b_1 : Z), (thf θ τ b ‖pt j b_1‖ - thf θ τ b ‖pt j (b_1 + Pi.single i 1)‖) ^ 2 ≤ (τ * (LL j)⁻¹) ^ 2 * (2 * b + 4 * hh) ^ 2 * (∑' (b_1 : Z), bl (b + hh) (pt j b_1) - ∑' (b : Z), bl a (pt j b))
  · grw [EE_le s fun y z e => by simp only [pt, norm_smul]; simp only [EuclideanSpace.norm_eq, Real.norm_eq_abs, sq_abs, zz_ap]; norm_cast; /-> y z : Z;  e : ∑ c, y c ^ 2 = ∑ c, z c ^ 2  ⊢ thf θ τ b (|(LL j)⁻¹| * √↑(∑ x, y x ^ 2)) = thf θ τ b (|(LL j)⁻¹| * √↑(∑ x, z x ^ 2)) -/ rw [e]]
    --> ⊢ (‖zz k‖ ^ 2 * ∑ c, EE (fun x => thf θ τ b ‖pt j x‖) (Pi.single c 1)) / 3 / ↑(NN j) ≤ C * ‖pt j k‖ ^ 2
    unfold EE; grw [this, ← l2, pt, norm_smul_of_nonneg (by positivity), II, II]; apply le_of_eq; /-> ⊢ ‖zz k‖ ^ 2 * ((τ * (LL j)⁻¹) ^ 2 * (2 * b + 4 * hh) ^ 2 * (∑' (b_1 : Z), bl (b + hh) (pt j b_1) - ∑' (b : Z), bl a (pt j b))) / 3 / ↑(NN j) = (τ * (2 * b + 4 * hh)) ^ 2 * ((∑' (z : Z), bl (b + hh) (pt j z)) / ↑(NN j) - (∑' (z : Z), bl a (pt j z)) / ↑(NN j)) / 3 * ((LL j)⁻¹ * ‖zz k‖) ^ 2 -/ ring
  --> z : Z
  --> ⊢ ∑ i, (thf θ τ b ‖pt j z‖ - thf θ τ b ‖pt j (z + Pi.single i 1)‖) ^ 2 ≤ (τ * (LL j)⁻¹) ^ 2 * (2 * b + 4 * hh) ^ 2 * (bl (b + hh) (pt j z) - bl a (pt j z))
  have p (c) : pt j (z + Pi.single c 1) = pt j z + EuclideanSpace.single c (LL j)⁻¹ := by ext; /-> ⊢ (pt j (z + Pi.single c 1)).ofLp i✝ = (pt j z + EuclideanSpace.single c (LL j)⁻¹).ofLp i✝ -/ simp [pt, Pi.single_apply, mul_add]
  have e0 := inv_pos.2 L
  --> e0 : 0 < (LL j)⁻¹
  simp only [p]; generalize pt j z = x; generalize (LL j)⁻¹ = η at l3 e0
  --> x : Space;  η : ℝ;  l3 : η ≤ hh;  e0 : 0 < η
  --> ⊢ ∑ x_1, (thf θ τ b ‖x‖ - thf θ τ b ‖x + EuclideanSpace.single x_1 η‖) ^ 2 ≤ (τ * η) ^ 2 * (2 * b + 4 * hh) ^ 2 * (bl (b + hh) x - bl a x)
  have n (c) : |‖x + EuclideanSpace.single c η‖ - ‖x‖| ≤ hh := (abs_norm_sub_norm_le ..).trans (by simpa [abs_of_pos e0])
  simp only [abs_le] at n
  --> n : ∀ (c : Fin 3), -hh ≤ ‖x + EuclideanSpace.single c η‖ - ‖x‖ ∧ ‖x + EuclideanSpace.single c η‖ - ‖x‖ ≤ hh
  unfold bl; split_ifs with u v v
  --> u : ‖x‖ < b + hh;  v : ‖x‖ < a  ⊢ … ≤ (τ * η) ^ 2 * (2 * b + 4 * hh) ^ 2 * (1 - 1)
  · have o (y : Space) (k : ‖y‖ ≤ a + hh) : thf θ τ b ‖y‖ = θ := min_eq_left (le_max_of_le_right (by grw [l]; /-> e : min ‖pt j k✝‖ R = ‖pt j k✝‖;  y : Space;  k : ‖y‖ ≤ a + hh  ⊢ τ * (b * b - (a + hh) * (a + hh)) ≤ τ * (b * b - ‖y‖ * ‖y‖) -/ gcongr))
    simp [o x (by linarith), fun c => o (x + EuclideanSpace.single c η) (by linarith [(n c).2])]
  --> u : ‖x‖ < b + hh;  v : ¬‖x‖ < a  ⊢ … ≤ (τ * η) ^ 2 * (2 * b + 4 * hh) ^ 2 * (1 - 0)
  · trans (τ * η) ^ 2 * ‖(2:ℝ) • x + η • zz 1‖ ^ 2
    --> ⊢ … ≤ (τ * η) ^ 2 * ‖2 • x + η • zz 1‖ ^ 2
    · rw [EuclideanSpace.real_norm_sq_eq, Finset.mul_sum]; gcongr 1 with c
      --> c : Fin 3;  a✝ : c ∈ Finset.univ
      --> ⊢ (thf θ τ b ‖x‖ - thf θ τ b ‖x + EuclideanSpace.single c η‖) ^ 2 ≤ (τ * η) ^ 2 * (2 • x + η • zz 1).ofLp c ^ 2
      rw [← mul_pow, sq_le_sq]
      --> ⊢ |thf θ τ b ‖x‖ - thf θ τ b ‖x + EuclideanSpace.single c η‖| ≤ |τ * η * (2 • x + η • zz 1).ofLp c|
      refine (((LipschitzWith.id.const_max 0).const_min θ).dist_le_mul _ _).trans_eq ?_
      --> ⊢ ↑1 * dist (τ * (b * b - ‖x‖ * ‖x‖)) (τ * (b * b - ‖x + EuclideanSpace.single c η‖ * ‖x + EuclideanSpace.single c η‖)) = |τ * η * (2 • x + η • zz 1).ofLp c|
      rw [Real.dist_eq, NNReal.coe_one, one_mul]; congr 1; simp [← sq, norm_add_sq_real, EuclideanSpace.inner_single_right]; /-> ⊢ τ * (b ^ 2 - ‖x‖ ^ 2) - τ * (b ^ 2 - (‖x‖ ^ 2 + 2 * (η * x.ofLp c) + η ^ 2)) = τ * η * (2 * x.ofLp c + η) -/ ring
    --> ⊢ (τ * η) ^ 2 * ‖2 • x + η • zz 1‖ ^ 2 ≤ (τ * η) ^ 2 * (2 * b + 4 * hh) ^ 2 * (1 - 0)
    have : ‖zz 1‖ ≤ 2 := le_of_sq_le_sq (by norm_num [EuclideanSpace.real_norm_sq_eq]) (by simp)
    rw [sub_zero, mul_one]; gcongr; grw [norm_add_le, norm_smul_of_nonneg e0.le, norm_smul_of_nonneg (by simp), this]; /-> ⊢ 2 * ‖x‖ + η * 2 ≤ 2 * b + 4 * hh -/ linarith
  --> u : ¬‖x‖ < b + hh;  v : ‖x‖ < a  ⊢ … ≤ (τ * η) ^ 2 * (2 * b + 4 * hh) ^ 2 * (0 - 1)
  · linarith
  --> u : ¬‖x‖ < b + hh;  v : ¬‖x‖ < a  ⊢ … ≤ (τ * η) ^ 2 * (2 * b + 4 * hh) ^ 2 * (0 - 0)
  · simp [thf_zero (r := ‖x‖) h t b0.le (by linarith), fun c => thf_zero (r := ‖x + EuclideanSpace.single c η‖) h t b0.le (by linarith [(n c).1])]
end J
end
noncomputable section
namespace J
open MeasureTheory Filter Topology Set ComplexConjugate
open scoped Real InnerProductSpace
/-! A smooth window whose translates' squares add up to a constant. -/
open scoped ContDiff
def wd {X : Type} [MeasurableSpace X] (μ : Measure X) (f : X → ℝ) := μ.withDensity fun x => .ofReal (f x ^ 2)
lemma wd_int {X F : Type} [MeasurableSpace X] [NormedAddCommGroup F] [NormedSpace ℝ F] (μ : Measure X) {f : X → ℝ} (m : Measurable f) (g : X → F) :
    ∫ x, g x ∂wd μ f = ∫ x, f x ^ 2 • g x ∂μ := by
  rw [wd, integral_withDensity_eq_integral_toReal_smul (by fun_prop) (by simp)]; /-> ⊢ ∫ (x : X), (ENNReal.ofReal (f x ^ 2)).toReal • g x ∂μ = ∫ (x : X), f x ^ 2 • g x ∂μ -/ simp [sq_nonneg]
lemma wd_ap {X : Type} [MeasurableSpace X] {μ : Measure X} {f : X → ℝ} (i : Integrable (f · ^ 2) μ) {s} (m : MeasurableSet s) : wd μ f s = .ofReal (∫ x in s, f x ^ 2 ∂μ) := by
  rw [wd, withDensity_apply _ m, ofReal_integral_eq_lintegral_ofReal i.restrict (.of_forall fun _ => sq_nonneg _)]
lemma wd_fin {f : Space → ℝ} (i : Integrable (f · ^ 2)) : IsFiniteMeasure (wd volume f) := isFiniteMeasure_withDensity_ofReal i.2
lemma pi_wd {M} {f : Fin M → Space → ℝ} (i : ∀ j, Integrable (f j · ^ 2)) : Measure.pi (fun j => wd volume (f j)) = wd volume fun x => ∏ j, f j (x j) := by
  have := fun j => wd_fin (i j)
  --> this : ∀ (j : Fin M), IsFiniteMeasure (wd volume (f j))
  refine Measure.pi_eq fun s m => ?_
  --> s : Fin M → Set Space;  m : ∀ (i : Fin M), MeasurableSet (s i)
  --> ⊢ (wd volume fun x => ∏ j, f j (x j)) (univ.pi s) = ∏ i, (wd volume (f i)) (s i)
  rw [wd_ap (by simp only [← Finset.prod_pow]; exact .fintype_prod i) (.univ_pi m), volume_pi, Measure.restrict_pi_pi]
  --> ⊢ ENNReal.ofReal (∫ (x : Fin M → Space), (∏ j, f j (x j)) ^ 2 ∂Measure.pi fun i => volume.restrict (s i)) = ∏ i, (wd volume (f i)) (s i)
  simp only [← Finset.prod_pow, wd_ap (i _) (m _)]
  --> ⊢ ENNReal.ofReal (∫ (x : Fin M → Space), ∏ x_1, f x_1 (x x_1) ^ 2 ∂…) = ∏ x, ENNReal.ofReal (∫ (x_1 : Space) in s x, f x x_1 ^ 2 ∂volume)
  rw [integral_fintype_prod_eq_prod (f · · ^ 2), ENNReal.ofReal_prod_of_nonneg fun _ _ => by positivity]
lemma upd_mp {M} {X : Type} [MeasurableSpace X] (μ : Measure X) [IsProbabilityMeasure μ] (m : Fin M → Measure X) [∀ j, IsFiniteMeasure (m j)] (i) (h : ∀ j ≠ i, m j = μ) :
    MeasurePreserving (fun z : X × (Fin M → X) => Function.update z.2 i z.1) ((m i).prod (.pi fun _ => μ)) (.pi m) := by
  refine ⟨by fun_prop, (Measure.pi_eq fun s k => ?_).symm⟩
  --> s : Fin M → Set X;  k : ∀ (i : Fin M), MeasurableSet (s i)
  --> ⊢ (Measure.map … …) (univ.pi s) = ∏ i, (m i) (s i)
  rw [Measure.map_apply (by fun_prop) (.univ_pi k), show (fun z : X × (Fin M → X) => Function.update z.2 i z.1) ⁻¹' univ.pi s = s i ×ˢ univ.pi (Function.update s i univ) by ext z; simp [Function.update_apply]; /-> z : X × (Fin M → X)  ⊢ (∀ (i_1 : Fin M), (if i_1 = i then z.1 else z.2 i_1) ∈ s i_1) ↔ z.1 ∈ s i ∧ ∀ (i_1 : Fin M), ¬i_1 = i → z.2 i_1 ∈ s i_1 -/ grind,
    Measure.prod_prod, Measure.pi_pi, Fintype.prod_eq_mul_prod_compl i, Fintype.prod_eq_mul_prod_compl i]
  --> ⊢ (m i) (s i) * (μ (Function.update s i univ i) * ∏ i_1 ∈ {i}ᶜ, μ (Function.update s i univ i_1)) = (m i) (s i) * ∏ i ∈ {i}ᶜ, (m i) (s i)
  simp; congr 1; /-> ⊢ ∏ i_1 ∈ {i}ᶜ, μ (Function.update s i univ i_1) = ∏ i ∈ {i}ᶜ, (m i) (s i) -/ exact Finset.prod_congr rfl (by simp +contextual [h])
lemma mp_int {X Y F : Type} [MeasurableSpace X] [MeasurableSpace Y] [NormedAddCommGroup F] [NormedSpace ℝ F] {μ : Measure X} {ν : Measure Y} {f : X → Y} (h : MeasurePreserving f μ ν)
    (g : Y → F) (m : AEStronglyMeasurable g ν := by exact Continuous.aestronglyMeasurable (by fun_prop)) : ∫ y, g y ∂ν = ∫ x, g (f x) ∂μ := by
  rw [← h.2] at m ⊢; /-> m : AEStronglyMeasurable g (Measure.map f μ)  ⊢ ∫ (y : Y), g y ∂Measure.map f μ = ∫ (x : X), g (f x) ∂μ -/ exact integral_map h.1.aemeasurable m
def an (w x : ℝ) := π / 2 * (x / w).smoothTransition
@[fun_prop] lemma an_sm (w) : ContDiff ℝ ∞ (an w) := contDiff_const.mul (Real.smoothTransition.contDiff.comp (by fun_prop))
def sF (w x : ℝ) := (an w x).sin ^ 2
lemma sF_sm (w) : ContDiff ℝ ∞ (sF w) := by unfold sF; /-> ⊢ ContDiff ℝ ∞ fun x => Real.sin (an w x) ^ 2 -/ fun_prop
@[fun_prop] lemma sF_c (w) : Continuous (deriv (sF w)) := (sF_sm w).continuous_deriv (by simp)
lemma sm_der {f : ℝ → ℝ} (h : ContDiff ℝ ∞ f) (x) : HasDerivAt f (deriv f x) x := (h.differentiable (by simp) x).hasDerivAt
structure Win where
  (w L : ℝ)
  w0 : 0 < w
  wL : w ≤ L
def et (w : ℝ) (q : Space) := ∏ c, ∫ s, (deriv (sF w) s : ℝ) * ex (q c * s)
namespace Win
variable (v : Win)
lemma L0 : 0 < v.L := v.w0.trans_le v.wL
lemma an0 {x} (h : x ≤ 0) : an v.w x = 0 := by simp [an, div_nonpos_of_nonpos_of_nonneg h v.w0.le]
lemma an1 {x} (h : v.w ≤ x) : an v.w x = π / 2 := by rw [an, Real.smoothTransition.one_of_one_le ((one_le_div v.w0).2 h), mul_one]
lemma der0 (g : ℝ → ℝ) (x) (h : x ∉ Icc 0 v.w) : deriv (fun x => g (an v.w x)) x = 0 := by
  rcases not_and_or.1 h with h | h
  --> h : ¬0 ≤ x
  · exact (EventuallyEq.deriv_eq ((eventually_le_nhds (not_le.1 h)).mono fun _ h => congrArg g (v.an0 h))).trans (deriv_const ..)
  --> h : ¬x ≤ v.w
  · exact (EventuallyEq.deriv_eq ((eventually_ge_nhds (not_le.1 h)).mono fun _ h => congrArg g (v.an1 h))).trans (deriv_const ..)
lemma sF0 (x) (h : x ∉ Icc 0 v.w) : deriv (sF v.w) x = 0 := v.der0 (·.sin ^ 2) x h
lemma sF_i : Integrable (deriv (sF v.w)) := (sF_c _).integrable_of_hasCompactSupport (.intro isCompact_Icc v.sF0)
lemma sF_nn (x) : 0 ≤ deriv (sF v.w) x := Monotone.deriv_nonneg fun x y h => by
  --> ⊢ sF v.w x ≤ sF v.w y
  have a : 0 ≤ an v.w x := mul_nonneg (by positivity) (Real.smoothTransition.nonneg _)
  have b : an v.w y ≤ π / 2 := mul_le_of_le_one_right (by positivity) (Real.smoothTransition.le_one _)
  have c : an v.w x ≤ an v.w y := mul_le_mul_of_nonneg_left (Real.smoothTransition.monotone (by have := v.w0; gcongr)) (by positivity)
  exact pow_le_pow_left₀ (Real.sin_nonneg_of_nonneg_of_le_pi a (by linarith)) (Real.sin_le_sin_of_le_of_le_pi_div_two (by linarith) b c) 2
lemma sF_ftc (a b) : ∫ x in a..b, deriv (sF v.w) x = sF v.w b - sF v.w a := intervalIntegral.integral_eq_sub_of_hasDerivAt (fun x _ => sm_der (sF_sm _) x) v.sF_i.intervalIntegrable
lemma sF_one : ∫ x, deriv (sF v.w) x = 1 := by
  rw [← setIntegral_eq_integral_of_forall_compl_eq_zero v.sF0, integral_Icc_eq_integral_Ioc, ← intervalIntegral.integral_of_le v.w0.le, sF_ftc]; /-> ⊢ sF v.w v.w - sF v.w 0 = 1 -/ simp [sF, an0, an1]
def cut (x : ℝ) := (an v.w x).sin * (an v.w (x - v.L)).cos / √v.L
@[fun_prop] lemma cut_sm : ContDiff ℝ ∞ v.cut := by unfold cut; /-> ⊢ ContDiff ℝ ∞ fun x => Real.sin (an v.w x) * Real.cos (an v.w (x - v.L)) / √v.L -/ fun_prop
@[fun_prop] lemma cut_c : Continuous v.cut := v.cut_sm.continuous
@[fun_prop] lemma cut_c' : Continuous (deriv v.cut) := v.cut_sm.continuous_deriv (by simp)
lemma cut_sq (x) : v.cut x ^ 2 = ∫ t in (0:ℝ)..1, deriv (sF v.w) (x - v.L * t) := by
  rw [intervalIntegral.integral_comp_sub_mul _ v.L0.ne', sF_ftc, cut, div_pow, Real.sq_sqrt v.L0.le, smul_eq_mul, inv_mul_eq_div]; congr 1
  --> ⊢ (Real.sin (an v.w x) * Real.cos (an v.w (x - v.L))) ^ 2 = sF v.w (x - v.L * 0) - sF v.w (x - v.L * 1)
  rcases le_total v.w x with h | h
  --> h : v.w ≤ x
  · simp [sF, v.an1 h, Real.cos_sq']
  --> h : x ≤ v.w
  · simp [sF, v.an0 (sub_nonpos.2 (h.trans v.wL))]
lemma cut_s {x} (h : v.cut x ≠ 0) : x ∈ Icc 0 (v.w + v.L) := by
  constructor <;> contrapose! h
  --> h : x < 0  ⊢ v.cut x = 0
  · simp [cut, v.an0 h.le]
  --> h : v.w + v.L < x  ⊢ v.cut x = 0
  · simp [cut, v.an1 (le_sub_iff_add_le.2 h.le)]
lemma cut_int {F : ℝ → ℂ} (m : Measurable F) (b : ∀ x, ‖F x‖ ≤ 1) : ∫ x, (v.cut x ^ 2 : ℝ) * F x = ∫ s, (deriv (sF v.w) s : ℝ) * ∫ t in (0:ℝ)..1, F (s + v.L * t) := by
  simp only [cut_sq, intervalIntegral.integral_of_le zero_le_one, ← int_ofR, ← integral_mul_const, ← integral_const_mul]
  --> ⊢ ∫ (x : ℝ), ∫ (a : ℝ) in Ioc 0 1, ↑(deriv (sF v.w) (x - v.L * a)) * F x ∂volume = ∫ (s : ℝ), ∫ (a : ℝ) in Ioc 0 1, ↑(deriv (sF v.w) s) * F (s + v.L * a) ∂volume
  have i := (v.sF_i.ofReal.comp_snd (volume.restrict (Ioc (0:ℝ) 1))).mul_bdd (Measurable.aestronglyMeasurable (by fun_prop)) (.of_forall fun z => b (z.2 + v.L * z.1))
  --> i : Integrable (fun x => ↑(deriv (sF v.w) x.2) * F (x.2 + v.L * x.1)) ((volume.restrict (Ioc 0 1)).prod volume)
  have j := ((MeasurePreserving.id (volume.restrict (Ioc (0:ℝ) 1))).skew_product (g := fun t x => x - v.L * t) (μc := volume) (by fun_prop) (.of_forall fun q => map_sub_right_eq_self _ _)).integrable_comp_of_integrable i
  --> j : Integrable ((fun x => ↑(deriv (sF v.w) x.2) * F (x.2 + v.L * x.1)) ∘ fun p => (id p.1, p.2 - v.L * p.1)) ((volume.restrict (Ioc 0 1)).prod volume)
  simp [Function.comp_def] at j
  --> j : Integrable (fun x => ↑(deriv (sF v.w) (x.2 - v.L * x.1)) * F x.2) ((volume.restrict (Ioc 0 1)).prod volume)
  refine (integral_integral_swap (by exact j)).symm.trans (.trans ?_ (integral_integral_swap (by exact i)))
  --> ⊢ ∫ (x : ℝ) in Ioc 0 1, ∫ (y : ℝ), ↑(deriv (sF v.w) (y - v.L * x)) * F y ∂volume = ∫ (x : ℝ) in Ioc 0 1, ∫ (y : ℝ), ↑(deriv (sF v.w) y) * F (y + v.L * x) ∂volume
  congr 1; ext t; rw [← integral_add_right_eq_self _ (v.L * t)]; /-> t : ℝ  ⊢ ∫ (x : ℝ), ↑(deriv (sF v.w) (x + v.L * t - v.L * t)) * F (x + v.L * t) ∂volume = ∫ (y : ℝ), ↑(deriv (sF v.w) y) * F (y + v.L * t) -/ simp
lemma cut_kin : Integrable (deriv v.cut · ^ 2) ∧ ∫ x, deriv v.cut x ^ 2 ≤ 4 * (∫ x, deriv (an v.w) x ^ 2) / v.L := by
  have i : Integrable (deriv (an v.w) · ^ 2) := (((an_sm _).continuous_deriv (by simp)).pow 2).integrable_of_hasCompactSupport (.intro isCompact_Icc fun x h => sq_eq_zero_iff.2 (v.der0 id x h))
  have j := ((i.fun_add (i.comp_sub_right v.L)).const_mul 2).div_const v.L
  --> j : Integrable (fun x => 2 * (deriv (an v.w) x ^ 2 + deriv (an v.w) (x - v.L) ^ 2) / v.L) volume
  have l (x) : deriv v.cut x ^ 2 ≤ 2 * (deriv (an v.w) x ^ 2 + deriv (an v.w) (x - v.L) ^ 2) / v.L := by
    have := v.L0
    --> this : 0 < v.L
    rw [HasDerivAt.deriv (f := v.cut) (((sm_der (an_sm _) x).sin.fun_mul ((sm_der (an_sm _) _).comp_sub_const x v.L).cos).div_const _), div_pow, Real.sq_sqrt v.L0.le]
    --> ⊢ (Real.cos (an v.w x) * deriv (an v.w) x * Real.cos (an v.w (x - v.L)) + Real.sin (an v.w x) * (-Real.sin (an v.w (x - v.L)) * deriv (an v.w) (x - v.L))) ^ 2 / v.L ≤ …
    grw [add_sq_le]; simp only [mul_pow, neg_sq]; grw [Real.sin_sq_le_one, Real.sin_sq_le_one, Real.cos_sq_le_one, Real.cos_sq_le_one]; /-> ⊢ 2 * (1 * deriv (an v.w) x ^ 2 * 1 + 1 * (1 * deriv (an v.w) (x - v.L) ^ 2)) / v.L ≤ … -/ simp
  have k : Integrable (deriv v.cut · ^ 2) := j.mono' (by fun_prop) (.of_forall (by simpa using l))
  grw [integral_mono k j l, integral_div, integral_const_mul, integral_add i (i.comp_sub_right _), integral_sub_right_eq_self (deriv (an v.w) · ^ 2)]
  --> ⊢ … ∧ 2 * ((∫ (a : ℝ), deriv (an v.w) a ^ 2) + ∫ (x : ℝ), deriv (an v.w) x ^ 2 ∂volume) / v.L ≤ …
  exact ⟨k, le_of_eq (by ring)⟩
lemma cut_one : ∫ x, v.cut x ^ 2 = 1 := by simpa [-Complex.ofReal_pow, int_ofR, sF_one] using v.cut_int (F := 1) measurable_const
def chi (x : Space) := ∏ c, v.cut (x c)
@[fun_prop] lemma chi_sm : ContDiff ℝ ∞ v.chi := by unfold chi; /-> ⊢ ContDiff ℝ ∞ fun x => ∏ c, v.cut (x.ofLp c) -/ fun_prop
@[fun_prop] lemma chi_c : Continuous v.chi := v.chi_sm.continuous
lemma chi_s : HasCompactSupport v.chi := .of_support_subset_isCompact ((isCompact_univ_pi fun _ : Fin 3 => isCompact_Icc).image (PiLp.continuous_toLp 2 _))
  fun x h => ⟨x, fun c _ => v.cut_s (Finset.prod_ne_zero_iff.1 h c (by simp)), rfl⟩
lemma chi_one : ∫ x, v.chi x ^ 2 = 1 := by simp [chi, ← Finset.prod_pow, int_prod3 fun _ x => v.cut x ^ 2, cut_one]
lemma chi_i : Integrable (v.chi · ^ 2) := .of_integral_ne_zero (by simp [chi_one])
def nu := wd volume v.chi
instance : IsProbabilityMeasure v.nu := ⟨by simp [nu, wd_ap v.chi_i, chi_one]⟩
lemma nu_dens : Dens v.nu := by
  obtain ⟨C, h⟩ := v.chi_s.exists_bound_of_continuous v.chi_c
  --> C : ℝ;  h : ∀ (x : Space), ‖v.chi x‖ ≤ C
  refine ⟨.ofReal (C ^ 2), by simp, ?_⟩
  --> ⊢ v.nu ≤ ENNReal.ofReal (C ^ 2) • volume
  rw [← withDensity_const]; /-> ⊢ v.nu ≤ volume.withDensity fun x => ENNReal.ofReal (C ^ 2) -/ exact withDensity_mono (.of_forall fun x => by simp only; grw [← h x]; /-> x : Space  ⊢ ENNReal.ofReal (v.chi x ^ 2) ≤ ENNReal.ofReal (‖v.chi x‖ ^ 2) -/ simp)
lemma nu_prod (F : Fin 3 → ℝ → ℂ) : ∫ x, ∏ c, F c (x c) ∂v.nu = ∏ c, ∫ x, (v.cut x ^ 2 : ℝ) * F c x := by
  rw [← int_prod3, nu, wd_int _ (by fun_prop)]; /-> ⊢ ∫ (x : Space), v.chi x ^ 2 • ∏ c, F c (x.ofLp c) = ∫ (x : Space), ∏ c, ↑(v.cut (x.ofLp c) ^ 2) * F c (x.ofLp c) -/ simp [chi, Finset.prod_mul_distrib, Finset.prod_pow]
lemma nu_ch (q) : ch v.nu q = et v.w q * ch cu (v.L • q) := by
  rw [ch_cu, et, ← Finset.prod_mul_distrib]; simp only [ch, ex_inner]; rw [v.nu_prod fun c x => ex (q c * x)]; congr 1; ext c
  --> c : Fin 3
  --> ⊢ ∫ (x : ℝ), ↑(v.cut x ^ 2) * ex (q.ofLp c * x) = (∫ (s : ℝ), ↑(deriv (sF v.w) s) * ex (q.ofLp c * s)) * b1 ((v.L • q).ofLp c)
  rw [v.cut_int (by fun_prop) (by simp), ← integral_mul_const]; /-> ⊢ ∫ (s : ℝ), ↑(deriv (sF v.w) s) * ∫ (t : ℝ) in 0..1, ex (q.ofLp c * (s + v.L * t)) = ∫ (a : ℝ), ↑(deriv (sF v.w) a) * ex (q.ofLp c * a) * b1 ((v.L • q).ofLp c) -/ simp [mul_add, ex_add, b1, mul_assoc, mul_left_comm v.L]
def pL (x : Space) : UnitAddTorus (Fin 3) := fun c => ((v.L⁻¹ * x c : ℝ) : UnitAddCircle)
@[fun_prop] lemma pL_c : Continuous v.pL := by unfold pL; /-> ⊢ Continuous fun x c => ↑(v.L⁻¹ * x.ofLp c) -/ fun_prop
lemma nu_mp : MeasurePreserving v.pL v.nu (.pi fun _ => AddCircle.haarAddCircle) := by
  classical
  refine ⟨by fun_prop, (Measure.pi_eq fun s m => ?_).symm⟩
  --> s : Fin 3 → Set UnitAddCircle;  m : ∀ (i : Fin 3), MeasurableSet (s i)
  --> ⊢ (Measure.map v.pL v.nu) (univ.pi s) = ∏ i, AddCircle.haarAddCircle (s i)
  rw [← ENNReal.toReal_eq_toReal_iff' (by finiteness) (ENNReal.prod_ne_top (by simp)), ← Measure.real, ← integral_indicator_one (.univ_pi m),
    integral_map (by fun_prop) (measurable_one.indicator (.univ_pi m)).aestronglyMeasurable, ← Complex.ofReal_inj, ← int_ofR]
  --> ⊢ ∫ (x : Space), ↑((univ.pi s).indicator 1 (v.pL x)) ∂v.nu = ↑(∏ a, AddCircle.haarAddCircle (s a)).toReal
  refine Eq.trans ?_ ((v.nu_prod fun c x => ((s c).indicator 1 ((v.L⁻¹ * x : ℝ) : UnitAddCircle) : ℝ)).trans ?_)
  --> ⊢ … = ∫ (x : Space), ∏ c, ↑((s c).indicator 1 ↑(v.L⁻¹ * x.ofLp c)) ∂v.nu
  · simp only [← Complex.ofReal_prod]; /-> ⊢ … = ∫ (x : Space), ↑(∏ i, (s i).indicator 1 ↑(v.L⁻¹ * x.ofLp i)) ∂v.nu -/ simp [indicator, Finset.prod_ite_zero, pL]
  --> ⊢ ∏ c, ∫ (x : ℝ), ↑(v.cut x ^ 2) * ↑((s c).indicator 1 ↑(v.L⁻¹ * x)) = …
  rw [ENNReal.toReal_prod, Complex.ofReal_prod]; congr 1; ext c
  --> c : Fin 3
  --> ⊢ ∫ (x : ℝ), ↑(v.cut x ^ 2) * ↑((s c).indicator 1 ↑(v.L⁻¹ * x)) = ↑(AddCircle.haarAddCircle (s c)).toReal
  rw [v.cut_int (by exact Complex.measurable_ofReal.comp ((measurable_one.indicator (m c)).comp (by fun_prop))) fun x => by unfold indicator; /-> x : ℝ  ⊢ ‖↑(if ↑(v.L⁻¹ * x) ∈ s c then 1 ↑(v.L⁻¹ * x) else 0)‖ ≤ 1 -/ split_ifs <;> simp]
  --> ⊢ ∫ (s_1 : ℝ), ↑(deriv (sF v.w) s_1) * ∫ (t : ℝ) in 0..1, ↑((s c).indicator 1 ↑(v.L⁻¹ * (s_1 + v.L * t))) = …
  have this (a) : ∫ t in (0:ℝ)..1, ((s c).indicator 1 ((a + t : ℝ) : UnitAddCircle) : ℝ) = (AddCircle.haarAddCircle (s c)).toReal := by
    rw [intervalIntegral.integral_comp_add_left fun t : ℝ => (s c).indicator 1 (t : UnitAddCircle), add_zero, UnitAddCircle.intervalIntegral_preimage, integral_indicator_one (m c), AddCircle.volume_eq_smul_haarAddCircle]; /-> ⊢ (ENNReal.ofReal 1 • AddCircle.haarAddCircle).real (s c) = (AddCircle.haarAddCircle (s c)).toReal -/ simp [Measure.real]
  simp only [mul_add, inv_mul_cancel_left₀ v.L0.ne', intervalIntegral.integral_ofReal, this, integral_mul_const, int_ofR, sF_one]; /-> ⊢ ↑1 * ↑(AddCircle.haarAddCircle (s c)).toReal = ↑(AddCircle.haarAddCircle (s c)).toReal -/ simp
lemma e1_le (q : ℝ) : ‖∫ s, (deriv (sF v.w) s : ℝ) * ex (q * s)‖ ≤ 1 := (norm_integral_le_integral_norm _).trans (by simp [abs_of_nonneg (v.sF_nn _), sF_one])
lemma et_le (q) : ‖et v.w q‖ ≤ 1 := by rw [et, norm_prod]; /-> ⊢ ∏ b, ‖∫ (s : ℝ), ↑(deriv (sF v.w) s) * ex (q.ofLp b * s)‖ ≤ 1 -/ exact Finset.prod_le_one (by simp) fun _ _ => v.e1_le _
lemma et_lip (q) : ‖et v.w q - 1‖ ≤ 6 * π * v.w * ‖q‖ := by
  have this (c) : ‖(∫ s, (deriv (sF v.w) s : ℝ) * ex (q c * s)) - 1‖ ≤ ∫ s, deriv (sF v.w) s * (2 * π * (‖q‖ * v.w)) := by
    rw [← Complex.ofReal_one, ← v.sF_one, ← int_ofR, ← integral_sub (by exact int_ex v.sF_i.ofReal (by fun_prop)) (by exact v.sF_i.ofReal)]
    --> ⊢ ‖∫ (a : ℝ), ↑(deriv (sF v.w) a) * ex (q.ofLp c * a) - ↑(deriv (sF v.w) a)‖ ≤ …
    refine norm_integral_le_of_norm_le (v.sF_i.mul_const _) (.of_forall fun s => ?_)
    --> s : ℝ
    --> ⊢ ‖↑(deriv (sF v.w) s) * ex (q.ofLp c * s) - ↑(deriv (sF v.w) s)‖ ≤ deriv (sF v.w) s * (2 * π * (‖q‖ * v.w))
    by_cases h : s ∈ Icc 0 v.w; swap; /-> h : s ∉ Icc 0 v.w -/ · simp [v.sF0 s h]
    --> h : s ∈ Icc 0 v.w
    have := v.sF_nn s; have := h.1
    --> this✝ : 0 ≤ deriv (sF v.w) s;  this : 0 ≤ s
    grw [← mul_sub_one, norm_mul, ex, mul_comm _ Complex.I, Real.norm_exp_I_mul_ofReal_sub_one_le, ← mul_le_mul (PiLp.norm_apply_le q c) h.2 h.1 (by simp)]
    --> ⊢ ‖↑(deriv (sF v.w) s)‖ * ‖2 * π * (q.ofLp c * s)‖ ≤ deriv (sF v.w) s * (2 * π * (‖q.ofLp c‖ * s))
    simp [abs_of_nonneg, Real.pi_pos.le, *]
  have e (a b c : ℂ) : a * b * c - 1 = (a - 1) + a * (b - 1) + a * b * (c - 1) := by ring
  grw [et, Fin.prod_univ_three, e, norm_add₃_le, norm_mul, norm_mul, norm_mul, e1_le, e1_le, this, this, this, integral_mul_const, sF_one]; /-> ⊢ 1 * (2 * π * (‖q‖ * v.w)) + 1 * (1 * (2 * π * (‖q‖ * v.w))) + 1 * 1 * (1 * (2 * π * (‖q‖ * v.w))) ≤ 6 * π * v.w * ‖q‖ -/ linarith
lemma bg_le {n} (h : 0 < n) (e : v.L = Ln n) (Λ) : ∫ q, vL Λ q * ‖(n ^ 3 : ℝ) * ch v.nu q - be n q‖ ^ 2 ≤ 2 * n ^ 3 * v.w ^ 2 := by
  refine (integral_mono_of_nonneg (.of_forall fun q => mul_nonneg (vL_nn ..) (sq_nonneg _)) ((be_int h).const_mul (36 * π * v.w ^ 2)) (.of_forall fun q => ?_)).trans ?_
  --> q : Space
  --> ⊢ (fun q => vL Λ q * ‖↑(↑n ^ 3) * ch v.nu q - be n q‖ ^ 2) q ≤ (fun x => 36 * π * v.w ^ 2 * ‖be n x‖ ^ 2) q
  · by_cases z : q = 0
    --> z : q = 0
    · simp [z, vL]; /-> ⊢ 0 ≤ 36 * π * v.w ^ 2 * ‖be n 0‖ ^ 2 -/ positivity
    --> z : ¬q = 0
    simp only; grw [nu_ch, e, mul_left_comm, ← be, ← sub_one_mul, norm_mul, vL, ga_le, et_lip]; apply le_of_eq; field_simp; /-> ⊢ 6 ^ 2 * v.w ^ 2 * ‖be n q‖ ^ 2 = v.w ^ 2 * ‖be n q‖ ^ 2 * 36 -/ ring
  --> ⊢ ∫ (a : Space), 36 * π * v.w ^ 2 * ‖be n a‖ ^ 2 ≤ 2 * ↑n ^ 3 * v.w ^ 2
  grw [be_scale h, integral_const_mul, int_cu, rho, Real.pi_le_four]; /-> ⊢ ↑n ^ 3 * (1 / 6.448 ^ 3) * (36 * 4 * v.w ^ 2 * 1) ≤ 2 * ↑n ^ 3 * v.w ^ 2 -/ linarith [show 0 ≤ n ^ 3 * v.w ^ 2 by positivity]
def Wk (Λ : ℝ) (z : Space) := ∫ q, vL Λ q * ‖ch v.nu (q + v.L⁻¹ • z)‖ ^ 2
lemma Wk_nn (Λ z) : 0 ≤ v.Wk Λ z := integral_nonneg fun _ => mul_nonneg (vL_nn ..) (sq_nonneg _)
def Fk (Λ : ℝ) (z q : Space) := vL Λ (v.L⁻¹ • q - v.L⁻¹ • z) * ‖ch v.nu (v.L⁻¹ • q)‖ ^ 2
lemma Fk_nn (Λ z q) : 0 ≤ v.Fk Λ z q := mul_nonneg (vL_nn ..) (sq_nonneg _)
lemma Wk_eq (Λ z) : v.L ^ 3 * v.Wk Λ z = ∫ q, v.Fk Λ z q := by
  rw [← int_scale v.L0, ← integral_add_right_eq_self _ (v.L⁻¹ • z)]; /-> ⊢ v.L ^ 3 * v.Wk Λ z = v.L ^ 3 * ∫ (x : Space), v.Fk Λ z (v.L • (x + v.L⁻¹ • z)) ∂volume -/ simp only [Fk, inv_smul_smul₀ v.L0.ne', add_sub_cancel_right, Wk]
lemma Fk_le (Λ z q) : v.Fk Λ z q ≤ ‖ch cu q‖ ^ 2 / (π * ‖v.L⁻¹ • q - v.L⁻¹ • z‖ ^ 2) := by
  grw [Fk, vL, ga_le, nu_ch, norm_mul, et_le, smul_inv_smul₀ v.L0.ne']; apply le_of_eq; /-> ⊢ 1 / (π * ‖v.L⁻¹ • q - v.L⁻¹ • z‖ ^ 2) * (1 * ‖ch cu q‖) ^ 2 = … -/ ring
lemma Wk_le (Λ) {z : Space} (z0 : z ≠ 0) (h : ∀ c, ex (z c) = 1) : v.L ^ 3 * v.Wk Λ z ≤ 4 / (π * ‖v.L⁻¹ • z‖ ^ 2) := by
  let u (c q) := 2 * (‖ch cu q‖ ^ 2 + ‖ch cu (q - EuclideanSpace.single c (z c))‖ ^ 2)
  have i (c) : Integrable fun q => z c ^ 2 * u c q := ((cu_int.add (cu_int.comp_sub_right _)).const_mul 2).const_mul _
  have L0 := v.L0
  --> L0 : 0 < v.L
  rw [Wk_eq]
  --> ⊢ ∫ (q : Space), v.Fk Λ z q ≤ 4 / (π * ‖v.L⁻¹ • z‖ ^ 2)
  refine (integral_mono_of_nonneg (.of_forall (v.Fk_nn Λ z)) ((integrable_finset_sum .univ fun c _ => i c).const_mul (v.L ^ 2 / π / ‖z‖ ^ 4)) ((volume.ae_ne z).mono fun q e => ?_)).trans_eq ?_
  --> q : Space;  e : q ≠ z  ⊢ v.Fk Λ z q ≤ (fun x => v.L ^ 2 / π / ‖z‖ ^ 4 * ∑ i, z.ofLp i ^ 2 * u i x) q
  · have := Finset.sum_sq_le_sum_mul_sum_of_sq_le_mul .univ (r := fun c => ‖ch cu q‖ * z c ^ 2) (f := fun c => z c ^ 2 * u c q) (g := fun c => (q - z) c ^ 2) (fun _ _ => by positivity) (fun _ _ => by positivity) fun c _ => by
      --> c : Fin 3;  x✝ : c ∈ Finset.univ
      --> ⊢ (‖ch cu q‖ * z.ofLp c ^ 2) ^ 2 ≤ z.ofLp c ^ 2 * u c q * (q - z).ofLp c ^ 2
      have a : q c ^ 2 * ‖ch cu q‖ ^ 2 = (q c - z c) ^ 2 * ‖ch cu (q - EuclideanSpace.single c (z c))‖ ^ 2 := by
        simp only [ch_cu, Fin.prod_univ_succAbove _ c]; /-> ⊢ q.ofLp c ^ 2 * ‖b1 (q.ofLp c) * ∏ i, b1 (q.ofLp (c.succAbove i))‖ ^ 2 = (q.ofLp c - z.ofLp c) ^ 2 * ‖b1 (….ofLp c) * ∏ i, b1 ((q - EuclideanSpace.single c (z.ofLp c)).ofLp (c.succAbove i))‖ ^ 2 -/ simp [mul_pow, ← mul_assoc, b1_sq, ex_sub, h]
      simp only [u, PiLp.sub_apply]; /-> ⊢ (‖ch cu q‖ * z.ofLp c ^ 2) ^ 2 ≤ z.ofLp c ^ 2 * (2 * (‖ch cu q‖ ^ 2 + ‖ch cu (q - EuclideanSpace.single c (z.ofLp c))‖ ^ 2)) * (q.ofLp c - z.ofLp c) ^ 2 -/ linear_combination 2 * z c ^ 2 * a + sq_nonneg (z c * ‖ch cu q‖ * (2 * q c - z c))
    --> this : (∑ i, ‖ch cu q‖ * z.ofLp i ^ 2) ^ 2 ≤ (∑ i, z.ofLp i ^ 2 * u i q) * ∑ i, (q - z).ofLp i ^ 2
    simp only [← Finset.mul_sum, ← EuclideanSpace.real_norm_sq_eq] at this
    --> this : (‖ch cu q‖ * ‖z‖ ^ 2) ^ 2 ≤ (∑ x, z.ofLp x ^ 2 * u x q) * ‖q - z‖ ^ 2
    have := sub_ne_zero.2 e
    --> this : q - z ≠ 0
    grw [Fk_le, ← smul_sub, norm_smul_of_nonneg (by positivity)]; simp only; field_simp; /-> ⊢ ‖ch cu q‖ ^ 2 * ‖z‖ ^ 4 ≤ ‖q - z‖ ^ 2 * ∑ x, z.ofLp x ^ 2 * u x q -/ linarith
  --> ⊢ ∫ (a : Space), v.L ^ 2 / π / ‖z‖ ^ 4 * ∑ i, z.ofLp i ^ 2 * u i a = 4 / (π * ‖v.L⁻¹ • z‖ ^ 2)
  rw [integral_const_mul, integral_finset_sum _ fun c _ => i c, norm_smul_of_nonneg (by positivity)]
  --> ⊢ v.L ^ 2 / π / ‖z‖ ^ 4 * ∑ i, ∫ (a : Space), z.ofLp i ^ 2 * u i a = 4 / (π * (v.L⁻¹ * ‖z‖) ^ 2)
  simp only [u, integral_const_mul, integral_add cu_int (cu_int.comp_sub_right _), integral_sub_right_eq_self (‖ch cu ·‖ ^ 2), int_cu, ← Finset.sum_mul, ← EuclideanSpace.real_norm_sq_eq]
  --> ⊢ v.L ^ 2 / π / ‖z‖ ^ 4 * (‖z‖ ^ 2 * (2 * (1 + 1))) = 4 / (π * (v.L⁻¹ * ‖z‖) ^ 2)
  field_simp; /-> ⊢ 2 * (1 + 1) = 4 -/ ring
end Win
lemma Wk_lim {v : ℕ → Win} {w} (hw : ∀ n, (v n).w = w) (hL : Tendsto (fun n => (v n).L) atTop atTop) {Λ : ℕ → ℝ} (hΛ : Tendsto Λ atTop atTop) {z : ℕ → Space} {x : Space}
    (hx : ∀ c, x c ≠ 0) (hz : Tendsto (fun n => (v n).L⁻¹ • z n) atTop (𝓝 x)) : Tendsto (fun n => (v n).L ^ 3 * (v n).Wk (Λ n) (z n)) atTop (𝓝 (1 / (π * ‖x‖ ^ 2))) := by
  obtain ⟨δ, d1, d0 : 0 < δ⟩ := (((eventually_all.2 fun c => eventually_lt_nhds (show 0 < |x c| / 3 by have := hx c; positivity)).filter_mono nhdsWithin_le_nhds).and (eventually_mem_nhdsWithin (s := Ioi 0))).exists
  --> δ : ℝ;  d1 : ∀ (i : Fin 3), δ < |x.ofLp i| / 3;  d0 : 0 < δ
  have x0 : x ≠ 0 := fun e => hx 0 (by simp [e])
  let y (n) (q : Space) := (v n).L⁻¹ • q - (v n).L⁻¹ • z n
  have l0 (q : Space) : Tendsto (fun n => (v n).L⁻¹ • q) atTop (𝓝 0) := by simpa using hL.inv_tendsto_atTop.smul_const q
  have ly (q) : Tendsto (fun n => ‖y n q‖) atTop (𝓝 ‖x‖) := by simpa using ((l0 q).sub hz).norm
  have m (n) : MeasurableSet {q | δ ≤ ‖y n q‖} := measurableSet_le (by fun_prop) (by fun_prop)
  have h1 : Tendsto (fun n => ∫ q in {q | δ ≤ ‖y n q‖}, (v n).Fk (Λ n) (z n) q) atTop (𝓝 (∫ q, 1 / (π * ‖x‖ ^ 2) * ‖1 * ch cu q‖ ^ 2)) := by
    simp only [← integral_indicator (m _)]
    --> ⊢ Tendsto (fun n => ∫ (x : Space), {q | δ ≤ ‖y n q‖}.indicator ((v n).Fk (Λ n) (z n)) x ∂volume) atTop …
    refine tendsto_integral_of_dominated_convergence _ (fun n => (Measurable.indicator (by unfold Win.Fk vL; fun_prop) (m n)).aestronglyMeasurable) (cu_int.div_const (π * δ ^ 2)) (fun n => .of_forall fun q => ?_) (.of_forall fun q => ?_)
    --> n : ℕ;  q : Space
    --> ⊢ ‖{q | δ ≤ ‖y n q‖}.indicator ((v n).Fk (Λ n) (z n)) q‖ ≤ ‖ch cu q‖ ^ 2 / (π * δ ^ 2)
    · simp only [indicator, mem_setOf]; split_ifs with e
      --> e : δ ≤ ‖y n q‖  ⊢ ‖(v n).Fk (Λ n) (z n) q‖ ≤ ‖ch cu q‖ ^ 2 / (π * δ ^ 2)
      · grw [Real.norm_of_nonneg (Win.Fk_nn ..), Win.Fk_le]; /-> ⊢ ‖ch cu q‖ ^ 2 / (π * ‖(v n).L⁻¹ • q - (v n).L⁻¹ • z n‖ ^ 2) ≤ ‖ch cu q‖ ^ 2 / (π * δ ^ 2) -/ gcongr
      --> e : ¬δ ≤ ‖y n q‖  ⊢ ‖0‖ ≤ ‖ch cu q‖ ^ 2 / (π * δ ^ 2)
      · simp; /-> ⊢ 0 ≤ ‖ch cu q‖ ^ 2 / (π * δ ^ 2) -/ positivity
    --> q : Space
    --> ⊢ Tendsto (fun n => {q | δ ≤ ‖y n q‖}.indicator ((v n).Fk (Λ n) (z n)) q) atTop (𝓝 (1 / (π * ‖x‖ ^ 2) * ‖1 * ch cu q‖ ^ 2))
    refine Tendsto.congr' (f₁ := fun n => (v n).Fk (Λ n) (z n) q) (((ly q).eventually_const_le (u := δ) (by linarith [d1 0, show |x 0| ≤ ‖x‖ from PiLp.norm_apply_le x 0])).mono fun n e => by simp [e]) ?_
    --> ⊢ Tendsto (fun n => (v n).Fk (Λ n) (z n) q) atTop (𝓝 (1 / (π * ‖x‖ ^ 2) * ‖1 * ch cu q‖ ^ 2))
    simp only [Win.Fk, Win.nu_ch, smul_inv_smul₀ (Win.L0 _).ne']
    --> ⊢ Tendsto (fun n => vL (Λ n) ((v n).L⁻¹ • q - (v n).L⁻¹ • z n) * ‖et (v n).w ((v n).L⁻¹ • q) * ch cu q‖ ^ 2) atTop …
    refine .mul (.div ?_ (((ly q).pow 2).const_mul _) (by positivity)) ((Tendsto.mul_const _ ?_).norm.pow 2)
    --> ⊢ Tendsto (fun n => ga (Λ n)⁻¹ ((v n).L⁻¹ • q - (v n).L⁻¹ • z n)) atTop (𝓝 1)
    · simpa [ga] using (((hΛ.inv_tendsto_atTop.pow 2).const_mul π).neg.mul ((ly q).pow 2)).rexp
    --> ⊢ Tendsto (fun n => et (v n).w ((v n).L⁻¹ • q)) atTop (𝓝 1)
    exact tendsto_iff_norm_sub_tendsto_zero.2 (squeeze_zero (by simp) (fun n => Win.et_lip ..) (by simpa [hw] using (l0 q).norm.const_mul (6 * π * w)))
  have h2 : Tendsto (fun n => ∫ q in {q | δ ≤ ‖y n q‖}ᶜ, (v n).Fk (Λ n) (z n) q) atTop (𝓝 0) := by
    refine squeeze_zero' (.of_forall fun n => integral_nonneg (Win.Fk_nn _ _ _)) ((Metric.tendsto_nhds.1 hz δ d0).mono fun n hn => ?_) (((tendsto_pow_atTop three_ne_zero).comp hL).const_div_atTop (8 / δ ^ 6 / π * ∫ q, bl δ q / ‖q‖ ^ 2))
    --> n : ℕ;  hn : dist ((v n).L⁻¹ • z n) x < δ
    --> ⊢ … ≤ (8 / δ ^ 6 / π * ∫ (q : Space), bl δ q / ‖q‖ ^ 2) / ((fun x => x ^ 3) ∘ fun n => (v n).L) n
    have L0 := (v n).L0
    --> L0 : 0 < (v n).L
    rw [← integral_indicator (m _).compl]
    --> ⊢ ∫ (x : Space), {q | δ ≤ ‖y n q‖}ᶜ.indicator ((v n).Fk (Λ n) (z n)) x ∂volume ≤ …
    refine (integral_mono_of_nonneg (.of_forall (indicator_nonneg fun _ _ => Win.Fk_nn ..)) ((((bl_bs δ).int2.comp_sub_right ((v n).L⁻¹ • z n)).comp_smul (inv_ne_zero L0.ne')).const_mul ((2 * (((v n).L * δ) ^ 2)⁻¹) ^ 3 / π)) (.of_forall fun q => ?_)).trans_eq ?_
    --> q : Space
    --> ⊢ {q | δ ≤ ‖y n q‖}ᶜ.indicator (fun x => (v n).Fk (Λ n) (z n) x) q ≤ (fun x => (2 * (((v n).L * δ) ^ 2)⁻¹) ^ 3 / π * (bl δ ((v n).L⁻¹ • x - (v n).L⁻¹ • z n) / ‖(v n).L⁻¹ • x - (v n).L⁻¹ • z n‖ ^ 2)) q
    · simp only [indicator, mem_compl_iff, mem_setOf, not_le, bl, y]; split_ifs with e; swap; /-> e : ¬‖(v n).L⁻¹ • q - (v n).L⁻¹ • z n‖ < δ  ⊢ 0 ≤ (2 * (((v n).L * δ) ^ 2)⁻¹) ^ 3 / π * (0 / ‖(v n).L⁻¹ • q - (v n).L⁻¹ • z n‖ ^ 2) -/ · simp
      --> e : ‖(v n).L⁻¹ • q - (v n).L⁻¹ • z n‖ < δ
      --> ⊢ (v n).Fk (Λ n) (z n) q ≤ (2 * (((v n).L * δ) ^ 2)⁻¹) ^ 3 / π * (1 / ‖(v n).L⁻¹ • q - (v n).L⁻¹ • z n‖ ^ 2)
      have this (c) : ‖b1 (q c)‖ ^ 2 ≤ 2 * (((v n).L * δ) ^ 2)⁻¹ := by
        have := (PiLp.dist_apply_le _ _ c).trans ((dist_triangle ((v n).L⁻¹ • q) _ x).trans (add_le_add ((dist_eq_norm _ _).trans_le e.le) hn.le))
        --> this : dist (((v n).L⁻¹ • q).ofLp c) (x.ofLp c) ≤ δ + δ
        rw [dist_comm, Real.dist_eq] at this; grw [← abs_sub_abs_le_abs_sub] at this; simp [abs_of_pos L0] at this
        --> this : |x.ofLp c| ≤ δ + δ + (v n).L⁻¹ * |q.ofLp c|
        grw [b1_bd, ← sq_abs (q c), ← (le_inv_mul_iff₀ L0).1 (show δ ≤ _ * |q c| by linarith [d1 c])]; gcongr; /-> ⊢ ((v n).L * δ) ^ 2 ≤ 1 + ((v n).L * δ) ^ 2 -/ simp
      grw [Win.Fk_le, ch_cu, norm_prod, ← Finset.prod_pow, Finset.prod_le_prod (by simp) fun c _ => this c, Fin.prod_const]; apply le_of_eq; /-> ⊢ (2 * (((v n).L * δ) ^ 2)⁻¹) ^ 3 / (π * …) = (2 * (((v n).L * δ) ^ 2)⁻¹) ^ 3 / π * (1 / ‖(v n).L⁻¹ • q - (v n).L⁻¹ • z n‖ ^ 2) -/ ring
    --> ⊢ ∫ (a : Space), (2 * (((v n).L * δ) ^ 2)⁻¹) ^ 3 / π * (bl δ ((v n).L⁻¹ • a - (v n).L⁻¹ • z n) / ‖(v n).L⁻¹ • a - (v n).L⁻¹ • z n‖ ^ 2) = …
    rw [integral_const_mul, ← int_scale L0]; simp only [inv_smul_smul₀ L0.ne', integral_sub_right_eq_self fun q => bl δ q / ‖q‖ ^ 2, Function.comp]; field_simp; /-> ⊢ 2 ^ 3 * ∫ (x : Space), bl δ x / ‖x‖ ^ 2 ∂volume = (∫ (x : Space), bl δ x / ‖x‖ ^ 2 ∂volume) * 8 -/ ring
  have := h1.add h2
  --> this : Tendsto (fun x => (∫ (q : Space) in {q | δ ≤ ‖y x q‖}, (v x).Fk (Λ x) (z x) q) + ∫ (q : Space) in {q | δ ≤ ‖y x q‖}ᶜ, (v x).Fk (Λ x) (z x) q) atTop (𝓝 ((∫ (q : Space), 1 / (π * ‖x‖ ^ 2) * ‖1 * ch cu q‖ ^ 2) + 0))
  simp only [one_mul, integral_const_mul, int_cu, mul_one, add_zero] at this
  --> this : Tendsto … atTop (𝓝 (1 / (π * ‖x‖ ^ 2)))
  refine this.congr' ((hΛ.eventually_gt_atTop 0).mono fun n h => (integral_add_compl (m n) ?_).trans (Win.Wk_eq ..).symm)
  --> n : ℕ;  h : 0 < Λ n  ⊢ Integrable ((v n).Fk (Λ n) (z n)) volume
  exact (((vL_int h).comp_sub_right _).comp_smul (inv_ne_zero (v n).L0.ne')).mul_bdd (c := 1) (by fun_prop) (by simp [ch_bd])
end J
end
noncomputable section
namespace J
open MeasureTheory Filter Topology Set ComplexConjugate
open scoped Real InnerProductSpace
/-! Slater determinants and the moments of their linear statistics. -/
section
variable {X Y F : Type} [TopologicalSpace X] [CompactSpace X] [MeasurableSpace X] [OpensMeasurableSpace X] {μ : Measure X} [IsFiniteMeasure μ]
  [NormedAddCommGroup F] [NormedSpace ℝ F] [TopologicalSpace Y]
lemma ci {f : X → F} (h : Continuous f := by fun_prop) : Integrable f μ := h.integrable_of_hasCompactSupport (.of_compactSpace _)
lemma i_add {f g : X → F} (h : Continuous f) (k : Continuous g) : ∫ x, f x + g x ∂μ = ∫ x, f x ∂μ + ∫ x, g x ∂μ := integral_add ci ci
lemma i_sub {f g : X → F} (h : Continuous f) (k : Continuous g) : ∫ x, f x - g x ∂μ = ∫ x, f x ∂μ - ∫ x, g x ∂μ := integral_sub ci ci
lemma i_sum {I : Type} {s : Finset I} {f : I → X → F} (h : ∀ i, Continuous (f i)) : ∫ x, ∑ i ∈ s, f i x ∂μ = ∑ i ∈ s, ∫ x, f i x ∂μ := integral_finset_sum _ fun i _ => ci (h i)
lemma i_mono {f g : X → ℝ} (l : ∀ x, f x ≤ g x) (h : Continuous f := by fun_prop) (k : Continuous g := by fun_prop) : ∫ x, f x ∂μ ≤ ∫ x, g x ∂μ := integral_mono ci ci l
@[fun_prop] lemma i_cont [FirstCountableTopology Y] [LocallyCompactSpace Y] [SecondCountableTopology X] {f : Y → X → F} (h : Continuous fun z : Y × X => f z.1 z.2) :
    Continuous fun y => ∫ x, f y x ∂μ := by simpa using continuous_parametric_integral_of_continuous (μ := μ) (f := f) h isCompact_univ
lemma i_swap [CompactSpace Y] [MeasurableSpace Y] [OpensMeasurableSpace Y] [SecondCountableTopology X] {ν : Measure Y} [IsFiniteMeasure ν] {f : X → Y → F}
    (h : Continuous fun z : X × Y => f z.1 z.2) : ∫ x, ∫ y, f x y ∂ν ∂μ = ∫ y, ∫ x, f x y ∂μ ∂ν := integral_integral_swap (ci h)
lemma i_der {f g : X → ℂ} (h : Continuous f) (k : Continuous g) (t : ℂ) :
    HasDerivAt (fun t => ∫ x, f x * (t * g x).exp ∂μ) (∫ x, f x * g x * (t * g x).exp ∂μ) t := by
  obtain ⟨C, hC⟩ := ((isCompact_closedBall t 1).prod isCompact_univ).exists_bound_of_continuousOn (f := fun z => f z.2 * g z.2 * (z.1 * g z.2).exp) (by fun_prop)
  --> C : ℝ;  hC : ∀ x ∈ Metric.closedBall t 1 ×ˢ univ, ‖f x.2 * g x.2 * Complex.exp (x.1 * g x.2)‖ ≤ C
  refine (hasDerivAt_integral_of_dominated_loc_of_deriv_le (F' := fun t x => f x * g x * (t * g x).exp) (Metric.closedBall_mem_nhds t one_pos) (.of_forall fun _ => (ci ?_).1) (ci ?_) (ci ?_).1
    (.of_forall fun x s hs => hC (s, x) ⟨hs, trivial⟩) (integrable_const C) (.of_forall fun x s _ => ((hasDerivAt_mul_const _).cexp.const_mul _).congr_deriv (by ring))).2 <;> fun_prop
end
macro "isimp" "[" l:Lean.Parser.Tactic.simpLemma,* "]" : tactic => `(tactic| simp (disch := (intros; fun_prop)) only [i_add, i_sub, i_sum, integral_const_mul, integral_mul_const, integral_div, $l,*])
section
variable {I : Type} [Fintype I] [DecidableEq I]
lemma det_der {K : Type} [NontriviallyNormedField K] [NormedAlgebra K ℂ] {A : K → Matrix I I ℂ} {B : Matrix I I ℂ} {t} (h : ∀ a b, HasDerivAt (A · a b) (B a b) t) :
    HasDerivAt (fun t => (A t).det) (∑ i, ((A t).updateCol i (B · i)).det) t := by
  simp only [Matrix.det_apply']; rw [Finset.sum_comm]
  --> ⊢ HasDerivAt (fun t => ∑ σ, ↑↑(Equiv.Perm.sign σ) * ∏ i, A t (σ i) i) (∑ y, ∑ x, ↑↑(Equiv.Perm.sign y) * ∏ i, (A t).updateCol x (fun x_1 => B x_1 x) (y i) i) t
  refine .fun_sum fun σ _ => ?_
  --> σ : Equiv.Perm I;  x✝ : σ ∈ Finset.univ
  --> ⊢ HasDerivAt (fun t => …) (∑ x, ↑↑(Equiv.Perm.sign σ) * ∏ i, (A t).updateCol x (fun x_1 => B x_1 x) (σ i) i) t
  rw [← Finset.mul_sum]
  --> ⊢ HasDerivAt … (↑↑(Equiv.Perm.sign σ) * ∑ i, ∏ i_1, (A t).updateCol i (fun x => B x i) (σ i_1) i_1) t
  refine ((HasDerivAt.fun_finset_prod fun i _ => h _ _).congr_deriv (Finset.sum_congr rfl fun i hi => ?_)).const_mul _
  --> i : I;  hi : i ∈ Finset.univ
  --> ⊢ (∏ j ∈ Finset.univ.erase i, A t (σ j) j) • B (σ i) i = ∏ i_1, (A t).updateCol i (fun x => B x i) (σ i_1) i_1
  rw [← Finset.prod_erase_mul _ _ hi, smul_eq_mul]; congr 1
  --> ⊢ ∏ j ∈ Finset.univ.erase i, A t (σ j) j = ∏ x ∈ Finset.univ.erase i, (A t).updateCol i (fun x => B x i) (σ x) x
  · exact Finset.prod_congr rfl (by simp +contextual)
  --> ⊢ B (σ i) i = (A t).updateCol i (fun x => B x i) (σ i) i
  · simp
def MD (A : ℂ → Matrix I I ℂ) (B : Matrix I I ℂ) (t) := ∀ a b, HasDerivAt (A · a b) (B a b) t
lemma MD.mul {A B : ℂ → Matrix I I ℂ} {C D t} (h : MD A C t) (k : MD B D t) : MD (fun t => A t * B t) (C * B t + A t * D) t := fun a b =>
  (HasDerivAt.fun_sum fun i _ => (h a i).fun_mul (k i b)).congr_deriv Finset.sum_add_distrib
lemma MD.tr {A : ℂ → Matrix I I ℂ} {C t} (h : MD A C t) : HasDerivAt (fun t => (A t).trace) C.trace t := HasDerivAt.fun_sum fun i _ => h i i
lemma MD.det {A : ℂ → Matrix I I ℂ} {C t} (h : MD A C t) (e : (A t).det ≠ 0) : HasDerivAt (fun t => (A t).det) ((A t).det * ((A t)⁻¹ * C).trace) t := by
  refine (det_der h).congr_deriv ?_
  --> ⊢ ∑ i, ((A t).updateCol i fun x => C x i).det = (A t).det * ((A t)⁻¹ * C).trace
  simp [Matrix.inv_def, e, ← Matrix.cramer_apply, Matrix.cramer_eq_adjugate_mulVec]; /-> ⊢ ∑ i, (A t).adjugate.mulVec (fun x => C x i) i = ((A t).adjugate * C).trace -/ rfl
lemma MD.inv {A : ℂ → Matrix I I ℂ} {C t} (h : MD A C t) (e : (A t).det ≠ 0) : MD (fun t => (A t)⁻¹) (-((A t)⁻¹ * C * (A t)⁻¹)) t := by
  obtain ⟨D, k⟩ : ∃ D, MD (fun t => (A t)⁻¹) D t := by
    refine ⟨.of fun a b => deriv (fun t => (A t)⁻¹ a b) t, fun a b => DifferentiableAt.hasDerivAt ?_⟩
    --> a b : I  ⊢ DifferentiableAt ℂ (fun x => (fun t => (A t)⁻¹) x a b) t
    simp only [Matrix.inv_def, Ring.inverse_eq_inv, Matrix.smul_apply, Matrix.adjugate_apply]
    --> ⊢ DifferentiableAt ℂ (fun x => (A x).det⁻¹ • ((A x).updateRow b (Pi.single a 1)).det) t
    refine ((det_der h).differentiableAt.inv e).mul (det_der (B := C.updateRow b 0) fun i j => ?_).differentiableAt
    --> i j : I  ⊢ HasDerivAt (fun x => (A x).updateRow b (Pi.single a 1) i j) (C.updateRow b 0 i j) t
    simp only [Matrix.updateRow_apply]; split_ifs; /-> h✝ : i = b  ⊢ HasDerivAt (fun x => Pi.single a 1 j) (0 j) t -/ exacts [hasDerivAt_const _ _, h _ _]
  have : D * A t + (A t)⁻¹ * C = 0 := by
    ext a b
    --> a b : I  ⊢ (D * A t + (A t)⁻¹ * C) a b = 0 a b
    refine (k.mul h a b).unique ((hasDerivAt_const t ((1 : Matrix I I ℂ) a b)).congr_of_eventuallyEq ?_)
    --> ⊢ (fun x => (fun t => (A t)⁻¹ * A t) x a b) =ᶠ[𝓝 t] fun x => 1 a b
    filter_upwards [(det_der h).continuousAt.eventually_ne e] with s e; /-> s : ℂ;  e : (A s).det ≠ 0  ⊢ ((A s)⁻¹ * A s) a b = 1 a b -/ simp [e]
  rw [eq_neg_of_add_eq_zero_right this]; /-> ⊢ MD (fun t => (A t)⁻¹) (-(-(D * A t) * (A t)⁻¹)) t -/ simpa [e] using k
variable {X : Type} [TopologicalSpace X] [CompactSpace X] [MeasurableSpace X] [BorelSpace X] [SecondCountableTopology X] (μ : Measure X) [IsProbabilityMeasure μ]
def sn (I : Type) [Fintype I] : ℝ := (√(Fintype.card I).factorial)⁻¹
def slg (f : I → I → X → ℂ) (x : I → X) : ℂ := sn I * (Matrix.of fun a i => f i a (x i)).det
def sla (o : I → X → ℂ) (x : I → X) : ℂ := slg (fun _ => o) x
lemma gram (f g : I → I → X → ℂ) (hf : ∀ i a, Continuous (f i a)) (hg : ∀ i a, Continuous (g i a)) :
    ∫ x, conj (slg f x) * slg g x ∂Measure.pi (fun _ => μ) = (∑ σ : Equiv.Perm I, (Matrix.of fun j i => ∫ x, conj (f i (σ i) x) * g i (σ j) x ∂μ).det) / (Fintype.card I).factorial := by
  simp only [Matrix.det_apply', Matrix.of_apply, ← integral_fintype_prod_eq_prod, ← integral_const_mul]
  --> ⊢ … = (∑ x, ∑ x_1, ∫ (a : I → X), ↑↑(Equiv.Perm.sign x_1) * ∏ i, (starRingEnd ℂ) (f i (x i) (a i)) * g i (x (x_1 i)) (a i) ∂Measure.pi fun x => μ) / ↑(Fintype.card I).factorial
  rw [← Finset.sum_congr rfl fun σ _ => i_sum fun _ => by fun_prop, ← i_sum fun _ => by fun_prop, ← integral_div]; congr 1; ext x
  --> x : I → X
  --> ⊢ (starRingEnd ℂ) (slg f x) * slg g x = (∑ i, ∑ i_1, ↑↑(Equiv.Perm.sign i_1) * ∏ i_2, (starRingEnd ℂ) (f i_2 (i i_2) (x i_2)) * g i_2 (i (i_1 i_2)) (x i_2)) / ↑(Fintype.card I).factorial
  rw [slg, slg, map_mul, mul_mul_mul_comm, div_eq_inv_mul]; congr 1
  --> ⊢ (starRingEnd ℂ) ↑(sn I) * ↑(sn I) = (↑(Fintype.card I).factorial)⁻¹
  · rw [Complex.conj_ofReal, ← Complex.ofReal_mul, sn, ← mul_inv, Real.mul_self_sqrt (by simp)]; /-> ⊢ ↑(↑(Fintype.card I).factorial)⁻¹ = (↑(Fintype.card I).factorial)⁻¹ -/ simp
  --> ⊢ (starRingEnd ℂ) (Matrix.of fun a i => f i a (x i)).det * (Matrix.of fun a i => g i a (x i)).det = ∑ i, …
  rw [Matrix.det_apply', map_sum, Finset.sum_mul]; congr 1; ext σ
  --> σ : Equiv.Perm I
  --> ⊢ (starRingEnd ℂ) (↑↑(Equiv.Perm.sign σ) * ∏ i, Matrix.of (fun a i => f i a (x i)) (σ i) i) * … = ∑ i, ↑↑(Equiv.Perm.sign i) * ∏ i_1, (starRingEnd ℂ) (f i_1 (σ i_1) (x i_1)) * g i_1 (σ (i i_1)) (x i_1)
  rw [map_mul, map_intCast, mul_right_comm, ← Matrix.det_permute, Matrix.det_apply', Finset.sum_mul]; congr 1; ext τ
  --> τ : Equiv.Perm I
  --> ⊢ (↑↑(Equiv.Perm.sign τ) * ∏ i, (Matrix.of fun a i => g i a (x i)).submatrix (⇑σ) id (τ i) i) * (starRingEnd ℂ) (∏ i, …) = ↑↑(Equiv.Perm.sign τ) * ∏ i, (starRingEnd ℂ) (f i (σ i) (x i)) * g i (σ (τ i)) (x i)
  simp [Finset.prod_mul_distrib]; /-> ⊢ (↑↑(Equiv.Perm.sign τ) * ∏ i, g i (σ (τ i)) (x i)) * ∏ x_1, (starRingEnd ℂ) (f x_1 (σ x_1) (x x_1)) = ↑↑(Equiv.Perm.sign τ) * ((∏ x_1, (starRingEnd ℂ) (f x_1 (σ x_1) (x x_1))) * ∏ i, g i (σ (τ i)) (x i)) -/ ring
def mat (o : I → X → ℂ) (h : X → ℂ) : Matrix I I ℂ := .of fun a b => ∫ x, conj (o a x) * o b x * h x ∂μ
def Ex (o : I → X → ℂ) (F : (I → X) → ℂ) : ℂ := ∫ x, (‖sla o x‖ ^ 2 : ℝ) * F x ∂Measure.pi fun _ => μ
lemma sla_mul (o : I → X → ℂ) (h : X → ℂ) (x) : sla (fun a y => o a y * h y) x = sla o x * ∏ i, h (x i) := by
  simp [sla, slg, Matrix.det_apply', Finset.prod_mul_distrib, mul_assoc, Finset.sum_mul]
@[fun_prop] lemma slg_cont {Y : Type} [TopologicalSpace Y] {f : Y → I → I → X → ℂ} {x : Y → I → X} (h : ∀ i a, Continuous fun y => f y i a (x y i)) : Continuous fun y => slg (f y) (x y) :=
  continuous_const.mul (continuous_matrix fun _ _ => h _ _).matrix_det
@[fun_prop] lemma sla_cont {Y : Type} [TopologicalSpace Y] {f : Y → I → X → ℂ} {x : Y → I → X} (h : ∀ i a, Continuous fun y => f y a (x y i)) : Continuous fun y => sla (f y) (x y) := slg_cont h
variable {μ} {o : I → X → ℂ} (ho : ∀ a, Continuous (o a))
include ho
lemma Ex_prod {h : X → ℂ} (c : Continuous h) : Ex μ o (fun x => ∏ i, h (x i)) = (mat μ o h).det := by
  have := gram μ (fun _ => o) (fun _ a y => o a y * h y) (fun _ => ho) (by fun_prop)
  --> this : (∫ (x : I → X), (starRingEnd ℂ) (slg (fun x => o) x) * slg (fun x a y => o a y * h y) x ∂Measure.pi fun x => μ) = (∑ σ, (Matrix.of fun j i => ∫ (x : X), (starRingEnd ℂ) (o (σ i) x) * (o (σ j) x * h x) ∂μ).det) / ↑(Fintype.card I).factorial
  simp only [← sla.eq_1, sla_mul, ← mul_assoc, Complex.conj_mul'] at this
  --> this : (∫ (x : I → X), ↑‖sla o x‖ ^ 2 * ∏ i, h (x i) ∂Measure.pi fun x => μ) = (∑ x, (Matrix.of fun j i => ∫ (x_1 : X), (starRingEnd ℂ) (o (x i) x_1) * o (x j) x_1 * h x_1 ∂μ).det) / ↑(Fintype.card I).factorial
  rw [Finset.sum_congr (g := fun _ => (mat μ o h).transpose.det) rfl fun σ _ => by exact Matrix.det_submatrix_equiv_self σ (mat μ o h).transpose] at this
  --> this : … = (∑ x, (mat μ o h).transpose.det) / ↑(Fintype.card I).factorial
  simpa [Ex, Fintype.card_perm, Nat.factorial_ne_zero] using this
lemma mat_der {f g : X → ℂ} (h : Continuous f) (k : Continuous g) (t) : MD (fun t => mat μ o fun x => f x * (t * g x).exp) (mat μ o fun x => f x * g x * (t * g x).exp) t := fun a b => by
  --> ⊢ HasDerivAt (fun x => (fun t => mat μ o fun x => f x * Complex.exp (t * g x)) x a b) (mat μ o (fun x => f x * g x * Complex.exp (t * g x)) a b) t
  simp only [mat, Matrix.of_apply, ← mul_assoc]; /-> ⊢ HasDerivAt (fun x => ∫ (x_1 : X), (starRingEnd ℂ) (o a x_1) * o b x_1 * f x_1 * Complex.exp (x * g x_1) ∂μ) (∫ (x : X), (starRingEnd ℂ) (o a x) * o b x * f x * g x * Complex.exp (t * g x) ∂μ) t -/ exact i_der (by fun_prop) k t
lemma Ex_der {f g : (I → X) → ℂ} (h : Continuous f) (k : Continuous g) (t) : HasDerivAt (fun t => Ex μ o fun x => f x * (t * g x).exp) (Ex μ o fun x => f x * g x * (t * g x).exp) t := by
  simp only [Ex, ← mul_assoc]; /-> ⊢ HasDerivAt (fun t => ∫ (x : I → X), ↑(‖sla o x‖ ^ 2) * f x * Complex.exp (t * g x) ∂Measure.pi fun x => μ) (∫ (x : I → X), ↑(‖sla o x‖ ^ 2) * f x * g x * Complex.exp (t * g x) ∂Measure.pi fun x => μ) t -/ exact i_der (by fun_prop) k t
lemma Ex_one {f h : X → ℂ} (k : Continuous f) (c : Continuous h) (e : (mat μ o h).det ≠ 0) :
    Ex μ o (fun x => (∏ i, h (x i)) * ∑ i, f (x i)) = (mat μ o h).det * ((mat μ o h)⁻¹ * mat μ o fun x => h x * f x).trace := by
  have h1 := (mat_der (μ := μ) ho c k 0).det (by simpa)
  --> h1 : HasDerivAt (fun t => (mat μ o fun x => h x * Complex.exp (t * f x)).det) ((mat μ o fun x => h x * Complex.exp (0 * f x)).det * ((mat μ o fun x => h x * Complex.exp (0 * f x))⁻¹ * mat μ o fun x => h x * f x * Complex.exp (0 * f x)).trace) 0
  have h2 := Ex_der (μ := μ) ho (f := fun x => ∏ i, h (x i)) (g := fun x => ∑ i, f (x i)) (by fun_prop) (by fun_prop) 0
  --> h2 : HasDerivAt (fun t => Ex μ o fun x => (∏ i, h (x i)) * Complex.exp (t * ∑ i, f (x i))) (Ex μ o fun x => ((∏ i, h (x i)) * ∑ i, f (x i)) * Complex.exp (0 * ∑ i, f (x i))) 0
  simp only [zero_mul, Complex.exp_zero, mul_one] at h1 h2
  --> h1 : HasDerivAt … ((mat μ o fun x => h x).det * ((mat μ o fun x => h x)⁻¹ * mat μ o fun x => h x * f x).trace) 0
  --> h2 : HasDerivAt … (Ex μ o fun x => (∏ i, h (x i)) * ∑ i, f (x i)) 0
  refine h2.unique (h1.congr_of_eventuallyEq (.of_forall fun t => ?_))
  --> t : ℂ
  --> ⊢ (fun t => Ex μ o fun x => (∏ i, h (x i)) * Complex.exp (t * ∑ i, f (x i))) t = (fun t => (mat μ o fun x => h x * Complex.exp (t * f x)).det) t
  simp only; rw [← Ex_prod ho (by fun_prop)]; /-> ⊢ (Ex μ o …) = Ex μ o fun x => ∏ i, h (x i) * Complex.exp (t * f (x i)) -/ simp [Finset.mul_sum, Complex.exp_sum, Finset.prod_mul_distrib]
variable (on : mat μ o (fun _ => 1) = 1)
include on
lemma Ex0 : ∫ x, ‖sla o x‖ ^ 2 ∂Measure.pi (fun _ => μ) = 1 := by
  simpa only [on, Ex, Finset.prod_const_one, mul_one, int_ofR, Matrix.det_one, Complex.ofReal_eq_one] using Ex_prod (μ := μ) ho (continuous_const (y := 1))
lemma Ex1 {f : X → ℂ} (k : Continuous f) : Ex μ o (fun x => ∑ i, f (x i)) = (mat μ o f).trace := by
  simpa [on] using Ex_one (μ := μ) ho k (continuous_const (y := 1))
lemma Ex2 {f g : X → ℂ} (h : Continuous f) (k : Continuous g) : Ex μ o (fun x => (∑ i, f (x i)) * ∑ i, g (x i)) =
    (mat μ o f).trace * (mat μ o g).trace + (mat μ o fun x => f x * g x).trace - (mat μ o g * mat μ o f).trace := by
  have h0 := mat_der (μ := μ) ho (continuous_const (y := 1)) k 0
  --> h0 : MD (fun t => mat μ o fun x => 1 * Complex.exp (t * g x)) (mat μ o fun x => 1 * g x * Complex.exp (0 * g x)) 0
  have h1 := (h0.det (by simp [on])).fun_mul ((h0.inv (by simp [on])).mul (mat_der (μ := μ) ho h k 0)).tr
  have h2 := (Ex_der (μ := μ) ho (f := fun x => ∑ i, f (x i)) (g := fun x => ∑ i, g (x i)) (by fun_prop) (by fun_prop) 0).unique (h1.congr_of_eventuallyEq ?_)
  · simp [on] at h2; rw [h2]; /-> h2 : (Ex μ o fun x => (∑ i, f (x i)) * ∑ i, g (x i)) = (mat μ o fun x => g x).trace * (mat μ o fun x => f x).trace + (-((mat μ o fun x => g x) * mat μ o fun x => f x).trace + (mat μ o fun x => f x * g x).trace)  ⊢ (mat μ o fun x => g x).trace * (mat μ o fun x => f x).trace + (-((mat μ o fun x => g x) * mat μ o fun x => f x).trace + (mat μ o fun x => f x * g x).trace) = … -/ ring
  --> ⊢ (fun t => Ex μ o fun x => (∑ i, f (x i)) * Complex.exp (t * ∑ i, g (x i))) =ᶠ[𝓝 0] fun i => (mat μ o fun x => 1 * Complex.exp (i * g x)).det * ((mat μ o fun x => 1 * Complex.exp (i * g x))⁻¹ * mat μ o fun x => f x * Complex.exp (i * g x)).trace
  filter_upwards [(det_der h0).continuousAt.eventually_ne (y := 0) (by simp [on])] with t e
  --> t : ℂ;  e : (mat μ o fun x => 1 * Complex.exp (t * g x)).det ≠ 0
  --> ⊢ (Ex μ o …) = (mat μ o fun x => 1 * Complex.exp (t * g x)).det * ((mat μ o fun x => 1 * Complex.exp (t * g x))⁻¹ * mat μ o fun x => f x * Complex.exp (t * g x)).trace
  simpa only [one_mul, ← Complex.exp_sum, ← Finset.mul_sum, mul_comm (Complex.exp _)] using Ex_one ho h (by fun_prop) e
lemma Ex4 {f : X → ℂ} (h : Continuous f) (M : ℕ → Matrix I I ℂ) (hM : ∀ m, mat μ o (f · ^ m) = M m) (z : (M 1).trace = 0) :
    Ex μ o (fun x => (∑ i, f (x i)) ^ 4) = 3 * ((M 2).trace - (M 1 * M 1).trace) ^ 2 + ((M 4).trace - 4 * (M 1 * M 3).trace + 3 * (M 2 * M 2).trace) - 6 * ((M 2 - M 1 * M 1) * (M 2 - M 1 * M 1)).trace := by
  let B (m : ℕ) (t) := mat μ o fun x => f x ^ m * (t * f x).exp
  let A (m t) := (B 0 t)⁻¹ * B m t
  let E (m : ℕ) (t) := Ex μ o fun x => (∑ i, f (x i)) ^ m * (t * ∑ i, f (x i)).exp
  have dB (m t) : MD (B m) (B (m + 1) t) t := mat_der ho (h.pow m) h t
  have dA (m) {t} (e : (B 0 t).det ≠ 0) : MD (A m) (A (m + 1) t - A 1 t * A m t) t := by
    convert ((dB 0 t).inv e).mul (dB m t) using 1; simp only [A]; /-> ⊢ (B 0 t)⁻¹ * B (m + 1) t - (B 0 t)⁻¹ * B 1 t * ((B 0 t)⁻¹ * B m t) = -((B 0 t)⁻¹ * B (0 + 1) t * (B 0 t)⁻¹) * B m t + (B 0 t)⁻¹ * B (m + 1) t -/ noncomm_ring
  have S {m} {c d : ℂ → ℂ} (p : ∀ t, (B 0 t).det ≠ 0 → E m t = (B 0 t).det * c t) (q : ∀ t, (B 0 t).det ≠ 0 → ∃ y, HasDerivAt c y t ∧ d t = (A 1 t).trace * c t + y) (t) (e : (B 0 t).det ≠ 0) :
      E (m + 1) t = (B 0 t).det * d t := by
    obtain ⟨y, q, r⟩ := q t e
    --> y : ℂ;  q : HasDerivAt c y t;  r : d t = (A 1 t).trace * c t + y
    have : HasDerivAt (E m) (E (m + 1) t) t := Ex_der ho (f := fun x => (∑ i, f (x i)) ^ m) (by fun_prop) (by fun_prop) t
    rw [this.unique ((((dB 0 t).det e).fun_mul q).congr_of_eventuallyEq (((det_der (dB 0 t)).continuousAt.eventually_ne e).mono p)), r]; simp only [A]; /-> ⊢ (B 0 t).det * ((B 0 t)⁻¹ * B (0 + 1) t).trace * c t + (B 0 t).det * y = (B 0 t).det * (((B 0 t)⁻¹ * B 1 t).trace * c t + y) -/ ring
  have s1 := S (m := 0) (c := fun _ => 1) (d := fun t => (A 1 t).trace) (fun t _ => by rw [← Ex_prod ho (by fun_prop)]; simp [E, Finset.mul_sum, Complex.exp_sum]) fun t _ => ⟨_, hasDerivAt_const _ _, by simp⟩
  --> s1 : ∀ (t : ℂ), (B 0 t).det ≠ 0 → E (0 + 1) t = (B 0 t).det * (A 1 t).trace
  have b0 : (B 0 0).det = 1 := by simp [B, on]
  have a0 (m) : A m 0 = M m := by simp [A, B, on, hM]
  clear_value A
  have s2 := S (d := fun t => (A 1 t).trace ^ 2 + ((A 2 t).trace - (A 1 t * A 1 t).trace)) s1 fun t e => ⟨_, (dA 1 e).tr, by simp [sq]⟩
  --> s2 : ∀ (t : ℂ), (B 0 t).det ≠ 0 → E (0 + 1 + 1) t = (B 0 t).det * ((A 1 t).trace ^ 2 + ((A 2 t).trace - (A 1 t * A 1 t).trace))
  have c2 {t} (e : (B 0 t).det ≠ 0) := (dA 2 e).tr.fun_sub ((dA 1 e).mul (dA 1 e)).tr
  --> c2 : ∀ {t : ℂ}, (B 0 t).det ≠ 0 → HasDerivAt (fun i => (A 2 i).trace - (A 1 i * A 1 i).trace) ((A (2 + 1) t - A 1 t * A 2 t).trace - ((A (1 + 1) t - A 1 t * A 1 t) * A 1 t + A 1 t * (A (1 + 1) t - A 1 t * A 1 t)).trace) t
  have s3 := S (d := fun t => (A 1 t).trace ^ 3 + 3 * (A 1 t).trace * ((A 2 t).trace - (A 1 t * A 1 t).trace) + (A 3 t).trace - 3 * (A 1 t * A 2 t).trace + 2 * (A 1 t * A 1 t * A 1 t).trace) s2
    fun t e => ⟨_, ((dA 1 e).tr.fun_pow 2).fun_add (c2 e), by simp [mul_sub, sub_mul, mul_assoc, Matrix.trace_mul_comm (A 2 t)]; /-> t : ℂ;  e : (B 0 t).det ≠ 0  ⊢ (long) -/ ring⟩
  --> s3 : ∀ (t : ℂ), (B 0 t).det ≠ 0 → E (0 + 1 + 1 + 1) t = (B 0 t).det * ((A 1 t).trace ^ 3 + 3 * (A 1 t).trace * ((A 2 t).trace - (A 1 t * A 1 t).trace) + (A 3 t).trace - 3 * (A 1 t * A 2 t).trace + 2 * (A 1 t * A 1 t * A 1 t).trace)
  refine Eq.trans (by simp [E]) ((S s3 (fun t e => ⟨_, (((((dA 1 e).tr.fun_pow 3).fun_add (((dA 1 e).tr.const_mul 3).fun_mul (c2 e))).fun_add (dA 3 e).tr).fun_sub (((dA 1 e).mul (dA 2 e)).tr.const_mul 3)).fun_add
    ((((dA 1 e).mul (dA 1 e)).mul (dA 1 e)).tr.const_mul 2), rfl⟩) 0 (by simp [b0])).trans ?_)
  have : (M 1 * (M 2 * M 1)).trace = (M 1 * (M 1 * M 2)).trace := Matrix.trace_mul_cycle' ..
  simp [a0, b0, z, add_mul, mul_sub, sub_mul, mul_assoc, Matrix.trace_mul_comm (M 3), Matrix.trace_mul_comm (M 2) (_ * _), this]; ring
lemma Ex_slot {d : I → X → ℂ} (h : ∀ a, Continuous (d a)) :
    ∑ i, ∫ x, ‖slg (fun j a y => if j = i then d a y else o a y) x‖ ^ 2 ∂Measure.pi (fun _ => μ) = ∑ a, ∫ y, ‖d a y‖ ^ 2 ∂μ := by
  have c (i j : I) (a) : Continuous fun y => if j = i then d a y else o a y := .if_const _ (h a) (ho a)
  apply Complex.ofReal_injective
  --> ⊢ ↑… = ↑(∑ a, ∫ (y : X), ‖d a y‖ ^ 2 ∂μ)
  simp only [Complex.ofReal_sum, ← int_ofR, Complex.ofReal_pow, ← Complex.conj_mul', gram μ _ _ (c _) (c _)]
  --> ⊢ ∑ x, (∑ σ, (Matrix.of fun j i => ∫ (x_1 : X), (starRingEnd ℂ) (if i = x then d (σ i) x_1 else o (σ i) x_1) * if i = x then d (σ j) x_1 else o (σ j) x_1 ∂μ).det) / ↑(Fintype.card I).factorial = ∑ x, ∫ (x_1 : X), (starRingEnd ℂ) (d x x_1) * d x x_1 ∂μ
  trans ∑ i, (∑ σ : Equiv.Perm I, ∫ y, conj (d (σ i) y) * d (σ i) y ∂μ) / (Fintype.card I).factorial
  --> ⊢ … = ∑ i, (∑ σ, ∫ (y : X), (starRingEnd ℂ) (d (σ i) y) * d (σ i) y ∂μ) / ↑(Fintype.card I).factorial
  · congr 1; ext i; congr 2; ext σ
    --> i : I;  σ : Equiv.Perm I
    --> ⊢ (Matrix.of fun j i_1 => ∫ (x : X), (starRingEnd ℂ) (if i_1 = i then d (σ i_1) x else o (σ i_1) x) * if i_1 = i then d (σ j) x else o (σ j) x ∂μ).det = …
    trans ((1 : Matrix I I ℂ).updateCol i fun j => ∫ y, conj (d (σ i) y) * d (σ j) y ∂μ).det
    --> ⊢ … = (Matrix.updateCol 1 i fun j => ∫ (y : X), (starRingEnd ℂ) (d (σ i) y) * d (σ j) y ∂μ).det
    · congr 1; ext a b
      --> a b : I  ⊢ Matrix.of (fun j i_1 => …) a b = Matrix.updateCol 1 i (fun j => …) a b
      by_cases e : b = i
      --> e : b = i
      · simp [e]
      --> e : ¬b = i
      · simpa [e, mat, Matrix.one_apply, eq_comm (a := a)] using congrFun₂ on (σ b) (σ a)
    --> ⊢ (Matrix.updateCol 1 i fun j => ∫ (y : X), (starRingEnd ℂ) (d (σ i) y) * d (σ j) y ∂μ).det = …
    simp [← Matrix.cramer_apply]
  --> ⊢ ∑ i, (∑ σ, ∫ (y : X), (starRingEnd ℂ) (d (σ i) y) * d (σ i) y ∂μ) / ↑(Fintype.card I).factorial = …
  rw [← Finset.sum_div, Finset.sum_comm]
  --> ⊢ (∑ y, ∑ x, ∫ (y_1 : X), (starRingEnd ℂ) (d (y x) y_1) * d (y x) y_1 ∂μ) / ↑(Fintype.card I).factorial = …
  simp [Equiv.sum_comp _ fun a => ∫ y, conj (d a y) * d a y ∂μ, Fintype.card_perm, Nat.factorial_ne_zero]
end
end J
end
noncomputable section
namespace J
open MeasureTheory Filter Topology Set ComplexConjugate
open scoped Real InnerProductSpace
/-! Fourier series on the torus, and the free Fermi sea. -/
abbrev Tor := UnitAddTorus (Fin 3)
instance tI1 : BorelSpace Tor := inferInstance
instance tI2 : OpensMeasurableSpace Tor := inferInstance
instance tI3 : SecondCountableTopology Tor := inferInstance
instance tI4 : FirstCountableTopology Tor := inferInstance
instance tI5 : CompactSpace Tor := inferInstance
instance tI6 : LocallyCompactSpace Tor := inferInstance
instance tI7 : ContinuousAdd Tor := inferInstance
instance tI8 : ContinuousSub Tor := inferInstance
instance tJ1 {N} : BorelSpace (Fin N → Tor) := inferInstance
instance tJ2 {N} : OpensMeasurableSpace (Fin N → Tor) := inferInstance
instance tJ3 {N} : SecondCountableTopology (Fin N → Tor) := inferInstance
instance tJ4 {N} : FirstCountableTopology (Fin N → Tor) := inferInstance
instance tJ5 {N} : CompactSpace (Fin N → Tor) := inferInstance
instance tJ6 {N} : LocallyCompactSpace (Fin N → Tor) := inferInstance
def tm : Measure Tor := Measure.pi fun _ => AddCircle.haarAddCircle
instance : IsProbabilityMeasure tm := by unfold tm; infer_instance
instance : tm.IsAddHaarMeasure := by unfold tm; infer_instance
abbrev pm (N : ℕ) : Measure (Fin N → Tor) := Measure.pi fun _ => tm
def en (k : Z) (x : Tor) : ℂ := UnitAddTorus.mFourier k x
@[fun_prop] lemma en_cont (k) : Continuous (en k) := (UnitAddTorus.mFourier k).continuous
lemma en_add (k l x) : en (k + l) x = en k x * en l x := UnitAddTorus.mFourier_add
lemma en_neg (k x) : en (-k) x = conj (en k x) := UnitAddTorus.mFourier_neg
lemma en_sub (k l x) : en (k - l) x = en k x * conj (en l x) := by rw [sub_eq_add_neg, en_add, en_neg]
@[simp] lemma en_zero (x) : en 0 x = 1 := by simp [en, UnitAddTorus.mFourier_zero]
@[simp] lemma en_norm (k x) : ‖en k x‖ = 1 := by simp [en, Circle.norm_coe, UnitAddTorus.mFourier]
@[simp] lemma en_cm (k x) : conj (en k x) * en k x = 1 := by simp [Complex.conj_mul']
lemma en_add' (k x y) : en k (x + y) = en k x * en k y := by simp [en, UnitAddTorus.mFourier, AddCircle.toCircle_add, Finset.prod_mul_distrib]
lemma en_sub' (k x y) : en k (x - y) = en k x * conj (en k y) := by
  conv_rhs => rw [← sub_add_cancel x y, en_add', mul_right_comm, mul_assoc, en_cm, mul_one]
lemma en_int (k) : ∫ x, en k x ∂tm = if k = 0 then 1 else 0 := by
  have := orthonormal_iff_ite.1 (UnitAddTorus.orthonormal_mFourier (d := Fin 3)) 0 k
  --> this : ⟪UnitAddTorus.mFourierLp 2 0, UnitAddTorus.mFourierLp 2 k⟫_ℂ = if 0 = k then 1 else 0
  simp [ContinuousMap.inner_toLp, UnitAddTorus.mFourier_zero, eq_comm (b := k)] at this; /-> this : ∫ (x : UnitAddTorus (Fin 3)), (UnitAddTorus.mFourier k) x = if k = 0 then 1 else 0 -/ exact this
def fc (f : Tor → ℂ) (k : Z) : ℂ := ∫ x, conj (en k x) * f x ∂tm
lemma pars0 {f g} (h : MemLp f 2 tm) (k : MemLp g 2 tm) : HasSum (fun z => conj (fc f z) * fc g z) (∫ x, conj (f x) * g x ∂tm) := by
  have e {f} (h : MemLp f 2 tm) (z) : fc f z = UnitAddTorus.mFourierCoeff (h.toLp f) z :=
    integral_congr_ae (h.coeFn_toLp.mono fun x e => by simp only [e, ← en_neg]; /-> h✝ : MemLp f✝ 2 tm;  z : Z;  x : Tor;  e : ↑↑(MemLp.toLp f h) x = f x  ⊢ en (-z) x * f x = (UnitAddTorus.mFourier (-z)) x • f x -/ rfl)
  rw [← integral_congr_ae (h.coeFn_toLp.comp₂ (fun a b => conj a * b) k.coeFn_toLp)]; simp only [e h, e k]
  --> ⊢ HasSum (fun z => (starRingEnd ℂ) (UnitAddTorus.mFourierCoeff (↑↑(MemLp.toLp f h)) z) * UnitAddTorus.mFourierCoeff (↑↑(MemLp.toLp g k)) z) (∫ (a : Tor), (starRingEnd ℂ) (↑↑(MemLp.toLp f h) a) * ↑↑(MemLp.toLp g k) a ∂tm)
  exact UnitAddTorus.hasSum_prod_mFourierCoeff (h.toLp f) (k.toLp g)
lemma cmem {f : Tor → ℂ} (h : Continuous f) : MemLp f 2 tm := h.memLp_of_hasCompactSupport (.of_compactSpace _)
lemma pars {f g} (h : Continuous f) (c : Continuous g) (k) : HasSum (fun z => fc g z * conj (fc f (z + k))) (∫ x, conj (f x) * g x * en k x ∂tm) := by
  have := pars0 (f := fun x => conj (en k x) * f x) (cmem (by fun_prop)) (cmem c)
  --> this : HasSum (fun z => (starRingEnd ℂ) (fc (fun x => (starRingEnd ℂ) (en k x) * f x) z) * fc g z) (∫ (x : Tor), (starRingEnd ℂ) ((starRingEnd ℂ) (en k x) * f x) * g x ∂tm)
  have e (z) : fc (fun x => conj (en k x) * f x) z = fc f (z + k) := by simp [fc, en_add, mul_assoc]
  simpa [e, mul_comm _ (fc g _), mul_rotate (en k _)] using this
lemma pars2 {f} (h : Continuous f) : HasSum (fun z => ‖fc f z‖ ^ 2) (∫ x, ‖f x‖ ^ 2 ∂tm) := by
  simpa only [Complex.conj_mul', ← Complex.ofReal_pow, int_ofR, Complex.hasSum_ofReal] using pars0 (cmem h) (cmem h)
lemma fc_en (k z) : fc (en k) z = if k = z then 1 else 0 := by simp only [fc, mul_comm (conj _), ← en_sub, en_int, sub_eq_zero]
lemma fc_sh (f : Tor → ℂ) (s z) : fc (fun x => f (x + s)) z = fc f z * en z s := by
  rw [fc, ← integral_sub_right_eq_self _ s]; /-> ⊢ ∫ (x : Tor), (starRingEnd ℂ) (en z (x - s)) * f (x - s + s) ∂tm = fc f z * en z s -/ simp [en_sub', fc, mul_right_comm _ (en z s), integral_mul_const]
structure Dat (N : ℕ) where
  p : Fin N → Z
  (P U θ : Z → ℝ)
  B : Finset Z
  pos : 0 < N
  inj : p.Injective
  hP : ∀ z, P z = ∑ a, if p a = z then 1 else 0
  eP : ∀ z, P (-z) = P z
  eU : ∀ z, U (-z) = U z
  eθ : ∀ z, θ (-z) = θ z
  eB : ∀ z, -z ∈ B ↔ z ∈ B
  zP : ∀ z ∉ B, P z = 0
  zU : ∀ z ∉ B, U z = 0
  zθ : ∀ z ∉ B, θ z = 0
  U0 : ∀ z, 0 ≤ U z
namespace Dat
variable {N : ℕ} (d : Dat N)
def ov := cv N d.P d.P
def S (k) := 1 - d.ov k
def pw (a x) := en (d.p a) x
def Pk (r) := ∑ a, en (d.p a) r
def w (r) := ‖d.Pk r‖ ^ 2 / N
def de (X) := ‖sla d.pw X‖ ^ 2
lemma de_nn (X) : 0 ≤ d.de X := sq_nonneg _
@[fun_prop] lemma pw_cont (a) : Continuous (d.pw a) := en_cont _
@[fun_prop] lemma Pk_cont : Continuous d.Pk := by unfold Pk; /-> ⊢ Continuous fun r => ∑ a, en (d.p a) r -/ fun_prop
@[fun_prop] lemma w_cont : Continuous d.w := by unfold w; /-> ⊢ Continuous fun r => ‖d.Pk r‖ ^ 2 / ↑N -/ fun_prop
@[fun_prop] lemma de_cont : Continuous d.de := by unfold de; /-> ⊢ Continuous fun X => ‖sla d.pw X‖ ^ 2 -/ fun_prop
lemma w_nn (r) : 0 ≤ d.w r := by unfold w; /-> ⊢ 0 ≤ ‖d.Pk r‖ ^ 2 / ↑N -/ positivity
lemma sum_neg {M : Type} [AddCommMonoid M] (f : Z → M) : ∑ k ∈ d.B, f (-k) = ∑ k ∈ d.B, f k := Finset.sum_equiv (.neg _) (by simp [d.eB]) (by simp)
lemma w_eq (r) : (d.w r : ℂ) = (∑ a, ∑ b, en (d.p b - d.p a) r) / N := by simp [w, ← Complex.mul_conj', en_sub, Pk, ← Finset.mul_sum, ← Finset.sum_mul]
lemma sumP (f : Z → ℝ) : ∑ a, f (d.p a) = N * II N fun z => d.P z * f z := by
  rw [II, mul_div_cancel₀ _ (by simp [d.pos.ne'])]; simp only [d.hP, Finset.sum_mul]
  --> ⊢ ∑ a, f (d.p a) = ∑' (z : Z), ∑ i, (if d.p i = z then 1 else 0) * f z
  exact (hasSum_sum fun a _ => (hasSum_ite_eq (d.p a) _).congr_fun (by grind)).tsum_eq.symm
lemma w_int (k) : ∫ r, d.w r * en k r ∂tm = d.ov k := by
  have := d.sumP fun z => d.P (k - z)
  --> this : ∑ a, d.P (k - d.p a) = ↑N * II N fun z => d.P z * d.P (k - z)
  rw [← cv, ← ov, ← inv_mul_eq_iff_eq_mul₀ (by simp [d.pos.ne'])] at this
  --> this : (↑N)⁻¹ * ∑ a, d.P (k - d.p a) = d.ov k
  simp only [w_eq, div_mul_eq_mul_div, Finset.sum_mul, ← en_add, ← this, inv_mul_eq_div]; isimp [en_int]
  --> ⊢ (∑ x, ∑ x_1, if d.p x_1 - d.p x + k = 0 then 1 else 0) / ↑N = ↑((∑ a, d.P (k - d.p a)) / ↑N)
  push_cast; congr 2; ext a; rw [← d.eP, d.hP]; push_cast; congr 1; ext b
  --> a b : Fin N  ⊢ (if d.p b - d.p a + k = 0 then 1 else 0) = ↑(if d.p b = -(k - d.p a) then 1 else 0)
  simp only [← sub_eq_zero (a := d.p b), show d.p b - -(k - d.p a) = d.p b - d.p a + k by abel]; /-> ⊢ (if d.p b - d.p a + k = 0 then 1 else 0) = ↑(if d.p b - d.p a + k = 0 then 1 else 0) -/ split_ifs <;> simp
lemma on : mat tm d.pw (fun _ => 1) = 1 := by
  ext a b; /-> a b : Fin N  ⊢ mat tm d.pw (fun x => 1) a b = 1 a b -/ simpa [mat, pw, fc, d.inj.eq_iff, Matrix.one_apply, eq_comm (a := a)] using fc_en (d.p b) (d.p a)
lemma w_one : ∫ r, d.w r ∂tm = 1 := by
  rw [← Complex.ofReal_inj, ← int_ofR]; isimp [w_eq, en_int]; /-> ⊢ (∑ x, ∑ x_1, if d.p x_1 - d.p x = 0 then 1 else 0) / ↑N = ↑1 -/ simp [sub_eq_zero, d.inj.eq_iff, d.pos.ne']
lemma ov_neg (k) : d.ov (-k) = d.ov k := by rw [← Complex.ofReal_inj, ← Complex.conj_ofReal]; simp only [← w_int, ← integral_conj]; /-> ⊢ ∫ (x : Tor), (starRingEnd ℂ) (↑(d.w x) * en (-k) x) ∂tm = ∫ (r : Tor), ↑(d.w r) * en k r ∂tm -/ simp [en_neg]
lemma tr1 (f) : (mat tm d.pw f).trace = N * ∫ x, f x ∂tm := by simp [Matrix.trace, mat, pw]
lemma tr2 {f g} (h : Continuous f) (k : Continuous g) : (mat tm d.pw f * mat tm d.pw g).trace = N * ∫ s, d.w s * ∫ x, f x * g (x + s) ∂tm ∂tm := by
  simp only [← integral_const_mul, ← mul_assoc, w_eq, mul_div_cancel₀ _ (Nat.cast_ne_zero (R := ℂ).2 d.pos.ne')]
  --> ⊢ … = ∫ (a : Tor), ∫ (a_1 : Tor), (∑ a_2, ∑ b, en (d.p b - d.p a_2) a) * f a_1 * g (a_1 + a) ∂tm ∂tm
  rw [i_swap (by fun_prop)]
  --> ⊢ … = ∫ (y : Tor), ∫ (x : Tor), (∑ a, ∑ b, en (d.p b - d.p a) x) * f y * g (y + x) ∂tm ∂tm
  conv_rhs => enter [2, x]; rw [← integral_sub_right_eq_self _ x]
  --> ⊢ … = ∫ (x : Tor), ∫ (x_1 : Tor), (∑ a, ∑ b, en (d.p b - d.p a) (x_1 - x)) * f x * g (x + (x_1 - x)) ∂tm ∂tm
  simp only [Finset.sum_mul, add_sub_cancel]; isimp [Matrix.trace, Matrix.diag, Matrix.mul_apply, mat, Matrix.of_apply]
  --> ⊢ ∑ i, ∑ j, (∫ (x : Tor), (starRingEnd ℂ) (d.pw i x) * d.pw j x * f x ∂tm) * ∫ (x : Tor), (starRingEnd ℂ) (d.pw j x) * d.pw i x * g x ∂tm = ∑ x, ∑ i, ∫ (x_1 : Tor), ∫ (x_2 : Tor), en (d.p i - d.p x) (x_2 - x_1) * f x_1 * g x_2 ∂tm ∂tm
  rw [Finset.sum_comm]; congr 1; ext a; congr 1; ext b
  --> a b : Fin N
  --> ⊢ (∫ (x : Tor), (starRingEnd ℂ) (d.pw b x) * d.pw a x * f x ∂tm) * ∫ (x : Tor), (starRingEnd ℂ) (d.pw a x) * d.pw b x * g x ∂tm = ∫ (x : Tor), ∫ (x_1 : Tor), en (d.p b - d.p a) (x_1 - x) * f x * g x_1 ∂tm ∂tm
  rw [← integral_mul_const]; congr 1; ext x; rw [← integral_const_mul]; congr 1; ext y; simp [pw, en_sub, en_sub']; /-> x y : Tor  ⊢ (starRingEnd ℂ) (en (d.p b) x) * en (d.p a) x * f x * ((starRingEnd ℂ) (en (d.p a) y) * en (d.p b) y * g y) = en (d.p b) y * (starRingEnd ℂ) (en (d.p a) y) * ((starRingEnd ℂ) (en (d.p b) x) * en (d.p a) x) * f x * g y -/ ring
lemma E_rho {k} (h : k ≠ 0) : ∫ X, d.de X * ‖∑ i, en k (X i)‖ ^ 2 ∂pm N = N * d.S k := by
  have := Ex2 d.pw_cont d.on (en_cont k) (en_cont (-k))
  --> this : (Ex tm d.pw fun x => (∑ i, en k (x i)) * ∑ i, en (-k) (x i)) = (mat tm d.pw (en k)).trace * (mat tm d.pw (en (-k))).trace + (mat tm d.pw fun x => en k x * en (-k) x).trace - (mat tm d.pw (en (-k)) * mat tm d.pw (en k)).trace
  rw [d.tr2 (en_cont _) (en_cont _)] at this
  --> this : … = … - ↑N * ∫ (s : Tor), ↑(d.w s) * ∫ (x : Tor), en (-k) x * en k (x + s) ∂tm ∂tm
  simp only [tr1, en_add', ← mul_assoc, ← en_add, en_int] at this
  --> this : … = (((↑N * if k = 0 then 1 else 0) * ↑N * if -k = 0 then 1 else 0) + ↑N * if k + -k = 0 then 1 else 0) - ↑N * ∫ (s : Tor), ↑(d.w s) * ∫ (x : Tor), en (-k + k) x * en k s ∂tm ∂tm
  rw [← Complex.ofReal_inj, ← int_ofR]
  --> ⊢ ∫ (x : Fin N → Tor), ↑(d.de x * ‖∑ i, en k (x i)‖ ^ 2) ∂pm N = ↑(↑N * d.S k)
  simpa [h, w_int, Ex, en_neg, ← Complex.mul_conj', de, S, mul_sub] using this
def dq (f : Tor → ℝ) (m : ℕ) := N / 2 * ∫ s, d.w s * ∫ x, (f x - f (x + s)) ^ m ∂tm ∂tm
lemma mom {f : Tor → ℝ} (h : Continuous f) (z : ∫ x, f x ∂tm = 0) :
    ∫ X, d.de X * (∑ i, f (X i)) ^ 2 ∂pm N = d.dq f 2 ∧ ∫ X, d.de X * (∑ i, f (X i)) ^ 4 ∂pm N ≤ 3 * d.dq f 2 ^ 2 + d.dq f 4 := by
  let M (m : ℕ) := mat tm d.pw (fun x => (f x : ℂ) ^ m)
  have M0 : M 0 = 1 := d.on
  have z1 : (M 1).trace = 0 := by simp [M, tr1, int_ofR, z]
  have e (m) : (d.dq f m : ℂ) = ∑ j ∈ .range (m + 1), (-1) ^ (j + m) * m.choose j / 2 * (M j * M (m - j)).trace := by
    simp (disch := fun_prop) only [M, d.tr2]
    --> ⊢ ↑(d.dq f m) = ∑ x ∈ Finset.range (m + 1), (-1) ^ (x + m) * ↑(m.choose x) / 2 * (↑N * ∫ (s : Tor), ↑(d.w s) * ∫ (x_1 : Tor), ↑(f x_1) ^ x * ↑(f (x_1 + s)) ^ (m - x) ∂tm ∂tm)
    simp only [dq, sub_pow]; push_cast [← int_ofR]; simp only [← integral_const_mul, Finset.mul_sum]
    --> ⊢ ∫ (a : Tor), ∫ (a_1 : Tor), ∑ i ∈ Finset.range (m + 1), ↑N / 2 * (↑(d.w a) * ((-1) ^ (i + m) * ↑(f a_1) ^ i * ↑(f (a_1 + a)) ^ (m - i) * ↑(m.choose i))) ∂tm ∂tm = ∑ x ∈ Finset.range (m + 1), ∫ (a : Tor), ∫ (a_1 : Tor), (-1) ^ (x + m) * ↑(m.choose x) / 2 * (↑N * (↑(d.w a) * (↑(f a_1) ^ x * ↑(f (a_1 + a)) ^ (m - x)))) ∂tm ∂tm
    simp (disch := (intros; fun_prop)) only [i_sum]; congr 1; ext j; congr 1; ext s; congr 1; ext x; /-> j : ℕ;  s x : Tor  ⊢ ↑N / 2 * (↑(d.w s) * ((-1) ^ (j + m) * ↑(f x) ^ j * ↑(f (x + s)) ^ (m - j) * ↑(m.choose j))) = (-1) ^ (j + m) * ↑(m.choose j) / 2 * (↑N * (↑(d.w s) * (↑(f x) ^ j * ↑(f (x + s)) ^ (m - j)))) -/ ring
  have e2 : (d.dq f 2 : ℂ) = (M 2).trace - (M 1 * M 1).trace := by simp [e, Finset.sum_range_succ, M0]; /-> ⊢ 2⁻¹ * (M 2).trace + (-1) ^ 3 * (M 1 * M 1).trace + (-1) ^ 4 / 2 * (M 2).trace = (M 2).trace - (M 1 * M 1).trace -/ ring
  have e4 : (d.dq f 4 : ℂ) = (M 4).trace - 4 * (M 1 * M 3).trace + 3 * (M 2 * M 2).trace := by simp [e, Finset.sum_range_succ, M0, Nat.choose, Matrix.trace_mul_comm (M 3)]; /-> ⊢ (-1) ^ 4 / 2 * (M 4).trace + (-1) ^ 5 * 4 / 2 * (M 1 * M 3).trace + (-1) ^ 6 * 6 / 2 * (M 2 * M 2).trace + (-1) ^ 7 * 4 / 2 * (M 1 * M 3).trace + (-1) ^ 8 / 2 * (M 4).trace = … -/ ring
  constructor
  --> ⊢ ∫ (X : Fin N → Tor), d.de X * (∑ i, f (X i)) ^ 2 ∂pm N = d.dq f 2
  · have := Ex2 (f := fun x => (f x : ℂ) ^ 1) (g := fun x => (f x : ℂ) ^ 1) d.pw_cont d.on (by fun_prop) (by fun_prop)
    --> this : (Ex tm d.pw fun x => (∑ i, ↑(f (x i)) ^ 1) * ∑ i, ↑(f (x i)) ^ 1) = (mat tm d.pw fun x => ↑(f x) ^ 1).trace * (mat tm d.pw fun x => ↑(f x) ^ 1).trace + (mat tm d.pw fun x => ↑(f x) ^ 1 * ↑(f x) ^ 1).trace - ((mat tm d.pw fun x => ↑(f x) ^ 1) * mat tm d.pw fun x => ↑(f x) ^ 1).trace
    simp only [← pow_add] at this; change _ = (M 1).trace * _ + _ - _ at this
    --> this : … = (M 1).trace * … + (mat tm d.pw fun x => ↑(f x) ^ (1 + 1)).trace - …
    rw [z1, zero_mul, zero_add] at this
    --> this : (Ex tm d.pw fun x => (∑ i, ↑(f (x i)) ^ 1) * ∑ i, ↑(f (x i)) ^ 1) = (mat tm d.pw fun x => ↑(f x) ^ (1 + 1)).trace - ((mat tm d.pw fun x => ↑(f x) ^ 1) * mat tm d.pw fun x => ↑(f x) ^ 1).trace
    rw [← Complex.ofReal_inj, ← int_ofR, e2]; refine .trans ?_ this; /-> ⊢ ∫ (x : Fin N → Tor), ↑(d.de x * (∑ i, f (x i)) ^ 2) ∂pm N = Ex tm d.pw fun x => (∑ i, ↑(f (x i)) ^ 1) * ∑ i, ↑(f (x i)) ^ 1 -/ simp [Ex, de, sq]
  --> ⊢ ∫ (X : Fin N → Tor), d.de X * (∑ i, f (X i)) ^ 4 ∂pm N ≤ 3 * d.dq f 2 ^ 2 + d.dq f 4
  have := Ex4 d.pw_cont d.on (by fun_prop) M (fun _ => rfl) z1
  --> this : (Ex tm d.pw fun x => (∑ i, ↑(f (x i))) ^ 4) = 3 * ((M 2).trace - (M 1 * M 1).trace) ^ 2 + ((M 4).trace - 4 * (M 1 * M 3).trace + 3 * (M 2 * M 2).trace) - 6 * ((M 2 - M 1 * M 1) * (M 2 - M 1 * M 1)).trace
  have hm (m) : (M m).conjTranspose = M m := by ext a b; /-> a b : Fin N  ⊢ (M m).conjTranspose a b = M m a b -/ simp [M, mat, ← integral_conj, mul_comm]
  open scoped ComplexOrder in
  have p := (Complex.nonneg_iff.1 (Matrix.posSemidef_conjTranspose_mul_self (M 2 - M 1 * M 1)).trace_nonneg).1
  --> p : 0 ≤ ((M 2 - M 1 * M 1).conjTranspose * (M 2 - M 1 * M 1)).trace.re
  simp only [Matrix.conjTranspose_sub, Matrix.conjTranspose_mul, hm] at p
  --> p : 0 ≤ ((M 2 - M 1 * M 1) * (M 2 - M 1 * M 1)).trace.re
  rw [← e2, ← e4, Ex] at this
  --> this : (∫ (x : Fin N → Tor), ↑(‖sla d.pw x‖ ^ 2) * (∑ i, ↑(f (x i))) ^ 4 ∂Measure.pi fun x => tm) = 3 * ↑(d.dq f 2) ^ 2 + ↑(d.dq f 4) - …
  generalize ((M 2 - M 1 * M 1) * (M 2 - M 1 * M 1)).trace = t at p this
  --> t : ℂ;  p : 0 ≤ t.re;  this : … = 3 * ↑(d.dq f 2) ^ 2 + ↑(d.dq f 4) - 6 * t
  norm_cast at this
  --> this : ↑(∫ (x : Fin N → Tor), ‖sla d.pw x‖ ^ 2 * (∑ i, f (x i)) ^ 4 ∂Measure.pi fun x => tm) = ↑(3 * d.dq f 2 ^ 2 + d.dq f 4) - 6 * t
  replace this := congrArg Complex.re this
  --> this : (↑…).re = (↑(3 * d.dq f 2 ^ 2 + d.dq f 4) - 6 * t).re
  simp only [Complex.sub_re, Complex.ofReal_re] at this
  --> this : … = 3 * d.dq f 2 ^ 2 + d.dq f 4 - (6 * t).re
  exact this.trans_le (by simpa)
def u (x : Tor) : ℝ := (∑ k ∈ d.B, (d.U k / N : ℂ) * en k x).re
@[fun_prop] lemma u_cont : Continuous d.u := by unfold u; /-> ⊢ Continuous fun x => (∑ k ∈ d.B, ↑(d.U k) / ↑N * en k x).re -/ fun_prop
lemma u_eq (x) : (d.u x : ℂ) = ∑ k ∈ d.B, (d.U k / N : ℂ) * en k x := by
  rw [u, ← Complex.conj_eq_iff_re, map_sum, ← sum_neg]; /-> ⊢ ∑ k ∈ d.B, (starRingEnd ℂ) (↑(d.U (-k)) / ↑N * en (-k) x) = ∑ k ∈ d.B, ↑(d.U k) / ↑N * en k x -/ simp [d.eU, en_neg]
def du (r x) := d.u x - d.u (x + r)
lemma ddu (r s x) : ((d.du r x - d.du r (x + s) : ℝ) : ℂ) = ∑ k ∈ d.B, (d.U k / N : ℂ) * (1 - en k r) * (1 - en k s) * en k x := by
  simp only [du, Complex.ofReal_sub, u_eq, ← Finset.sum_sub_distrib, en_add']; congr 1; ext; /-> x✝ : Z  ⊢ ↑(d.U x✝) / ↑N * en x✝ x - ↑(d.U x✝) / ↑N * (en x✝ x * en x✝ r) - (↑(d.U x✝) / ↑N * (en x✝ x * en x✝ s) - ↑(d.U x✝) / ↑N * (en x✝ x * en x✝ s * en x✝ r)) = ↑(d.U x✝) / ↑N * (1 - en x✝ r) * (1 - en x✝ s) * en x✝ x -/ ring
def A (k) := d.U k * d.U k * d.S k
def cr (r) := ∑ k ∈ d.B, (d.A k / N : ℂ) * en k r
@[fun_prop] lemma cr_cont : Continuous d.cr := by unfold cr; /-> ⊢ Continuous fun r => ∑ k ∈ d.B, ↑(d.A k) / ↑N * en k r -/ fun_prop
def s2 (r) := d.dq (d.du r) 2
@[fun_prop] lemma dq_cont (m) : Continuous fun r => d.dq (d.du r) m := by unfold dq du; /-> ⊢ Continuous fun r => ↑N / 2 * ∫ (s : Tor), d.w s * ∫ (x : Tor), (d.u x - d.u (x + r) - (d.u (x + s) - d.u (x + s + r))) ^ m ∂tm ∂tm -/ fun_prop
@[fun_prop] lemma s2_cont : Continuous d.s2 := d.dq_cont 2
lemma IA (f : Z → ℝ) : II N (fun k => d.A k * f k) = ∑ k ∈ d.B, d.A k / N * f k := by
  rw [II_eq d.B (by simp +contextual [A, d.zU]), Finset.sum_div]; /-> ⊢ ∑ i ∈ d.B, d.A i * f i / ↑N = ∑ k ∈ d.B, d.A k / ↑N * f k -/ simp only [div_mul_eq_mul_div]
lemma s2_eq (r) : (d.s2 r : ℂ) = 2 * (II N d.A - d.cr r) := by
  have n : (N:ℂ) ≠ 0 := by simp [d.pos.ne']
  have e (s x) : d.w s * ((d.du r x - d.du r (x + s) : ℝ) : ℂ) ^ 2 = ∑ a ∈ d.B, ∑ b ∈ d.B, (d.U a * d.U b / N ^ 2 * (1 - en a r) * (1 - en b r)) *
      (d.w s - d.w s * en a s - d.w s * en b s + d.w s * en (a + b) s) * en (a + b) x := by
    rw [ddu, sq, Finset.sum_mul_sum]; simp only [Finset.mul_sum, en_add]; congr! 2; /-> x✝¹ : Z;  a✝¹ : x✝¹ ∈ d.B;  x✝ : Z;  a✝ : x✝ ∈ d.B  ⊢ ↑(d.w s) * (↑(d.U x✝¹) / ↑N * (1 - en x✝¹ r) * (1 - en x✝¹ s) * en x✝¹ x * (↑(d.U x✝) / ↑N * (1 - en x✝ r) * (1 - en x✝ s) * en x✝ x)) = ↑(d.U x✝¹) * ↑(d.U x✝) / ↑N ^ 2 * (1 - en x✝¹ r) * (1 - en x✝ r) * (↑(d.w s) - ↑(d.w s) * en x✝¹ s - ↑(d.w s) * en x✝ s + ↑(d.w s) * (en x✝¹ s * en x✝ s)) * (en x✝¹ x * en x✝ x) -/ ring
  have o : d.ov 0 = 1 := by simpa [int_ofR, w_one] using (d.w_int 0).symm
  rw [s2, dq]; simp only [← integral_const_mul (d.w _)]; simp only [Complex.ofReal_mul, ← int_ofR, Complex.ofReal_pow, e]
  --> ⊢ ↑(↑N / 2) * ∫ (x : Tor), ∫ (x_1 : Tor), ∑ a ∈ d.B, ∑ b ∈ d.B, ↑(d.U a) * ↑(d.U b) / ↑N ^ 2 * (1 - en a r) * (1 - en b r) * (↑(d.w x) - ↑(d.w x) * en a x - ↑(d.w x) * en b x + ↑(d.w x) * en (a + b) x) * en (a + b) x_1 ∂tm ∂tm = 2 * (↑(II N d.A) - d.cr r)
  isimp [w_int, en_int, int_ofR, w_one]
  --> ⊢ (↑(↑N / 2) * ∑ x ∈ d.B, ∑ x_1 ∈ d.B, ↑(d.U x) * ↑(d.U x_1) / ↑N ^ 2 * (1 - en x r) * (1 - en x_1 r) * (↑1 - ↑(d.ov x) - ↑(d.ov x_1) + ↑(d.ov (x + x_1))) * if x + x_1 = 0 then 1 else 0) = 2 * (↑(II N d.A) - d.cr r)
  have := d.IA 1; simp only [Pi.one_apply, mul_one] at this
  --> this : (II N fun k => d.A k) = ∑ x ∈ d.B, d.A x / ↑N
  rw [this, cr, Complex.ofReal_sum, ← Finset.sum_sub_distrib, two_mul]; symm
  --> ⊢ ∑ x ∈ d.B, (↑(d.A x / ↑N) - ↑(d.A x) / ↑N * en x r) + ∑ x ∈ d.B, (↑(d.A x / ↑N) - ↑(d.A x) / ↑N * en x r) = ↑(↑N / 2) * …
  nth_rw 1 [← sum_neg]; rw [← Finset.sum_add_distrib, Finset.mul_sum]; refine Finset.sum_congr rfl fun a h => ?_
  --> a : Z;  h : a ∈ d.B
  --> ⊢ ↑(d.A (-a) / ↑N) - ↑(d.A (-a)) / ↑N * en (-a) r + (↑(d.A a / ↑N) - ↑(d.A a) / ↑N * en a r) = ↑(↑N / 2) * ∑ x ∈ d.B, ↑(d.U a) * ↑(d.U x) / ↑N ^ 2 * (1 - en a r) * (1 - en x r) * (↑1 - ↑(d.ov a) - ↑(d.ov x) + ↑(d.ov (a + x))) * if a + x = 0 then 1 else 0
  simp [add_eq_zero_iff_eq_neg', d.eB, h, A, S, d.eU, ov_neg, o]; field_simp; rw [en_neg]; /-> ⊢ ↑(d.U a) ^ 2 * (1 - ↑(d.ov a)) * (1 - (starRingEnd ℂ) (en a r) + (1 - en a r)) * 2 = ↑(d.U a) ^ 2 * (1 - (starRingEnd ℂ) (en a r)) * (1 - en a r) * (1 - ↑(d.ov a) - ↑(d.ov a) + 1) -/ linear_combination -2 * (d.U a : ℂ) ^ 2 * (1 - d.ov a) * en_cm a r
lemma wc_int (k) : ∫ r, d.w r * d.cr r * en k r ∂tm = cv N d.A d.ov k := by
  simp only [cr, Finset.mul_sum, Finset.sum_mul, mul_assoc, ← en_add, mul_left_comm (d.w _ : ℂ)]; isimp [w_int, cv, IA]
  --> ⊢ ∑ x ∈ d.B, ↑(d.A x) / ↑N * ↑(d.ov (x + k)) = ↑(∑ k_1 ∈ d.B, d.A k_1 / ↑N * d.ov (k - k_1))
  rw [← sum_neg]; /-> ⊢ ∑ k_1 ∈ d.B, ↑(d.A (-k_1)) / ↑N * ↑(d.ov (-k_1 + k)) = ↑(∑ k_1 ∈ d.B, d.A k_1 / ↑N * d.ov (k - k_1)) -/ simp [A, S, d.eU, ov_neg, neg_add_eq_sub]
def s4 := 4 * (II N d.A * (II N d.A - 2 * II N fun k => d.A k * d.ov k) + II N fun k => d.A k * cv N d.A d.ov k)
lemma s4_eq : ∫ r, d.w r * d.s2 r ^ 2 ∂tm = d.s4 := by
  have e (r) : ((d.w r * d.s2 r ^ 2 : ℝ) : ℂ) = 4 * (II N d.A * (II N d.A * d.w r - 2 * ∑ k ∈ d.B, d.A k / N * (d.w r * en k r)) + ∑ k ∈ d.B, d.A k / N * (d.w r * d.cr r * en k r)) := by
    simp only [mul_left_comm (_ / _), ← Finset.mul_sum, ← cr.eq_1]; push_cast [s2_eq]; /-> ⊢ ↑(d.w r) * (2 * (↑(II N d.A) - d.cr r)) ^ 2 = 4 * (↑(II N d.A) * (↑(II N d.A) * ↑(d.w r) - 2 * (↑(d.w r) * d.cr r)) + ↑(d.w r) * d.cr r * d.cr r) -/ ring
  rw [← Complex.ofReal_inj, ← int_ofR]; simp only [e]; isimp [w_int, wc_int, int_ofR, w_one, s4, IA]; /-> ⊢ 4 * (↑(II N d.A) * (↑(II N d.A) * ↑1 - 2 * ∑ x ∈ d.B, ↑(d.A x) / ↑N * ↑(d.ov x)) + ∑ x ∈ d.B, ↑(d.A x) / ↑N * ↑(cv N d.A d.ov x)) = ↑(4 * (II N d.A * (II N d.A - 2 * ∑ k ∈ d.B, d.A k / ↑N * d.ov k) + ∑ k ∈ d.B, d.A k / ↑N * cv N d.A d.ov k)) -/ simp
def Q4 (F : Z → Z → Z → Z → ℝ) := ∑ a ∈ d.B, ∑ b ∈ d.B, ∑ c ∈ d.B, ∑ e ∈ d.B, if a + b + c + e = 0 then d.U a * d.U b * d.U c * d.U e * F a b c e else 0
def p4 (a b c e : Z) (r : Tor) : ℂ := d.w r * (1 - en a r) * (1 - en b r) * (1 - en c r) * (1 - en e r)
@[fun_prop] lemma p4_cont (a b c e) : Continuous (d.p4 a b c e) := by unfold p4; /-> ⊢ Continuous fun r => ↑(d.w r) * (1 - en a r) * (1 - en b r) * (1 - en c r) * (1 - en e r) -/ fun_prop
def e4 (a b c e) := 1 + 3 * d.ov (a + b) - d.ov a - d.ov b - d.ov c - d.ov e
lemma p4_int {a b c e} (h : a + b + c + e = 0) : ∫ r, d.p4 a b c e r ∂tm = 2 / 3 * (d.e4 a b c e + d.e4 a c b e + d.e4 a e b c) := by
  let f (k l r) := d.w r * en k r + d.w r * en l r
  have cf (k l) : Continuous (f k l) := by unfold f; /-> ⊢ Continuous fun r => ↑(d.w r) * en k r + ↑(d.w r) * en l r -/ fun_prop
  have i (k l) (g : k + l = a + b + c + e) : ∫ r, f k l r ∂tm = 2 * d.ov k := by
    rw [eq_neg_of_add_eq_zero_right (g.trans h)]; isimp [f, w_int, ov_neg]; /-> ⊢ ↑(d.ov k) + ↑(d.ov k) = 2 * ↑(d.ov k) -/ ring
  have o : d.ov 0 = 1 := by simpa [int_ofR, w_one] using (d.w_int 0).symm
  have this (r) : d.p4 a b c e r = f 0 (a + b + c + e) r + f (a + b) (c + e) r + f (a + c) (b + e) r + f (a + e) (b + c) r - f a (b + c + e) r - f b (a + c + e) r - f c (a + b + e) r - f e (a + b + c) r := by
    simp only [f, p4, en_add, en_zero]; ring
  clear_value f; isimp [this]; simp (disch := abel1) only [i]; simp [e4, o]; /-> ⊢ 2 + 2 * ↑(d.ov (a + b)) + 2 * ↑(d.ov (a + c)) + 2 * ↑(d.ov (a + e)) - 2 * ↑(d.ov a) - 2 * ↑(d.ov b) - 2 * ↑(d.ov c) - 2 * ↑(d.ov e) = 2 / 3 * (1 + 3 * ↑(d.ov (a + b)) - ↑(d.ov a) - ↑(d.ov b) - ↑(d.ov c) - ↑(d.ov e) + (1 + 3 * ↑(d.ov (a + c)) - ↑(d.ov a) - ↑(d.ov c) - ↑(d.ov b) - ↑(d.ov e)) + (1 + 3 * ↑(d.ov (a + e)) - ↑(d.ov a) - ↑(d.ov e) - ↑(d.ov b) - ↑(d.ov c))) -/ ring
set_option maxHeartbeats 1000000 in
lemma k4_le : ∫ r, d.w r * d.dq (d.du r) 4 ∂tm ≤ 2 / N ^ 3 * d.Q4 fun a b c e => d.e4 a b c e ^ 2 := by
  have n : (N:ℂ) ≠ 0 := by simp [d.pos.ne']
  have e (r s x) : d.w r * ((N / 2 : ℝ) * (d.w s * ((d.du r x - d.du r (x + s) : ℝ) : ℂ) ^ 4)) = ∑ a ∈ d.B, ∑ b ∈ d.B, ∑ c ∈ d.B, ∑ e ∈ d.B,
      (d.U a * d.U b * d.U c * d.U e / N ^ 3 / 2) * d.p4 a b c e r * d.p4 a b c e s * en (a + b + c + e) x := by
    have this (f : Z → ℂ) : (∑ a ∈ d.B, f a) ^ 4 = ∑ a ∈ d.B, ∑ b ∈ d.B, ∑ c ∈ d.B, ∑ e ∈ d.B, f a * f b * f c * f e := by simp only [← Finset.mul_sum, ← Finset.sum_mul]; /-> ⊢ (∑ a ∈ d.B, f a) ^ 4 = (((∑ a ∈ d.B, f a) * ∑ a ∈ d.B, f a) * ∑ a ∈ d.B, f a) * ∑ a ∈ d.B, f a -/ ring
    rw [ddu, this]; simp only [Finset.mul_sum, en_add, p4]; iterate 4 refine Finset.sum_congr rfl fun _ _ => ?_
    --> x✝⁷ : Z;  x✝⁶ : x✝⁷ ∈ d.B;  x✝⁵ : Z;  x✝⁴ : x✝⁵ ∈ d.B;  x✝³ : Z;  x✝² : x✝³ ∈ d.B;  x✝¹ : Z
    --> x✝ : x✝¹ ∈ d.B  ⊢ (long)
    have this (n u1 u2 u3 u4 r1 r2 r3 r4 s1 s2 s3 s4 x1 x2 x3 x4 a b : ℂ) (h : n ≠ 0) : a * (n / 2 * (b * ((u1 / n * r1 * s1 * x1) * (u2 / n * r2 * s2 * x2) * (u3 / n * r3 * s3 * x3) * (u4 / n * r4 * s4 * x4)))) =
      u1 * u2 * u3 * u4 / n ^ 3 / 2 * (a * r1 * r2 * r3 * r4) * (b * s1 * s2 * s3 * s4) * (x1 * x2 * x3 * x4) := by
        linear_combination u1 * u2 * u3 * u4 / n ^ 3 / 2 * (a * r1 * r2 * r3 * r4) * (b * s1 * s2 * s3 * s4) * (x1 * x2 * x3 * x4) * mul_inv_cancel₀ h
    push_cast; exact this (h := n) ..
  trans 2 / N ^ 3 * d.Q4 fun a b c e => (d.e4 a b c e + d.e4 a c b e + d.e4 a e b c) ^ 2 / 9
  --> ⊢ … ≤ 2 / ↑N ^ 3 * d.Q4 fun a b c e => (d.e4 a b c e + d.e4 a c b e + d.e4 a e b c) ^ 2 / 9
  · apply le_of_eq; rw [← Complex.ofReal_inj]; simp only [dq, ← integral_const_mul]; simp only [Complex.ofReal_mul, ← int_ofR, Complex.ofReal_pow, e]
    --> ⊢ ∫ (x : Tor), ∫ (x_1 : Tor), ∫ (x_2 : Tor), ∑ a ∈ d.B, ∑ b ∈ d.B, ∑ c ∈ d.B, ∑ e ∈ d.B, ↑(d.U a) * ↑(d.U b) * ↑(d.U c) * ↑(d.U e) / ↑N ^ 3 / 2 * d.p4 a b c e x * d.p4 a b c e x_1 * en (a + b + c + e) x_2 ∂tm ∂tm ∂tm = ↑(2 / ↑N ^ 3) * ↑(d.Q4 …)
    isimp [en_int]; simp only [Q4, Complex.ofReal_sum, Finset.mul_sum]; iterate 4 refine Finset.sum_congr rfl fun _ _ => ?_
    --> x✝⁷ : Z;  x✝⁶ : x✝⁷ ∈ d.B;  x✝⁵ : Z;  x✝⁴ : x✝⁵ ∈ d.B;  x✝³ : Z;  x✝² : x✝³ ∈ d.B;  x✝¹ : Z
    --> x✝ : x✝¹ ∈ d.B
    --> ⊢ (((↑(d.U x✝⁷) * ↑(d.U x✝⁵) * ↑(d.U x✝³) * ↑(d.U x✝¹) / ↑N ^ 3 / 2 * ∫ (a : Tor), d.p4 x✝⁷ x✝⁵ x✝³ x✝¹ a ∂tm) * ∫ (a : Tor), d.p4 x✝⁷ x✝⁵ x✝³ x✝¹ a ∂tm) * if x✝⁷ + x✝⁵ + x✝³ + x✝¹ = 0 then 1 else 0) = ↑(2 / ↑N ^ 3) * ↑(if x✝⁷ + x✝⁵ + x✝³ + x✝¹ = 0 then d.U x✝⁷ * d.U x✝⁵ * d.U x✝³ * d.U x✝¹ * ((d.e4 x✝⁷ x✝⁵ x✝³ x✝¹ + d.e4 x✝⁷ x✝³ x✝⁵ x✝¹ + d.e4 x✝⁷ x✝¹ x✝⁵ x✝³) ^ 2 / 9) else 0)
    split_ifs with h
    --> h : x✝⁷ + x✝⁵ + x✝³ + x✝¹ = 0  ⊢ … * 1 = ↑(2 / ↑N ^ 3) * ↑(… * …)
    · rw [d.p4_int h]; push_cast; /-> ⊢ … * (2 / 3 * (↑(d.e4 x✝⁷ x✝⁵ x✝³ x✝¹) + ↑(d.e4 x✝⁷ x✝³ x✝⁵ x✝¹) + ↑(d.e4 x✝⁷ x✝¹ x✝⁵ x✝³))) * (2 / 3 * (↑(d.e4 x✝⁷ x✝⁵ x✝³ x✝¹) + ↑(d.e4 x✝⁷ x✝³ x✝⁵ x✝¹) + ↑(d.e4 x✝⁷ x✝¹ x✝⁵ x✝³))) * 1 = 2 / ↑N ^ 3 * (↑(d.U x✝⁷) * ↑(d.U x✝⁵) * ↑(d.U x✝³) * ↑(d.U x✝¹) * ((↑(d.e4 x✝⁷ x✝⁵ x✝³ x✝¹) + ↑(d.e4 x✝⁷ x✝³ x✝⁵ x✝¹) + ↑(d.e4 x✝⁷ x✝¹ x✝⁵ x✝³)) ^ 2 / 9)) -/ ring
    --> h : ¬x✝⁷ + x✝⁵ + x✝³ + x✝¹ = 0  ⊢ … * 0 = ↑(2 / ↑N ^ 3) * ↑0
    · simp
  --> ⊢ (2 / ↑N ^ 3 * d.Q4 fun a b c e => (d.e4 a b c e + d.e4 a c b e + d.e4 a e b c) ^ 2 / 9) ≤ …
  gcongr _ * ?_
  --> ⊢ (d.Q4 fun a b c e => (d.e4 a b c e + d.e4 a c b e + d.e4 a e b c) ^ 2 / 9) ≤ d.Q4 fun a b c e => d.e4 a b c e ^ 2
  have s1 (F : Z → Z → Z → Z → ℝ) : d.Q4 (fun a b c e => F a c b e) = d.Q4 F := by
    unfold Q4; congr 1; ext a; rw [Finset.sum_comm]; /-> a : Z  ⊢ (∑ y ∈ d.B, ∑ x ∈ d.B, ∑ e ∈ d.B, if a + x + y + e = 0 then d.U a * d.U x * d.U y * d.U e * (fun a b c e => F a c b e) a x y e else 0) = ∑ b ∈ d.B, ∑ c ∈ d.B, ∑ e ∈ d.B, if a + b + c + e = 0 then d.U a * d.U b * d.U c * d.U e * F a b c e else 0 -/ congr! 4 <;> ring_nf
  have s2 (F : Z → Z → Z → Z → ℝ) : d.Q4 (fun a b c e => F a b e c) = d.Q4 F := by
    unfold Q4; congr 1; ext a; congr 1; ext b; rw [Finset.sum_comm]; /-> a b : Z  ⊢ (∑ y ∈ d.B, ∑ x ∈ d.B, if a + b + x + y = 0 then d.U a * d.U b * d.U x * d.U y * (fun a b c e => F a b e c) a b x y else 0) = ∑ c ∈ d.B, ∑ e ∈ d.B, if a + b + c + e = 0 then d.U a * d.U b * d.U c * d.U e * F a b c e else 0 -/ congr! 3 <;> ring_nf
  trans ((d.Q4 fun a b c e => d.e4 a b c e ^ 2) + (d.Q4 fun a b c e => d.e4 a c b e ^ 2) + d.Q4 fun a b c e => d.e4 a e b c ^ 2) / 3
  --> ⊢ … ≤ (((d.Q4 fun a b c e => d.e4 a b c e ^ 2) + d.Q4 fun a b c e => d.e4 a c b e ^ 2) + d.Q4 fun a b c e => d.e4 a e b c ^ 2) / 3
  · simp only [Q4, ← Finset.sum_add_distrib, Finset.sum_div]; gcongr 4 with a _ b _ c _ e
    --> a : Z;  a✝³ : a ∈ d.B;  b : Z;  a✝² : b ∈ d.B;  c : Z;  a✝¹ : c ∈ d.B;  e : Z;  a✝ : e ∈ d.B
    --> ⊢ (if a + b + c + e = 0 then d.U a * d.U b * d.U c * d.U e * (… / 9) else 0) ≤ (((if a + b + c + e = 0 then d.U a * d.U b * d.U c * d.U e * d.e4 a b c e ^ 2 else 0) + if a + b + c + e = 0 then d.U a * d.U b * d.U c * d.U e * d.e4 a c b e ^ 2 else 0) + if a + b + c + e = 0 then d.U a * d.U b * d.U c * d.U e * d.e4 a e b c ^ 2 else 0) / 3
    have := d.U0 a; have := d.U0 b; have := d.U0 c; have := d.U0 e
    --> this✝² : 0 ≤ d.U a;  this✝¹ : 0 ≤ d.U b;  this✝ : 0 ≤ d.U c;  this : 0 ≤ d.U e
    split_ifs
    --> h✝ : a + b + c + e = 0
    --> ⊢ d.U a * d.U b * d.U c * d.U e * ((d.e4 a b c e + d.e4 a c b e + d.e4 a e b c) ^ 2 / 9) ≤ (d.U a * d.U b * d.U c * d.U e * d.e4 a b c e ^ 2 + d.U a * d.U b * d.U c * d.U e * d.e4 a c b e ^ 2 + d.U a * d.U b * d.U c * d.U e * d.e4 a e b c ^ 2) / 3
    · rw [← mul_add, ← mul_add, mul_div_assoc]; gcongr _ * ?_
      --> ⊢ … / 9 ≤ (d.e4 a b c e ^ 2 + d.e4 a c b e ^ 2 + d.e4 a e b c ^ 2) / 3
      linarith [sq_nonneg (d.e4 a b c e - d.e4 a c b e), sq_nonneg (d.e4 a b c e + d.e4 a c b e - 2 * d.e4 a e b c)]
    --> h✝ : ¬a + b + c + e = 0  ⊢ 0 ≤ (0 + 0 + 0) / 3
    · simp
  --> ⊢ (((d.Q4 fun a b c e => d.e4 a b c e ^ 2) + d.Q4 fun a b c e => d.e4 a c b e ^ 2) + d.Q4 fun a b c e => d.e4 a e b c ^ 2) / 3 ≤ …
  linarith [s1 fun a b c e => d.e4 a b c e ^ 2, s2 fun a b c e => d.e4 a c b e ^ 2]
def U1 (k) := d.U k * d.ov k
def U2 (k) := d.U1 k * d.ov k
def i1 (q) := cv N d.U d.U q * (0.5 + 1.5 * d.ov q) - 2 * cv N d.U1 d.U q
def k4f (q) := d.i1 q * d.i1 q + cv N d.U d.U q * (cv N d.U2 d.U q + cv N d.U1 d.U1 q) - 2 * (cv N d.U1 d.U q * cv N d.U1 d.U q)
open scoped Pointwise in
lemma Q4_eq : 2 / N ^ 3 * (d.Q4 fun a b c e => d.e4 a b c e ^ 2) = 8 * II N d.k4f := by
  have n := d.pos
  --> n : 0 < N
  let F (q a c) := d.U a * d.U (q - a) * d.U c * d.U (q - c) * d.e4 a (q - a) c (q - c) ^ 2
  have e (q) : d.k4f q = (∑ a ∈ d.B, ∑ c ∈ d.B, F q a c) / (4 * N ^ 2) := by
    have c (f g : Z → ℝ) (h : ∀ z ∉ d.B, f z = 0) : ∑ a ∈ d.B, f a * g (q - a) = N * cv N f g q := by rw [cv, II_eq d.B (by simp +contextual [h])]; /-> ⊢ ∑ a ∈ d.B, f a * g (q - a) = ↑N * ((∑ z ∈ d.B, f z * g (q - z)) / ↑N) -/ field_simp
    have s (g) : cv N d.U g q = cv N g d.U q := by rw [cv, II, ← (Equiv.subLeft q).tsum_eq]; /-> ⊢ (∑' (c : Z), d.U ((Equiv.subLeft q) c) * g (q - (Equiv.subLeft q) c)) / ↑N = cv N g d.U q -/ simp [cv, II, mul_comm]
    let t := 0.5 + 1.5 * d.ov q
    let f0 (a) := d.U a * d.U (q - a); let g (a) := d.U1 a * d.U (q - a) + d.U a * d.U1 (q - a)
    let f2 (a) := t ^ 2 * f0 a - 2 * t * g a + d.U2 a * d.U (q - a) + d.U a * d.U2 (q - a) + 2 * (d.U1 a * d.U1 (q - a))
    have this (a c) : F q a c = f0 a * f2 c + f2 a * f0 c + 2 * ((t * f0 a - g a) * (t * f0 c - g c)) := by simp only [F, f0, f2, g, t, e4, U1, U2, add_sub_cancel]; ring
    simp only [this, Finset.sum_add_distrib, ← Finset.mul_sum, ← Finset.sum_mul]
    --> ⊢ d.k4f q = ((∑ i ∈ d.B, f0 i) * ∑ i ∈ d.B, f2 i + (∑ i ∈ d.B, f2 i) * ∑ i ∈ d.B, f0 i + 2 * ((∑ i ∈ d.B, (t * f0 i - g i)) * ∑ i ∈ d.B, (t * f0 i - g i))) / (4 * ↑N ^ 2)
    simp only [f2, f0, g, Finset.sum_add_distrib, Finset.sum_sub_distrib, ← Finset.mul_sum]
    simp only [c _ _ d.zU, c d.U1 _ (by simp +contextual [U1, d.zU]), c d.U2 _ (by simp +contextual [U1, U2, d.zU]), s d.U1, s d.U2, k4f, i1, t]; field_simp; /-> ⊢ ((cv N d.U d.U q * (0.5 + 1.5 * d.ov q) - 2 * cv N d.U1 d.U q) ^ 2 + cv N d.U d.U q * (cv N d.U2 d.U q + cv N d.U1 d.U1 q) - 2 * cv N d.U1 d.U q ^ 2) * 4 = cv N d.U d.U q * (1 + 1) * ((0.5 + 1.5 * d.ov q) * (cv N d.U d.U q * (0.5 + 1.5 * d.ov q) - 2 * cv N d.U1 d.U q * (1 + 1)) + cv N d.U2 d.U q + cv N d.U2 d.U q + 2 * cv N d.U1 d.U1 q) + 2 * (cv N d.U d.U q * (0.5 + 1.5 * d.ov q) - cv N d.U1 d.U q * (1 + 1)) ^ 2 -/ ring
  have : HasSum (fun q => ∑ a ∈ d.B, ∑ c ∈ d.B, F q a c) (d.Q4 fun a b c e => d.e4 a b c e ^ 2) := hasSum_sum fun a _ => by
    --> a : Z;  x✝ : a ∈ d.B
    --> ⊢ HasSum (fun q => ∑ c ∈ d.B, F q a c) (∑ b ∈ d.B, ∑ c ∈ d.B, ∑ e ∈ d.B, if a + b + c + e = 0 then d.U a * d.U b * d.U c * d.U e * (fun a b c e => d.e4 a b c e ^ 2) a b c e else 0)
    rw [← (Equiv.addLeft a).hasSum_iff]
    --> ⊢ HasSum ((fun q => ∑ c ∈ d.B, F q a c) ∘ ⇑(Equiv.addLeft a)) …
    refine (hasSum_sum_of_ne_finset_zero (by simp +contextual [d.zU])).congr_fun fun b => ?_
    --> b : Z
    --> ⊢ ((fun q => ∑ c ∈ d.B, F q a c) ∘ ⇑(Equiv.addLeft a)) b = ∑ c ∈ d.B, ∑ e ∈ d.B, if a + b + c + e = 0 then d.U a * d.U b * d.U c * d.U e * (fun a b c e => d.e4 a b c e ^ 2) a b c e else 0
    symm; rw [← sum_neg]; refine Finset.sum_congr rfl fun c _ => ?_
    --> c : Z;  x✝ : c ∈ d.B
    --> ⊢ (∑ e ∈ d.B, if a + b + -c + e = 0 then d.U a * d.U b * d.U (-c) * d.U e * (fun a b c e => d.e4 a b c e ^ 2) a b (-c) e else 0) = F ((Equiv.addLeft a) b) a c
    simp only [add_eq_zero_iff_eq_neg', Finset.sum_ite_eq', d.eB, e4, d.eU, ov_neg]
    --> ⊢ (if a + b + -c ∈ d.B then d.U a * d.U b * d.U c * d.U (a + b + -c) * (1 + 3 * d.ov (a + b) - d.ov a - d.ov b - d.ov c - d.ov (a + b + -c)) ^ 2 else 0) = F ((Equiv.addLeft a) b) a c
    simp +contextual [F, e4, ← sub_eq_add_neg, d.zU]
  simp only [II, e, tsum_div_const, this.tsum_eq]; field_simp; /-> ⊢ (2 * d.Q4 fun a b c e => d.e4 a b c e ^ 2) * 4 = (d.Q4 fun a b c e => d.e4 a b c e ^ 2) * 8 -/ ring
def ph (X : Fin N → Tor) (y) := ∑ i, d.u (X i - y)
@[fun_prop] lemma ph_cont : Continuous fun z : _ × _ => d.ph z.1 z.2 := by unfold ph; /-> ⊢ Continuous fun z => ∑ i, d.u (z.1 i - z.2) -/ fun_prop
lemma ph_mom (y r) : ∫ X, d.de X * (d.ph X (y + r) - d.ph X y) ^ 2 ∂pm N = d.s2 r ∧
    ∫ X, d.de X * (d.ph X (y + r) - d.ph X y) ^ 4 ∂pm N ≤ 3 * d.s2 r ^ 2 + d.dq (d.du r) 4 := by
  have e (m) : d.dq (fun x => d.u (x - (y + r)) - d.u (x - y)) m = d.dq (d.du r) m := by
    unfold dq du; congr 2; ext s; rw [← integral_add_right_eq_self _ (y + r)]; congr 2; ext x; refine congrArg (· ^ m) ?_; simp only; /-> s x : Tor  ⊢ d.u (x + (y + r) - (y + r)) - d.u (x + (y + r) - y) - (d.u (x + (y + r) + s - (y + r)) - d.u (x + (y + r) + s - y)) = d.u x - d.u (x + r) - (d.u (x + s) - d.u (x + s + r)) -/ rw [show x + (y + r) + s - (y + r) = x + s by abel, show x + (y + r) + s - y = x + s + r by abel, show x + (y + r) - y = x + r by abel, add_sub_cancel_right]
  simpa only [e, ph, s2, Finset.sum_sub_distrib] using d.mom (f := fun x => d.u (x - (y + r)) - d.u (x - y)) (by fun_prop) (by isimp [integral_sub_right_eq_self, sub_self])
def M4 := 3 * d.s4 + 8 * II N d.k4f
lemma M4_le (y) : ∫ r, d.w r * ∫ X, d.de X * (d.ph X (y + r) - d.ph X y) ^ 4 ∂pm N ∂tm ≤ d.M4 := by
  have := d.w_cont.fun_mul (d.dq_cont 4)
  --> this : Continuous fun i => d.w i * d.dq (d.du i) 4
  grw [M4, ← Q4_eq, ← k4_le, ← s4_eq, ← integral_const_mul, ← i_add (by fun_prop) this]
  --> ⊢ … ≤ ∫ (x : Tor), 3 * (d.w x * d.s2 x ^ 2) + d.w x * d.dq (d.du x) 4 ∂tm
  exact i_mono (fun r => by linear_combination mul_le_mul_of_nonneg_left (d.ph_mom y r).2 (d.w_nn r)) (by fun_prop) (.add (by fun_prop) this)
end Dat
end J
end
noncomputable section
namespace J
open MeasureTheory Filter Topology Set ComplexConjugate
open scoped Real InnerProductSpace
/-! The spin-down orbitals, which depend on where the spin-up electrons are. -/
def ei (t : ℝ) : ℂ := Complex.exp (t * Complex.I)
@[simp] lemma ei_norm (t) : ‖ei t‖ = 1 := by simp [ei]
@[simp] lemma ei_zero : ei 0 = 1 := by simp [ei]
@[simp] lemma ei_re (t) : (ei t).re = t.cos := by simp [ei]
@[simp] lemma ei_im (t) : (ei t).im = t.sin := by simp [ei]
lemma ei_sub (s t) : ei (s - t) = ei s * conj (ei t) := by simp [ei, ← Complex.exp_conj, ← Complex.exp_add]; /-> ⊢ Complex.exp ((↑s - ↑t) * Complex.I) = Complex.exp (↑s * Complex.I + -(↑t * Complex.I)) -/ ring_nf
lemma ei_mc (t) : ei t * conj (ei t) = 1 := by simp [← ei_sub]
@[fun_prop] lemma ei_cont : Continuous ei := by unfold ei; fun_prop
def c4 (t : ℝ) := (3 + t) * (1 + t) / 12
lemma trig {t : ℝ} (h : 0 ≤ t) (x : ℝ) : ‖conj (ei x) - (1 - t ^ 2 : ℝ) + Complex.I * (1 + t) * x‖ ^ 2 ≤ c4 t * x ^ 4 + t ^ 4 := by
  let g (x : ℝ) := c4 t * x ^ 4 - (1 + t) ^ 2 * x ^ 2 + 2 * (1 - t ^ 2) * x.cos + 2 * (1 + t) * (x * x.sin)
  have m : MonotoneOn g (Ici 0) := monotoneOn_of_deriv_nonneg (convex_Ici 0) (by fun_prop) (by fun_prop) fun x hx => by
    --> hx : x ∈ interior (Ici 0)  ⊢ 0 ≤ deriv g x
    simp at hx
    --> hx : 0 < x
    rw [(((((hasDerivAt_pow 4 x).const_mul _).fun_sub ((hasDerivAt_pow 2 x).const_mul _)).fun_add (x.hasDerivAt_cos.const_mul _)).fun_add (((hasDerivAt_id' x).fun_mul x.hasDerivAt_sin).const_mul _)).deriv]
    --> ⊢ 0 ≤ c4 t * (↑4 * x ^ (4 - 1)) - (1 + t) ^ 2 * (↑2 * x ^ (2 - 1)) + 2 * (1 - t ^ 2) * -Real.sin x + 2 * (1 + t) * (1 * Real.sin x + x * Real.cos x)
    norm_num [c4]; /-> ⊢ 0 ≤ (3 + t) * (1 + t) / 12 * (4 * x ^ 3) - (1 + t) ^ 2 * (2 * x) + -(2 * (1 - t ^ 2) * Real.sin x) + 2 * (1 + t) * (Real.sin x + x * Real.cos x) -/ linear_combination 2 * t * (1 + t) * Real.sin_ge_sub_cube hx.le + 2 * (1 + t) * x * Real.one_sub_sq_div_two_le_cos (x := x)
  have k : g 0 ≤ g x := (m (by simp) (abs_nonneg x) (abs_nonneg x)).trans (by rcases abs_choice x with e | e <;> simp [e, g, Even.neg_pow (n := 4) (by decide)])
  rw [Complex.sq_norm]; simp [Complex.normSq_apply, g, sq] at k ⊢; /-> k : 2 * (1 - t * t) ≤ c4 t * x ^ 4 - (1 + t) * (1 + t) * (x * x) + 2 * (1 - t * t) * Real.cos x + 2 * (1 + t) * (x * Real.sin x)  ⊢ (Real.cos x - (1 - t * t)) * (Real.cos x - (1 - t * t)) + (-Real.sin x + (1 + t) * x) * (-Real.sin x + (1 + t) * x) ≤ c4 t * x ^ 4 + t ^ 4 -/ linarith [x.sin_sq_add_cos_sq]
def rk {N} (k : Z) (X : Fin N → Tor) := ∑ i, en k (X i)
@[fun_prop] lemma rk_cont {N} (k) : Continuous (rk (N := N) k) := by unfold rk; fun_prop
namespace Dat
variable {N : ℕ} (d : Dat N)
def G (f : Tor → ℂ) (y) := f y + ∑ z ∈ d.B, (ei (d.θ z) - 1) * fc f z * en z y
@[fun_prop] lemma G_cont {Y : Type} [TopologicalSpace Y] [FirstCountableTopology Y] [LocallyCompactSpace Y] {f : Y → Tor → ℂ} {g : Y → Tor}
    (h : Continuous fun z : Y × Tor => f z.1 z.2) (k : Continuous g) : Continuous fun y => d.G (f y) (g y) := by unfold G fc; /-> ⊢ Continuous[inst✝², _] fun y => f y (g y) + ∑ z ∈ d.B, ((ei (d.θ z) - 1) * ∫ (x : Tor), (starRingEnd ℂ) (en z x) * f y x ∂tm) * en z (g y) -/ fun_prop
lemma fc_G {f} (h : Continuous f) (k) : fc (d.G f) k = ei (d.θ k) * fc f k := by
  rw [fc]; simp only [G, mul_add, Finset.mul_sum, mul_left_comm (conj _)]; isimp [← fc.eq_1, fc_en]
  --> ⊢ (fc f k + ∑ x ∈ d.B, (ei (d.θ x) - 1) * fc f x * if x = k then 1 else 0) = ei (d.θ k) * fc f k
  by_cases e : k ∈ d.B
  --> e : k ∈ d.B
  · simp [e]; /-> ⊢ fc f k + (ei (d.θ k) - 1) * fc f k = ei (d.θ k) * fc f k -/ ring
  --> e : k ∉ d.B
  · simp [e, d.zθ]
lemma G_sh (f : Tor → ℂ) (s y) : d.G (fun x => f (x + s)) y = d.G f (y + s) := by simp only [G, fc_sh, en_add']; congr 2; ext; /-> x✝ : Z  ⊢ (ei (d.θ x✝) - 1) * (fc f x✝ * en x✝ s) * en x✝ y = (ei (d.θ x✝) - 1) * fc f x✝ * (en x✝ y * en x✝ s) -/ ring
lemma G_mul (f : Tor → ℂ) (c y) : d.G (fun x => c * f x) y = c * d.G f y := by
  simp only [G, fc, mul_left_comm _ c, integral_const_mul, mul_add, Finset.mul_sum, mul_assoc]
lemma G_inn {f g} (h : Continuous f) (k : Continuous g) : ∫ y, conj (d.G f y) * d.G g y ∂tm = ∫ y, conj (f y) * g y ∂tm :=
  (pars0 (cmem (by fun_prop)) (cmem (by fun_prop))).unique ((pars0 (cmem h) (cmem k)).congr_fun fun z => by
    --> ⊢ (starRingEnd ℂ) (fc (d.G f) z) * fc (d.G g) z = (starRingEnd ℂ) (fc f z) * fc g z
    rw [d.fc_G h, d.fc_G k, map_mul, mul_mul_mul_comm, Complex.conj_mul']; /-> ⊢ ↑‖ei (d.θ z)‖ ^ 2 * ((starRingEnd ℂ) (fc f z) * fc g z) = (starRingEnd ℂ) (fc f z) * fc g z -/ simp)
def o' (X a y) := d.pw a y * conj (ei (d.ph X y))
def o (X a y) := d.G (d.o' X a) y
@[fun_prop] lemma o'_cont (a) : Continuous fun z : _ × _ => d.o' z.1 a z.2 := by unfold o'; /-> ⊢ Continuous fun z => d.pw a z.2 * (starRingEnd ℂ) (ei (d.ph z.1 z.2)) -/ fun_prop
@[fun_prop] lemma o_cont (a) : Continuous fun z : _ × _ => d.o z.1 a z.2 := by unfold o; /-> ⊢ Continuous fun z => d.G (d.o' z.1 a) z.2 -/ fun_prop
lemma oc (X a) : Continuous (d.o X a) := by fun_prop
lemma oc' (X a) : Continuous (d.o' X a) := by fun_prop
lemma oo (X a b y) : conj (d.o' X a y) * d.o' X b y = conj (d.pw a y) * d.pw b y := by rw [o', o', map_mul, mul_mul_mul_comm]; /-> ⊢ … * ((starRingEnd ℂ) ((starRingEnd ℂ) (ei (d.ph X y))) * (starRingEnd ℂ) (ei (d.ph X y))) = (starRingEnd ℂ) (d.pw a y) * d.pw b y -/ simp [ei_mc]
lemma o_on (X) : mat tm (d.o X) (fun _ => 1) = 1 := by rw [← d.on]; /-> ⊢ (mat tm (d.o X) fun x => 1) = mat tm d.pw fun x => 1 -/ simp only [mat, mul_one, o, d.G_inn (d.oc' ..) (d.oc' ..), oo]
def rd (k X) := ∑ a, ∫ y, conj (d.o X a y) * d.o X a y * en k y ∂tm
@[fun_prop] lemma rd_cont (k) : Continuous (d.rd k) := by unfold rd; /-> ⊢ Continuous fun X => ∑ a, ∫ (y : Tor), (starRingEnd ℂ) (d.o X a y) * d.o X a y * en k y ∂tm -/ fun_prop
def m (k z : Z) := ei (d.θ z - d.θ (z + k)) - 1
def R (t : ℝ) (X y' y) := d.Pk (y - y') * (conj (ei (d.ph X y - d.ph X y')) - (1 - t ^ 2 : ℝ) + Complex.I * (1 + t) * (d.ph X y - d.ph X y' : ℝ))
def Rc (t k z X) := fc (fun y' => fc (d.R t X y') z) (-(z + k))
@[fun_prop] lemma Rc_cont (t k z) : Continuous (d.Rc t k z) := by unfold Rc fc R; /-> ⊢ Continuous fun X => ∫ (x : Tor), (starRingEnd ℂ) (en (-(z + k)) x) * (fun y' => ∫ (x : Tor), (starRingEnd ℂ) (en z x) * (d.Pk (x - y') * ((starRingEnd ℂ) (ei (d.ph X x - d.ph X y')) - ↑(1 - t ^ 2) + Complex.I * (1 + ↑t) * ↑(d.ph X x - d.ph X y'))) ∂tm) x ∂tm -/ fun_prop
lemma R_le {t} (h : 0 ≤ t) (s C : Finset Z) : ∫ X, d.de X * ∑ k ∈ s, ∑ z ∈ C, ‖d.Rc t k z X‖ ^ 2 ∂pm N ≤ N * (c4 t * d.M4 + t ^ 4) := by
  have c : Continuous fun z : _ × _ × _ => d.R t z.1 z.2.1 z.2.2 := by unfold R; /-> ⊢ Continuous fun z => d.Pk (z.2.2 - z.2.1) * ((starRingEnd ℂ) (ei (d.ph z.1 z.2.2 - d.ph z.1 z.2.1)) - ↑(1 - t ^ 2) + Complex.I * (1 + ↑t) * ↑(d.ph z.1 z.2.2 - d.ph z.1 z.2.1)) -/ fun_prop
  --> c : Continuous fun z => d.R t z.1 z.2.1 z.2.2
  trans ∫ X, d.de X * ∫ y, ∫ r, ‖d.R t X y (y + r)‖ ^ 2 ∂tm ∂tm ∂pm N
  --> ⊢ … ≤ ∫ (X : Fin N → Tor), d.de X * ∫ (y : Tor), ∫ (r : Tor), ‖d.R t X y (y + r)‖ ^ 2 ∂tm ∂tm ∂pm N
  · refine i_mono fun X => mul_le_mul_of_nonneg_left ?_ (d.de_nn X)
    --> X : Fin N → Tor
    --> ⊢ ∑ k ∈ s, ∑ z ∈ C, ‖d.Rc t k z X‖ ^ 2 ≤ ∫ (y : Tor), ∫ (r : Tor), ‖d.R t X y (y + r)‖ ^ 2 ∂tm ∂tm
    have c2 (z) : Continuous fun y => fc (d.R t X y) z := by unfold fc; /-> ⊢ Continuous fun y => ∫ (x : Tor), (starRingEnd ℂ) (en z x) * d.R t X y x ∂tm -/ fun_prop
    rw [Finset.sum_comm]
    --> ⊢ ∑ y ∈ C, ∑ x ∈ s, ‖d.Rc t x y X‖ ^ 2 ≤ ∫ (y : Tor), ∫ (r : Tor), ‖d.R t X y (y + r)‖ ^ 2 ∂tm ∂tm
    refine (Finset.sum_le_sum fun z _ => sum_le_hasSum (f := fun k => ‖d.Rc t k z X‖ ^ 2) s (fun _ _ => sq_nonneg _) ((((Equiv.addLeft z).trans (.neg Z)).hasSum_iff (f := fun k => ‖fc (fun y => fc (d.R t X y) z) k‖ ^ 2)).2 (pars2 (c2 z)))).trans ?_
    --> ⊢ ∑ i ∈ C, ∫ (x : Tor), ‖fc (d.R t X x) i‖ ^ 2 ∂tm ≤ ∫ (y : Tor), ∫ (r : Tor), ‖d.R t X y (y + r)‖ ^ 2 ∂tm ∂tm
    rw [← i_sum fun z => by unfold fc; /-> z : Z  ⊢ Continuous fun x => ‖∫ (x_1 : Tor), (starRingEnd ℂ) (en z x_1) * d.R t X x x_1 ∂tm‖ ^ 2 -/ fun_prop]
    --> ⊢ ∫ (x : Tor), ∑ i ∈ C, ‖fc (d.R t X x) i‖ ^ 2 ∂tm ≤ ∫ (y : Tor), ∫ (r : Tor), ‖d.R t X y (y + r)‖ ^ 2 ∂tm ∂tm
    refine i_mono (fun y => ?_) (by unfold fc; /-> ⊢ Continuous fun x => ∑ i ∈ C, ‖∫ (x_1 : Tor), (starRingEnd ℂ) (en i x_1) * d.R t X x x_1 ∂tm‖ ^ 2 -/ fun_prop)
    --> y : Tor  ⊢ ∑ i ∈ C, ‖fc (d.R t X y) i‖ ^ 2 ≤ ∫ (r : Tor), ‖d.R t X y (y + r)‖ ^ 2 ∂tm
    rw [integral_add_left_eq_self fun r => ‖d.R t X y r‖ ^ 2]; /-> ⊢ ∑ i ∈ C, ‖fc (d.R t X y) i‖ ^ 2 ≤ ∫ (x : Tor), ‖d.R t X y x‖ ^ 2 ∂tm -/ exact sum_le_hasSum C (fun _ _ => sq_nonneg _) (pars2 (by fun_prop))
  --> ⊢ ∫ (X : Fin N → Tor), d.de X * ∫ (y : Tor), ∫ (r : Tor), ‖d.R t X y (y + r)‖ ^ 2 ∂tm ∂tm ∂pm N ≤ ↑N * (c4 t * d.M4 + t ^ 4)
  simp only [← integral_const_mul]; rw [i_swap (by fun_prop)]
  --> ⊢ ∫ (y : Tor), ∫ (x : Fin N → Tor), ∫ (a : Tor), d.de x * ‖d.R t x y (y + a)‖ ^ 2 ∂tm ∂pm N ∂tm ≤ ↑N * (c4 t * d.M4 + t ^ 4)
  refine (i_mono (g := fun _ => N * (c4 t * d.M4 + t ^ 4)) fun y => ?_).trans (by simp)
  --> y : Tor
  --> ⊢ ∫ (x : Fin N → Tor), ∫ (a : Tor), d.de x * ‖d.R t x y (y + a)‖ ^ 2 ∂tm ∂pm N ≤ ↑N * (c4 t * d.M4 + t ^ 4)
  rw [i_swap (by fun_prop)]
  --> ⊢ ∫ (y_1 : Tor), ∫ (x : Fin N → Tor), d.de x * ‖d.R t x y (y + y_1)‖ ^ 2 ∂pm N ∂tm ≤ ↑N * (c4 t * d.M4 + t ^ 4)
  trans ∫ r, ∫ X, N * (c4 t * (d.w r * (d.de X * (d.ph X (y + r) - d.ph X y) ^ 4)) + t ^ 4 * (d.w r * d.de X)) ∂pm N ∂tm
  --> ⊢ … ≤ ∫ (r : Tor), ∫ (X : Fin N → Tor), ↑N * (c4 t * (d.w r * (d.de X * (d.ph X (y + r) - d.ph X y) ^ 4)) + t ^ 4 * (d.w r * d.de X)) ∂pm N ∂tm
  · refine i_mono fun r => i_mono fun X => ?_
    --> r : Tor;  X : Fin N → Tor  ⊢ d.de X * ‖d.R t X y (y + r)‖ ^ 2 ≤ …
    have := d.de_nn X; have := d.pos
    --> this✝ : 0 ≤ d.de X;  this : 0 < N
    grw [R, norm_mul, mul_pow, trig h, add_sub_cancel_left, w]; apply le_of_eq; /-> ⊢ d.de X * (‖d.Pk r‖ ^ 2 * (c4 t * (d.ph X (y + r) - d.ph X y) ^ 4 + t ^ 4)) = ↑N * (c4 t * (‖d.Pk r‖ ^ 2 / ↑N * …) + t ^ 4 * (‖d.Pk r‖ ^ 2 / ↑N * d.de X)) -/ field_simp
  --> ⊢ ∫ (r : Tor), ∫ (X : Fin N → Tor), ↑N * (c4 t * (d.w r * (d.de X * (d.ph X (y + r) - d.ph X y) ^ 4)) + t ^ 4 * (d.w r * d.de X)) ∂pm N ∂tm ≤ ↑N * (c4 t * d.M4 + t ^ 4)
  have : 0 ≤ c4 t := by unfold c4; /-> ⊢ 0 ≤ (3 + t) * (1 + t) / 12 -/ positivity
  isimp [w_one]; grw [d.M4_le y]; /-> ⊢ ↑N * (c4 t * d.M4 + t ^ 4 * (1 * ∫ (a : Fin N → Tor), d.de a ∂pm N)) ≤ ↑N * (c4 t * d.M4 + t ^ 4) -/ simp [de, Ex0 d.pw_cont d.on]
def Jf (k) := II N fun z => (d.θ z - d.θ (k - z)).sin * (d.P z - d.P (k - z))
def Df (k) := II N fun z => 2 - 2 * (d.θ z - d.θ (k - z)).cos
open scoped Pointwise in
lemma flip (F : ℝ → ℝ → ℝ) (h : F 0 0 = 0) (k) : HasSum (fun z => F (d.θ z - d.θ (z + k)) (d.P z - d.P (z + k))) (N * II N fun z => F (d.θ z - d.θ (k - z)) (d.P z - d.P (k - z))) := by
  rw [II, mul_div_cancel₀ _ (by simp [d.pos.ne']), ← (Equiv.neg Z).hasSum_iff]
  --> ⊢ HasSum (… ∘ ⇑(Equiv.neg Z)) (∑' (z : Z), …)
  simp only [Function.comp_def, Equiv.neg_apply, d.eθ, d.eP, neg_add_eq_sub]
  --> ⊢ HasSum (fun x => F (d.θ x - d.θ (k - x)) (d.P x - d.P (k - x))) …
  refine (summable_of_ne_finset_zero (s := d.B ∪ d.B.image (k - ·)) fun z e => ?_).hasSum
  --> z : Z;  e : z ∉ d.B ∪ Finset.image (fun x => k - x) d.B
  --> ⊢ F (d.θ z - d.θ (k - z)) (d.P z - d.P (k - z)) = 0
  simp at e
  --> e : z ∉ d.B ∧ ∀ x ∈ d.B, ¬k - x = z
  have : k - z ∉ d.B := fun g => e.2 _ g (by simp)
  simp [d.zθ, d.zP, this, e.1, h]
lemma D_sum (k) : HasSum (fun z => ‖d.m k z‖ ^ 2) (N * d.Df k) := (d.flip (fun a _ => 2 - 2 * a.cos) (by simp) k).congr_fun fun z => by
  --> ⊢ ‖d.m k z‖ ^ 2 = 2 - 2 * Real.cos (d.θ z - d.θ (z + k))
  simp [Complex.sq_norm, Complex.normSq_apply, m]; /-> ⊢ (Real.cos (d.θ z - d.θ (z + k)) - 1) * (Real.cos (d.θ z - d.θ (z + k)) - 1) + Real.sin (d.θ z - d.θ (z + k)) * Real.sin (d.θ z - d.θ (z + k)) = … -/ linarith [(d.θ z - d.θ (z + k)).sin_sq_add_cos_sq]
lemma J_sum (k) : HasSum (fun z => d.m k z * (d.P z - d.P (z + k))) (Complex.I * N * d.Jf k) := by
  rw [Complex.hasSum_iff]; constructor
  --> ⊢ HasSum (fun x => (d.m k x * (↑(d.P x) - ↑(d.P (x + k)))).re) (Complex.I * ↑N * ↑(d.Jf k)).re
  · have h := d.flip (fun a b => (a.cos - 1) * b) (by simp) k
    --> h : HasSum (fun z => (Real.cos (d.θ z - d.θ (z + k)) - 1) * (d.P z - d.P (z + k))) (↑N * II N fun z => (Real.cos (d.θ z - d.θ (k - z)) - 1) * (d.P z - d.P (k - z)))
    have := h.unique (((Equiv.subLeft (-k)).hasSum_iff.2 h).neg.congr_fun fun z => by
      --> z : Z
      --> ⊢ (Real.cos (d.θ z - d.θ (z + k)) - 1) * (d.P z - d.P (z + k)) = -((fun z => (Real.cos (d.θ z - d.θ (z + k)) - 1) * (d.P z - d.P (z + k))) ∘ ⇑(Equiv.subLeft (-k))) z
      simp only [Function.comp, Equiv.subLeft_apply]; rw [show -k - z + k = -z by abel, show -k - z = -(z + k) by abel]; simp only [d.eP, d.eθ, Real.cos_sub]; /-> ⊢ (Real.cos (d.θ z) * Real.cos (d.θ (z + k)) + Real.sin (d.θ z) * Real.sin (d.θ (z + k)) - 1) * (d.P z - d.P (z + k)) = -((Real.cos (d.θ (z + k)) * Real.cos (d.θ z) + Real.sin (d.θ (z + k)) * Real.sin (d.θ z) - 1) * (d.P (z + k) - d.P z)) -/ ring)
    --> this : (↑N * II N fun z => (Real.cos (d.θ z - d.θ (k - z)) - 1) * (d.P z - d.P (k - z))) = -(↑N * II N fun z => (Real.cos (d.θ z - d.θ (k - z)) - 1) * (d.P z - d.P (k - z)))
    rw [self_eq_neg.1 this] at h; /-> h : HasSum (fun z => (Real.cos (d.θ z - d.θ (z + k)) - 1) * (d.P z - d.P (z + k))) 0 -/ simpa [m] using h
  --> ⊢ HasSum (fun x => (d.m k x * (↑(d.P x) - ↑(d.P (x + k)))).im) (Complex.I * ↑N * ↑(d.Jf k)).im
  · simpa [m, Jf] using d.flip (fun a b => a.sin * b) (by simp) k
lemma rd_sum (t : ℝ) {k} (h : k ≠ 0) (X) : HasSum (fun z => d.m k z * d.Rc t k z X) (d.rd k X + ((1 + t) * d.U k * d.Jf k : ℝ) * rk k X) := by
  have h1 := hasSum_sum (s := .univ) fun a _ => (pars (d.oc X a) (d.oc X a) k).sub (pars (d.oc' X a) (d.oc' X a) k)
  --> h1 : HasSum (fun b => ∑ i, (fc (d.o X i) b * (starRingEnd ℂ) (fc (d.o X i) (b + k)) - fc (d.o' X i) b * (starRingEnd ℂ) (fc (d.o' X i) (b + k)))) (∑ i, (∫ (x : Tor), (starRingEnd ℂ) (d.o X i x) * d.o X i x * en k x ∂tm - ∫ (x : Tor), (starRingEnd ℂ) (d.o' X i x) * d.o' X i x * en k x ∂tm))
  simp only [oo, pw, en_cm, one_mul, en_int, if_neg h, sub_zero] at h1
  --> h1 : HasSum … (∑ x, ∫ (x_1 : Tor), (starRingEnd ℂ) (d.o X x x_1) * d.o X x x_1 * en k x_1 ∂tm)
  have h2 := h1.add ((d.J_sum k).mul_left (-Complex.I * (1 + t) * d.U k / N * rk k X))
  --> h2 : HasSum (fun b => ∑ i, (fc (d.o X i) b * (starRingEnd ℂ) (fc (d.o X i) (b + k)) - fc (d.o' X i) b * (starRingEnd ℂ) (fc (d.o' X i) (b + k))) + -Complex.I * (1 + ↑t) * ↑(d.U k) / ↑N * rk k X * (d.m k b * (↑(d.P b) - ↑(d.P (b + k))))) (∑ x, ∫ (x_1 : Tor), (starRingEnd ℂ) (d.o X x x_1) * d.o X x x_1 * en k x_1 ∂tm + -Complex.I * (1 + ↑t) * ↑(d.U k) / ↑N * rk k X * (Complex.I * ↑N * ↑(d.Jf k)))
  have n : (N:ℂ) ≠ 0 := by simp [d.pos.ne']
  rw [show -Complex.I * (1 + t) * d.U k / N * rk k X * (Complex.I * N * d.Jf k) = ((1 + t) * d.U k * d.Jf k : ℝ) * rk k X by field_simp; simp; ring] at h2
  --> h2 : HasSum … (… + ↑((1 + t) * d.U k * d.Jf k) * rk k X)
  refine h2.congr_fun fun z => ?_
  --> z : Z
  --> ⊢ d.m k z * d.Rc t k z X = ∑ i, (fc (d.o X i) z * (starRingEnd ℂ) (fc (d.o X i) (z + k)) - fc (d.o' X i) z * (starRingEnd ℂ) (fc (d.o' X i) (z + k))) + -Complex.I * (1 + ↑t) * ↑(d.U k) / ↑N * rk k X * (d.m k z * (↑(d.P z) - ↑(d.P (z + k))))
  let f (a y) := d.ph X y * en (d.p a) y
  have cf (a) : Continuous (f a) := by unfold f; /-> ⊢ Continuous fun y => ↑(d.ph X y) * en (d.p a) y -/ fun_prop
  have ff (a z) : fc (f a) z = d.U (d.p a - z) / N * rk (d.p a - z) X := by
    trans ∫ y, ∑ k ∈ d.B, d.U k / N * rk k X * en (d.p a - z - k) y ∂tm
    --> ⊢ fc (f a) z = ∫ (y : Tor), ∑ k ∈ d.B, ↑(d.U k) / ↑N * rk k X * en (d.p a - z - k) y ∂tm
    · unfold fc; congr 1; ext y; simp only [f, ph, Complex.ofReal_sum, u_eq, rk, Finset.mul_sum, Finset.sum_mul, en_sub, en_sub']; rw [Finset.sum_comm]; congr! 2; /-> y : Tor;  a✝¹ : x✝¹ ∈ d.B;  a✝ : x✝ ∈ Finset.univ  ⊢ (starRingEnd ℂ) (en z y) * (↑(d.U x✝¹) / ↑N * (en x✝¹ (X x✝) * (starRingEnd ℂ) (en x✝¹ y)) * en (d.p a) y) = ↑(d.U x✝¹) / ↑N * en x✝¹ (X x✝) * (en (d.p a) y * (starRingEnd ℂ) (en z y) * (starRingEnd ℂ) (en x✝¹ y)) -/ ring
    --> ⊢ ∫ (y : Tor), ∑ k ∈ d.B, ↑(d.U k) / ↑N * rk k X * en (d.p a - z - k) y ∂tm = …
    isimp [en_int, sub_eq_zero]; /-> ⊢ (∑ x ∈ d.B, ↑(d.U x) / ↑N * rk x X * if d.p a - z = x then 1 else 0) = … -/ simp +contextual [d.zU]
  let T (f g : Tor → ℂ) (y y') := conj (en z y) * f y * conj (conj (en (z + k) y') * g y')
  have e (y y') : conj (en (-(z + k)) y') * (conj (en z y) * d.R t X y' y) = ∑ a, (T (d.o' X a) (d.o' X a) y y' - (1 - t ^ 2) * T (en (d.p a)) (en (d.p a)) y y' + Complex.I * (1 + t) * (T (f a) (en (d.p a)) y y' - T (en (d.p a)) (f a) y y')) := by
    simp only [R, Pk, Finset.mul_sum, Finset.sum_mul, en_neg]; congr 1; ext a; simp [T, f, o', pw, en_sub', ei_sub]; /-> a : Fin N  ⊢ (long) -/ ring
  have fo (a z) : fc (d.o X a) z = _ := d.fc_G (d.oc' X a) z
  --> fo : ∀ (a : Fin N) (z : Z), fc (d.o X a) z = ei (d.θ z) * fc (d.o' X a) z
  clear_value f
  conv_lhs => simp only [Rc, fc, ← integral_const_mul (conj _), e, T]
  isimp [integral_conj]; simp only [← fc.eq_1, fc_en, ff, fo, d.hP, Complex.ofReal_sum, ← Finset.sum_sub_distrib, Finset.mul_sum, ← Finset.sum_add_distrib, m, ei_sub]
  congr 1; ext a
  --> a : Fin N  ⊢ (long)
  have r : conj (rk (-k) X) = rk k X := by simp [rk, en_neg]
  split_ifs with p q q
  --> p : d.p a = z;  q : d.p a = z + k  ⊢ (long)
  · simp [p, h] at q
  --> p : d.p a = z;  q : ¬d.p a = z + k  ⊢ (long)
  · simp [p, r, d.eU]; ring
  --> p : ¬d.p a = z;  q : d.p a = z + k  ⊢ (long)
  · simp [q]; ring
  --> p : ¬d.p a = z;  q : ¬d.p a = z + k  ⊢ (long)
  · simp; /-> ⊢ (ei (d.θ z) * (starRingEnd ℂ) (ei (d.θ (z + k))) - 1) * (fc (d.o' X a) z * (starRingEnd ℂ) (fc (d.o' X a) (z + k))) = ei (d.θ z) * fc (d.o' X a) z * ((starRingEnd ℂ) (ei (d.θ (z + k))) * (starRingEnd ℂ) (fc (d.o' X a) (z + k))) - fc (d.o' X a) z * (starRingEnd ℂ) (fc (d.o' X a) (z + k)) -/ ring
lemma D_nn (k) : 0 ≤ d.Df k := nonneg_of_mul_nonneg_right ((d.D_sum k).nonneg fun _ => sq_nonneg _) (by simp [d.pos])
def HH (k) := ∫ X, d.de X * ‖rk k X + d.rd k X‖ ^ 2 ∂pm N
def af (t : ℝ) (k) := 1 - (1 + t) * d.U k * d.Jf k
open scoped Pointwise in
theorem hartree {t μ : ℝ} (h : 0 ≤ t) (hμ : 0 < μ) (s : Finset Z) (W : Z → ℝ) (hs : ∀ k ∈ s, k ≠ 0 ∧ 0 ≤ W k ∧ W k * d.Df k / μ < 1) :
    ∑ k ∈ s, W k / N * d.HH k ≤ (∑ k ∈ s, W k * d.S k * d.af t k ^ 2 / (1 - W k * d.Df k / μ)) + μ * (N * (c4 t * d.M4 + t ^ 4)) := by
  let C := d.B ∪ (d.B - s)
  grw [← d.R_le h s C]; simp only [Finset.mul_sum s]; rw [i_sum fun _ => by fun_prop, Finset.mul_sum, ← Finset.sum_add_distrib]
  --> ⊢ ∑ k ∈ s, W k / ↑N * d.HH k ≤ ∑ x ∈ s, (W x * d.S x * d.af t x ^ 2 / (1 - W x * d.Df x / μ) + μ * ∫ (x_1 : Fin N → Tor), d.de x_1 * ∑ z ∈ C, ‖d.Rc t x z x_1‖ ^ 2 ∂pm N)
  gcongr 1 with k hk
  --> k : Z;  hk : k ∈ s
  --> ⊢ W k / ↑N * d.HH k ≤ W k * d.S k * d.af t k ^ 2 / (1 - W k * d.Df k / μ) + μ * ∫ (x : Fin N → Tor), d.de x * ∑ z ∈ C, ‖d.Rc t k z x‖ ^ 2 ∂pm N
  obtain ⟨k0, w0, y1⟩ := hs k hk
  --> k0 : k ≠ 0;  w0 : 0 ≤ W k;  y1 : W k * d.Df k / μ < 1
  have n := d.pos
  --> n : 0 < N
  trans ∫ X, W k / N * d.af t k ^ 2 / (1 - W k * d.Df k / μ) * (d.de X * ‖rk k X‖ ^ 2) + μ * (d.de X * ∑ z ∈ C, ‖d.Rc t k z X‖ ^ 2) ∂pm N
  swap; /-> ⊢ ∫ (X : Fin N → Tor), W k / ↑N * d.af t k ^ 2 / (1 - W k * d.Df k / μ) * (d.de X * ‖rk k X‖ ^ 2) + μ * (d.de X * ∑ z ∈ C, ‖d.Rc t k z X‖ ^ 2) ∂pm N ≤ … -/ · isimp [rk, d.E_rho k0]; apply le_of_eq; congr 1; /-> ⊢ … * (↑N * d.S k) = … -/ field_simp
  --> ⊢ W k / ↑N * d.HH k ≤ ∫ (X : Fin N → Tor), W k / ↑N * d.af t k ^ 2 / (1 - W k * d.Df k / μ) * (d.de X * ‖rk k X‖ ^ 2) + μ * (d.de X * ∑ z ∈ C, ‖d.Rc t k z X‖ ^ 2) ∂pm N
  rw [HH, ← integral_const_mul]; refine i_mono fun X => ?_
  --> X : Fin N → Tor  ⊢ W k / ↑N * (d.de X * ‖rk k X + d.rd k X‖ ^ 2) ≤ …
  have z0 (z) (e : z ∉ C) : d.m k z = 0 := by
    rw [Finset.notMem_union] at e
    --> e : z ∉ d.B ∧ z ∉ d.B - s
    simp [m, d.zθ _ e.1, d.zθ (z + k) fun g => e.2 (by simpa using Finset.sub_mem_sub g hk)]
  have e1 := (d.rd_sum t k0 X).unique (hasSum_sum_of_ne_finset_zero (s := C) fun z e => by simp [z0 z e])
  --> e1 : d.rd k X + ↑((1 + t) * d.U k * d.Jf k) * rk k X = ∑ b ∈ C, d.m k b * d.Rc t k b X
  have e2 := (d.D_sum k).unique (hasSum_sum_of_ne_finset_zero (s := C) fun z e => by simp [z0 z e])
  --> e2 : ↑N * d.Df k = ∑ b ∈ C, ‖d.m k b‖ ^ 2
  have cs : ‖∑ z ∈ C, d.m k z * d.Rc t k z X‖ ^ 2 ≤ N * d.Df k * ∑ z ∈ C, ‖d.Rc t k z X‖ ^ 2 := by
    grw [norm_sum_le, e2]; simp only [norm_mul]; /-> ⊢ (∑ x ∈ C, ‖d.m k x‖ * ‖d.Rc t k x X‖) ^ 2 ≤ (∑ b ∈ C, ‖d.m k b‖ ^ 2) * ∑ z ∈ C, ‖d.Rc t k z X‖ ^ 2 -/ exact Finset.sum_mul_sq_le_sq_mul_sq ..
  have := d.de_nn X
  --> this : 0 ≤ d.de X
  grw [show rk k X + d.rd k X = d.af t k * rk k X + ∑ z ∈ C, d.m k z * d.Rc t k z X by rw [← e1, af]; push_cast; ring, norm_add_le]
  --> ⊢ W k / ↑N * (d.de X * (‖↑(d.af t k) * rk k X‖ + ‖∑ z ∈ C, d.m k z * d.Rc t k z X‖) ^ 2) ≤ …
  have aux (w a b y r : ℝ) (w0 : 0 ≤ w) (y0 : 0 ≤ y) (y1 : 0 < 1 - y) (r0 : 0 ≤ r) (e : w * b ^ 2 ≤ y * r) : w * (a + b) ^ 2 ≤ w * a ^ 2 / (1 - y) + r := by
    have : 2 * (w * a * b) ≤ w * a ^ 2 * y / (1 - y) + (1 - y) * r := two_mul_le_add_of_sq_le_mul (by positivity) (by positivity) (by field_simp; /-> ⊢ w ^ 2 * a ^ 2 * b ^ 2 ≤ w * a ^ 2 * y * r -/ linear_combination w * a ^ 2 * e)
    linarith [show w * a ^ 2 / (1 - y) = w * a ^ 2 * y / (1 - y) + w * a ^ 2 by field_simp; /-> ⊢ w * a ^ 2 = w * a ^ 2 * (y + (1 - y)) -/ ring]
  have := d.D_nn k
  --> this : 0 ≤ d.Df k
  grw [mul_left_comm, aux _ _ _ (W k * d.Df k / μ) (μ * ∑ z ∈ C, ‖d.Rc t k z X‖ ^ 2) (by positivity) (by positivity) (sub_pos.2 y1) (by positivity) (by grw [cs]; apply le_of_eq; /-> ⊢ W k / ↑N * (↑N * d.Df k * ∑ z ∈ C, ‖d.Rc t k z X‖ ^ 2) = W k * d.Df k / μ * (μ * ∑ z ∈ C, ‖d.Rc t k z X‖ ^ 2) -/ field_simp)]
  --> ⊢ d.de X * (W k / ↑N * ‖↑(d.af t k) * rk k X‖ ^ 2 / (1 - W k * d.Df k / μ) + μ * ∑ z ∈ C, ‖d.Rc t k z X‖ ^ 2) ≤ …
  simp [mul_pow]; apply le_of_eq; /-> ⊢ d.de X * (W k / ↑N * (d.af t k ^ 2 * ‖rk k X‖ ^ 2) / (1 - W k * d.Df k / μ) + μ * ∑ z ∈ C, ‖d.Rc t k z X‖ ^ 2) = … -/ ring
def gX (r) := ∫ X, d.de X * ∫ y, ‖∑ a, conj (d.o X a y) * d.o X a (y + r)‖ ^ 2 ∂tm ∂pm N
@[fun_prop] lemma gX_cont : Continuous d.gX := by unfold gX; /-> ⊢ Continuous fun r => ∫ (X : Fin N → Tor), d.de X * ∫ (y : Tor), ‖∑ a, (starRingEnd ℂ) (d.o X a y) * d.o X a (y + r)‖ ^ 2 ∂tm ∂pm N -/ fun_prop
lemma gX_ge (r) : N * (d.w r * (1 - d.s2 r)) ≤ d.gX r := by
  trans ∫ y, ∫ X, N * d.w r * (d.de X - d.de X * (d.ph X (y + r) - d.ph X y) ^ 2) ∂pm N ∂tm
  --> ⊢ ↑N * (d.w r * (1 - d.s2 r)) ≤ ∫ (y : Tor), ∫ (X : Fin N → Tor), ↑N * d.w r * (d.de X - d.de X * (d.ph X (y + r) - d.ph X y) ^ 2) ∂pm N ∂tm
  · isimp [(d.ph_mom _ r).1]; /-> ⊢ ↑N * (d.w r * (1 - d.s2 r)) ≤ ↑N * d.w r * (∫ (x : Tor), ∫ (x : Fin N → Tor), d.de x ∂pm N ∂tm - ∫ (x : Tor), d.s2 r ∂tm) -/ simp [de, Ex0 d.pw_cont d.on, mul_assoc]
  --> ⊢ ∫ (y : Tor), ∫ (X : Fin N → Tor), ↑N * d.w r * (d.de X - d.de X * (d.ph X (y + r) - d.ph X y) ^ 2) ∂pm N ∂tm ≤ d.gX r
  rw [i_swap (by fun_prop)]; refine i_mono fun X => ?_
  --> X : Fin N → Tor
  --> ⊢ ∫ (x : Tor), ↑N * d.w r * (d.de X - d.de X * (d.ph X (x + r) - d.ph X x) ^ 2) ∂tm ≤ d.de X * ∫ (y : Tor), ‖∑ a, (starRingEnd ℂ) (d.o X a y) * d.o X a (y + r)‖ ^ 2 ∂tm
  simp only [← mul_one_sub, mul_left_comm _ (d.de X)]; rw [integral_const_mul, w, mul_div_cancel₀ _ (by simp [d.pos.ne'])]
  --> ⊢ d.de X * ∫ (a : Tor), ‖d.Pk r‖ ^ 2 * (1 - (d.ph X (a + r) - d.ph X a) ^ 2) ∂tm ≤ …
  refine mul_le_mul_of_nonneg_left ?_ (d.de_nn X)
  --> ⊢ ∫ (a : Tor), ‖d.Pk r‖ ^ 2 * (1 - (d.ph X (a + r) - d.ph X a) ^ 2) ∂tm ≤ ∫ (y : Tor), ‖∑ a, (starRingEnd ℂ) (d.o X a y) * d.o X a (y + r)‖ ^ 2 ∂tm
  have e (a) : ∫ y, conj (d.o X a y) * d.o X a (y + r) ∂tm = ∫ y, en (d.p a) r * conj (ei (d.ph X (y + r) - d.ph X y)) ∂tm := by
    simp only [o, ← G_sh]; rw [d.G_inn (by fun_prop) (by fun_prop)]; congr 1; ext y
    --> y : Tor  ⊢ (starRingEnd ℂ) (d.o' X a y) * d.o' X a (y + r) = …
    simp [o', pw, en_add', ei_sub]; have := en_cm (d.p a) y; /-> this : (starRingEnd ℂ) (en (d.p a) y) * en (d.p a) y = 1  ⊢ (starRingEnd ℂ) (en (d.p a) y) * ei (d.ph X y) * (en (d.p a) y * en (d.p a) r * (starRingEnd ℂ) (ei (d.ph X (y + r)))) = en (d.p a) r * ((starRingEnd ℂ) (ei (d.ph X (y + r))) * ei (d.ph X y)) -/ grind
  trans ∫ y, 2 * (conj (d.Pk r) * ∑ a, conj (d.o X a y) * d.o X a (y + r)).re - ‖d.Pk r‖ ^ 2 ∂tm
  --> ⊢ … ≤ ∫ (y : Tor), 2 * ((starRingEnd ℂ) (d.Pk r) * …).re - ‖d.Pk r‖ ^ 2 ∂tm
  · trans ∫ y, 2 * (conj (d.Pk r) * d.Pk r * conj (ei (d.ph X (y + r) - d.ph X y))).re - ‖d.Pk r‖ ^ 2 ∂tm
    --> ⊢ … ≤ ∫ (y : Tor), 2 * ((starRingEnd ℂ) (d.Pk r) * d.Pk r * (starRingEnd ℂ) (ei (d.ph X (y + r) - d.ph X y))).re - ‖d.Pk r‖ ^ 2 ∂tm
    · refine i_mono fun y => ?_
      --> y : Tor  ⊢ ‖d.Pk r‖ ^ 2 * (1 - (d.ph X (y + r) - d.ph X y) ^ 2) ≤ …
      grw [Complex.conj_mul', ← Complex.ofReal_pow, Complex.re_ofReal_mul, Complex.conj_re, ei_re, ← Real.one_sub_sq_div_two_le_cos]; /-> ⊢ … ≤ 2 * (‖d.Pk r‖ ^ 2 * (1 - (d.ph X (y + r) - d.ph X y) ^ 2 / 2)) - ‖d.Pk r‖ ^ 2 -/ linarith
    --> ⊢ ∫ (y : Tor), 2 * ((starRingEnd ℂ) (d.Pk r) * d.Pk r * (starRingEnd ℂ) (ei (d.ph X (y + r) - d.ph X y))).re - ‖d.Pk r‖ ^ 2 ∂tm ≤ …
    rw [integral_sub ci ci, integral_sub ci ci, integral_const_mul, integral_const_mul, ← int_re ci, ← int_re ci]
    --> ⊢ 2 * (∫ (x : Tor), (starRingEnd ℂ) (d.Pk r) * d.Pk r * (starRingEnd ℂ) (ei (d.ph X (x + r) - d.ph X x)) ∂tm).re - ∫ (a : Tor), ‖d.Pk r‖ ^ 2 ∂tm ≤ 2 * (∫ (x : Tor), (starRingEnd ℂ) (d.Pk r) * ∑ a, (starRingEnd ℂ) (d.o X a x) * d.o X a (x + r) ∂tm).re - ∫ (a : Tor), ‖d.Pk r‖ ^ 2 ∂tm
    isimp [e]; rw [← Finset.sum_mul, mul_assoc]; /-> ⊢ 2 * ((starRingEnd ℂ) (d.Pk r) * (d.Pk r * ∫ (a : Tor), (starRingEnd ℂ) (ei (d.ph X (a + r) - d.ph X a)) ∂tm)).re - ∫ (a : Tor), ‖d.Pk r‖ ^ 2 ∂tm ≤ 2 * ((starRingEnd ℂ) (d.Pk r) * ((∑ i, en (d.p i) r) * ∫ (a : Tor), (starRingEnd ℂ) (ei (d.ph X (a + r) - d.ph X a)) ∂tm)).re - ∫ (a : Tor), ‖d.Pk r‖ ^ 2 ∂tm -/ rfl
  --> ⊢ ∫ (y : Tor), 2 * ((starRingEnd ℂ) (d.Pk r) * …).re - ‖d.Pk r‖ ^ 2 ∂tm ≤ ∫ (y : Tor), ‖∑ a, (starRingEnd ℂ) (d.o X a y) * d.o X a (y + r)‖ ^ 2 ∂tm
  refine i_mono fun y => ?_
  --> y : Tor
  --> ⊢ 2 * ((starRingEnd ℂ) (d.Pk r) * ∑ a, (starRingEnd ℂ) (d.o X a y) * d.o X a (y + r)).re - ‖d.Pk r‖ ^ 2 ≤ ‖∑ a, (starRingEnd ℂ) (d.o X a y) * d.o X a (y + r)‖ ^ 2
  generalize ∑ a, conj (d.o X a y) * d.o X a (y + r) = z
  --> z : ℂ  ⊢ 2 * ((starRingEnd ℂ) (d.Pk r) * z).re - ‖d.Pk r‖ ^ 2 ≤ ‖z‖ ^ 2
  have := (z - d.Pk r).normSq_nonneg
  --> this : 0 ≤ Complex.normSq (z - d.Pk r)
  simp [Complex.sq_norm, Complex.normSq_apply] at this ⊢; /-> this : 0 ≤ (z.re - (d.Pk r).re) * (z.re - (d.Pk r).re) + (z.im - (d.Pk r).im) * (z.im - (d.Pk r).im)  ⊢ 2 * ((d.Pk r).re * z.re + (d.Pk r).im * z.im) ≤ z.re * z.re + z.im * z.im + ((d.Pk r).re * (d.Pk r).re + (d.Pk r).im * (d.Pk r).im) -/ linarith
lemma rho2 (k) : ((∫ X, ∫ Y, d.de X * (‖sla (d.o X) Y‖ ^ 2 * ‖rk k X + rk k Y‖ ^ 2) ∂pm N ∂pm N : ℝ) : ℂ) = d.HH k + N - fc (fun r => d.gX r) k := by
  have e (X) : ((∫ Y, ‖sla (d.o X) Y‖ ^ 2 * ‖rk k X + rk k Y‖ ^ 2 ∂pm N : ℝ) : ℂ) = (‖rk k X + d.rd k X‖ ^ 2 : ℝ) + N - ∫ r, ∫ y, conj (en k r) * (‖∑ a, conj (d.o X a y) * d.o X a (y + r)‖ ^ 2 : ℝ) ∂tm ∂tm := by
    have t1 : (mat tm (d.o X) (en k)).trace = d.rd k X := rfl
    have t2 : (mat tm (d.o X) (en (-k))).trace = conj (d.rd k X) := by simp [rd, mat, Matrix.trace, ← integral_conj, en_neg, mul_comm]
    have t3 : ∫ r, ∫ y, conj (en k r) * (‖∑ a, conj (d.o X a y) * d.o X a (y + r)‖ ^ 2 : ℝ) ∂tm ∂tm = (mat tm (d.o X) (en (-k)) * mat tm (d.o X) (en k)).trace := by
      rw [i_swap (by fun_prop)]
      --> ⊢ ∫ (y : Tor), ∫ (x : Tor), (starRingEnd ℂ) (en k x) * ↑(‖∑ a, (starRingEnd ℂ) (d.o X a y) * d.o X a (y + x)‖ ^ 2) ∂tm ∂tm = …
      trans ∫ y, ∫ r, ∑ a, ∑ b, (conj (d.o X a r) * d.o X b r * en (-k) r) * (conj (d.o X b y) * d.o X a y * en k y) ∂tm ∂tm
      --> ⊢ … = ∫ (y : Tor), ∫ (r : Tor), ∑ a, ∑ b, (starRingEnd ℂ) (d.o X a r) * d.o X b r * en (-k) r * ((starRingEnd ℂ) (d.o X b y) * d.o X a y * en k y) ∂tm ∂tm
      · congr 1; ext y; rw [← integral_sub_right_eq_self _ y]; congr 1; ext r
        --> y r : Tor
        --> ⊢ (starRingEnd ℂ) (en k (r - y)) * ↑(‖∑ a, (starRingEnd ℂ) (d.o X a y) * d.o X a (y + (r - y))‖ ^ 2) = …
        rw [Complex.ofReal_pow, ← Complex.conj_mul', map_sum, Finset.sum_mul_sum]; simp only [Finset.mul_sum]; congr! 2; simp [en_neg, en_sub']; /-> x✝¹ : Fin N;  a✝¹ : x✝¹ ∈ Finset.univ;  x✝ : Fin N;  a✝ : x✝ ∈ Finset.univ  ⊢ (starRingEnd ℂ) (en k r) * en k y * (d.o X x✝¹ y * (starRingEnd ℂ) (d.o X x✝¹ r) * ((starRingEnd ℂ) (d.o X x✝ y) * d.o X x✝ r)) = (starRingEnd ℂ) (d.o X x✝¹ r) * d.o X x✝ r * (starRingEnd ℂ) (en k r) * ((starRingEnd ℂ) (d.o X x✝ y) * d.o X x✝¹ y * en k y) -/ ring
      --> ⊢ ∫ (y : Tor), ∫ (r : Tor), ∑ a, ∑ b, (starRingEnd ℂ) (d.o X a r) * d.o X b r * en (-k) r * ((starRingEnd ℂ) (d.o X b y) * d.o X a y * en k y) ∂tm ∂tm = …
      isimp [Matrix.trace, Matrix.diag, Matrix.mul_apply, mat, Matrix.of_apply]
    trans rk k X * conj (rk k X) * Ex tm (d.o X) (fun _ => 1) + conj (rk k X) * Ex tm (d.o X) (fun Y => ∑ i, en k (Y i)) + rk k X * Ex tm (d.o X) (fun Y => ∑ i, en (-k) (Y i)) + Ex tm (d.o X) (fun Y => (∑ i, en k (Y i)) * ∑ i, en (-k) (Y i))
    --> ⊢ … = (((rk k X * (starRingEnd ℂ) (rk k X) * Ex tm (d.o X) fun x => 1) + (starRingEnd ℂ) (rk k X) * Ex tm (d.o X) fun Y => ∑ i, en k (Y i)) + rk k X * Ex tm (d.o X) fun Y => ∑ i, en (-k) (Y i)) + Ex tm (d.o X) fun Y => (∑ i, en k (Y i)) * ∑ i, en (-k) (Y i)
    · simp only [Ex, ← integral_const_mul, ← int_ofR]; rw [← integral_add ci ci, ← integral_add ci ci, ← integral_add ci ci]
      --> ⊢ ∫ (x : Fin N → Tor), ↑(‖sla (d.o X) x‖ ^ 2 * ‖rk k X + rk k x‖ ^ 2) ∂pm N = ∫ (a : Fin N → Tor), rk k X * (starRingEnd ℂ) (rk k X) * (↑(‖sla (d.o X) a‖ ^ 2) * 1) + (starRingEnd ℂ) (rk k X) * (↑(‖sla (d.o X) a‖ ^ 2) * ∑ i, en k (a i)) + rk k X * (↑(‖sla (d.o X) a‖ ^ 2) * ∑ i, en (-k) (a i)) + ↑(‖sla (d.o X) a‖ ^ 2) * ((∑ i, en k (a i)) * ∑ i, en (-k) (a i)) ∂Measure.pi fun x => tm
      congr 1; ext Y; simp [← Complex.mul_conj', rk, en_neg]; /-> Y : Fin N → Tor  ⊢ (long) -/ ring
    --> ⊢ ((((rk k X * (starRingEnd ℂ) (rk k X) * Ex tm (d.o X) fun x => 1) + (starRingEnd ℂ) (rk k X) * Ex tm (d.o X) fun Y => ∑ i, en k (Y i)) + rk k X * Ex tm (d.o X) fun Y => ∑ i, en (-k) (Y i)) + Ex tm (d.o X) fun Y => (∑ i, en k (Y i)) * ∑ i, en (-k) (Y i)) = …
    rw [Ex2 (d.oc X) (d.o_on X) (en_cont _) (en_cont _), t3]
    --> ⊢ … + ((mat tm (d.o X) (en k)).trace * (mat tm (d.o X) (en (-k))).trace + (mat tm (d.o X) fun x => en k x * en (-k) x).trace - (mat tm (d.o X) (en (-k)) * mat tm (d.o X) (en k)).trace) = ↑(‖rk k X + d.rd k X‖ ^ 2) + ↑N - (mat tm (d.o X) (en (-k)) * mat tm (d.o X) (en k)).trace
    simp only [Ex1 (d.oc X) (d.o_on X) (en_cont _), t1, t2, ← en_add, add_neg_cancel, en_zero, o_on]
    --> ⊢ … + (starRingEnd ℂ) (rk k X) * d.rd k X + rk k X * (starRingEnd ℂ) (d.rd k X) + (d.rd k X * (starRingEnd ℂ) (d.rd k X) + Matrix.trace 1 - …) = …
    simp only [Ex, mul_one, int_ofR, Ex0 (d.oc X) (d.o_on X)]; simp [← Complex.mul_conj']; /-> ⊢ rk k X * (starRingEnd ℂ) (rk k X) + (starRingEnd ℂ) (rk k X) * d.rd k X + rk k X * (starRingEnd ℂ) (d.rd k X) + (… + ↑N - …) = (rk k X + d.rd k X) * ((starRingEnd ℂ) (rk k X) + (starRingEnd ℂ) (d.rd k X)) + ↑N - … -/ ring
  simp only [integral_const_mul]; rw [← int_ofR]; simp only [Complex.ofReal_mul, e, mul_add, mul_sub]
  --> ⊢ ∫ (x : Fin N → Tor), ↑(d.de x) * ↑(‖rk k x + d.rd k x‖ ^ 2) + ↑(d.de x) * ↑N - ↑(d.de x) * ∫ (r : Tor), ∫ (y : Tor), (starRingEnd ℂ) (en k r) * ↑(‖∑ a, (starRingEnd ℂ) (d.o x a y) * d.o x a (y + r)‖ ^ 2) ∂tm ∂tm ∂pm N = …
  rw [integral_sub ci ci, integral_add ci ci]; congr 1
  --> ⊢ ∫ (a : Fin N → Tor), ↑(d.de a) * ↑(‖rk k a + d.rd k a‖ ^ 2) ∂pm N + ∫ (a : Fin N → Tor), ↑(d.de a) * ↑N ∂pm N = ↑(d.HH k) + ↑N
  · simp only [← Complex.ofReal_mul, int_ofR, integral_mul_const, HH, de, Ex0 d.pw_cont d.on]; /-> ⊢ ↑(∫ (x : Fin N → Tor), ‖sla d.pw x‖ ^ 2 * ‖rk k x + d.rd k x‖ ^ 2 ∂pm N) + ↑1 * ↑N = ↑(∫ (x : Fin N → Tor), ‖sla d.pw x‖ ^ 2 * ‖rk k x + d.rd k x‖ ^ 2 ∂pm N) + ↑N -/ simp
  --> ⊢ ∫ (a : Fin N → Tor), ↑(d.de a) * ∫ (r : Tor), ∫ (y : Tor), (starRingEnd ℂ) (en k r) * ↑(‖∑ a_1, (starRingEnd ℂ) (d.o a a_1 y) * d.o a a_1 (y + r)‖ ^ 2) ∂tm ∂tm ∂pm N = fc (fun r => ↑(d.gX r)) k
  simp only [fc, gX, ← int_ofR, Complex.ofReal_mul, ← integral_const_mul]
  --> ⊢ ∫ (a : Fin N → Tor), ∫ (a_1 : Tor), ∫ (a_2 : Tor), ↑(d.de a) * ((starRingEnd ℂ) (en k a_1) * ↑(‖∑ a_3, (starRingEnd ℂ) (d.o a a_3 a_2) * d.o a a_3 (a_2 + a_1)‖ ^ 2)) ∂tm ∂tm ∂pm N = ∫ (x : Tor), ∫ (a : Fin N → Tor), ∫ (a_1 : Tor), (starRingEnd ℂ) (en k x) * (↑(d.de a) * ↑(‖∑ a_2, (starRingEnd ℂ) (d.o a a_2 a_1) * d.o a a_2 (a_1 + x)‖ ^ 2)) ∂tm ∂pm N ∂tm
  rw [i_swap (by fun_prop)]; /-> ⊢ ∫ (y : Tor), ∫ (x : Fin N → Tor), ∫ (a : Tor), ↑(d.de x) * ((starRingEnd ℂ) (en k y) * ↑(‖∑ a_1, (starRingEnd ℂ) (d.o x a_1 a) * d.o x a_1 (a + y)‖ ^ 2)) ∂tm ∂pm N ∂tm = … -/ simp only [mul_left_comm (conj _)]
def xf (k) := d.ov k * (1 - 2 * II N d.A) + 2 * cv N d.A d.ov k
lemma g0_fc (k) : fc (fun r => (N * (d.w r * (1 - d.s2 r)) : ℝ)) k = (N * d.xf k : ℝ) := by
  apply (starRingEnd ℂ).injective; simp only [fc, ← integral_conj, map_mul, Complex.conj_conj, Complex.conj_ofReal]
  --> ⊢ ∫ (x : Tor), en k x * ↑(↑N * (d.w x * (1 - d.s2 x))) ∂tm = ↑(↑N * d.xf k)
  trans ∫ r, N * (d.w r * en k r * (1 - 2 * II N d.A) + 2 * (d.w r * d.cr r * en k r)) ∂tm
  --> ⊢ … = ∫ (r : Tor), ↑N * (↑(d.w r) * en k r * (1 - 2 * ↑(II N d.A)) + 2 * (↑(d.w r) * d.cr r * en k r)) ∂tm
  · congr 1; ext r; push_cast [s2_eq]; /-> r : Tor  ⊢ en k r * (↑N * (↑(d.w r) * (1 - 2 * (↑(II N d.A) - d.cr r)))) = … -/ ring
  --> ⊢ ∫ (r : Tor), ↑N * (↑(d.w r) * en k r * (1 - 2 * ↑(II N d.A)) + 2 * (↑(d.w r) * d.cr r * en k r)) ∂tm = ↑(↑N * d.xf k)
  isimp [w_int, wc_int]; /-> ⊢ ↑N * (↑(d.ov k) * (1 - 2 * ↑(II N d.A)) + 2 * ↑(cv N d.A d.ov k)) = ↑(↑N * d.xf k) -/ simp [xf]
end Dat
end J
end
noncomputable section
namespace J
open MeasureTheory Filter Topology Set ComplexConjugate
open scoped Real InnerProductSpace
/-! The trial state on the torus, and its kinetic energy. -/
open scoped ContDiff
instance : tm.IsNegInvariant := by
  have : (AddCircle.haarAddCircle : Measure UnitAddCircle).IsNegInvariant := Measure.IsAddHaarMeasure.isNegInvariant_of_regular _
  exact ⟨(measurePreserving_pi _ _ fun _ : Fin 3 => Measure.measurePreserving_neg (AddCircle.haarAddCircle : Measure UnitAddCircle)).2⟩
@[simp] lemma en_0 (k) : en k 0 = 1 := by simp [en, UnitAddTorus.mFourier]
@[fun_prop] lemma inn_sm (k : Space) : ContDiff ℝ ∞ fun x => ⟪k, x⟫_ℝ := (innerSL ℝ k).contDiff
def pj (x : Space) : Tor := fun c => (x c : UnitAddCircle)
@[fun_prop] lemma pj_cont : Continuous pj := by unfold pj; fun_prop
lemma pj_add (x y) : pj (x + y) = pj x + pj y := rfl
lemma pj_sub (x y) : pj (x - y) = pj x - pj y := rfl
lemma en_pj (z x) : en z (pj x) = ex ⟪zz z, x⟫_ℝ := by
  rw [ex_inner, en, UnitAddTorus.mFourier, ContinuousMap.coe_mk]; refine Finset.prod_congr rfl fun c _ => ?_
  --> c : Fin 3;  x✝ : c ∈ Finset.univ  ⊢ (fourier (z c)) (pj x c) = ex ((zz z).ofLp c * x.ofLp c)
  rw [pj, fourier_coe_apply]; simp [ex]; /-> ⊢ Complex.exp (2 * ↑π * Complex.I * ↑(z c) * ↑(x.ofLp c)) = Complex.exp (2 * ↑π * (↑(z c) * ↑(x.ofLp c)) * Complex.I) -/ ring_nf
def fl (c : Fin 3) (t : ℝ) : Tor := pj (t • EuclideanSpace.single c 1)
@[simp] lemma fl_zero (c) : fl c 0 = 0 := by rw [fl, zero_smul]; /-> ⊢ pj 0 = 0 -/ rfl
lemma en_fl (z c) : HasDerivAt (fun t => en z (fl c t)) (2 * π * Complex.I * z c) 0 := by
  simpa [fl, en_pj, inner_smul_right, EuclideanSpace.inner_single_right, mul_comm] using ex_der (z c) 0
structure TS (M : ℕ) where
  f : (Fin M → Tor) → ℂ
  D : Fin M → Fin 3 → (Fin M → Tor) → ℂ
  cf : Continuous f
  cD : ∀ i c, Continuous (D i c)
  sm : ContDiff ℝ ∞ fun x : Fin M → Space => f fun i => pj (x i)
  der : ∀ i c x, HasDerivAt (fun t => f fun j => x j + if j = i then fl c t else 0) (D i c x) 0
  inv : ∀ x s, ‖f fun i => x i + s‖ = ‖f x‖
  one : ∫ x, ‖f x‖ ^ 2 ∂pm M = 1
  anti : ∀ i j : Fin M, i ≠ j → (i.val < M / 2 ↔ j.val < M / 2) → ∀ x, f (x ∘ Equiv.swap i j) = -f x
attribute [fun_prop] TS.cf TS.cD
def TS.kin {M} (s : TS M) := ∑ c, ∑ i, ∫ x, ‖s.D i c x‖ ^ 2 ∂pm M
def enC (z : Z) : C(Tor, ℂ) := ⟨_, en_cont z⟩
@[simp] lemma enC_ap (z y) : enC z y = en z y := rfl
@[fun_prop] lemma ex_sm : ContDiff ℝ ∞ ex := by
  have : ContDiff ℝ ∞ Complex.ofReal := Complex.ofRealCLM.contDiff
  unfold ex; /-> ⊢ ContDiff ℝ ∞ fun t => Complex.exp (↑(2 * π * t) * Complex.I) -/ fun_prop
variable {N : ℕ}
lemma slg_der {F : ℝ → Fin N → Fin N → Tor → ℂ} {x : ℝ → Fin N → Tor} {B : Fin N → Fin N → ℂ} (h : ∀ a i, HasDerivAt (fun t => F t i a (x t i)) (B a i) 0) :
    HasDerivAt (fun t => slg (F t) (x t)) (∑ i, sn (Fin N) * (Matrix.of fun a j => if j = i then B a i else F 0 j a (x 0 j)).det) 0 := by
  refine ((det_der (A := fun t => .of fun a i => F t i a (x t i)) (B := .of B) h).const_mul _).congr_deriv ?_
  --> ⊢ ↑(sn (Fin N)) * ∑ i, ((Matrix.of fun a i => F 0 i a (x 0 i)).updateCol i fun x => Matrix.of B x i).det = ∑ i, …
  rw [Finset.mul_sum]; congr 1; ext i; congr 2; ext a j; /-> i a j : Fin N  ⊢ … i (fun x => Matrix.of B x i) a j = Matrix.of (fun a j => …) a j -/ simp [Matrix.updateCol_apply]
def slot (o d : Fin N → Tor → ℂ) (i : Fin N) (x) := slg (fun j a y => if j = i then d a y else o a y) x
@[fun_prop] lemma slot_cont {Y : Type} [TopologicalSpace Y] {f g : Y → Fin N → Tor → ℂ} {x : Y → Fin N → Tor} (h : ∀ i a, Continuous fun y => f y a (x y i))
    (k : ∀ i a, Continuous fun y => g y a (x y i)) (i) : Continuous fun y => slot (f y) (g y) i (x y) := slg_cont fun _ _ => .if_const _ (k ..) (h ..)
lemma slot_der {o d : Fin N → Tor → ℂ} {c} (h : ∀ a y, HasDerivAt (fun t => o a (y + fl c t)) (d a y) 0) (i) (x : Fin N → Tor) :
    HasDerivAt (fun t => sla o fun j => x j + if j = i then fl c t else 0) (slot o d i x) 0 := by
  refine (slg_der (B := fun a j => if j = i then d a (x j) else 0) fun a j => ?_).congr_deriv ?_
  --> a j : Fin N
  --> ⊢ HasDerivAt (fun t => o a (x j + if j = i then fl c t else 0)) (if j = i then d a (x j) else 0) 0
  · split_ifs; /-> h✝ : j = i  ⊢ HasDerivAt (fun t => o a (x j + fl c t)) (d a (x j)) 0 -/ exacts [h .., hasDerivAt_const ..]
  --> ⊢ ∑ i_1, ↑(sn (Fin N)) * (Matrix.of fun a j => if j = i_1 then if i_1 = i then d a (x i_1) else 0 else o a (x j + if j = i then fl c 0 else 0)).det = slot o d i x
  rw [Fintype.sum_eq_single i fun j e => by rw [Matrix.det_eq_zero_of_column_eq_zero j (by simp [e]), mul_zero]]
  --> ⊢ ↑(sn (Fin N)) * (Matrix.of fun a j => if j = i then if i = i then d a (x i) else 0 else …).det = slot o d i x
  simp +contextual [slot, slg]
lemma sla_swap (o : Fin N → Tor → ℂ) {i j} (h : i ≠ j) (x : Fin N → Tor) : sla o (fun l => x (Equiv.swap i j l)) = -sla o x := by
  refine (congrArg _ (Matrix.det_permute' (.swap i j) (.of fun a i => o a (x i)))).trans ?_; /-> ⊢ ↑(sn (Fin N)) * (↑↑(Equiv.Perm.sign (Equiv.swap i j)) * (Matrix.of fun a i => o a (x i)).det) = -sla o x -/ simp [h, sla, slg]
lemma sla_sh {o o' : Fin N → Tor → ℂ} {p : Fin N → Z} {s} (h : ∀ a y, o' a (y + s) = en (p a) s * o a y) (x : Fin N → Tor) : ‖sla o' fun i => x i + s‖ = ‖sla o x‖ := by
  have := Matrix.det_mul_column (fun a => en (p a) s) (.of fun a i => o a (x i))
  --> this : (Matrix.of fun i j => en (p i) s * Matrix.of (fun a i => o a (x i)) i j).det = (∏ i, en (p i) s) * (Matrix.of fun a i => o a (x i)).det
  simp only [Matrix.of_apply] at this; /-> this : (Matrix.of fun i j => en (p i) s * o i (x j)).det = (∏ i, en (p i) s) * (Matrix.of fun a i => o a (x i)).det -/ simp [sla, slg, h, this]
namespace Dat
variable (d : Dat N)
def GL' (y : Tor) : C(Tor, ℂ) →L[ℝ] ℂ where
  toFun f := d.G f y
  map_add' f g := by isimp [G, fc, ContinuousMap.add_apply, mul_add, add_mul, Finset.sum_add_distrib]; /-> ⊢ f y + g y + (∑ x ∈ d.B, ((ei (d.θ x) - 1) * ∫ (x_1 : Tor), (starRingEnd ℂ) (en x x_1) * f x_1 ∂tm) * en x y + ∑ x ∈ d.B, ((ei (d.θ x) - 1) * ∫ (x_1 : Tor), (starRingEnd ℂ) (en x x_1) * g x_1 ∂tm) * en x y) = f y + ∑ x ∈ d.B, ((ei (d.θ x) - 1) * ∫ (x_1 : Tor), (starRingEnd ℂ) (en x x_1) * f x_1 ∂tm) * en x y + (g y + ∑ x ∈ d.B, ((ei (d.θ x) - 1) * ∫ (x_1 : Tor), (starRingEnd ℂ) (en x x_1) * g x_1 ∂tm) * en x y) -/ ring
  map_smul' c f := d.G_mul f c y
  cont := by
    --> ⊢ Continuous fun f => d.G (⇑f) y
    refine (continuous_eval_const y).add (continuous_finset_sum _ fun z _ => .mul (.mul continuous_const ?_) continuous_const)
    --> z : Z;  x✝ : z ∈ d.B  ⊢ Continuous fun f => fc (⇑f) z
    refine (LipschitzWith.mk_one (f := fun f : C(Tor, ℂ) => fc f z) fun f g => ?_).continuous
    --> f g : C(Tor, ℂ)  ⊢ dist (fc (⇑f) z) (fc (⇑g) z) ≤ dist f g
    rw [dist_eq_norm, fc, fc, ← integral_sub ci ci]
    --> ⊢ ‖∫ (a : Tor), (starRingEnd ℂ) (en z a) * f a - (starRingEnd ℂ) (en z a) * g a ∂tm‖ ≤ dist f g
    exact (norm_integral_le_of_norm_le_const (C := dist f g) (.of_forall fun x => by rw [← mul_sub, norm_mul, ← dist_eq_norm]; simpa using ContinuousMap.dist_apply_le_dist x)).trans (by simp)
def phC (X : Fin N → Tor) (s : Tor) : C(Tor, ℂ) := ∑ i, ∑ k ∈ d.B, (-Complex.I * (d.U k / N) * (en k (X i) * en (-k) s)) • enC (-k)
def oC (X a s) := en (d.p a) s • enC (d.p a) * NormedSpace.exp (d.phC X s)
lemma phC_ap (X s y) : (NormedSpace.exp (d.phC X s)) y = conj (ei (d.ph X (y + s))) := by
  refine (NormedSpace.map_exp_of_mem_ball (𝕂 := ℂ) (ContinuousMap.evalAlgHom ℂ ℂ y) (continuous_eval_const y) _ (by simp [NormedSpace.expSeries_radius_eq_top])).trans ?_
  --> ⊢ NormedSpace.exp ((ContinuousMap.evalAlgHom ℂ ℂ y) (d.phC X s)) = (starRingEnd ℂ) (ei (d.ph X (y + s)))
  rw [← Complex.exp_eq_exp_ℂ, ei, ← Complex.exp_conj, map_mul, Complex.conj_ofReal]; congr 1
  --> ⊢ (ContinuousMap.evalAlgHom ℂ ℂ y) (d.phC X s) = ↑(d.ph X (y + s)) * (starRingEnd ℂ) Complex.I
  simp [phC, ph, u_eq, Finset.sum_mul, en_neg, en_sub', en_add']; congr! 2; /-> x✝¹ : Fin N;  a✝¹ : x✝¹ ∈ Finset.univ;  x✝ : Z;  a✝ : x✝ ∈ d.B  ⊢ Complex.I * (↑(d.U x✝) / ↑N) * (en x✝ (X x✝¹) * (starRingEnd ℂ) (en x✝ s)) * (starRingEnd ℂ) (en x✝ y) = ↑(d.U x✝) / ↑N * (en x✝ (X x✝¹) * ((starRingEnd ℂ) (en x✝ y) * (starRingEnd ℂ) (en x✝ s))) * Complex.I -/ ring
lemma o_eq (X a y s) : d.o X a (y + s) = d.GL' y (d.oC X a s) := by
  rw [o, ← G_sh]; refine congrArg (d.G · y) (funext fun x => ?_); simp [o', oC, phC_ap, pw, en_add']; /-> x : Tor  ⊢ en (d.p a) x * en (d.p a) s * (starRingEnd ℂ) (ei (d.ph X (x + s))) = en (d.p a) s * (en (d.p a) x * (starRingEnd ℂ) (ei (d.ph X (x + s)))) -/ ring
lemma o_sm {Y : Type} [NormedAddCommGroup Y] [NormedSpace ℝ Y] {X : Fin N → Y → Space} {y : Y → Space} (h : ∀ i, ContDiff ℝ ∞ (X i)) (k : ContDiff ℝ ∞ y) (a) :
    ContDiff ℝ ∞ fun z => d.o (fun i => pj (X i z)) a (pj (y z)) := by
  have e (X s) := d.o_eq X a 0 s; simp only [zero_add] at e; simp only [e, oC, phC, en_pj]
  --> e : ∀ (X : Fin N → Tor) (s : Tor), d.o X a s = (d.GL' 0) (d.oC X a s)
  --> ⊢ ContDiff ℝ ∞ fun z => (d.GL' 0) (ex ⟪zz (d.p a), y z⟫_ℝ • enC (d.p a) * NormedSpace.exp (∑ x, ∑ x_1 ∈ d.B, (-Complex.I * (↑(d.U x_1) / ↑N) * (ex ⟪zz x_1, X x z⟫_ℝ * ex ⟪zz (-x_1), y z⟫_ℝ)) • enC (-x_1)))
  exact (d.GL' 0).contDiff.comp (.mul (by fun_prop) ((AnalyticOnNhd.contDiff fun x _ => NormedSpace.exp_analytic x).comp (by fun_prop)))
def u' (c : Fin 3) (x) := ∑ k ∈ d.B, (2 * π * k c * d.U k / N : ℝ) * en k x
@[fun_prop] lemma u'_cont (c) : Continuous (d.u' c) := by unfold u'; /-> ⊢ Continuous fun x => ∑ k ∈ d.B, ↑(2 * π * ↑(k c) * d.U k / ↑N) * en k x -/ fun_prop
lemma dX (X : Fin N → Tor) (a y i c) : HasDerivAt (fun t => d.o (fun j => X j + if j = i then fl c t else 0) a y) (d.G (fun y => d.o' X a y * d.u' c (X i - y)) y) 0 := by
  have e (X) := d.o_eq X a y 0; simp only [add_zero] at e; simp only [e, oC]
  --> e : ∀ (X : Fin N → Tor), d.o X a y = (d.GL' y) (d.oC X a 0)
  --> ⊢ HasDerivAt (fun t => (d.GL' y) (en (d.p a) 0 • enC (d.p a) * NormedSpace.exp (d.phC … 0))) … 0
  have : HasDerivAt (fun t => d.phC (fun j => X j + if j = i then fl c t else 0) 0) (∑ j, if j = i then ⟨fun y => d.u' c (X j - y), by fun_prop⟩ else 0) 0 := by
    refine .fun_sum fun j _ => ?_
    --> j : Fin N;  x✝ : j ∈ Finset.univ
    --> ⊢ HasDerivAt (fun t => ∑ k ∈ d.B, (-Complex.I * (↑(d.U k) / ↑N) * (en k (… j) * en (-k) 0)) • enC (-k)) (if j = i then … else 0) 0
    simp only; split_ifs; swap; /-> h✝ : ¬j = i  ⊢ HasDerivAt (fun t => ∑ x ∈ d.B, (-Complex.I * (↑(d.U x) / ↑N) * (en x (X j + 0) * en (-x) 0)) • enC (-x)) 0 0 -/ apply hasDerivAt_const (𝕜 := ℝ) (F := C(Tor, ℂ))
    --> h✝ : j = i
    --> ⊢ HasDerivAt (fun t => ∑ x ∈ d.B, (-Complex.I * (↑(d.U x) / ↑N) * (en x (X j + fl c t) * en (-x) 0)) • enC (-x)) … 0
    simp only [en_add']
    --> ⊢ HasDerivAt (fun t => ∑ x ∈ d.B, (-Complex.I * (↑(d.U x) / ↑N) * (en x (X j) * en x (fl c t) * en (-x) 0)) • enC (-x)) … 0
    refine (HasDerivAt.fun_sum fun k _ => ((((en_fl k c).const_mul _).mul_const _).const_mul _).smul_const (enC _)).congr_deriv ?_
    --> ⊢ ∑ i ∈ d.B, (-Complex.I * (↑(d.U i) / ↑N) * (en i (X j) * (2 * ↑π * Complex.I * ↑(i c)) * en (-i) 0)) • enC (-i) = …
    ext y; rw [ContinuousMap.sum_apply]; refine Finset.sum_congr rfl fun k _ => ?_
    --> e : ∀ (X : Fin N → Tor), d.o X a y✝ = (d.GL' y✝) (d.oC X a 0);  k : Z;  x✝ : k ∈ d.B
    --> ⊢ ((-Complex.I * (↑(d.U k) / ↑N) * (en k (X j) * (2 * ↑π * Complex.I * ↑(k c)) * en (-k) 0)) • enC (-k)) y = ↑(2 * π * ↑(k c) * d.U k / ↑N) * en k (X j - y)
    simp [en_sub', en_neg]; ring_nf; /-> ⊢ -(Complex.I ^ 2 * ↑(d.U k) * (↑N)⁻¹ * en k (X j) * ↑π * ↑(k c) * (starRingEnd ℂ) (en k y) * 2) = ↑(d.U k) * (↑N)⁻¹ * en k (X j) * ↑π * ↑(k c) * (starRingEnd ℂ) (en k y) * 2 -/ simp
  refine ((d.GL' y).hasFDerivAt.comp_hasDerivAt 0 ((hasFDerivAt_exp.comp_hasDerivAt 0 this).const_mul _)).congr_deriv (congrArg (d.G · y) (funext fun x => ?_))
  --> x : Tor
  --> ⊢ (en (d.p a) 0 • enC (d.p a) * (NormedSpace.exp (d.phC (fun j => X j + if j = i then fl c 0 else 0) 0) • 1) (∑ j, if j = i then { toFun := fun y => d.u' c (X j - y), continuous_toFun := ⋯ } else 0)) x = d.o' X a x * d.u' c (X i - x)
  simp [phC_ap, o', pw, mul_assoc]
def vy (X : Fin N → Tor) (c a y) := 2 * π * Complex.I * d.p a c - ∑ i, d.u' c (X i - y)
def oy (X c a y) := d.G (fun y => d.o' X a y * d.vy X c a y) y
lemma dY (X c a y) : HasDerivAt (fun t => d.o X a (y + fl c t)) (d.oy X c a y) 0 := by
  simp only [o_eq, oC]
  --> ⊢ HasDerivAt (fun t => (d.GL' y) (en (d.p a) (fl c t) • enC (d.p a) * NormedSpace.exp (d.phC X (fl c t)))) (d.oy X c a y) 0
  have : HasDerivAt (fun t => d.phC X (fl c t)) (∑ j, ⟨fun y => -d.u' c (X j - y), by fun_prop⟩) 0 := by
    refine .fun_sum fun j _ => (HasDerivAt.fun_sum fun k _ => (((en_fl _ c).const_mul _).const_mul _).smul_const (enC _)).congr_deriv ?_
    --> j : Fin N;  x✝ : j ∈ Finset.univ
    --> ⊢ ∑ i ∈ d.B, (-Complex.I * (↑(d.U i) / ↑N) * (en i (X j) * (2 * ↑π * Complex.I * ↑((-i) c)))) • enC (-i) = …
    ext y; rw [ContinuousMap.sum_apply, ContinuousMap.coe_mk, u', ← Finset.sum_neg_distrib]; refine Finset.sum_congr rfl fun k _ => ?_
    --> k : Z;  x✝ : k ∈ d.B
    --> ⊢ ((-Complex.I * (↑(d.U k) / ↑N) * (en k (X j) * (2 * ↑π * Complex.I * ↑((-k) c)))) • enC (-k)) y = -(↑(2 * π * ↑(k c) * d.U k / ↑N) * en k (X j - y))
    simp [en_sub', en_neg]; ring_nf; /-> ⊢ Complex.I ^ 2 * ↑(d.U k) * (↑N)⁻¹ * en k (X j) * ↑π * ↑(k c) * (starRingEnd ℂ) (en k y) * 2 = -(↑(d.U k) * (↑N)⁻¹ * en k (X j) * ↑π * ↑(k c) * (starRingEnd ℂ) (en k y) * 2) -/ simp
  refine ((d.GL' y).hasFDerivAt.comp_hasDerivAt 0 (((en_fl _ c).smul_const (enC _)).fun_mul (hasFDerivAt_exp.comp_hasDerivAt 0 this))).congr_deriv (congrArg (d.G · y) (funext fun x => ?_))
  --> x : Tor
  --> ⊢ ((2 * ↑π * Complex.I * ↑(d.p a c)) • enC (d.p a) * (NormedSpace.exp ∘ fun t => d.phC X (fl c t)) 0 + en (d.p a) (fl c 0) • enC (d.p a) * (NormedSpace.exp (d.phC X (fl c 0)) • 1) (∑ j, { toFun := fun y => -d.u' c (X j - y), continuous_toFun := ⋯ })) x = d.o' X a x * d.vy X c a x
  simp [phC_ap, o', pw, vy, ← Finset.mul_sum]; /-> ⊢ 2 * ↑π * Complex.I * ↑(d.p a c) * (en (d.p a) x * (starRingEnd ℂ) (ei (d.ph X x))) + -(en (d.p a) x * ((starRingEnd ℂ) (ei (d.ph X x)) * ∑ x_1, d.u' c (X x_1 - x))) = en (d.p a) x * (starRingEnd ℂ) (ei (d.ph X x)) * (2 * ↑π * Complex.I * ↑(d.p a c) - ∑ i, d.u' c (X i - x)) -/ ring
lemma tp_sq (c : Z → ℂ) : ∫ y, ‖∑ k ∈ d.B, c k * conj (en k y)‖ ^ 2 ∂tm = ∑ k ∈ d.B, ‖c k‖ ^ 2 := by
  rw [← Complex.ofReal_inj, ← int_ofR]; push_cast
  --> ⊢ ∫ (x : Tor), ↑‖∑ k ∈ d.B, c k * (starRingEnd ℂ) (en k x)‖ ^ 2 ∂tm = ∑ x ∈ d.B, ↑‖c x‖ ^ 2
  simp only [← Complex.conj_mul', map_sum, map_mul, Complex.conj_conj, Finset.sum_mul_sum, mul_mul_mul_comm _ (en _ _), ← en_sub]
  --> ⊢ ∫ (x : Tor), ∑ x_1 ∈ d.B, ∑ x_2 ∈ d.B, (starRingEnd ℂ) (c x_1) * c x_2 * en (x_1 - x_2) x ∂tm = ∑ x ∈ d.B, (starRingEnd ℂ) (c x) * c x
  isimp [en_int]; /-> ⊢ (∑ x ∈ d.B, ∑ x_1 ∈ d.B, (starRingEnd ℂ) (c x) * c x_1 * if x - x_1 = 0 then 1 else 0) = … -/ simp +contextual [sub_eq_zero]
lemma u'_int (c x) : ∫ y, d.u' c (x - y) ∂tm = 0 := by rw [integral_sub_left_eq_self]; isimp [u', en_int]; /-> ⊢ (∑ x ∈ d.B, ↑(2 * π * ↑(x c) * d.U x / ↑N) * if x = 0 then 1 else 0) = 0 -/ simp
def sx (X : Fin N → Tor) (i c Y) := ∑ j, slot (d.o X) (fun a => d.G fun y => d.o' X a y * d.u' c (X i - y)) j Y
lemma sx_le (X i c) : ∫ Y, conj (sla (d.o X) Y) * d.sx X i c Y ∂pm N = 0 ∧ ∫ Y, ‖d.sx X i c Y‖ ^ 2 ∂pm N = ∑ k ∈ d.B, (2 * π * k c * d.U k) ^ 2 * d.S k / N := by
  let f (y) := d.u' c (X i - y)
  have cf : Continuous f := by unfold f; /-> ⊢ Continuous fun y => d.u' c (X i - y) -/ fun_prop
  let T (h : Fin N → Tor → ℂ) (Y) := slg (fun j a => d.G fun y => d.o' X a y * h j y) Y
  have key {h g : Fin N → Tor → ℂ} (ch : ∀ j, Continuous (h j)) (cg : ∀ j, Continuous (g j)) :
      ∫ Y, conj (T h Y) * T g Y ∂pm N = Ex tm d.pw fun Y => conj (∏ j, h j (Y j)) * ∏ j, g j (Y j) := by
    rw [gram _ _ _ (by fun_prop) (by fun_prop)]
    --> ⊢ (∑ σ, (Matrix.of fun j i => ∫ (x : Tor), (starRingEnd ℂ) (d.G (fun y => d.o' X (σ i) y * h i y) x) * d.G (fun y => d.o' X (σ j) y * g i y) x ∂tm).det) / ↑(Fintype.card (Fin N)).factorial = …
    simp (disch := fun_prop) only [d.G_inn]
    --> ⊢ (∑ x, (Matrix.of fun j i => ∫ (y : Tor), (starRingEnd ℂ) (d.o' X (x i) y * h i y) * (d.o' X (x j) y * g i y) ∂tm).det) / ↑(Fintype.card (Fin N)).factorial = …
    have := gram tm (fun j a y => d.pw a y * h j y) (fun j a y => d.pw a y * g j y) (by fun_prop) (by fun_prop)
    --> this : (∫ (x : Fin N → Tor), (starRingEnd ℂ) (slg (fun j a y => d.pw a y * h j y) x) * slg (fun j a y => d.pw a y * g j y) x ∂Measure.pi fun x => tm) = (∑ σ, (Matrix.of fun j i => ∫ (x : Tor), (starRingEnd ℂ) (d.pw (σ i) x * h i x) * (d.pw (σ j) x * g i x) ∂tm).det) / ↑(Fintype.card (Fin N)).factorial
    simp only [map_mul, mul_mul_mul_comm _ (conj (h _ _)), oo] at this ⊢
    --> this : … = (∑ x, (Matrix.of fun j i => ∫ (x_1 : Tor), (starRingEnd ℂ) (d.pw (x i) x_1) * d.pw (x j) x_1 * ((starRingEnd ℂ) (h i x_1) * g i x_1) ∂tm).det) / ↑(Fintype.card (Fin N)).factorial
    --> ⊢ (∑ x, (Matrix.of fun j i => ∫ (y : Tor), (starRingEnd ℂ) (d.pw (x i) y) * d.pw (x j) y * ((starRingEnd ℂ) (h i y) * g i y) ∂tm).det) / ↑(Fintype.card (Fin N)).factorial = …
    have e (h : Fin N → Tor → ℂ) (Y) : slg (fun j a y => d.pw a y * h j y) Y = sla d.pw Y * ∏ j, h j (Y j) := by
      simp [sla, slg, Matrix.det_apply', Finset.prod_mul_distrib, mul_assoc, Finset.sum_mul]
    rw [← this, Ex]; congr 1; ext Y; simp [e, ← Complex.conj_mul']; /-> Y : Fin N → Tor  ⊢ ((starRingEnd ℂ) (sla d.pw Y) * ∏ x, (starRingEnd ℂ) (h x (Y x))) * (sla d.pw Y * ∏ j, g j (Y j)) = (starRingEnd ℂ) (sla d.pw Y) * sla d.pw Y * ((∏ x, (starRingEnd ℂ) (h x (Y x))) * ∏ j, g j (Y j)) -/ ring
  let h (l j : Fin N) (y) := if j = l then f y else 1
  have ch (l j) : Continuous (h l j) := .if_const _ cf continuous_const
  have e (Y) : d.sx X i c Y = ∑ l, T (h l) Y := Finset.sum_congr rfl fun l _ => congrArg (slg · Y) (by ext j a y; simp only [h]; /-> Y : Fin N → Tor;  l : Fin N;  x✝ : l ∈ Finset.univ;  j a : Fin N;  y : Tor  ⊢ (if j = l then d.G (fun y => d.o' X a y * d.u' c (X i - y)) y else d.o X a y) = d.G (fun y => d.o' X a y * if j = l then f y else 1) y -/ split_ifs <;> simp [o, f])
  have e1 (Y) : sla (d.o X) Y = T (fun _ _ => 1) Y := by simp only [T, mul_one]; /-> ⊢ sla (d.o X) Y = slg (fun j a => d.G fun y => d.o' X a y) Y -/ rfl
  --> e1 : ∀ (Y : Fin N → Tor), sla (d.o X) Y = T (fun x x_1 => 1) Y
  have cT (l) : Continuous (T (h l)) := by unfold T; /-> ⊢ Continuous fun Y => slg (fun j a => d.G fun y => d.o' X a y * h l j y) Y -/ fun_prop
  have f0 : ∫ y, f y ∂tm = 0 := d.u'_int ..
  have pr (l) (Y : Fin N → Tor) : ∏ j, h l j (Y j) = f (Y l) := by simp [h]
  have cT1 : Continuous (T fun _ _ => 1) := by unfold T; /-> ⊢ Continuous fun Y => slg (fun j a => d.G fun y => d.o' X a y * (fun x x_1 => 1) j y) Y -/ fun_prop
  --> cT1 : Continuous (T fun x x_1 => 1)
  clear_value T h
  constructor
  --> ⊢ ∫ (Y : Fin N → Tor), (starRingEnd ℂ) (sla (d.o X) Y) * d.sx X i c Y ∂pm N = 0
  · trans Ex tm d.pw fun Y => ∑ l, f (Y l)
    --> ⊢ ∫ (Y : Fin N → Tor), (starRingEnd ℂ) (sla (d.o X) Y) * d.sx X i c Y ∂pm N = Ex tm d.pw fun Y => ∑ l, f (Y l)
    · simp only [e, e1, Finset.mul_sum]; rw [i_sum fun l => by exact (Complex.continuous_conj.comp cT1).mul (cT l)]; isimp [Finset.mul_sum, key (fun _ => continuous_const) (ch _), Ex, pr]; /-> ⊢ (∑ x, ∫ (x_1 : Fin N → Tor), ↑(‖sla d.pw x_1‖ ^ 2) * ((starRingEnd ℂ) (∏ j, 1) * f (x_1 x)) ∂Measure.pi fun x => tm) = ∑ i, ∫ (x : Fin N → Tor), ↑(‖sla d.pw x‖ ^ 2) * f (x i) ∂Measure.pi fun x => tm -/ simp
    --> ⊢ (Ex tm d.pw fun Y => ∑ l, f (Y l)) = 0
    rw [Ex1 d.pw_cont d.on cf, tr1, f0, mul_zero]
  --> ⊢ ∫ (Y : Fin N → Tor), ‖d.sx X i c Y‖ ^ 2 ∂pm N = ∑ k ∈ d.B, (2 * π * ↑(k c) * d.U k) ^ 2 * d.S k / ↑N
  rw [← Complex.ofReal_inj, ← int_ofR]
  --> ⊢ ∫ (x : Fin N → Tor), ↑(‖d.sx X i c x‖ ^ 2) ∂pm N = ↑(∑ k ∈ d.B, (2 * π * ↑(k c) * d.U k) ^ 2 * d.S k / ↑N)
  trans Ex tm d.pw fun Y => (∑ l, conj (f (Y l))) * ∑ l, f (Y l)
  --> ⊢ … = Ex tm d.pw fun Y => (∑ l, (starRingEnd ℂ) (f (Y l))) * ∑ l, f (Y l)
  · simp only [Complex.ofReal_pow, ← Complex.conj_mul', e, map_sum, Finset.sum_mul_sum]; /-> ⊢ ∫ (x : Fin N → Tor), ∑ i, ∑ j, (starRingEnd ℂ) (T (h i) x) * T (h j) x ∂pm N = Ex tm d.pw fun Y => ∑ i, ∑ j, (starRingEnd ℂ) (f (Y i)) * f (Y j) -/ isimp [Finset.mul_sum, key (ch _) (ch _), Ex, pr]
  --> ⊢ (Ex tm d.pw fun Y => (∑ l, (starRingEnd ℂ) (f (Y l))) * ∑ l, f (Y l)) = …
  rw [Ex2 (f := fun y => conj (f y)) d.pw_cont d.on (by fun_prop) cf, Matrix.trace_mul_comm, d.tr2 (by fun_prop) cf]
  --> ⊢ (mat tm d.pw fun y => (starRingEnd ℂ) (f y)).trace * (mat tm d.pw f).trace + (mat tm d.pw fun x => (starRingEnd ℂ) (f x) * f x).trace - ↑N * ∫ (s : Tor), ↑(d.w s) * ∫ (x : Tor), (starRingEnd ℂ) (f x) * f (x + s) ∂tm ∂tm = …
  have a (s) : ∫ y, conj (f y) * f (y + s) ∂tm = ∑ k ∈ d.B, ((2 * π * k c * d.U k / N : ℝ) : ℂ) ^ 2 * en (-k) s := by
    rw [← integral_sub_left_eq_self _ _ (X i)]
    --> ⊢ ∫ (x : Tor), (starRingEnd ℂ) (f (X i - x)) * f (X i - x + s) ∂tm = …
    trans ∫ y, ∑ k ∈ d.B, ∑ l ∈ d.B, (2 * π * k c * d.U k / N : ℝ) * (2 * π * l c * d.U l / N : ℝ) * en (-l) s * en (l - k) y ∂tm
    --> ⊢ … = ∫ (y : Tor), ∑ k ∈ d.B, ∑ l ∈ d.B, ↑(2 * π * ↑(k c) * d.U k / ↑N) * ↑(2 * π * ↑(l c) * d.U l / ↑N) * en (-l) s * en (l - k) y ∂tm
    · congr 1; ext y; simp only [f, ← sub_sub, sub_sub_cancel]; simp only [u', map_sum, Finset.sum_mul_sum, map_mul, Complex.conj_ofReal, en_sub, en_sub', en_neg]; congr! 2; /-> y : Tor;  x✝¹ : Z;  a✝¹ : x✝¹ ∈ d.B;  x✝ : Z;  a✝ : x✝ ∈ d.B  ⊢ ↑(2 * π * ↑(x✝¹ c) * d.U x✝¹ / ↑N) * (starRingEnd ℂ) (en x✝¹ y) * (↑(2 * π * ↑(x✝ c) * d.U x✝ / ↑N) * (en x✝ y * (starRingEnd ℂ) (en x✝ s))) = ↑(2 * π * ↑(x✝¹ c) * d.U x✝¹ / ↑N) * ↑(2 * π * ↑(x✝ c) * d.U x✝ / ↑N) * (starRingEnd ℂ) (en x✝ s) * (en x✝ y * (starRingEnd ℂ) (en x✝¹ y)) -/ ring
    --> ⊢ ∫ (y : Tor), ∑ k ∈ d.B, ∑ l ∈ d.B, ↑(2 * π * ↑(k c) * d.U k / ↑N) * ↑(2 * π * ↑(l c) * d.U l / ↑N) * en (-l) s * en (l - k) y ∂tm = …
    isimp [en_int]; /-> ⊢ (∑ x ∈ d.B, ∑ x_1 ∈ d.B, ↑(2 * π * ↑(x c) * d.U x / ↑N) * ↑(2 * π * ↑(x_1 c) * d.U x_1 / ↑N) * en (-x_1) s * if x_1 - x = 0 then 1 else 0) = … -/ simp +contextual [sub_eq_zero, sq]
  have b := a 0; simp only [add_zero] at b
  --> b : ∫ (y : Tor), (starRingEnd ℂ) (f y) * f y ∂tm = ∑ k ∈ d.B, ↑(2 * π * ↑(k c) * d.U k / ↑N) ^ 2 * en (-k) 0
  simp only [tr1, f0, a, b, Finset.mul_sum, mul_left_comm (d.w _ : ℂ)]; isimp [w_int]
  --> ⊢ (↑N * ∫ (y : Tor), (starRingEnd ℂ) (f y) ∂tm) * (↑N * 0) + ∑ i ∈ d.B, ↑N * (↑(2 * π * ↑(i c) * d.U i / ↑N) ^ 2 * en (-i) 0) - ↑N * ∑ x ∈ d.B, ↑(2 * π * ↑(x c) * d.U x / ↑N) ^ 2 * ↑(d.ov (-x)) = …
  simp only [mul_zero, zero_add, Finset.mul_sum, ← Finset.sum_sub_distrib, Complex.ofReal_sum]; congr 1; ext k
  --> k : Z
  --> ⊢ ↑N * (↑(2 * π * ↑(k c) * d.U k / ↑N) ^ 2 * en (-k) 0) - ↑N * (↑(2 * π * ↑(k c) * d.U k / ↑N) ^ 2 * ↑(d.ov (-k))) = ↑(… / ↑N)
  simp [S, ov_neg]; /-> ⊢ ↑N * (2 * ↑π * ↑(k c) * ↑(d.U k) / ↑N) ^ 2 - ↑N * ((2 * ↑π * ↑(k c) * ↑(d.U k) / ↑N) ^ 2 * ↑(d.ov k)) = (2 * ↑π * ↑(k c) * ↑(d.U k)) ^ 2 * (1 - ↑(d.ov k)) / ↑N -/ field_simp
def py (c a y) := d.pw a y * (2 * π * Complex.I * d.p a c)
def DX (i c X Y) := slot d.pw (d.py c) i X * sla (d.o X) Y + sla d.pw X * d.sx X i c Y
def DY (i c X Y) := sla d.pw X * slot (d.o X) (d.oy X c) i Y
@[fun_prop] lemma py_cont (c a) : Continuous (d.py c a) := by unfold py; /-> ⊢ Continuous fun y => d.pw a y * (2 * ↑π * Complex.I * ↑(d.p a c)) -/ fun_prop
@[fun_prop] lemma vy_cont (c a) : Continuous fun z : _ × _ => d.vy z.1 c a z.2 := by unfold vy; /-> ⊢ Continuous fun z => 2 * ↑π * Complex.I * ↑(d.p a c) - ∑ i, d.u' c (z.1 i - z.2) -/ fun_prop
@[fun_prop] lemma oy_cont (c a) : Continuous fun z : _ × _ => d.oy z.1 c a z.2 := by unfold oy; /-> ⊢ Continuous fun z => d.G (fun y => d.o' z.1 a y * d.vy z.1 c a y) z.2 -/ fun_prop
@[fun_prop] lemma sx_cont (i c) : Continuous fun z : _ × _ => d.sx z.1 i c z.2 := by unfold sx; /-> ⊢ Continuous fun z => ∑ j, slot (d.o z.1) (fun a => d.G fun y => d.o' z.1 a y * d.u' c (z.1 i - y)) j z.2 -/ fun_prop
@[fun_prop] lemma DX_cont (i c) : Continuous fun z : _ × _ => d.DX i c z.1 z.2 := by unfold DX; /-> ⊢ Continuous fun z => slot d.pw (d.py c) i z.1 * sla (d.o z.1) z.2 + sla d.pw z.1 * d.sx z.1 i c z.2 -/ fun_prop
@[fun_prop] lemma DY_cont (i c) : Continuous fun z : _ × _ => d.DY i c z.1 z.2 := by unfold DY; /-> ⊢ Continuous fun z => sla d.pw z.1 * slot (d.o z.1) (d.oy z.1 c) i z.2 -/ fun_prop
lemma pyth {X : Type} [TopologicalSpace X] [CompactSpace X] [MeasurableSpace X] [OpensMeasurableSpace X] {μ : Measure X} [IsFiniteMeasure μ] {f g : X → ℂ}
    (h : Continuous f) (k : Continuous g) (e : ∫ x, conj (f x) * g x ∂μ = 0) (a b) : ∫ x, ‖a * f x + b * g x‖ ^ 2 ∂μ = ‖a‖ ^ 2 * ∫ x, ‖f x‖ ^ 2 ∂μ + ‖b‖ ^ 2 * ∫ x, ‖g x‖ ^ 2 ∂μ := by
  trans ∫ x, ‖a‖ ^ 2 * ‖f x‖ ^ 2 + ‖b‖ ^ 2 * ‖g x‖ ^ 2 + (2 * conj a * b * (conj (f x) * g x)).re ∂μ
  --> ⊢ … = ∫ (x : X), ‖a‖ ^ 2 * ‖f x‖ ^ 2 + ‖b‖ ^ 2 * ‖g x‖ ^ 2 + (2 * (starRingEnd ℂ) a * b * ((starRingEnd ℂ) (f x) * g x)).re ∂μ
  · congr 1; ext x; simp [Complex.sq_norm, Complex.normSq_apply]; /-> x : X  ⊢ (long) -/ ring
  --> ⊢ ∫ (x : X), ‖a‖ ^ 2 * ‖f x‖ ^ 2 + ‖b‖ ^ 2 * ‖g x‖ ^ 2 + (2 * (starRingEnd ℂ) a * b * ((starRingEnd ℂ) (f x) * g x)).re ∂μ = …
  rw [integral_add ci ci, ← int_re ci]; isimp [e]; /-> ⊢ ‖a‖ ^ 2 * ∫ (a : X), ‖f a‖ ^ 2 ∂μ + ‖b‖ ^ 2 * ∫ (a : X), ‖g a‖ ^ 2 ∂μ + (2 * (starRingEnd ℂ) a * b * 0).re = ‖a‖ ^ 2 * ∫ (a : X), ‖f a‖ ^ 2 ∂μ + ‖b‖ ^ 2 * ∫ (a : X), ‖g a‖ ^ 2 ∂μ -/ simp
lemma kinX (c) : ∑ i, ∫ X, ∫ Y, ‖d.DX i c X Y‖ ^ 2 ∂pm N ∂pm N = ∑ a, (2 * π * d.p a c) ^ 2 + ∑ k ∈ d.B, (2 * π * k c * d.U k) ^ 2 * d.S k := by
  have e (X i) := pyth (by fun_prop) (by fun_prop) (d.sx_le X i c).1
  --> e : ∀ (X : Fin N → Tor) (i : Fin N) (a b : ℂ), ∫ (x : Fin N → Tor), ‖a * sla (d.o X) x + b * d.sx X i c x‖ ^ 2 ∂pm N = ‖a‖ ^ 2 * ∫ (x : Fin N → Tor), ‖sla (d.o X) x‖ ^ 2 ∂pm N + ‖b‖ ^ 2 * ∫ (x : Fin N → Tor), ‖d.sx X i c x‖ ^ 2 ∂pm N
  simp only [DX, e, (d.sx_le ..).2, Ex0 (d.oc _) (d.o_on _), mul_one]; isimp [Ex0 d.pw_cont d.on]
  --> ⊢ ∑ x, (∫ (x_1 : Fin N → Tor), ‖slot d.pw (d.py c) x x_1‖ ^ 2 ∂pm N + 1 * ∑ k ∈ d.B, … / ↑N) = ∑ a, (2 * π * ↑(d.p a c)) ^ 2 + ∑ k ∈ d.B, (2 * π * ↑(k c) * d.U k) ^ 2 * d.S k
  simp only [Finset.sum_add_distrib, slot, Ex_slot d.pw_cont d.on (d.py_cont c)]
  --> ⊢ ∑ a, ∫ (y : Tor), ‖d.py c a y‖ ^ 2 ∂tm + ∑ x, … = …
  simp [py, pw, mul_pow, ← Finset.sum_div, mul_div_cancel₀, d.pos.ne']
lemma kinY (c) : ∑ i, ∫ X, ∫ Y, ‖d.DY i c X Y‖ ^ 2 ∂pm N ∂pm N = ∑ a, (2 * π * d.p a c) ^ 2 + ∑ k ∈ d.B, (2 * π * k c * d.U k) ^ 2 * d.S k := by
  have e (X a) : ∫ y, ‖d.oy X c a y‖ ^ 2 ∂tm = (2 * π * d.p a c) ^ 2 + ∑ k ∈ d.B, ‖(2 * π * k c * d.U k / N : ℝ) * rk k X‖ ^ 2 := by
    trans ∫ y, ‖d.o' X a y * d.vy X c a y‖ ^ 2 ∂tm
    --> ⊢ ∫ (y : Tor), ‖d.oy X c a y‖ ^ 2 ∂tm = ∫ (y : Tor), ‖d.o' X a y * d.vy X c a y‖ ^ 2 ∂tm
    · simp only [← Complex.ofReal_inj, ← int_ofR, Complex.ofReal_pow, ← Complex.conj_mul']; /-> ⊢ ∫ (x : Tor), (starRingEnd ℂ) (d.oy X c a x) * d.oy X c a x ∂tm = ∫ (x : Tor), (starRingEnd ℂ) (d.o' X a x * d.vy X c a x) * (d.o' X a x * d.vy X c a x) ∂tm -/ exact d.G_inn (by fun_prop) (by fun_prop)
    --> ⊢ ∫ (y : Tor), ‖d.o' X a y * d.vy X c a y‖ ^ 2 ∂tm = …
    refine Eq.trans (by simp [o', pw, vy, ← sub_eq_add_neg]) ((pyth (μ := tm) (f := fun _ => 1) (g := fun y => ∑ i, d.u' c (X i - y)) (by fun_prop) (by fun_prop) (by isimp [u'_int]; simp) (2 * π * Complex.I * d.p a c) (-1)).trans ?_)
    --> ⊢ ‖2 * ↑π * Complex.I * ↑(d.p a c)‖ ^ 2 * ∫ (x : Tor), ‖1‖ ^ 2 ∂tm + ‖-1‖ ^ 2 * ∫ (x : Tor), ‖∑ i, d.u' c (X i - x)‖ ^ 2 ∂tm = …
    rw [← tp_sq]; simp only [u']; simp only [Finset.sum_comm (s := .univ)]; /-> ⊢ … + ‖-1‖ ^ 2 * ∫ (x : Tor), ‖∑ y ∈ d.B, ∑ x_1, ↑(2 * π * ↑(y c) * d.U y / ↑N) * en y (X x_1 - x)‖ ^ 2 ∂tm = (2 * π * ↑(d.p a c)) ^ 2 + ∫ (y : Tor), ‖∑ k ∈ d.B, … * (starRingEnd ℂ) (en k y)‖ ^ 2 ∂tm -/ simp [mul_pow, rk, en_sub', Finset.sum_mul, Finset.mul_sum, mul_assoc]
  have s (X) := Ex_slot (d.oc X) (d.o_on X) (d := d.oy X c) (by fun_prop)
  --> s : ∀ (X : Fin N → Tor), (∑ i, ∫ (x : Fin N → Tor), ‖slg (fun j a y => if j = i then d.oy X c a y else d.o X a y) x‖ ^ 2 ∂Measure.pi fun x => tm) = ∑ a, ∫ (y : Tor), ‖d.oy X c a y‖ ^ 2 ∂tm
  rw [← i_sum fun _ => by fun_prop]
  --> ⊢ ∫ (x : Fin N → Tor), ∑ i, ∫ (Y : Fin N → Tor), ‖d.DY i c x Y‖ ^ 2 ∂pm N ∂pm N = …
  simp only [DY, norm_mul, mul_pow ‖_‖, integral_const_mul, ← Finset.mul_sum, slot, s, e, Finset.sum_add_distrib, mul_add, Fin.sum_const, nsmul_eq_mul]
  --> ⊢ ∫ (x : Fin N → Tor), ‖sla d.pw x‖ ^ 2 * ∑ x, (2 * π * ↑(d.p x c)) ^ 2 + ‖sla d.pw x‖ ^ 2 * (↑N * ∑ x_1 ∈ d.B, ‖↑(2 * π * ↑(x_1 c) * d.U x_1 / ↑N)‖ ^ 2 * ‖rk x_1 x‖ ^ 2) ∂pm N = ∑ x, (2 * π * ↑(d.p x c)) ^ 2 + …
  simp only [Finset.mul_sum d.B, mul_left_comm (‖sla _ _‖ ^ 2)]; isimp [Ex0 d.pw_cont d.on, one_mul]; congr 2; ext k
  --> k : Z
  --> ⊢ ↑N * (‖↑(2 * π * ↑(k c) * d.U k / ↑N)‖ ^ 2 * ∫ (a : Fin N → Tor), ‖sla d.pw a‖ ^ 2 * ‖rk k a‖ ^ 2 ∂pm N) = …
  by_cases h : k = 0
  --> h : k = 0
  · simp [h]
  --> h : ¬k = 0
  rw [Complex.norm_real, Real.norm_eq_abs, sq_abs]; erw [d.E_rho h]; have := d.pos; /-> this : 0 < N  ⊢ ↑N * ((2 * π * ↑(k c) * d.U k / ↑N) ^ 2 * (↑N * d.S k)) = (2 * π * ↑(k c) * d.U k) ^ 2 * d.S k -/ field_simp
def n2 (z : Z) := ‖zz z‖ ^ 2
lemma DX_der (i c) (X Y : Fin N → Tor) : HasDerivAt (fun t => sla d.pw (fun j => X j + if j = i then fl c t else 0) * sla (d.o fun j => X j + if j = i then fl c t else 0) Y) (d.DX i c X Y) 0 := by
  have h1 := slot_der (o := d.pw) (d := d.py c) (c := c) (fun a y => by simp only [pw, py, en_add']; exact (en_fl _ c).const_mul _) i X
  --> h1 : HasDerivAt (fun t => sla d.pw fun j => X j + if j = i then fl c t else 0) (slot d.pw (d.py c) i X) 0
  have h2 := slg_der (F := fun t _ => d.o fun j => X j + if j = i then fl c t else 0) (x := fun _ => Y) fun a j => d.dX X a (Y j) i c
  --> h2 : HasDerivAt (fun t => slg (fun x => d.o fun j => X j + if j = i then fl c t else 0) Y) (∑ i_1, ↑(sn (Fin N)) * (Matrix.of fun a j => if j = i_1 then d.G (fun y => d.o' X a y * d.u' c (X i - y)) (Y i_1) else d.o (fun j => X j + if j = i then fl c 0 else 0) a (Y j)).det) 0
  refine (h1.fun_mul h2).congr_deriv ?_
  --> ⊢ slot d.pw (d.py c) i X * slg (fun x => d.o fun j => X j + if j = i then fl c 0 else 0) Y + (sla d.pw fun j => X j + if j = i then fl c 0 else 0) * ∑ i_1, ↑(sn (Fin N)) * (Matrix.of fun a j => if j = i_1 then d.G (fun y => d.o' X a y * d.u' c (X i - y)) (Y i_1) else d.o (fun j => X j + if j = i then fl c 0 else 0) a (Y j)).det = d.DX i c X Y
  simp only [fl_zero, ite_self, add_zero]
  --> ⊢ slot d.pw (d.py c) i X * slg (fun x => d.o fun j => X j) Y + (sla d.pw fun j => X j) * ∑ x, ↑(sn (Fin N)) * (Matrix.of fun a j => if j = x then d.G … (Y x) else d.o (fun j => X j) a (Y j)).det = d.DX i c X Y
  simp +contextual only [DX, sx, slot, sla, slg]
set_option maxHeartbeats 600000 in
theorem state {M} (h : M = N + N) : ∃ s : TS M, s.kin = 8 * π ^ 2 * N * (II N (fun z => d.P z * n2 z) + II N fun z => d.A z * n2 z) ∧
    ∀ k, ((∫ x, ‖s.f x‖ ^ 2 * ‖rk k x‖ ^ 2 ∂pm M : ℝ) : ℂ) = d.HH k + N - fc (fun r => d.gX r) k := by
  subst h
  --> ⊢ ∃ s, … ∧ ∀ (k : Z), ↑(∫ (x : Fin (N + N) → Tor), ‖s.f x‖ ^ 2 * ‖rk k x‖ ^ 2 ∂pm (N + N)) = …
  have split {F : (Fin (N + N) → Tor) → ℝ} (c : Continuous F) : ∫ x, F x ∂pm _ = ∫ X, ∫ Y, F (Fin.append X Y) ∂pm N ∂pm N := by
    have mp := ((measurePreserving_piCongrLeft (fun _ : Fin (N + N) => tm) finSumFinEquiv).symm.trans (measurePreserving_sumPiEquivProdPi fun _ => tm))
    --> mp : MeasurePreserving (⇑((MeasurableEquiv.piCongrLeft (fun x => Tor) finSumFinEquiv).symm.trans (MeasurableEquiv.sumPiEquivProdPi fun x => Tor))) (Measure.pi fun x => tm) ((Measure.pi fun i => tm).prod (Measure.pi fun i => tm))
    rw [integral_integral (f := fun X Y => F (Fin.append X Y)) (by have : OpensMeasurableSpace ((Fin N → Tor) × (Fin N → Tor)) := Prod.opensMeasurableSpace; exact ci (c.comp (Fin.continuous_append N N))), ← mp.integral_comp']
    --> ⊢ … = ∫ (x : Fin (N + N) → Tor), F (Fin.append (((MeasurableEquiv.piCongrLeft (fun x => Tor) finSumFinEquiv).symm.trans (MeasurableEquiv.sumPiEquivProdPi fun x => Tor)) x).1 (((MeasurableEquiv.piCongrLeft (fun x => Tor) finSumFinEquiv).symm.trans (MeasurableEquiv.sumPiEquivProdPi fun x => Tor)) x).2) ∂Measure.pi fun x => tm
    congr 1; ext x; /-> x : Fin (N + N) → Tor  ⊢ F x = F (Fin.append (((MeasurableEquiv.piCongrLeft (fun x => Tor) finSumFinEquiv).symm.trans (MeasurableEquiv.sumPiEquivProdPi fun x => Tor)) x).1 (((MeasurableEquiv.piCongrLeft (fun x => Tor) finSumFinEquiv).symm.trans (MeasurableEquiv.sumPiEquivProdPi fun x => Tor)) x).2) -/ exact congrArg F Fin.append_castAdd_natAdd.symm
  --> split : ∀ {F : (Fin (N + N) → Tor) → ℝ}, Continuous F → ∫ (x : Fin (N + N) → Tor), F x ∂pm (N + N) = ∫ (X : Fin N → Tor), ∫ (Y : Fin N → Tor), F (Fin.append X Y) ∂pm N ∂pm N
  have ne (i j : Fin N) : i.castAdd N ≠ j.natAdd N := by simp [Fin.ext_iff]; /-> ⊢ ¬↑i = ↑j + N -/ omega
  let X (x : Fin (N + N) → Tor) (i : Fin N) := x (i.castAdd N); let Y (x : Fin (N + N) → Tor) (i : Fin N) := x (i.natAdd N)
  let D (i : Fin (N + N)) (c x) : ℂ := i.addCases (d.DX · c (X x) (Y x)) (d.DY · c (X x) (Y x))
  have cD (i c) : Continuous (D i c) := by cases i using Fin.addCases <;> simp only [D, Fin.addCases_left, Fin.addCases_right] <;> fun_prop
  refine ⟨⟨fun x => sla d.pw (X x) * sla (d.o (X x)) (Y x), D, by fun_prop, cD, ?_, fun i c x => ?_, fun x s => ?_, ?_, fun i j h k x => ?_⟩, ?_, fun k => ?_⟩
  --> ⊢ ContDiff ℝ ∞ fun x => sla d.pw (X fun i => pj (x i)) * sla (d.o (X fun i => pj (x i))) (Y fun i => pj (x i))
  · simp only [sla, slg, Matrix.det_apply', Matrix.of_apply, X, Y, pw, en_pj]
    --> ⊢ ContDiff ℝ ∞ fun x => (↑(sn (Fin N)) * ∑ σ, ↑↑(Equiv.Perm.sign σ) * ∏ i, ex ⟪zz (d.p (σ i)), x (Fin.castAdd N i)⟫_ℝ) * (↑(sn (Fin N)) * ∑ σ, ↑↑(Equiv.Perm.sign σ) * ∏ i, d.o (fun i => pj (x (Fin.castAdd N i))) (σ i) (pj (x (Fin.natAdd N i))))
    exact .mul (by fun_prop) (contDiff_const.mul (.sum fun _ _ => contDiff_const.mul (contDiff_prod fun _ _ => d.o_sm (by fun_prop) (by fun_prop) _)))
  --> i : Fin (N + N);  c : Fin 3;  x : Fin (N + N) → Tor
  --> ⊢ HasDerivAt (fun t => sla d.pw (X fun j => x j + if j = i then fl c t else 0) * sla (d.o (X fun j => x j + if j = i then fl c t else 0)) (Y fun j => x j + if j = i then fl c t else 0)) (D i c x) 0
  · cases i using Fin.addCases with
    | left i =>
      --> i : Fin N
      --> ⊢ HasDerivAt (fun t => sla d.pw (X fun j => x j + if j = Fin.castAdd N i then fl c t else 0) * sla (d.o (X fun j => x j + if j = Fin.castAdd N i then fl c t else 0)) (Y fun j => x j + if j = Fin.castAdd N i then fl c t else 0)) (D (Fin.castAdd N i) c x) 0
      simp only [D, X, Y, Fin.addCases_left, Fin.castAdd_inj, (ne _ _).symm, if_false, add_zero]
      --> ⊢ HasDerivAt (fun t => (sla d.pw fun i_1 => x (Fin.castAdd N i_1) + if i_1 = i then fl c t else 0) * sla (d.o fun i_1 => x (Fin.castAdd N i_1) + if i_1 = i then fl c t else 0) fun i => x (Fin.natAdd N i)) (d.DX i c (fun i => x (Fin.castAdd N i)) fun i => x (Fin.natAdd N i)) 0
      exact d.DX_der i c (X x) (Y x)
    | right i =>
      --> i : Fin N
      --> ⊢ HasDerivAt (fun t => sla d.pw (X fun j => x j + if j = Fin.natAdd N i then fl c t else 0) * sla (d.o (X fun j => x j + if j = Fin.natAdd N i then fl c t else 0)) (Y fun j => x j + if j = Fin.natAdd N i then fl c t else 0)) (D (Fin.natAdd N i) c x) 0
      simp only [D, X, Y, Fin.addCases_right, Fin.natAdd_inj, ne, if_false, add_zero]
      --> ⊢ HasDerivAt (fun t => (sla d.pw fun i => x (Fin.castAdd N i)) * sla (d.o fun i => x (Fin.castAdd N i)) fun i_1 => x (Fin.natAdd N i_1) + if i_1 = i then fl c t else 0) (d.DY i c (fun i => x (Fin.castAdd N i)) fun i => x (Fin.natAdd N i)) 0
      exact (slot_der (o := d.o (X x)) (d.dY (X x) c) i (Y x)).const_mul _
  --> x : Fin (N + N) → Tor;  s : Tor
  --> ⊢ ‖sla d.pw (X fun i => x i + s) * sla (d.o (X fun i => x i + s)) (Y fun i => x i + s)‖ = ‖sla d.pw (X x) * sla (d.o (X x)) (Y x)‖
  · simp only [norm_mul]; refine congrArg₂ _ (sla_sh (p := d.p) (by simp [pw, en_add', mul_comm]) _) (sla_sh (p := d.p) (fun a y => ?_) _)
    --> a : Fin N;  y : Tor  ⊢ d.o (X fun i => x i + s) a (y + s) = en (d.p a) s * d.o (X x) a y
    rw [o, o, ← G_sh, ← G_mul]; congr 1; ext y; simp [o', pw, ph, X, en_add']; /-> ⊢ en (d.p a) y * en (d.p a) s * (starRingEnd ℂ) (ei (∑ x_1, d.u (x (Fin.castAdd N x_1) - y))) = en (d.p a) s * (en (d.p a) y * (starRingEnd ℂ) (ei (∑ x_1, d.u (x (Fin.castAdd N x_1) - y)))) -/ ring
  --> ⊢ ∫ (x : Fin (N + N) → Tor), ‖sla d.pw (X x) * sla (d.o (X x)) (Y x)‖ ^ 2 ∂pm (N + N) = 1
  · rw [split (by fun_prop)]; /-> ⊢ ∫ (X_1 : Fin N → Tor), ∫ (Y_1 : Fin N → Tor), ‖sla d.pw (X (Fin.append X_1 Y_1)) * sla (d.o (X (Fin.append X_1 Y_1))) (Y (Fin.append X_1 Y_1))‖ ^ 2 ∂pm N ∂pm N = 1 -/ simp only [X, Y, Fin.append_left, Fin.append_right, norm_mul, mul_pow, integral_const_mul, Ex0 (d.oc _) (d.o_on _), mul_one, Ex0 d.pw_cont d.on]
  --> i j : Fin (N + N);  h : i ≠ j;  k : ↑i < (N + N) / 2 ↔ ↑j < (N + N) / 2;  x : Fin (N + N) → Tor
  --> ⊢ sla d.pw (X (x ∘ ⇑(Equiv.swap i j))) * sla (d.o (X (x ∘ ⇑(Equiv.swap i j)))) (Y (x ∘ ⇑(Equiv.swap i j))) = -(sla d.pw (X x) * sla (d.o (X x)) (Y x))
  · cases i using Fin.addCases <;> cases j using Fin.addCases <;> rename_i i j
    --> i j : Fin N;  h : Fin.castAdd N i ≠ Fin.castAdd N j
    --> k : ↑(Fin.castAdd N i) < (N + N) / 2 ↔ ↑(Fin.castAdd N j) < (N + N) / 2
    --> ⊢ sla d.pw (X (x ∘ ⇑(Equiv.swap (Fin.castAdd N i) (Fin.castAdd N j)))) * sla (d.o (X (x ∘ ⇑(Equiv.swap (Fin.castAdd N i) (Fin.castAdd N j))))) (Y (x ∘ ⇑(Equiv.swap (Fin.castAdd N i) (Fin.castAdd N j)))) = …
    · simp only [X, Y, Function.comp_apply, (Fin.castAdd_injective _ _).swap_apply, Equiv.swap_apply_of_ne_of_ne (ne _ _).symm (ne _ _).symm]
      --> ⊢ ((sla d.pw fun i_1 => x (Fin.castAdd N ((Equiv.swap i j) i_1))) * sla (d.o fun i_1 => x (Fin.castAdd N ((Equiv.swap i j) i_1))) fun i => x (Fin.natAdd N i)) = -((sla d.pw fun i => x (Fin.castAdd N i)) * sla (d.o fun i => x (Fin.castAdd N i)) fun i => x (Fin.natAdd N i))
      have this (X : Fin N → Tor) : d.o (fun l => X (Equiv.swap i j l)) = d.o X := by unfold o o' ph; /-> ⊢ (fun a y => d.G (fun y => d.pw a y * (starRingEnd ℂ) (ei (∑ i_1, d.u ((fun l => X ((Equiv.swap i j) l)) i_1 - y)))) y) = fun a y => d.G (fun y => d.pw a y * (starRingEnd ℂ) (ei (∑ i, d.u (X i - y)))) y -/ simp only [fun y => Equiv.sum_comp (.swap i j) fun l => d.u (X l - y)]
      rw [sla_swap (i := i) (j := j) _ (fun e => h (by rw [e])) (X x), this (X x), neg_mul]
    --> i j : Fin N;  h : Fin.castAdd N i ≠ Fin.natAdd N j
    --> k : ↑(Fin.castAdd N i) < (N + N) / 2 ↔ ↑(Fin.natAdd N j) < (N + N) / 2
    --> ⊢ sla d.pw (X (x ∘ ⇑(Equiv.swap (Fin.castAdd N i) (Fin.natAdd N j)))) * sla (d.o (X (x ∘ ⇑(Equiv.swap (Fin.castAdd N i) (Fin.natAdd N j))))) (Y (x ∘ ⇑(Equiv.swap (Fin.castAdd N i) (Fin.natAdd N j)))) = …
    · simp at k; /-> k : ↑i < (N + N) / 2 ↔ ↑j + N < (N + N) / 2 -/ omega
    --> i j : Fin N;  h : Fin.natAdd N i ≠ Fin.castAdd N j
    --> k : ↑(Fin.natAdd N i) < (N + N) / 2 ↔ ↑(Fin.castAdd N j) < (N + N) / 2
    --> ⊢ sla d.pw (X (x ∘ ⇑(Equiv.swap (Fin.natAdd N i) (Fin.castAdd N j)))) * sla (d.o (X (x ∘ ⇑(Equiv.swap (Fin.natAdd N i) (Fin.castAdd N j))))) (Y (x ∘ ⇑(Equiv.swap (Fin.natAdd N i) (Fin.castAdd N j)))) = …
    · simp at k; /-> k : ↑i + N < (N + N) / 2 ↔ ↑j < (N + N) / 2 -/ omega
    --> i j : Fin N;  h : Fin.natAdd N i ≠ Fin.natAdd N j
    --> k : ↑(Fin.natAdd N i) < (N + N) / 2 ↔ ↑(Fin.natAdd N j) < (N + N) / 2
    --> ⊢ sla d.pw (X (x ∘ ⇑(Equiv.swap (Fin.natAdd N i) (Fin.natAdd N j)))) * sla (d.o (X (x ∘ ⇑(Equiv.swap (Fin.natAdd N i) (Fin.natAdd N j))))) (Y (x ∘ ⇑(Equiv.swap (Fin.natAdd N i) (Fin.natAdd N j)))) = …
    · simp only [X, Y, Function.comp_apply, (Fin.natAdd_injective _ _).swap_apply, Equiv.swap_apply_of_ne_of_ne (ne _ _) (ne _ _)]
      --> ⊢ ((sla d.pw fun i => x (Fin.castAdd N i)) * sla (d.o fun i => x (Fin.castAdd N i)) fun i_1 => x (Fin.natAdd N ((Equiv.swap i j) i_1))) = -((sla d.pw fun i => x (Fin.castAdd N i)) * sla (d.o fun i => x (Fin.castAdd N i)) fun i => x (Fin.natAdd N i))
      rw [sla_swap (i := i) (j := j) _ (fun e => h (by rw [e])) (Y x), mul_neg]
  --> ⊢ { f := fun x => sla d.pw (X x) * sla (d.o (X x)) (Y x), D := D, cf := ⋯, cD := cD, sm := ⋯, der := ⋯, inv := ⋯, one := ⋯, anti := ⋯ }.kin = …
  · simp only [TS.kin, split ((cD _ _).norm.fun_pow 2), Fin.sum_univ_add]
    --> ⊢ ∑ x, (∑ i, ∫ (X : Fin N → Tor), ∫ (Y : Fin N → Tor), ‖D (Fin.castAdd N i) x (Fin.append X Y)‖ ^ 2 ∂pm N ∂pm N + ∑ i, ∫ (X : Fin N → Tor), ∫ (Y : Fin N → Tor), ‖D (Fin.natAdd N i) x (Fin.append X Y)‖ ^ 2 ∂pm N ∂pm N) = …
    simp only [D, X, Y, Fin.addCases_left, Fin.addCases_right, Fin.append_left, Fin.append_right, kinX, kinY]
    --> ⊢ ∑ x, (∑ a, (2 * π * ↑(d.p a x)) ^ 2 + ∑ k ∈ d.B, (2 * π * ↑(k x) * d.U k) ^ 2 * d.S k + (∑ a, (2 * π * ↑(d.p a x)) ^ 2 + ∑ k ∈ d.B, (2 * π * ↑(k x) * d.U k) ^ 2 * d.S k)) = …
    rw [mul_assoc, mul_add, ← sumP, IA]
    --> ⊢ … = 8 * π ^ 2 * (∑ a, n2 (d.p a) + ↑N * ∑ k ∈ d.B, d.A k / ↑N * n2 k)
    simp only [n2, EuclideanSpace.real_norm_sq_eq, Finset.mul_sum, ← two_mul, Finset.sum_add_distrib, mul_add, A, zz_ap]
    --> ⊢ ∑ x, ∑ i, 2 * (2 * π * ↑(d.p i x)) ^ 2 + ∑ x, ∑ i ∈ d.B, 2 * ((2 * π * ↑(i x) * d.U i) ^ 2 * d.S i) = ∑ x, ∑ i, 8 * π ^ 2 * ↑(d.p x i) ^ 2 + ∑ x ∈ d.B, ∑ i, 8 * π ^ 2 * (↑N * (d.U x * d.U x * d.S x / ↑N * ↑(x i) ^ 2))
    have := d.pos
    --> this : 0 < N
    congr 1 <;> rw [Finset.sum_comm] <;> congr! 2 <;> field_simp <;> ring
  --> k : Z
  --> ⊢ ↑(∫ (x : Fin (N + N) → Tor), ‖{ f := fun x => sla d.pw (X x) * sla (d.o (X x)) (Y x), D := D, cf := ⋯, cD := cD, sm := ⋯, der := ⋯, inv := ⋯, one := ⋯, anti := ⋯ }.f x‖ ^ 2 * ‖rk k x‖ ^ 2 ∂pm (N + N)) = …
  · rw [split (by fun_prop), ← rho2]; /-> ⊢ ↑(∫ (X_1 : Fin N → Tor), ∫ (Y_1 : Fin N → Tor), ‖… (Fin.append X_1 Y_1)‖ ^ 2 * ‖rk k (Fin.append X_1 Y_1)‖ ^ 2 ∂pm N ∂pm N) = ↑(∫ (X : Fin N → Tor), ∫ (Y : Fin N → Tor), d.de X * (‖sla (d.o X) Y‖ ^ 2 * ‖rk k X + rk k Y‖ ^ 2) ∂pm N ∂pm N) -/ simp only [X, Y, rk, Fin.sum_univ_add, Fin.append_left, Fin.append_right, norm_mul, mul_pow, de, mul_assoc]
end Dat
end J
end
noncomputable section
namespace J
open MeasureTheory Filter Topology Set ComplexConjugate
open scoped Real InnerProductSpace
/-! From a state on the torus to a state in all of space. -/
open scoped ContDiff
open Function (update)
variable {M n : ℕ}
instance piB : BorelSpace (Fin M → Space) := Pi.borelSpace
instance piO : OpensMeasurableSpace (Fin M → Space) := Pi.opensMeasurableSpace
def CA (n : ℕ) (b : ℝ) := ∀ ψ, IsState (n ^ 3) (n ^ 3 / 2) ψ → n ^ 3 * b ≤ energy (coulomb n) ψ
def ee (i : Fin M) (c : Fin 3) : Fin M → Space := Pi.single i (EuclideanSpace.single c 1)
lemma sq_int {F : Type} [NormedAddCommGroup F] {ψ : (Fin M → Space) → F} (c : Continuous ψ) (s : HasCompactSupport ψ) : Integrable (‖ψ ·‖ ^ 2) :=
  (c.norm.fun_pow 2).integrable_of_hasCompactSupport (s.mono fun x => by simp)
lemma der_int {F : Type} [NormedAddCommGroup F] [NormedSpace ℝ F] {ψ : (Fin M → Space) → F} (c : ContDiff ℝ ∞ ψ) (s : HasCompactSupport ψ) (e) : Integrable (‖fderiv ℝ ψ · e‖ ^ 2) :=
  sq_int ((c.continuous_fderiv (by simp)).clm_apply continuous_const) (s.fderiv_apply ℝ e)
lemma CA.real {b} (h : CA n b) {ψ : (Fin (n ^ 3) → Space) → ℝ} (c : ContDiff ℝ ∞ ψ) (s : HasCompactSupport ψ)
    (a : ∀ i j : Fin (n ^ 3), i ≠ j → (i.val < n ^ 3 / 2 ↔ j.val < n ^ 3 / 2) → ∀ x, ψ (x ∘ Equiv.swap i j) = -ψ x) :
    n ^ 3 * b * ∫ x, ‖ψ x‖ ^ 2 ≤ (∑ i, ∑ c, ∫ x, ‖fderiv ℝ ψ x (ee i c)‖ ^ 2) / 2 + ∫ x, coulomb n x * ‖ψ x‖ ^ 2 := by
  rcases (show 0 ≤ ∫ x, ‖ψ x‖ ^ 2 by positivity).eq_or_lt with z | z
  --> z : 0 = ∫ (x : Fin (n ^ 3) → Space), ‖ψ x‖ ^ 2
  · have := ((c.continuous.norm.fun_pow 2).ae_eq_iff_eq volume continuous_zero).1 ((integral_eq_zero_iff_of_nonneg (fun _ => sq_nonneg _) (sq_int c.continuous s)).1 z.symm)
    --> this : (fun i => ‖ψ i‖ ^ 2) = 0
    obtain rfl : ψ = 0 := by simpa [funext_iff] using this
    --> ⊢ ↑n ^ 3 * b * ∫ (x : Fin (n ^ 3) → Space), ‖0 x‖ ^ 2 ≤ (∑ i, ∑ c, ∫ (x : Fin (n ^ 3) → Space), ‖(fderiv ℝ 0 x) (ee i c)‖ ^ 2) / 2 + ∫ (x : Fin (n ^ 3) → Space), coulomb n x * ‖0 x‖ ^ 2
    simp
  --> z : 0 < ∫ (x : Fin (n ^ 3) → Space), ‖ψ x‖ ^ 2
  rw [← Finset.sum_congr rfl fun i _ => integral_finset_sum _ fun _ _ => der_int c s _, ← integral_finset_sum _ fun _ _ => integrable_finset_sum _ fun _ _ => der_int c s _]
  --> ⊢ … ≤ (∫ (a : Fin (n ^ 3) → Space), ∑ i, ∑ i_1, ‖(fderiv ℝ ψ a) (ee i i_1)‖ ^ 2) / 2 + …
  simp only [Real.norm_eq_abs, sq_abs] at z ⊢
  --> z : 0 < ∫ (x : Fin (n ^ 3) → Space), ψ x ^ 2
  --> ⊢ ↑n ^ 3 * b * ∫ (x : Fin (n ^ 3) → Space), ψ x ^ 2 ≤ (∫ (a : Fin (n ^ 3) → Space), ∑ x, ∑ x_1, (fderiv ℝ ψ a) (ee x x_1) ^ 2) / 2 + ∫ (x : Fin (n ^ 3) → Space), coulomb n x * ψ x ^ 2
  obtain ⟨t, ht⟩ : ∃ t : ℝ, t ^ 2 = (∫ x, ψ x ^ 2)⁻¹ := ⟨_, Real.sq_sqrt (by positivity)⟩
  have := h (t • ψ) ⟨c.const_smul t, s.comp_left (mul_zero t), fun i j h k x => by simp [a i j h k], by simp [mul_pow, integral_const_mul, ht, z.ne']⟩
  --> this : ↑n ^ 3 * b ≤ energy (coulomb n) (t • ψ)
  grw [this]; simp [energy, kinetic, fderiv_const_smul_field, mul_pow, ← Finset.mul_sum, mul_left_comm (coulomb _ _), integral_const_mul, ht, ee]; apply le_of_eq; /-> ⊢ (2⁻¹ * ((∫ (x : Fin (n ^ 3) → Space), ψ x ^ 2)⁻¹ * ∫ (a : Fin (n ^ 3) → Space), ∑ i, ∑ i_1, (fderiv ℝ ψ a) (Pi.single i (EuclideanSpace.single i_1 1)) ^ 2) + (∫ (x : Fin (n ^ 3) → Space), ψ x ^ 2)⁻¹ * ∫ (a : Fin (n ^ 3) → Space), coulomb n a * ψ a ^ 2) * … = (∫ (a : Fin (n ^ 3) → Space), ∑ x, ∑ x_1, (fderiv ℝ ψ a) (Pi.single x (EuclideanSpace.single x_1 1)) ^ 2) / 2 + … -/ field_simp
lemma CA.cplx {b} (h : CA n b) (n0 : 0 < n) {ψ : (Fin (n ^ 3) → Space) → ℂ} (c : ContDiff ℝ ∞ ψ) (s : HasCompactSupport ψ)
    (a : ∀ i j : Fin (n ^ 3), i ≠ j → (i.val < n ^ 3 / 2 ↔ j.val < n ^ 3 / 2) → ∀ x, ψ (x ∘ Equiv.swap i j) = -ψ x) :
    n ^ 3 * b * ∫ x, ‖ψ x‖ ^ 2 ≤ (∑ i, ∑ c, ∫ x, ‖fderiv ℝ ψ x (ee i c)‖ ^ 2) / 2 + ∫ x, CC n co x * ‖ψ x‖ ^ 2 := by
  have c' (l : ℂ →L[ℝ] ℝ) := l.contDiff.comp c; have s' (l : ℂ →L[ℝ] ℝ) := s.comp_left l.map_zero
  --> c' : ∀ (l : ℂ →L[ℝ] ℝ), ContDiff ℝ ∞ (⇑l ∘ ψ);  s' : ∀ (l : ℂ →L[ℝ] ℝ), HasCompactSupport (⇑l ∘ ψ)
  have k (l) := h.real (c' l) (s' l) fun i j h k x => by simp [a i j h k]
  --> k : ∀ (l : ℂ →L[ℝ] ℝ), ↑n ^ 3 * b * ∫ (x : Fin (n ^ 3) → Space), ‖(⇑l ∘ ψ) x‖ ^ 2 ≤ (∑ i, ∑ c, ∫ (x : Fin (n ^ 3) → Space), ‖(fderiv ℝ (⇑l ∘ ψ) x) (ee i c)‖ ^ 2) / 2 + ∫ (x : Fin (n ^ 3) → Space), coulomb n x * ‖(⇑l ∘ ψ) x‖ ^ 2
  have := add_le_add (k Complex.reCLM) (k Complex.imCLM)
  have i (l : ℂ →L[ℝ] ℝ) : Integrable fun x => CC n co x * ‖(l ∘ ψ) x‖ ^ 2 := by simpa using co_ker.psi n0 (c' l).continuous (s' l)
  rw [← mul_add, ← integral_add (sq_int (c' _).continuous (s' _)) (sq_int (c' _).continuous (s' _)), add_add_add_comm, ← add_div, coulomb_eq n0, ← integral_add (i _) (i _)] at this
  --> this : ↑n ^ 3 * b * ∫ (a : Fin (n ^ 3) → Space), ‖(⇑Complex.reCLM ∘ ψ) a‖ ^ 2 + ‖(⇑Complex.imCLM ∘ ψ) a‖ ^ 2 ≤ ((∑ i, ∑ c, ∫ (x : Fin (n ^ 3) → Space), ‖(fderiv ℝ (⇑Complex.reCLM ∘ ψ) x) (ee i c)‖ ^ 2) + ∑ i, ∑ c, ∫ (x : Fin (n ^ 3) → Space), ‖(fderiv ℝ (⇑Complex.imCLM ∘ ψ) x) (ee i c)‖ ^ 2) / 2 + ∫ (a : Fin (n ^ 3) → Space), CC n co a * ‖(⇑Complex.reCLM ∘ ψ) a‖ ^ 2 + CC n co a * ‖(⇑Complex.imCLM ∘ ψ) a‖ ^ 2
  simp only [← Finset.sum_add_distrib, ← integral_add (der_int (c' _) (s' _) _) (der_int (c' _) (s' _) _)] at this
  --> this : … ≤ (∑ x, ∑ x_1, ∫ (a : Fin (n ^ 3) → Space), ‖(fderiv ℝ (⇑Complex.reCLM ∘ ψ) a) (ee x x_1)‖ ^ 2 + ‖(fderiv ℝ (⇑Complex.imCLM ∘ ψ) a) (ee x x_1)‖ ^ 2) / 2 + …
  have d (l : ℂ →L[ℝ] ℝ) (x) := (l.hasFDerivAt.comp x (c.differentiable (by simp) x).hasFDerivAt).fderiv
  --> d : ∀ (l : ℂ →L[ℝ] ℝ) (x : Fin (n ^ 3) → Space), fderiv ℝ (⇑l ∘ ψ) x = l ∘SL fderiv ℝ ψ x
  have e (z : ℂ) : ‖Complex.reCLM z‖ ^ 2 + ‖Complex.imCLM z‖ ^ 2 = ‖z‖ ^ 2 := by rw [Complex.sq_norm]; /-> ⊢ ‖Complex.reCLM z‖ ^ 2 + ‖Complex.imCLM z‖ ^ 2 = Complex.normSq z -/ simp [Complex.normSq_apply, sq]
  simpa only [d, ContinuousLinearMap.comp_apply, Function.comp_apply, ← mul_add, e] using this
lemma prod_der {f : Fin M → ℝ → ℝ} {d} (i) (h : HasDerivAt (f i) d 0) {g : Fin M → ℝ} (k : ∀ j ≠ i, ∀ t, f j t = g j) : HasDerivAt (fun t => ∏ j, f j t) (∏ j, if j = i then d else g j) 0 := by
  simp only [Fintype.prod_eq_mul_prod_compl i, if_true]
  --> ⊢ HasDerivAt (fun t => f i t * ∏ j ∈ {i}ᶜ, f j t) (d * ∏ j ∈ {i}ᶜ, if j = i then d else g j) 0
  exact (h.mul_const _).congr_of_eventuallyEq (.of_forall fun t => congrArg _ (Finset.prod_congr rfl (by simp +contextual [k])))
namespace TS
variable (s : TS M)
lemma marg1 (i a) : ∫ x, ‖s.f (update x i a)‖ ^ 2 ∂pm M = 1 := by
  have e (a) : ∫ x, ‖s.f (update x i a)‖ ^ 2 ∂pm M = ∫ x, ‖s.f (update x i 0)‖ ^ 2 ∂pm M := by
    rw [← integral_add_right_eq_self _ fun _ => a]; congr 1; ext x; rw [← s.inv (update x i 0) a]; congr 3; ext1 j; simp only [Function.update_apply]; /-> x : Fin M → Tor;  j : Fin M  ⊢ (if j = i then a else (x + fun x => a) j) = (if j = i then 0 else x j) + a -/ split_ifs <;> simp
  refine .trans ?_ s.one; rw [mp_int (upd_mp tm (fun _ => tm) i (by simp)) (‖s.f ·‖ ^ 2), integral_prod _ ci, e]
  --> ⊢ ∫ (x : Fin M → Tor), ‖s.f (update x i 0)‖ ^ 2 ∂pm M = ∫ (x : Tor), ∫ (y : Fin M → Tor), ‖s.f (update (x, y).2 i (x, y).1)‖ ^ 2 ∂Measure.pi fun x => tm ∂tm
  exact .trans (by simp) (integral_congr_ae (.of_forall e)).symm
def g2 (i j r) := ∫ x, ‖s.f (update (update x j 0) i r)‖ ^ 2 ∂pm M
@[fun_prop] lemma g2_c (i j) : Continuous (s.g2 i j) := by unfold g2; /-> ⊢ Continuous fun r => ∫ (x : Fin M → Tor), ‖s.f (update (update x j 0) i r)‖ ^ 2 ∂pm M -/ fun_prop
variable {X : Type} [MeasurableSpace X] {μ : Measure X} {p : X → Tor}
lemma bdd {K : Type} [RCLike K] {F : X → K} (i : Integrable F μ) {l : X → Fin M → Tor} (m : Measurable l) : Integrable (fun x => ‖s.f (l x)‖ ^ 2 • F x) μ := by
  obtain ⟨C, h⟩ := (HasCompactSupport.of_compactSpace _).exists_bound_of_continuous (s.cf.norm.fun_pow 2)
  --> C : ℝ;  h : ∀ (x : Fin M → Tor), ‖‖s.f x‖ ^ 2‖ ≤ C
  exact i.bdd_smul C ((s.cf.norm.fun_pow 2).measurable.comp m).aestronglyMeasurable (.of_forall fun _ => h _)
variable [IsProbabilityMeasure μ] (mp : MeasurePreserving p μ tm)
include mp
lemma marg2 {i j} (h : i ≠ j) {K : Type} [RCLike K] {F : X × X → K} (hF : Integrable F (μ.prod μ)) :
    ∫ x, ‖s.f fun l => p (x l)‖ ^ 2 • F (x i, x j) ∂(.pi fun _ => μ) = ∫ z, s.g2 i j (p z.1 - p z.2) • F z ∂μ.prod μ := by
  have u (i : Fin M) := upd_mp μ (fun _ => μ) i (by simp)
  --> u : ∀ (i : Fin M), MeasurePreserving (fun z => update z.2 i z.1) (μ.prod (Measure.pi fun x => μ)) (Measure.pi fun x => μ)
  have m := ((u i).comp ((MeasurePreserving.id μ).prod (u j))).comp (measurePreserving_prodAssoc ..)
  --> m : MeasurePreserving (((fun z => update z.2 i z.1) ∘ Prod.map id fun z => update z.2 j z.1) ∘ ⇑MeasurableEquiv.prodAssoc) ((μ.prod μ).prod (Measure.pi fun x => μ)) (Measure.pi fun x => μ)
  have := mp.1
  --> this : Measurable p
  have I := s.bdd ((pair_mp μ h).integrable_comp_of_integrable hF) (l := fun x l => p (x l)) (by fun_prop)
  --> I : Integrable (fun x => ‖s.f fun l => p (x l)‖ ^ 2 • (F ∘ fun x => (x i, x j)) x) (Measure.pi fun x => μ)
  refine (mp_int m _ I.1).trans ((integral_prod _ (m.integrable_comp_of_integrable I)).trans ?_); congr 1; ext z
  --> z : X × X
  --> ⊢ (∫ (y : Fin M → X), ((fun x => ‖s.f fun l => p (x l)‖ ^ 2 • (F ∘ fun x => (x i, x j)) x) ∘ ((fun z => update z.2 i z.1) ∘ Prod.map id fun z => update z.2 j z.1) ∘ ⇑MeasurableEquiv.prodAssoc) (z, y) ∂Measure.pi fun x => μ) = s.g2 i j (p z.1 - p z.2) • F z
  simp [MeasurableEquiv.prodAssoc, h.symm, integral_smul_const]; congr 1
  --> ⊢ (∫ (x : Fin M → X), ‖s.f fun l => p (update (update x j z.2) i z.1 l)‖ ^ 2 ∂Measure.pi fun x => μ) = s.g2 i j (p z.1 - p z.2)
  rw [g2, mp_int (measurePreserving_pi _ _ fun _ => (measurePreserving_sub_right tm (p z.2)).comp mp) _]; congr 1; ext x
  --> x : Fin M → X
  --> ⊢ … = ‖s.f (update (update (fun i => ((fun x => x - p z.2) ∘ p) (x i)) j 0) i (p z.1 - p z.2))‖ ^ 2
  symm; rw [← s.inv _ (p z.2)]; congr 3; ext1 j; simp only [Function.update_apply]; split_ifs <;> simp
omit mp
def g (r) := ∑ i, ∑ j ∈ {i}ᶜ, s.g2 i j r
@[fun_prop] lemma g_c : Continuous s.g := by unfold g; /-> ⊢ Continuous fun r => ∑ i, ∑ j ∈ {i}ᶜ, s.g2 i j r -/ fun_prop
include mp in
lemma marg {K : Type} [RCLike K] {F : X × X → K} (hF : Integrable F (μ.prod μ)) :
    ∫ x, ‖s.f fun l => p (x l)‖ ^ 2 • (∑ i, ∑ j, F (x i, x j) - ∑ i, F (x i, x i)) ∂(.pi fun _ => μ) = ∫ z, s.g (p z.1 - p z.2) • F z ∂μ.prod μ := by
  have := mp.1
  --> this : Measurable p
  have ne {i j : Fin M} (h : j ∈ ({i}ᶜ : Finset _)) : i ≠ j := by simpa [eq_comm] using h
  have I (i j h) : Integrable (fun x => ‖s.f fun l => p (x l)‖ ^ 2 • F (x i, x j)) (.pi fun _ => μ) := s.bdd ((pair_mp μ (ne h)).integrable_comp_of_integrable hF) (by fun_prop)
  --> I : ∀ (i j : Fin M), j ∈ {i}ᶜ → Integrable (fun x => ‖s.f fun l => p (x l)‖ ^ 2 • F (x i, x j)) (Measure.pi fun x => μ)
  have L (i j) : Integrable (fun z => s.g2 i j (p z.1 - p z.2) • F z) (μ.prod μ) :=
    let ⟨C, h⟩ := (HasCompactSupport.of_compactSpace _).exists_bound_of_continuous (s.g2_c i j)
    hF.bdd_smul C (Measurable.aestronglyMeasurable (by fun_prop)) (.of_forall fun z => h (p z.1 - p z.2))
  have e (i : Fin M) (f : Fin M → K) : ∑ j, f j - f i = ∑ j ∈ {i}ᶜ, f j := by simp [Fintype.sum_eq_add_sum_compl i]
  simp only [← Finset.sum_sub_distrib, fun (x : Fin M → X) i => e i fun j => F (x i, x j), Finset.smul_sum, g, Finset.sum_smul]
  --> ⊢ (∫ (x : Fin M → X), ∑ x_1, ∑ x_2 ∈ {x_1}ᶜ, ‖s.f fun l => p (x l)‖ ^ 2 • F (x x_1, x x_2) ∂Measure.pi fun x => μ) = ∫ (z : X × X), ∑ x, ∑ i ∈ {x}ᶜ, s.g2 x i (p z.1 - p z.2) • F z ∂μ.prod μ
  rw [integral_finset_sum _ fun i _ => integrable_finset_sum _ (I i), integral_finset_sum _ fun i _ => integrable_finset_sum _ fun j _ => L i j]; congr 1; ext i
  --> i : Fin M
  --> ⊢ (∫ (a : Fin M → X), ∑ i_1 ∈ {i}ᶜ, ‖s.f fun l => p (a l)‖ ^ 2 • F (a i, a i_1) ∂Measure.pi fun x => μ) = ∫ (a : X × X), ∑ i_1 ∈ {i}ᶜ, s.g2 i i_1 (p a.1 - p a.2) • F a ∂μ.prod μ
  rw [integral_finset_sum _ (I i), integral_finset_sum _ fun j _ => L i j]
  --> ⊢ (∑ i_1 ∈ {i}ᶜ, ∫ (a : Fin M → X), … ∂Measure.pi fun x => μ) = ∑ i_1 ∈ {i}ᶜ, ∫ (a : X × X), s.g2 i i_1 (p a.1 - p a.2) • F a ∂μ.prod μ
  exact Finset.sum_congr rfl fun j h => s.marg2 mp (ne h) hF
lemma g_fc (k) : fc (fun r => s.g r) k = (∫ x, ‖s.f x‖ ^ 2 * ‖rk k x‖ ^ 2 ∂pm M - M : ℝ) := by
  refine Eq.trans ?_ ((s.marg (.id tm) (F := fun z => conj (en k (z.1 - z.2))) ci).symm.trans ?_)
  --> ⊢ fc (fun r => ↑(s.g r)) k = ∫ (z : Tor × Tor), s.g (id z.1 - id z.2) • (starRingEnd ℂ) (en k (z.1 - z.2)) ∂tm.prod tm
  · rw [integral_prod_symm _ ci]; simp only [id, integral_sub_right_eq_self fun r => s.g r • conj (en k r)]; /-> ⊢ fc (fun r => ↑(s.g r)) k = ∫ (y : Tor), ∫ (x : Tor), s.g x • (starRingEnd ℂ) (en k x) ∂tm ∂tm -/ simp [fc, mul_comm]
  --> ⊢ (∫ (x : Fin M → Tor), ‖s.f fun l => id (x l)‖ ^ 2 • (∑ i, ∑ j, (starRingEnd ℂ) (en k ((x i, x j).1 - (x i, x j).2)) - ∑ i, (starRingEnd ℂ) (en k ((x i, x i).1 - (x i, x i).2))) ∂Measure.pi fun x => tm) = …
  rw [show (M:ℝ) = (∫ x, ‖s.f x‖ ^ 2 ∂pm M) * M by rw [s.one, one_mul], ← integral_mul_const, ← integral_sub ci ci, ← int_ofR]
  --> ⊢ … = ∫ (x : Fin M → Tor), ↑(‖s.f x‖ ^ 2 * ‖rk k x‖ ^ 2 - ‖s.f x‖ ^ 2 * ↑M) ∂pm M
  simp [en_sub', ← Finset.mul_sum, ← Finset.sum_mul, ← Complex.conj_mul', rk, mul_sub, -sub_self]
end TS
namespace Win
variable (v : Win) (s : TS M)
lemma mp : MeasurePreserving v.pL v.nu tm := v.nu_mp
abbrev pn (M : ℕ) : Measure (Fin M → Space) := .pi fun _ => v.nu
def dd (x : Fin M → Space) := ‖s.f fun i => v.pL (x i)‖ ^ 2
@[fun_prop] lemma dd_c : Continuous (v.dd s) := by unfold dd; /-> ⊢ Continuous fun x => ‖s.f fun i => v.pL (x i)‖ ^ 2 -/ fun_prop
lemma dd_i {μ : Measure (Fin M → Space)} {F : (Fin M → Space) → ℝ} (i : Integrable F μ) : Integrable (fun x => v.dd s x * F x) μ := s.bdd i (by fun_prop)
lemma mpM : MeasurePreserving (fun x i => v.pL (x i)) (v.pn M) (pm M) := measurePreserving_pi _ _ fun _ => v.mp
lemma dd_one : ∫ x, v.dd s x ∂v.pn M = 1 := (mp_int v.mpM (‖s.f ·‖ ^ 2)).symm.trans s.one
lemma dd_marg (m : Fin M → Measure Space) [∀ j, IsFiniteMeasure (m j)] (i) (h : ∀ j ≠ i, m j = v.nu) {F : Space → ℝ} (hF : Integrable F (m i)) (mF : Measurable F) :
    ∫ x, v.dd s x * F (x i) ∂.pi m = ∫ a, F a ∂m i := by
  rw [mp_int (upd_mp v.nu m i h) _ (Measurable.aestronglyMeasurable (by fun_prop))]; simp only [Function.update_self]
  --> ⊢ ∫ (x : Space × (Fin M → Space)), v.dd s (update x.2 i x.1) * F x.1 ∂(m i).prod (Measure.pi fun x => v.nu) = ∫ (a : Space), F a ∂m i
  rw [integral_prod _ (by exact s.bdd (l := fun z : Space × (Fin M → Space) => fun j => v.pL (update z.2 i z.1 j)) (hF.comp_fst _) (v.mpM.1.comp (upd_mp v.nu m i h).1))]; congr 1; ext a
  --> a : Space
  --> ⊢ (∫ (y : Fin M → Space), v.dd s (update (a, y).2 i (a, y).1) * F (a, y).1 ∂Measure.pi fun x => v.nu) = F a
  have := s.marg1 i (v.pL a); rw [mp_int v.mpM _] at this
  --> this : ∫ (x : Fin M → Space), ‖s.f (update (fun i => v.pL (x i)) i (v.pL a))‖ ^ 2 ∂v.pn M = 1
  simp only [integral_mul_const, dd, Function.apply_update fun _ => v.pL, this, one_mul]
def cM (x : Fin M → Space) := ∏ i, v.chi (x i)
@[fun_prop] lemma cM_c : Continuous (v.cM (M := M)) := by unfold cM; /-> ⊢ Continuous fun x => ∏ i, v.chi (x i) -/ fun_prop
lemma cM_s : HasCompactSupport (v.cM (M := M)) := .of_support_subset_isCompact (isCompact_univ_pi fun _ => v.chi_s) fun x h i _ => subset_tsupport _ (Finset.prod_ne_zero_iff.1 h i (by simp))
lemma pn_int (F : _ → ℝ) : ∫ x, F x ∂v.pn M = ∫ x, v.cM x ^ 2 * F x := by rw [pn, nu, pi_wd fun _ => v.chi_i, wd_int _ (by fun_prop)]; /-> ⊢ ∫ (x : Fin M → Space), (∏ j, v.chi (x j)) ^ 2 • F x ∂volume = ∫ (x : Fin M → Space), v.cM x ^ 2 * F x -/ rfl
def psi (x : Fin M → Space) := v.cM x • s.f fun i => v.pL (x i)
lemma psi_sm : ContDiff ℝ ∞ (v.psi s) := .smul (f := v.cM) (by unfold cM; fun_prop) (s.sm.comp (contDiff_const_smul v.L⁻¹))
lemma psi_sq (x) : ‖v.psi s x‖ ^ 2 = v.cM x ^ 2 * v.dd s x := by simp [psi, dd, mul_pow]
lemma psi_kin {ε : ℝ} (h : 0 < ε) (i c) : ∫ x, ‖fderiv ℝ (v.psi s) x (ee i c)‖ ^ 2 ≤ (1 + ε) / v.L ^ 2 * ∫ x, ‖s.D i c x‖ ^ 2 ∂pm M + (1 + ε⁻¹) * (4 * (∫ x, deriv (an v.w) x ^ 2) / v.L) := by
  let g (d : Fin 3) (t) := if d = c then deriv v.cut t else v.cut t
  let f (j : Fin M) (y : Space) := if j = i then ∏ d, g d (y d) else v.chi y
  have cg (d) : Continuous (g d) := .if_const _ v.cut_c' v.cut_c
  have cf (j) : Continuous (f j) := .if_const _ (by fun_prop) v.chi_c
  have fi (j) : Integrable (f j · ^ 2) := by
    unfold f; split_ifs; swap; /-> h✝ : ¬j = i  ⊢ Integrable (fun x => v.chi x ^ 2) volume -/ exact v.chi_i
    --> h✝ : j = i  ⊢ Integrable (fun x => (∏ d, g d (x.ofLp d)) ^ 2) volume
    simp only [← Finset.prod_pow]; refine prod3_int (f := (g · · ^ 2)) fun d => ?_
    --> d : Fin 3  ⊢ Integrable (fun x2 => g d x2 ^ 2) volume
    unfold g; split_ifs; /-> h✝ : d = c  ⊢ Integrable (fun x2 => deriv v.cut x2 ^ 2) volume -/ exacts [v.cut_kin.1, .of_integral_ne_zero (by simp [cut_one])]
  have := fun j => wd_fin (fi j)
  --> this : ∀ (j : Fin M), IsFiniteMeasure (wd volume (f j))
  have e1 : ∫ x : Fin M → Space, v.dd s x * (∏ j, f j (x j)) ^ 2 = ∫ x, deriv v.cut x ^ 2 := by
    have := v.dd_marg s (fun j => wd volume (f j)) i (by simp +contextual [f, nu]) (integrable_const 1) (by fun_prop)
    --> this : (∫ (x : Fin M → Space), v.dd s x * 1 ∂Measure.pi fun j => wd volume (f j)) = ∫ (a : Space), 1 ∂wd volume (f i)
    rw [pi_wd fi, wd_int _ (by fun_prop), wd_int _ (by fun_prop)] at this
    --> this : ∫ (x : Fin M → Space), (∏ j, f j (x j)) ^ 2 • (v.dd s x * 1) ∂volume = ∫ (x : Space), f i x ^ 2 • 1 ∂volume
    refine Eq.trans (by simp [mul_comm]) (this.trans (.trans (by simp only [f, if_true, smul_eq_mul, mul_one, Finset.prod_pow]) ((int_prod3 (g · · ^ 2)).trans ?_)))
    --> ⊢ ∏ c, ∫ (t : ℝ), g c t ^ 2 = ∫ (x : ℝ), deriv v.cut x ^ 2
    rw [Fintype.prod_eq_single c] <;> simp +contextual [g, cut_one]
  have i1 := v.dd_i s (Integrable.fintype_prod fi); simp only [Finset.prod_pow, ← volume_pi] at i1
  --> i1 : Integrable (fun x => v.dd s x * (∏ x_1, f x_1 (x x_1)) ^ 2) volume
  have i2 := sq_int (ψ := fun x => v.cM x • s.D i c fun i => v.pL (x i)) (by fun_prop) v.cM_s.smul_right
  --> i2 : Integrable (fun x => ‖v.cM x • s.D i c fun i => v.pL (x i)‖ ^ 2) volume
  simp only [norm_smul, mul_pow, Real.norm_eq_abs, sq_abs] at i2
  --> i2 : Integrable (fun x => v.cM x ^ 2 * ‖s.D i c fun i => v.pL (x i)‖ ^ 2) volume
  grw [← v.cut_kin.2, ← e1, mp_int v.mpM _, pn_int, ← integral_const_mul, ← integral_const_mul, ← integral_add (i2.const_mul _) (i1.const_mul _)]
  --> ⊢ … ≤ ∫ (a : Fin M → Space), (1 + ε) / v.L ^ 2 * (v.cM a ^ 2 * ‖s.D i c fun i => v.pL (a i)‖ ^ 2) + (1 + ε⁻¹) * (v.dd s a * (∏ x, f x (a x)) ^ 2)
  refine integral_mono_of_nonneg (.of_forall fun _ => sq_nonneg _) ((i2.const_mul _).add (i1.const_mul _)) (.of_forall fun x => ?_)
  --> x : Fin M → Space  ⊢ (fun x => …) x ≤ (fun a => …) x
  have d1 : HasDerivAt (fun t : ℝ => v.cM (x + t • ee i c)) (∏ j, f j (x j)) 0 := by
    refine (prod_der i (g := fun j => v.chi (x j)) (prod_der c (d := deriv v.cut (x i c)) (g := fun d => v.cut (x i d)) ?_ (by simp +contextual [ee])) (by simp +contextual [ee])).congr_deriv (by simp +contextual [f, g])
    --> ⊢ HasDerivAt (fun t => v.cut (((x + t • ee i c) i).ofLp c)) (deriv v.cut ((x i).ofLp c)) 0
    simpa [ee] using (sm_der v.cut_sm _).comp_const_add (x i c) 0
  have d2 := (s.der i c fun j => v.pL (x j)).scomp_of_eq 0 (hasDerivAt_const_mul v.L⁻¹) (by simp)
  --> d2 : HasDerivAt ((fun t => s.f fun j => v.pL (x j) + if j = i then fl c t else 0) ∘ fun y => v.L⁻¹ * y) (v.L⁻¹ • s.D i c fun j => v.pL (x j)) 0
  have := HasDerivAt.unique (((v.psi_sm s).differentiable (by simp) x).hasFDerivAt.hasLineDerivAt (ee i c)) (d1.fun_smul (d2.congr_of_eventuallyEq (.of_forall fun t => congrArg s.f (by
    --> t : ℝ
    --> ⊢ (fun i_1 => v.pL ((x + t • ee i c) i_1)) = fun j => v.pL (x j) + if j = i then fl c ((fun y => v.L⁻¹ * y) t) else 0
    ext j d; /-> j : Fin M;  d : Fin 3  ⊢ v.pL ((x + t • ee i c) j) d = (v.pL (x j) + if j = i then fl c ((fun y => v.L⁻¹ * y) t) else 0) d -/ by_cases e : j = i <;> simp [ee, e, pL, fl, pj, mul_add]))))
  --> this : (fderiv ℝ (v.psi s) x) (ee i c) = (v.cM (x + 0 • ee i c) • v.L⁻¹ • s.D i c fun j => v.pL (x j)) + (∏ j, f j (x j)) • s.f fun i_1 => v.pL ((x + 0 • ee i c) i_1)
  simp only [this, zero_smul, add_zero, dd]; grw [norm_add_le]
  --> ⊢ (‖v.cM x • v.L⁻¹ • s.D i c fun j => v.pL (x j)‖ + ‖(∏ j, f j (x j)) • s.f fun j => v.pL (x j)‖) ^ 2 ≤ (1 + ε) / v.L ^ 2 * (v.cM x ^ 2 * ‖s.D i c fun j => v.pL (x j)‖ ^ 2) + (1 + ε⁻¹) * (‖s.f fun j => v.pL (x j)‖ ^ 2 * (∏ j, f j (x j)) ^ 2)
  have a (x y : ℝ) : (x + y) ^ 2 ≤ (1 + ε) * x ^ 2 + (1 + ε⁻¹) * y ^ 2 := by field_simp; /-> ⊢ (x + y) ^ 2 * ε ≤ x ^ 2 * ε * (1 + ε) + y ^ 2 * (ε + 1) -/ linarith [sq_nonneg (ε * x - y)]
  grw [a]; simp only [norm_smul, mul_pow, Real.norm_eq_abs, sq_abs]; apply le_of_eq; /-> ⊢ (1 + ε) * (v.cM x ^ 2 * (v.L⁻¹ ^ 2 * ‖s.D i c fun j => v.pL (x j)‖ ^ 2)) + (1 + ε⁻¹) * ((∏ j, f j (x j)) ^ 2 * ‖s.f fun j => v.pL (x j)‖ ^ 2) = … -/ ring
def WW (Λ : ℝ) (g : Tor → ℝ) := ∫ z, g (v.pL z.1 - v.pL z.2) * VL Λ (z.1 - z.2) ∂v.nu.prod v.nu
lemma Wk_en {Λ} (h : 0 < Λ) (k) : ∫ z, VL Λ (z.1 - z.2) * en k (v.pL z.1 - v.pL z.2) ∂v.nu.prod v.nu = v.Wk Λ (zz k) := by
  simp only [← ft_vL h, ft, ← integral_mul_const, show ∀ a, v.pL a = pj (v.L⁻¹ • a) from fun _ => rfl, ← pj_sub, en_pj]
  --> ⊢ ∫ (z : Space × Space), ∫ (a : Space), ↑(vL Λ a) * ex ⟪a, z.1 - z.2⟫_ℝ * ex ⟪zz k, v.L⁻¹ • z.1 - v.L⁻¹ • z.2⟫_ℝ ∂v.nu.prod v.nu = ↑(v.Wk Λ (zz k))
  have i := int_ex (α := (Space × Space) × Space) (g := fun z => ⟪zz k, v.L⁻¹ • z.1.1 - v.L⁻¹ • z.1.2⟫_ℝ) (int_ex (α := (Space × Space) × Space) (g := fun z => ⟪z.2, z.1.1 - z.1.2⟫_ℝ) (μ := (v.nu.prod v.nu).prod volume) (f := fun z => vL Λ z.2) (by exact ((vL_int h).ofReal (𝕜 := ℂ)).comp_snd (v.nu.prod v.nu)) (by fun_prop)) (by fun_prop)
  --> i : Integrable (fun x => ↑(vL Λ x.2) * ex ⟪x.2, x.1.1 - x.1.2⟫_ℝ * ex ⟪zz k, v.L⁻¹ • x.1.1 - v.L⁻¹ • x.1.2⟫_ℝ) ((v.nu.prod v.nu).prod volume)
  rw [integral_integral_swap (f := fun (z : Space × Space) q => vL Λ q * ex ⟪q, z.1 - z.2⟫_ℝ * ex ⟪zz k, v.L⁻¹ • z.1 - v.L⁻¹ • z.2⟫_ℝ) i, Wk, ← int_ofR]; congr 1; ext q
  --> q : Space
  --> ⊢ ∫ (x : Space × Space), ↑(vL Λ q) * ex ⟪q, x.1 - x.2⟫_ℝ * ex ⟪zz k, v.L⁻¹ • x.1 - v.L⁻¹ • x.2⟫_ℝ ∂v.nu.prod v.nu = ↑(vL Λ q * ‖ch v.nu (q + v.L⁻¹ • zz k)‖ ^ 2)
  push_cast; rw [← Complex.mul_conj', ch, ← integral_conj, ← integral_prod_mul, ← integral_const_mul]; congr 1; ext z
  --> z : Space × Space
  --> ⊢ ↑(vL Λ q) * ex ⟪q, z.1 - z.2⟫_ℝ * ex ⟪zz k, v.L⁻¹ • z.1 - v.L⁻¹ • z.2⟫_ℝ = ↑(vL Λ q) * (ex ⟪q + v.L⁻¹ • zz k, z.1⟫_ℝ * (starRingEnd ℂ) (ex ⟪q + v.L⁻¹ • zz k, z.2⟫_ℝ))
  simp [inner_smul_left, inner_smul_right, inner_sub_right, inner_add_left, ex_add, ex_sub]; /-> ⊢ ↑(vL Λ q) * (ex ⟪q, z.1⟫_ℝ * (starRingEnd ℂ) (ex ⟪q, z.2⟫_ℝ)) * (ex (v.L⁻¹ * ⟪zz k, z.1⟫_ℝ) * (starRingEnd ℂ) (ex (v.L⁻¹ * ⟪zz k, z.2⟫_ℝ))) = ↑(vL Λ q) * (ex ⟪q, z.1⟫_ℝ * ex (v.L⁻¹ * ⟪zz k, z.1⟫_ℝ) * ((starRingEnd ℂ) (ex ⟪q, z.2⟫_ℝ) * (starRingEnd ℂ) (ex (v.L⁻¹ * ⟪zz k, z.2⟫_ℝ)))) -/ ring
lemma WW_sum {Λ} (h : 0 < Λ) {g : Tor → ℝ} (c : Continuous g) : HasSum (fun k => v.Wk Λ (zz k) * (fc (fun r => g r) k).re) (v.WW Λ g) := by
  have m : MeasurePreserving (fun z => v.pL z.1 - v.pL z.2) (v.nu.prod v.nu) tm := measurePreserving_fst.comp ((measurePreserving_sub_prod tm tm).comp (v.mp.prod v.mp))
  obtain ⟨C, C0, hC⟩ : ∃ C > 0, ∀ r, VL Λ r ≤ C := ⟨(∫ k, ‖vL Λ k‖) + 1, by positivity, fun r => by grw [← ft_bd _ r, ft_vL h, ← Complex.re_le_norm]; /-> r : Space  ⊢ VL Λ r ≤ (↑(VL Λ r)).re + 1 -/ simp⟩
  have sq (r) := Real.sq_sqrt (div_nonneg (VL_nn Λ r) C0.le)
  --> sq : ∀ (r : Space), √(VL Λ r / C) ^ 2 = VL Λ r / C
  let κ := (wd (v.nu.prod v.nu) fun z => √(VL Λ (z.1 - z.2) / C)).map fun z => v.pL z.1 - v.pL z.2
  have le : κ ≤ tm := m.2 ▸ Measure.map_mono ((withDensity_mono (.of_forall fun z => by simp [sq, div_le_one C0, hC])).trans_eq withDensity_one) m.1
  have : IsFiniteMeasure κ := isFiniteMeasure_of_le _ le; have := @Measure.haveLebesgueDecomposition_of_finiteMeasure _ _ κ tm this inferInstance; have mV := (VL_ker h).m
  --> this : κ.HaveLebesgueDecomposition tm;  mV : Measurable (VL Λ)
  have e {F : Tor → ℂ} (c : Continuous F) : ∫ r, conj (C * (κ.rnDeriv tm r).toReal : ℂ) * F r ∂tm = ∫ z, VL Λ (z.1 - z.2) * F (v.pL z.1 - v.pL z.2) ∂v.nu.prod v.nu := by
    trans C * ∫ r, (κ.rnDeriv tm r).toReal • F r ∂tm
    --> ⊢ … = ↑C * ∫ (r : Tor), (κ.rnDeriv tm r).toReal • F r ∂tm
    · simp [mul_assoc, integral_const_mul]
    --> ⊢ ↑C * ∫ (r : Tor), (κ.rnDeriv tm r).toReal • F r ∂tm = …
    rw [integral_rnDeriv_smul le.absolutelyContinuous, integral_map m.1.aemeasurable c.aestronglyMeasurable, wd_int _ (by fun_prop), ← integral_const_mul]
    --> ⊢ ∫ (a : Space × Space), ↑C * √(VL Λ (a.1 - a.2) / C) ^ 2 • F (v.pL a.1 - v.pL a.2) ∂v.nu.prod v.nu = …
    simp [sq, ← mul_assoc, mul_div_cancel₀, C0.ne']
  have := pars0 ((MemLp.of_bound (f := fun r => ((κ.rnDeriv tm r).toReal : ℂ)) (Measurable.aestronglyMeasurable (by fun_prop)) 1 ((Measure.rnDeriv_le_one_of_le le).mono fun r l => by
    --> r : UnitAddTorus (Fin 3);  l : κ.rnDeriv tm r ≤ 1 r  ⊢ ‖↑(κ.rnDeriv tm r).toReal‖ ≤ 1
    simpa using ENNReal.toReal_mono (by simp) l)).const_mul (C:ℂ)) (cmem (f := fun r => g r) (by fun_prop))
  --> this : HasSum (fun z => (starRingEnd ℂ) (fc (fun x => ↑C * ↑(κ.rnDeriv tm x).toReal) z) * fc (fun r => ↑(g r)) z) (∫ (x : Tor), (starRingEnd ℂ) (↑C * ↑(κ.rnDeriv tm x).toReal) * ↑(g x) ∂tm)
  have f (k) : conj (fc (fun r => C * (κ.rnDeriv tm r).toReal) k) = v.Wk Λ (zz k) := by rw [← v.Wk_en h, ← e (en_cont k), fc, ← integral_conj]; /-> ⊢ ∫ (x : Tor), (starRingEnd ℂ) ((starRingEnd ℂ) (en k x) * (↑C * ↑(κ.rnDeriv tm x).toReal)) ∂tm = ∫ (r : Tor), (starRingEnd ℂ) (↑C * ↑(κ.rnDeriv tm r).toReal) * en k r ∂tm -/ simp [mul_comm]
  rw [e (by fun_prop)] at this; simp only [f] at this; simp only [← Complex.ofReal_mul, int_ofR] at this
  --> this : HasSum (fun z => ↑(v.Wk Λ (zz z)) * fc (fun r => ↑(g r)) z) ↑(∫ (x : Space × Space), VL Λ (x.1 - x.2) * g (v.pL x.1 - v.pL x.2) ∂v.nu.prod v.nu)
  simpa [WW, mul_comm (VL _ _)] using Complex.hasSum_re this
lemma uu_m {f} (k : Ker f) : Measurable (UU n f) := (Measurable.stronglyMeasurable (f := fun z : Space × Space => f (z.1 - Ln n • z.2)) (k.m.comp (by fun_prop))).integral_prod_right'.measurable.const_mul _
lemma cc_eq {f} (k : Ker f) (ev : ∀ r, f (-r) = f r) (h : 0 < n) : ∫ x, v.dd s x * CC n f x ∂v.pn M =
    (∫ z, s.g (v.pL z.1 - v.pL z.2) * f (z.1 - z.2) ∂v.nu.prod v.nu) / 2 - M * ∫ a, UU n f a ∂v.nu + (n ^ 3 * ∫ a, UU n f (Ln n • a) ∂cu) / 2 := by
  have i1 := v.dd_i s (integrable_finset_sum .univ fun i _ => integrable_finset_sum (.Iio i) fun _ hj => k.pair v.nu_dens (Finset.mem_Iio.1 hj).ne')
  --> i1 : Integrable (fun x => v.dd s x * ∑ i, ∑ i_1 < i, f (x i - x i_1)) (Measure.pi fun x => v.nu)
  have i2 (i) := v.dd_i s (k.uu h (v.pn M) (measurable_pi_apply i))
  --> i2 : ∀ (i : Fin M), Integrable (fun x => v.dd s x * UU n f (x i)) (v.pn M)
  have i3 := integrable_finset_sum .univ fun i _ => i2 i
  --> i3 : Integrable (fun a => ∑ i, v.dd s a * UU n f (a i)) (v.pn M)
  have e := s.marg v.mp (k.two v.nu_dens v.nu)
  --> e : (∫ (x : Fin M → Space), ‖s.f fun l => v.pL (x l)‖ ^ 2 • (∑ i, ∑ j, f ((x i, x j).1 - (x i, x j).2) - ∑ i, f ((x i, x i).1 - (x i, x i).2)) ∂Measure.pi fun x => v.nu) = ∫ (z : Space × Space), s.g (v.pL z.1 - v.pL z.2) • f (z.1 - z.2) ∂v.nu.prod v.nu
  simp only [fun x : Fin M → Space => sum_sym (fun i j => f (x i - x j)) fun i j => by rw [← ev, neg_sub], add_sub_cancel_right, smul_eq_mul, mul_left_comm _ (2:ℝ), integral_const_mul] at e
  --> e : (2 * ∫ (a : Fin M → Space), ‖s.f fun l => v.pL (a l)‖ ^ 2 * ∑ i, ∑ j < i, f (a i - a j) ∂Measure.pi fun x => v.nu) = ∫ (z : Space × Space), s.g (v.pL z.1 - v.pL z.2) * f (z.1 - z.2) ∂v.nu.prod v.nu
  simp only [CC, mul_add, mul_sub, Finset.mul_sum _ fun _ => UU _ _ _]
  --> ⊢ ∫ (x : Fin M → Space), v.dd s x * ∑ i, ∑ j < i, f (x i - x j) - ∑ i, v.dd s x * UU n f (x i) + v.dd s x * (… / 2) ∂v.pn M = (∫ (z : Space × Space), s.g (v.pL z.1 - v.pL z.2) * f (z.1 - z.2) ∂v.nu.prod v.nu) / 2 - ↑M * ∫ (a : Space), UU n f a ∂v.nu + (↑n ^ 3 * ∫ (a : Space), UU n f (Ln n • a) ∂cu) / 2
  rw [integral_add (by exact i1.sub i3) (v.dd_i s (integrable_const _)), integral_sub i1 i3, integral_finset_sum _ fun i _ => i2 i, ← e, integral_mul_const, dd_one,
    Finset.sum_congr rfl fun i _ => v.dd_marg s (fun _ => v.nu) i (by simp) (F := UU n f) (k.uu h _ measurable_id) (uu_m k)]
  --> ⊢ (∫ (a : Fin M → Space), v.dd s a * ∑ i, ∑ i_1 < i, f (a i - a i_1) ∂Measure.pi fun x => v.nu) - ∑ i, ∫ (a : Space), UU n f a ∂v.nu + 1 * … = (2 * ∫ (a : Fin M → Space), ‖s.f fun l => v.pL (a l)‖ ^ 2 * ∑ i, ∑ j < i, f (a i - a j) ∂Measure.pi fun x => v.nu) / 2 - ↑M * ∫ (a : Space), UU n f a ∂v.nu + …
  simp [dd]
lemma VL_ev (Λ r) : VL Λ (-r) = VL Λ r := by simp [VL, ga]
lemma cc_VL (s : TS (n ^ 3)) (h : 0 < n) (e : v.L = Ln n) {Λ} (l : 0 < Λ) : ∫ x, v.dd s x * CC n (VL Λ) x ∂v.pn _ ≤ (v.WW Λ s.g - (n ^ 3) ^ 2 * v.Wk Λ 0) / 2 + n ^ 3 * v.w ^ 2 := by
  have u (μ) [IsProbabilityMeasure μ] (t : ℝ) : Integrable (fun q => (vL Λ q * conj (be n q) * ch μ (t • q)).re) ∧ ∫ a, UU n (VL Λ) (t • a) ∂μ = ∫ q, (vL Λ q * conj (be n q) * ch μ (t • q)).re := by
    have i := (vbe_int (vL_int l) n).mul_bdd (by fun_prop) (.of_forall fun q => ch_bd μ (t • q))
    --> i : Integrable (fun x => ↑(vL Λ x) * (starRingEnd ℂ) (be n x) * ch μ (t • x)) volume
    refine ⟨i.re, .trans (congrArg Complex.re (a₁ := Complex.ofReal _) ?_) (int_re i)⟩
    --> ⊢ ↑(∫ (a : Space), UU n (VL Λ) (t • a) ∂μ) = ∫ (x : Space), ↑(vL Λ x) * (starRingEnd ℂ) (be n x) * ch μ (t • x)
    simp only [← int_ofR, UU_ft (vL_int l) (ft_vL l)]
    --> ⊢ ∫ (x : Space), ∫ (q : Space), ↑(vL Λ q) * (starRingEnd ℂ) (be n q) * ex ⟪q, t • x⟫_ℝ ∂μ = …
    rw [integral_integral_swap (by exact int_ex ((vbe_int (vL_int l) n).comp_snd _) (by fun_prop))]; /-> ⊢ ∫ (y : Space), ∫ (x : Space), ↑(vL Λ y) * (starRingEnd ℂ) (be n y) * ex ⟪y, t • x⟫_ℝ ∂μ = … -/ simp [ch, integral_const_mul, inner_smul_left, inner_smul_right]
  obtain ⟨i1, e1⟩ := u v.nu 1; obtain ⟨i2, e2⟩ := u cu (Ln n); simp only [one_smul] at i1 e1
  --> i2 : Integrable (fun q => (↑(vL Λ q) * (starRingEnd ℂ) (be n q) * ch cu (Ln n • q)).re) volume
  --> e2 : ∫ (a : Space), UU n (VL Λ) (Ln n • a) ∂cu = ∫ (q : Space), (↑(vL Λ q) * (starRingEnd ℂ) (be n q) * ch cu (Ln n • q)).re
  --> i1 : Integrable (fun q => (↑(vL Λ q) * (starRingEnd ℂ) (be n q) * ch v.nu q).re) volume
  --> e1 : ∫ (a : Space), UU n (VL Λ) a ∂v.nu = ∫ (q : Space), (↑(vL Λ q) * (starRingEnd ℂ) (be n q) * ch v.nu q).re
  have i3 := (vL_int l).mul_bdd (c := 1) (g := (‖ch v.nu ·‖ ^ 2)) (by fun_prop) (by simp [ch_bd])
  --> i3 : Integrable (fun x => vL Λ x * ‖ch v.nu x‖ ^ 2) volume
  have := v.bg_le h e Λ
  --> this : ∫ (q : Space), vL Λ q * ‖↑(↑n ^ 3) * ch v.nu q - be n q‖ ^ 2 ≤ 2 * ↑n ^ 3 * v.w ^ 2
  have a (v t : ℝ) (x y : ℂ) : v * ‖t * x - t * y‖ ^ 2 = t ^ 2 * (v * ‖x‖ ^ 2) + t * (v * conj (t * y) * y).re - 2 * t * (v * conj (t * y) * x).re := by simp [Complex.sq_norm, Complex.normSq_apply]; /-> ⊢ v * ((t * x.re - t * y.re) * (t * x.re - t * y.re) + (t * x.im - t * y.im) * (t * x.im - t * y.im)) = t ^ 2 * (v * (x.re * x.re + x.im * x.im)) + t * (v * (t * y.re) * y.re + v * (t * y.im) * y.im) - 2 * t * (v * (t * y.re) * x.re + v * (t * y.im) * x.im) -/ ring
  simp only [be, a] at this i1 i2 e1 e2
  --> i2 : Integrable (fun q => (↑(vL Λ q) * (starRingEnd ℂ) (↑(↑n ^ 3) * ch cu (Ln n • q)) * ch cu (Ln n • q)).re) volume
  --> e2 : … = ∫ (q : Space), (↑(vL Λ q) * (starRingEnd ℂ) (↑(↑n ^ 3) * ch cu (Ln n • q)) * ch cu (Ln n • q)).re
  --> i1 : Integrable (fun q => (↑(vL Λ q) * (starRingEnd ℂ) (↑(↑n ^ 3) * ch cu (Ln n • q)) * ch v.nu q).re) volume
  --> e1 : ∫ (a : Space), UU n (VL Λ) a ∂v.nu = ∫ (q : Space), (↑(vL Λ q) * (starRingEnd ℂ) (↑(↑n ^ 3) * ch cu (Ln n • q)) * ch v.nu q).re
  --> this : ∫ (q : Space), (↑n ^ 3) ^ 2 * (vL Λ q * ‖ch v.nu q‖ ^ 2) + ↑n ^ 3 * (↑(vL Λ q) * (starRingEnd ℂ) (↑(↑n ^ 3) * ch cu (Ln n • q)) * ch cu (Ln n • q)).re - 2 * ↑n ^ 3 * (↑(vL Λ q) * (starRingEnd ℂ) (↑(↑n ^ 3) * ch cu (Ln n • q)) * ch v.nu q).re ≤ 2 * ↑n ^ 3 * v.w ^ 2
  rw [integral_sub ((i3.const_mul _).fun_add (i2.const_mul _)) (i1.const_mul _), integral_add (i3.const_mul _) (i2.const_mul _)] at this
  --> this : ((∫ (a : Space), (↑n ^ 3) ^ 2 * (vL Λ a * ‖ch v.nu a‖ ^ 2)) + ∫ (a : Space), ↑n ^ 3 * (↑(vL Λ a) * (starRingEnd ℂ) (↑(↑n ^ 3) * ch cu (Ln n • a)) * ch cu (Ln n • a)).re) - ∫ (a : Space), 2 * ↑n ^ 3 * (↑(vL Λ a) * (starRingEnd ℂ) (↑(↑n ^ 3) * ch cu (Ln n • a)) * ch v.nu a).re ≤ 2 * ↑n ^ 3 * v.w ^ 2
  simp only [integral_const_mul] at this
  --> this : (((↑n ^ 3) ^ 2 * ∫ (a : Space), vL Λ a * ‖ch v.nu a‖ ^ 2) + ↑n ^ 3 * ∫ (a : Space), …) - 2 * ↑n ^ 3 * ∫ (a : Space), … ≤ 2 * ↑n ^ 3 * v.w ^ 2
  simp only [v.cc_eq s (VL_ker l) (VL_ev Λ) h, e1, e2, WW, Wk, smul_zero, add_zero, Nat.cast_pow]; linear_combination this / 2
lemma cc_co (h : 0 < n) : ∀ᶠ Λ in atTop, ∫ x, v.dd s x * CC n co x ∂v.pn _ ≤ ∫ x, v.dd s x * CC n (VL Λ) x ∂v.pn _ + 1 := by
  have ne : ∀ᵐ z ∂v.nu.prod v.nu, z.1 - z.2 ≠ 0 := (Measure.ae_prod_iff_ae_ae (measurable_sub (measurableSet_singleton (0:Space)).compl)).2
    (.of_forall fun a => (withDensity_absolutelyContinuous _ _).ae_le ((volume.ae_ne a).mono fun b e => sub_ne_zero.2 e.symm))
  obtain ⟨C, hC⟩ := (HasCompactSupport.of_compactSpace _).exists_bound_of_continuous s.g_c
  --> C : ℝ;  hC : ∀ (x : Tor), ‖s.g x‖ ≤ C
  have l1 : Tendsto (fun Λ => ∫ z, s.g (v.pL z.1 - v.pL z.2) * (1 / ‖z.1 - z.2‖ - VL Λ (z.1 - z.2)) ∂v.nu.prod v.nu) atTop (𝓝 (∫ z, 0 ∂v.nu.prod v.nu)) := by
    refine tendsto_integral_filter_of_dominated_convergence _ ((eventually_gt_atTop 0).mono fun Λ l => ?_) ((eventually_gt_atTop 0).mono fun Λ l => ne.mono fun z e => ?_) ((co_ker.two v.nu_dens _).const_mul C) (ne.mono fun z e => ?_)
    --> Λ : ℝ;  l : 0 < Λ  ⊢ AEStronglyMeasurable (fun z => …) (v.nu.prod v.nu)
    · have := (VL_ker l).m; /-> this : Measurable (VL Λ) -/ exact Measurable.aestronglyMeasurable (by fun_prop)
    --> Λ : ℝ;  l : 0 < Λ;  z : Space × Space;  e : z.1 - z.2 ≠ 0
    --> ⊢ ‖s.g (v.pL z.1 - v.pL z.2) * (1 / ‖z.1 - z.2‖ - VL Λ (z.1 - z.2))‖ ≤ C * co (z.1 - z.2)
    · exact norm_mul_le_of_le (hC _) ((Real.norm_of_nonneg (sub_nonneg.2 (VL_le l e))).trans_le (sub_le_self _ (VL_nn ..)))
    --> z : Space × Space;  e : z.1 - z.2 ≠ 0
    --> ⊢ Tendsto (fun n => s.g (v.pL z.1 - v.pL z.2) * (1 / ‖z.1 - z.2‖ - VL n (z.1 - z.2))) atTop (𝓝 0)
    · simpa using ((VL_lim e).const_sub (1 / ‖z.1 - z.2‖)).const_mul (s.g (v.pL z.1 - v.pL z.2))
  have l2 := ((((tendsto_pow_atTop two_ne_zero).const_div_atTop 1).const_mul rho).const_mul ((n:ℝ) ^ 3)).eventually_le_const (u := 1) (by simp)
  --> l2 : ∀ᶠ (a : ℝ) in atTop, ↑n ^ 3 * (rho * (1 / a ^ 2)) ≤ 1
  filter_upwards [eventually_gt_atTop 0, l1.eventually_le_const (u := 1) (by simp), l2] with Λ l l1 l2
  --> Λ : ℝ;  l : 0 < Λ
  --> l1 : ∫ (z : Space × Space), s.g (v.pL z.1 - v.pL z.2) * (1 / ‖z.1 - z.2‖ - VL Λ (z.1 - z.2)) ∂v.nu.prod v.nu ≤ 1
  --> l2 : ↑n ^ 3 * (rho * (1 / Λ ^ 2)) ≤ 1
  have k1 := VL_ker l; have k2 : Ker fun r => 1 / ‖r‖ - VL Λ r := .int (co_ker.m.sub k1.m) (rem_int l)
  --> k1 : Ker (VL Λ)
  have e (x : Fin M → Space) := CC_add k1 k2 h x; simp only [add_sub_cancel] at e
  --> e : ∀ (x : Fin M → Space), CC n (fun r => 1 / ‖r‖) x = CC n (VL Λ) x + CC n (fun r => 1 / ‖r‖ - VL Λ r) x
  have p := (volume.ae_ne (0:Space)).mono fun r e => sub_nonneg.2 (VL_le l e)
  --> p : ∀ᵐ (x : Space), 0 ≤ 1 / ‖x‖ - VL Λ x
  have a := integral_nonneg (μ := v.nu) (f := UU n fun x => 1 / ‖x‖ - VL Λ x) (UU_nn p h)
  --> a : 0 ≤ ∫ (x : Space), UU n (fun x => 1 / ‖x‖ - VL Λ x) x ∂v.nu
  have b := integral_mono_of_nonneg (μ := cu) (.of_forall fun a => UU_nn p h (Ln n • a)) (integrable_const _) (.of_forall fun _ => UU_le (rem_int l) p h _)
  --> b : ∫ (a : Space), UU n (fun x => 1 / ‖x‖ - VL Λ x) (Ln n • a) ∂cu ≤ ∫ (a : Space), rho * ∫ (r : Space), 1 / ‖r‖ - VL Λ r ∂cu
  unfold co; simp only [e, mul_add]
  --> ⊢ ∫ (x : Fin M → Space), v.dd s x * CC n (VL Λ) x + v.dd s x * CC n (fun r => 1 / ‖r‖ - VL Λ r) x ∂v.pn M ≤ …
  grw [integral_add (v.dd_i s (k1.cc h v.nu_dens)) (v.dd_i s (k2.cc h v.nu_dens)), v.cc_eq s k2 (by simp [VL_ev]) h, l1, ← a, b, int_rem l, integral_const, probReal_univ, one_smul, l2]; /-> ⊢ (∫ (a : Fin M → Space), v.dd s a * CC n (VL Λ) a ∂Measure.pi fun x => v.nu) + (1 / 2 - ↑M * 0 + 1 / 2) ≤ … -/ linarith
theorem bridge (s : TS (n ^ 3)) (h : 0 < n) (e : v.L = Ln n) {ε : ℝ} (e0 : 0 < ε) : ∀ᶠ Λ in atTop, ∀ b, CA n b → n ^ 3 * b ≤
    ((1 + ε) / v.L ^ 2 * s.kin + 3 * n ^ 3 * ((1 + ε⁻¹) * (4 * (∫ x, deriv (an v.w) x ^ 2) / v.L)) + v.WW Λ s.g - (n ^ 3) ^ 2 * v.Wk Λ 0) / 2 + n ^ 3 * v.w ^ 2 + 1 := by
  filter_upwards [eventually_gt_atTop 0, v.cc_co s h] with Λ l c b C
  --> Λ : ℝ;  l : 0 < Λ
  --> c : ∫ (x : Fin (n ^ 3) → Space), v.dd s x * CC n co x ∂v.pn (n ^ 3) ≤ ∫ (x : Fin (n ^ 3) → Space), v.dd s x * CC n (VL Λ) x ∂v.pn (n ^ 3) + 1
  --> b : ℝ;  C : CA n b
  have := C.cplx h (v.psi_sm s) v.cM_s.smul_right fun i j a b x => by
    --> C : CA n b✝;  i j : Fin (n ^ 3);  a : i ≠ j;  b : ↑i < n ^ 3 / 2 ↔ ↑j < n ^ 3 / 2
    --> x : Fin (n ^ 3) → Space  ⊢ v.psi s (x ∘ ⇑(Equiv.swap i j)) = -v.psi s x
    rw [psi, psi, ← smul_neg, ← s.anti i j a b]; congr 1; /-> ⊢ v.cM (x ∘ ⇑(Equiv.swap i j)) = v.cM x -/ exact Equiv.prod_comp (.swap i j) fun l => v.chi (x l)
  --> this : ↑n ^ 3 * b * ∫ (x : Fin (n ^ 3) → Space), ‖v.psi s x‖ ^ 2 ≤ (∑ i, ∑ c, ∫ (x : Fin (n ^ 3) → Space), ‖(fderiv ℝ (v.psi s) x) (ee i c)‖ ^ 2) / 2 + ∫ (x : Fin (n ^ 3) → Space), CC n co x * ‖v.psi s x‖ ^ 2
  simp only [psi_sq, mul_rotate' (CC _ _ _), ← pn_int, dd_one] at this
  --> this : ↑n ^ 3 * b * 1 ≤ … + ∫ (x : Fin (n ^ 3) → Space), v.dd s x * CC n co x ∂v.pn (n ^ 3)
  grw [c, v.cc_VL s h e l, Finset.sum_comm, Finset.sum_le_sum fun c _ => Finset.sum_le_sum fun i _ => v.psi_kin s e0 i c] at this
  --> this : ↑n ^ 3 * b * 1 ≤ (∑ i, ∑ i_1, ((1 + ε) / v.L ^ 2 * ∫ (x : Fin (n ^ 3) → Tor), ‖s.D i_1 i x‖ ^ 2 ∂pm (n ^ 3) + (1 + ε⁻¹) * ((4 * ∫ (x : ℝ), deriv (an v.w) x ^ 2) / v.L))) / 2 + ((v.WW Λ s.g - (↑n ^ 3) ^ 2 * v.Wk Λ 0) / 2 + ↑n ^ 3 * v.w ^ 2 + 1)
  simp only [Finset.sum_add_distrib, Fin.sum_const, nsmul_eq_mul, ← Finset.mul_sum] at this
  --> this : ↑n ^ 3 * b * 1 ≤ ((1 + ε) / v.L ^ 2 * ∑ i, ∑ i_1, … + (1 + ε⁻¹) * (↑(n ^ 3) * (↑3 * …))) / 2 + …
  push_cast at this; rw [TS.kin]; /-> this : ↑n ^ 3 * b * 1 ≤ (… + (1 + ε⁻¹) * (↑n ^ 3 * (3 * …))) / 2 + …  ⊢ ↑n ^ 3 * b ≤ ((1 + ε) / v.L ^ 2 * ∑ c, ∑ i, ∫ (x : Fin (n ^ 3) → Tor), ‖s.D i c x‖ ^ 2 ∂pm (n ^ 3) + … + v.WW Λ s.g - (↑n ^ 3) ^ 2 * v.Wk Λ 0) / 2 + ↑n ^ 3 * v.w ^ 2 + 1 -/ linarith
end Win
end J
end
noncomputable section
namespace J
open MeasureTheory Filter Topology Set ComplexConjugate
open scoped Real InnerProductSpace
/-! The energy of the trial state in the limit. -/
namespace Dat
variable {N : ℕ} (d : Dat N)
lemma P0 (z) : 0 ≤ d.P z := by rw [d.hP]; /-> ⊢ 0 ≤ ∑ a, if d.p a = z then 1 else 0 -/ positivity
lemma ov0 (z) : 0 ≤ d.ov z := div_nonneg (tsum_nonneg fun _ => mul_nonneg (d.P0 _) (d.P0 _)) (by simp)
lemma A0 (z) : 0 ≤ d.A z := mul_nonneg (mul_self_nonneg _) (sub_nonneg.2 (by
  --> ⊢ d.ov z ≤ 1
  simpa [w_int, abs_of_nonneg, w_nn, ov0, w_one] using norm_integral_le_integral_norm (μ := tm) fun r => d.w r * en z r))
lemma U10 (z) : 0 ≤ d.U1 z := mul_nonneg (d.U0 z) (d.ov0 z)
lemma hs (f : Z → ℝ) (h : ∀ z ∉ d.B, f z = 0) : HasSum f (N * II N f) := by
  rw [II, mul_div_cancel₀ _ (by simp [d.pos.ne'])]; /-> ⊢ HasSum f (∑' (z : Z), f z) -/ exact (summable_of_ne_finset_zero h).hasSum
lemma Jf_eq (θ : ℝ) (k) : d.Jf k = 2 * (cv N (fun z => d.P z * (θ - d.θ z).cos) (fun z => (θ - d.θ z).sin) k - cv N (fun z => d.P z * (θ - d.θ z).sin) (fun z => (θ - d.θ z).cos) k) := by
  have h (f g : ℝ → ℝ) := d.hs (fun z => d.P z * f (θ - d.θ z) * g (θ - d.θ (k - z))) (by simp +contextual [d.zP])
  --> h : ∀ (f g : ℝ → ℝ), HasSum (fun z => d.P z * f (θ - d.θ z) * g (θ - d.θ (k - z))) (↑N * II N fun z => d.P z * f (θ - d.θ z) * g (θ - d.θ (k - z)))
  have s := (h Real.cos Real.sin).sub (h Real.sin Real.cos); have := d.pos
  --> s : HasSum (fun b => d.P b * Real.cos (θ - d.θ b) * Real.sin (θ - d.θ (k - b)) - d.P b * Real.sin (θ - d.θ b) * Real.cos (θ - d.θ (k - b))) ((↑N * II N fun z => d.P z * Real.cos (θ - d.θ z) * Real.sin (θ - d.θ (k - z))) - ↑N * II N fun z => d.P z * Real.sin (θ - d.θ z) * Real.cos (θ - d.θ (k - z)))
  --> this : 0 < N
  rw [Jf, II, ((s.add ((Equiv.subLeft k).hasSum_iff.2 s)).congr_fun fun z => ?_).tsum_eq, cv, cv, div_eq_iff (by positivity)]; · ring
  --> z : Z
  --> ⊢ Real.sin (d.θ z - d.θ (k - z)) * (d.P z - d.P (k - z)) = d.P z * Real.cos (θ - d.θ z) * Real.sin (θ - d.θ (k - z)) - d.P z * Real.sin (θ - d.θ z) * Real.cos (θ - d.θ (k - z)) + ((fun b => d.P b * Real.cos (θ - d.θ b) * Real.sin (θ - d.θ (k - b)) - d.P b * Real.sin (θ - d.θ b) * Real.cos (θ - d.θ (k - b))) ∘ ⇑(Equiv.subLeft k)) z
  rw [← sub_sub_sub_cancel_left _ (d.θ z) θ, Real.sin_sub]; simp; /-> ⊢ (Real.sin (θ - d.θ (k - z)) * Real.cos (θ - d.θ z) - Real.cos (θ - d.θ (k - z)) * Real.sin (θ - d.θ z)) * (d.P z - d.P (k - z)) = … + (d.P (k - z) * Real.cos (θ - d.θ (k - z)) * Real.sin (θ - d.θ z) - d.P (k - z) * Real.sin (θ - d.θ (k - z)) * Real.cos (θ - d.θ z)) -/ ring
lemma Df_eq (k) : d.Df k = 2 * (2 * (II N fun z => 1 - (d.θ z).cos) - cv N (fun z => 1 - (d.θ z).cos) (fun z => 1 - (d.θ z).cos) k - cv N (fun z => (d.θ z).sin) (fun z => (d.θ z).sin) k) := by
  have h (f : ℝ → ℝ) (e : f 0 = 0) := d.hs (fun z => f (d.θ z) * f (d.θ (k - z))) (by simp +contextual [d.zθ, e])
  --> h : ∀ (f : ℝ → ℝ), f 0 = 0 → HasSum (fun z => f (d.θ z) * f (d.θ (k - z))) (↑N * II N fun z => f (d.θ z) * f (d.θ (k - z)))
  have s := d.hs (fun z => 1 - (d.θ z).cos) (by simp +contextual [d.zθ]); have := d.pos
  --> s : HasSum (fun z => 1 - Real.cos (d.θ z)) (↑N * II N fun z => 1 - Real.cos (d.θ z));  this : 0 < N
  rw [Df, II, (((((s.add ((Equiv.subLeft k).hasSum_iff.2 s)).sub (h (1 - ·.cos) (by simp))).sub (h Real.sin (by simp))).mul_left 2).congr_fun fun z => ?_).tsum_eq, cv, cv, div_eq_iff (by positivity)]; /-> ⊢ 2 * ((((↑N * II N fun z => 1 - Real.cos (d.θ z)) + ↑N * II N fun z => 1 - Real.cos (d.θ z)) - ↑N * II N fun z => (1 - Real.cos (d.θ z)) * (1 - Real.cos (d.θ (k - z)))) - ↑N * II N fun z => Real.sin (d.θ z) * Real.sin (d.θ (k - z))) = 2 * ((… - II N fun k_1 => (1 - Real.cos (d.θ k_1)) * (1 - Real.cos (d.θ (k - k_1)))) - II N fun k_1 => Real.sin (d.θ k_1) * Real.sin (d.θ (k - k_1))) * ↑N -/ · ring
  --> z : Z
  --> ⊢ 2 - 2 * Real.cos (d.θ z - d.θ (k - z)) = 2 * (1 - Real.cos (d.θ z) + ((fun z => 1 - Real.cos (d.θ z)) ∘ ⇑(Equiv.subLeft k)) z - (1 - Real.cos (d.θ z)) * (1 - Real.cos (d.θ (k - z))) - Real.sin (d.θ z) * Real.sin (d.θ (k - z)))
  simp [Real.cos_sub]; /-> ⊢ 2 - 2 * (Real.cos (d.θ z) * Real.cos (d.θ (k - z)) + …) = 2 * (1 - Real.cos (d.θ z) + (1 - Real.cos (d.θ (k - z))) - (1 - Real.cos (d.θ z)) * (1 - Real.cos (d.θ (k - z))) - Real.sin (d.θ z) * Real.sin (d.θ (k - z))) -/ ring
end Dat
def phi (y : ℝ) := 1 / (1 - min y 0.996)
lemma phi_pos (y : ℝ) : 0 < 1 - min y 0.996 := by linarith [min_le_right y 0.996]
lemma phi_c : Continuous phi := .div (by fun_prop) (by fun_prop) fun y => (phi_pos y).ne'
lemma phi_m : Monotone phi := fun x y h => by have := phi_pos y; unfold phi; /-> this : 0 < 1 - min y 0.996  ⊢ 1 / (1 - min x 0.996) ≤ 1 / (1 - min y 0.996) -/ gcongr
def tot {j} (d : Dat (NN j)) (t μ R r : ℝ) (z : Z) := r * (d.S z * (d.af t z * d.af t z) * phi (r * min 0.249 (nd / π / μ * d.Df z / min ‖pt j z‖ R ^ 2)) - 1 - d.xf z)
def win (j : ℕ) : Win := ⟨0.0001, LL j, by norm_num, by simp [LL]; /-> ⊢ 1e-4 ≤ 6.448 * (2 * (↑j + 1)) -/ linarith [j.cast_nonneg (α := ℝ)]⟩
def rat (j : ℕ) (Λ : ℝ) (z : Z) := π * ‖pt j z‖ ^ 2 * (LL j ^ 3 * (win j).Wk Λ (zz z))
lemma pt_ne (j) {z} (h : z ≠ 0) : pt j z ≠ 0 := fun e => h (funext fun c => by simpa [pt, (LL_pos j).ne'] using congrArg (· c) e)
lemma rat_nn (j Λ z) : 0 ≤ rat j Λ z := by have := LL_pos j; have := (win j).Wk_nn Λ (zz z); unfold rat; /-> this✝ : 0 < LL j;  this : 0 ≤ (win j).Wk Λ (zz z)  ⊢ 0 ≤ π * ‖pt j z‖ ^ 2 * (LL j ^ 3 * (win j).Wk Λ (zz z)) -/ positivity
lemma rat_le (j Λ z) : rat j Λ z ≤ 4 := by
  by_cases e : pt j z = 0
  --> e : pt j z = 0
  · simp [rat, e]
  --> e : ¬pt j z = 0
  refine (le_div_iff₀' (by positivity)).1 ((win j).Wk_le Λ (right_ne_zero_of_smul e) fun c => ?_)
  --> c : Fin 3  ⊢ ex ((zz z).ofLp c) = 1
  rw [← Complex.exp_int_mul_two_pi_mul_I (z c), ex]; congr 1; simp; /-> ⊢ 2 * ↑π * ↑(z c) * Complex.I = ↑(z c) * (2 * ↑π * Complex.I) -/ ring
lemma pot_le {j M} (d : Dat (NN j)) (s : TS M) (hM : M = NN j + NN j) (hs : ∀ k, ((∫ x, ‖s.f x‖ ^ 2 * ‖rk k x‖ ^ 2 ∂pm M : ℝ) : ℂ) = d.HH k + NN j - fc (fun r => d.gX r) k)
    {t μ R Λ : ℝ} (t0 : 0 ≤ t) (m0 : 0 < μ) (R0 : 0 < R) (l0 : 0 < Λ) (c0 : II (NN j) d.A ≤ 1) (D : ∀ k, d.Df k ≤ 0.249 * μ * π / nd * min ‖pt j k‖ R ^ 2)
    (tl : ∀ k, R ≤ ‖pt j k‖ → d.xf k = d.S k * d.af t k ^ 2 - 1) (S : Summable fun z => tot d t μ R (rat j Λ z) z * Om R (pt j z)) :
    (win j).WW Λ s.g ≤ M ^ 2 * (win j).Wk Λ 0 + μ * (NN j * (c4 t * d.M4 + t ^ 4)) + nd / π * ∑' z, tot d t μ R (rat j Λ z) z * Om R (pt j z) := by
  have N0 := NN_pos j; have n0 := nd_pos
  --> N0 : 0 < NN j;  n0 : 0 < nd
  let g (r) := s.g r + (d.gX r - NN j * (d.w r * (1 - d.s2 r)))
  have cg : Continuous g := by unfold g; /-> ⊢ Continuous fun r => s.g r + (d.gX r - ↑(NN j) * (d.w r * (1 - d.s2 r))) -/ fun_prop
  have i {g : Tor → ℝ} (c : Continuous g) : Integrable (fun z => g ((win j).pL z.1 - (win j).pL z.2) * VL Λ (z.1 - z.2)) ((win j).nu.prod (win j).nu) :=
    let ⟨C, h⟩ := (HasCompactSupport.of_compactSpace _).exists_bound_of_continuous c
    ((VL_ker l0).two (win j).nu_dens _).bdd_mul (c.comp (by fun_prop)).aestronglyMeasurable (.of_forall fun _ => h _)
  refine (integral_mono (i s.g_c) (i cg) fun z => mul_le_mul_of_nonneg_right (le_add_of_nonneg_right (sub_nonneg.2 (d.gX_ge _))) (VL_nn ..)).trans ?_
  --> ⊢ ∫ (x : Space × Space), g ((win j).pL x.1 - (win j).pL x.2) * VL Λ (x.1 - x.2) ∂(win j).nu.prod (win j).nu ≤ …
  have e (k) : fc (fun r => g r) k = (d.HH k - NN j * (1 + d.xf k) : ℝ) := by
    simp only [fc, g, Complex.ofReal_add, Complex.ofReal_sub, mul_add (conj _), mul_sub (conj _)]
    --> ⊢ ∫ (x : Tor), (starRingEnd ℂ) (en k x) * ↑(s.g x) + ((starRingEnd ℂ) (en k x) * ↑(d.gX x) - (starRingEnd ℂ) (en k x) * ↑(↑(NN j) * (d.w x * (1 - d.s2 x)))) ∂tm = ↑(d.HH k) - ↑(↑(NN j) * (1 + d.xf k))
    rw [integral_add ci ci, integral_sub ci ci, ← fc, ← fc, ← fc, s.g_fc, d.g0_fc, Complex.ofReal_sub, hs]; simp [hM]; /-> ⊢ ↑(d.HH k) + ↑(NN j) - fc (fun r => ↑(d.gX r)) k - (↑(NN j) + ↑(NN j)) + (fc (fun r => ↑(d.gX r)) k - ↑(NN j) * ↑(d.xf k)) = ↑(d.HH k) - ↑(NN j) * (1 + ↑(d.xf k)) -/ ring
  refine le_of_tendsto_of_tendsto ((win j).WW_sum l0 cg) ((Tendsto.const_mul _ S.hasSum).const_add _) ((eventually_ge_atTop {0}).mono fun F h => ?_)
  --> F : Finset Z;  h : {0} ⊆ F
  --> ⊢ (fun s => ∑ b ∈ s, (fun k => (win j).Wk Λ (zz k) * (fc (fun r => ↑(g r)) k).re) b) F ≤ (fun x => … + nd / π * ∑ b ∈ x, (fun z => …) b) F
  simp only [e, Complex.ofReal_re, ← Finset.add_sum_erase F _ (Finset.singleton_subset_iff.1 h)]
  --> ⊢ (win j).Wk Λ (zz 0) * (d.HH 0 - ↑(NN j) * (1 + d.xf 0)) + ∑ x ∈ F.erase 0, (win j).Wk Λ (zz x) * (d.HH x - ↑(NN j) * (1 + d.xf x)) ≤ … + nd / π * (tot d t μ R (rat j Λ 0) 0 * Om R (pt j 0) + ∑ x ∈ F.erase 0, tot d t μ R (rat j Λ x) x * Om R (pt j x))
  let W (k) := NN j * (win j).Wk Λ (zz k)
  have W0 (k) : 0 ≤ W k := mul_nonneg (by simp) (Win.Wk_nn ..)
  have key (k) (h : k ∈ F.erase 0) : W k * d.Df k / μ < 1 ∧ W k * d.S k * d.af t k ^ 2 / (1 - W k * d.Df k / μ) - W k * (1 + d.xf k) ≤ nd / π * (tot d t μ R (rat j Λ k) k * Om R (pt j k)) := by
    have k0 := Finset.ne_of_mem_erase h; have p0 := norm_pos_iff.2 (pt_ne j k0); have D0 := d.D_nn k; have r0 := rat_nn j Λ k
    --> k0 : k ≠ 0;  p0 : 0 < ‖pt j k‖;  D0 : 0 ≤ d.Df k;  r0 : 0 ≤ rat j Λ k
    have S0 : 0 ≤ d.S k := nonneg_of_mul_nonneg_right ((integral_nonneg fun _ => mul_nonneg (d.de_nn _) (sq_nonneg _)).trans_eq (d.E_rho k0)) (by positivity)
    have y1 : nd / π / μ * d.Df k / min ‖pt j k‖ R ^ 2 ≤ 0.249 := by grw [D]; apply le_of_eq; /-> ⊢ nd / π / μ * (0.249 * μ * π / nd * min ‖pt j k‖ R ^ 2) / min ‖pt j k‖ R ^ 2 = 0.249 -/ field_simp
    have y2 : rat j Λ k * (nd / π / μ * d.Df k / min ‖pt j k‖ R ^ 2) ≤ 0.996 := by grw [y1, rat_le]; /-> ⊢ 4 * 0.249 ≤ 0.996 -/ norm_num
    have eW : W k = nd / π * rat j Λ k / ‖pt j k‖ ^ 2 := by simp only [W, NN_eq, rat]; /-> ⊢ nd * LL j ^ 3 * (win j).Wk Λ (zz k) = nd / π * (π * ‖pt j k‖ ^ 2 * (LL j ^ 3 * (win j).Wk Λ (zz k))) / ‖pt j k‖ ^ 2 -/ field_simp
    rw [tot, min_eq_right y1, phi, min_eq_left y2, Om, show W k * d.Df k / μ = rat j Λ k * (nd / π / μ * d.Df k / min ‖pt j k‖ R ^ 2) * (min ‖pt j k‖ R / ‖pt j k‖) ^ 2 by rw [eW]; /-> ⊢ nd / π * rat j Λ k / ‖pt j k‖ ^ 2 * d.Df k / μ = … -/ field_simp]
    --> ⊢ rat j Λ k * (nd / π / μ * d.Df k / min ‖pt j k‖ R ^ 2) * (min ‖pt j k‖ R / ‖pt j k‖) ^ 2 < 1 ∧ W k * d.S k * d.af t k ^ 2 / (1 - rat j Λ k * (nd / π / μ * d.Df k / min ‖pt j k‖ R ^ 2) * (min ‖pt j k‖ R / ‖pt j k‖) ^ 2) - W k * (1 + d.xf k) ≤ nd / π * (rat j Λ k * (d.S k * (d.af t k * d.af t k) * (1 / (1 - rat j Λ k * (nd / π / μ * d.Df k / min ‖pt j k‖ R ^ 2))) - 1 - d.xf k) * (min ‖pt j k‖ R ^ 2 / ‖pt j k‖ ^ 4))
    have y0 : 0 ≤ rat j Λ k * (nd / π / μ * d.Df k / min ‖pt j k‖ R ^ 2) := by positivity
    generalize rat j Λ k * (nd / π / μ * d.Df k / min ‖pt j k‖ R ^ 2) = y at y0 y2
    --> y : ℝ;  y0 : 0 ≤ y;  y2 : y ≤ 0.996
    --> ⊢ y * (min ‖pt j k‖ R / ‖pt j k‖) ^ 2 < 1 ∧ W k * d.S k * d.af t k ^ 2 / (1 - y * (min ‖pt j k‖ R / ‖pt j k‖) ^ 2) - W k * (1 + d.xf k) ≤ nd / π * (rat j Λ k * (d.S k * (d.af t k * d.af t k) * (1 / (1 - y)) - 1 - d.xf k) * (min ‖pt j k‖ R ^ 2 / ‖pt j k‖ ^ 4))
    have y3 : y * (min ‖pt j k‖ R / ‖pt j k‖) ^ 2 ≤ y := by grw [min_le_left]; /-> ⊢ y * (‖pt j k‖ / ‖pt j k‖) ^ 2 ≤ y -/ simp [p0.ne']
    have y4 : 0 < 1 - y := by linarith
    have a {x} (h : x ≤ y) (k : 0 ≤ x) : (1 - x)⁻¹ ≤ 1 + x / (1 - y) := by have : 0 < 1 - x := (by linarith); field_simp; /-> ⊢ 1 - y ≤ (1 - x) * (1 - y + x) -/ nlinarith only [h, k]
    refine ⟨by linarith, ?_⟩
    --> ⊢ W k * d.S k * d.af t k ^ 2 / (1 - y * (min ‖pt j k‖ R / ‖pt j k‖) ^ 2) - W k * (1 + d.xf k) ≤ nd / π * (rat j Λ k * (d.S k * (d.af t k * d.af t k) * (1 / (1 - y)) - 1 - d.xf k) * (min ‖pt j k‖ R ^ 2 / ‖pt j k‖ ^ 4))
    have := W0 k
    --> this : 0 ≤ W k
    grw [div_eq_mul_inv _ (1 - y * _), a y3 (by positivity), eW]; apply le_of_eq
    --> ⊢ nd / π * rat j Λ k / ‖pt j k‖ ^ 2 * d.S k * d.af t k ^ 2 * (1 + y * (min ‖pt j k‖ R / ‖pt j k‖) ^ 2 / (1 - y)) - nd / π * rat j Λ k / ‖pt j k‖ ^ 2 * (1 + d.xf k) = …
    rcases le_total ‖pt j k‖ R with l | l
    --> l : ‖pt j k‖ ≤ R
    · rw [min_eq_left l]; field_simp; /-> ⊢ rat j Λ k * (d.S k * d.af t k ^ 2 * (1 - y + y) - (1 - y) * (1 + d.xf k)) = rat j Λ k * (d.S k * d.af t k ^ 2 - (1 - y) - (1 - y) * d.xf k) -/ ring
    --> l : R ≤ ‖pt j k‖
    · rw [tl k l]; field_simp; /-> ⊢ rat j Λ k * (d.S k * d.af t k ^ 2 * (‖pt j k‖ ^ 2 * (1 - y) + y * min ‖pt j k‖ R ^ 2) - ‖pt j k‖ ^ 2 * (1 - y) * (1 + (d.S k * d.af t k ^ 2 - 1))) = rat j Λ k * min ‖pt j k‖ R ^ 2 * (d.S k * d.af t k ^ 2 - (1 - y) - (1 - y) * (d.S k * d.af t k ^ 2 - 1)) -/ ring
  have h1 := d.hartree t0 m0 _ W fun k h => ⟨Finset.ne_of_mem_erase h, W0 k, (key k h).1⟩
  --> h1 : ∑ k ∈ F.erase 0, W k / ↑(NN j) * d.HH k ≤ ∑ k ∈ F.erase 0, W k * d.S k * d.af t k ^ 2 / (1 - W k * d.Df k / μ) + μ * (↑(NN j) * (c4 t * d.M4 + t ^ 4))
  have h2 := Finset.sum_le_sum fun k h => (key k h).2
  --> h2 : ∑ i ∈ F.erase 0, (W i * d.S i * d.af t i ^ 2 / (1 - W i * d.Df i / μ) - W i * (1 + d.xf i)) ≤ ∑ i ∈ F.erase 0, nd / π * (tot d t μ R (rat j Λ i) i * Om R (pt j i))
  have h3 : ∑ k ∈ F.erase 0, (win j).Wk Λ (zz k) * (d.HH k - NN j * (1 + d.xf k)) = ∑ k ∈ F.erase 0, (W k / NN j * d.HH k - W k * (1 + d.xf k)) := Finset.sum_congr rfl fun _ _ => by simp only [W]; /-> x✝¹ : Z;  x✝ : x✝¹ ∈ F.erase 0  ⊢ (win j).Wk Λ (zz x✝¹) * (d.HH x✝¹ - ↑(NN j) * (1 + d.xf x✝¹)) = ↑(NN j) * (win j).Wk Λ (zz x✝¹) / ↑(NN j) * d.HH x✝¹ - ↑(NN j) * (win j).Wk Λ (zz x✝¹) * (1 + d.xf x✝¹) -/ field_simp
  simp only [Finset.sum_sub_distrib, ← Finset.mul_sum] at h2 h3
  --> h2 : ∑ x ∈ F.erase 0, W x * d.S x * d.af t x ^ 2 / (1 - W x * d.Df x / μ) - ∑ x ∈ F.erase 0, W x * (1 + d.xf x) ≤ nd / π * ∑ i ∈ F.erase 0, tot d t μ R (rat j Λ i) i * Om R (pt j i)
  --> h3 : … = ∑ x ∈ F.erase 0, W x / ↑(NN j) * d.HH x - ∑ x ∈ F.erase 0, W x * (1 + d.xf x)
  have h4 : d.HH 0 = M ^ 2 := by
    have this (X) : d.rd 0 X = NN j := .trans (by simp [Dat.rd, mat, Matrix.trace]) ((congrArg Matrix.trace (d.o_on X)).trans (by simp))
    simp [Dat.HH, this, rk, integral_mul_const, Dat.de, Ex0 d.pw_cont d.on, ← Nat.cast_add, ← hM]
  have h5 : 0 ≤ 1 + d.xf 0 := by
    have o : d.ov 0 = 1 := by simpa [int_ofR, d.w_one] using (d.w_int 0).symm
    have : 0 ≤ cv (NN j) d.A d.ov 0 := div_nonneg (tsum_nonneg fun _ => mul_nonneg (d.A0 _) (d.ov0 _)) (by simp)
    rw [Dat.xf, o]; /-> ⊢ 0 ≤ 1 + (1 * (1 - 2 * II (NN j) d.A) + 2 * cv (NN j) d.A d.ov 0) -/ linarith only [this, c0]
  have h6 := mul_nonneg (W0 0) h5
  --> h6 : 0 ≤ W 0 * (1 + d.xf 0)
  simp only [W, show zz 0 = 0 by ext; simp, show Om R (pt j 0) = 0 by simp [Om], h4] at h6 ⊢
  --> h6 : 0 ≤ ↑(NN j) * (win j).Wk Λ 0 * (1 + d.xf 0)
  --> ⊢ (win j).Wk Λ 0 * (↑M ^ 2 - ↑(NN j) * (1 + d.xf 0)) + … ≤ … + nd / π * (tot d t μ R (rat j Λ 0) 0 * 0 + …)
  linarith only [h1, h2, h3, h6]
theorem upper (d : ∀ j, Dat (NN j)) {t μ R b a1 b1 a2 b2 a3 b3 a4 b4 a5 b5 : ℝ} (t0 : 0 ≤ t) (m0 : 0 < μ) (R0 : 0 < R) {K}
    (D : ∀ᶠ j in atTop, ∀ k, (d j).Df k ≤ 0.249 * μ * π / nd * min ‖pt j k‖ R ^ 2)
    (sP : Su R fun j => (d j).P) (sU : Su R fun j => (d j).U) (so : Su R fun j => (d j).ov) (sx : Su R fun j => (d j).xf)
    (c1 : Sc (fun j => II (NN j) (d j).A) a1 b1) (l1 : b1 < 1)
    (c2 : Sc (fun j => II (NN j) fun z => (d j).P z * (min ‖pt j z‖ R * min ‖pt j z‖ R)) a2 b2)
    (c3 : Sc (fun j => II (NN j) fun z => (d j).A z * (min ‖pt j z‖ R * min ‖pt j z‖ R)) a3 b3) (cM : Sc (fun j => (d j).M4) a4 b4)
    (c5 : ∀ r, Enc K r (fun _ => 1) (fun _ => 1) → (∀ᶠ j in atTop, Summable fun z => tot (d j) t μ R (r j z) z * Om R (pt j z)) ∧
      Sc (fun j => II (NN j) fun z => tot (d j) t μ R (r j z) z * Om R (pt j z)) a5 b5) (C : Claim b) :
    b ≤ 2.0000002 * π ^ 2 * (b2 + b3) + (nd / π * b5 + μ * (c4 t * b4 + t ^ 4)) / 4 + 0.00000001 := by
  have hM (j) : (2 * (j + 1)) ^ 3 = NN j + NN j := by unfold NN; /-> ⊢ (2 * (j + 1)) ^ 3 = 4 * (j + 1) ^ 3 + 4 * (j + 1) ^ 3 -/ ring
  choose s kin hs using fun j => (d j).state (hM j)
  --> s : (j : ℕ) → TS ((2 * (j + 1)) ^ 3)
  --> kin : ∀ (j : ℕ), (s j).kin = 8 * π ^ 2 * ↑(NN j) * ((II (NN j) fun z => (d j).P z * Dat.n2 z) + II (NN j) fun z => (d j).A z * Dat.n2 z)
  --> hs : ∀ (j : ℕ) (k : Z), ↑(∫ (x : Fin ((2 * (j + 1)) ^ 3) → Tor), ‖(s j).f x‖ ^ 2 * ‖rk k x‖ ^ 2 ∂pm ((2 * (j + 1)) ^ 3)) = ↑((d j).HH k) + ↑(NN j) - fc (fun r => ↑((d j).gX r)) k
  choose Λ B l using fun j => (((win j).bridge (s j) (by omega) rfl (ε := 0.0000001) (by norm_num)).and (eventually_ge_atTop (LL j))).exists
  --> Λ : ℕ → ℝ
  --> B : ∀ (j : ℕ) (b : ℝ), CA (2 * (j + 1)) b → ↑(2 * (j + 1)) ^ 3 * b ≤ ((1 + 1e-7) / (win j).L ^ 2 * (s j).kin + 3 * ↑(2 * (j + 1)) ^ 3 * ((1 + 1e-7⁻¹) * ((4 * ∫ (x : ℝ), deriv (an (win j).w) x ^ 2) / (win j).L)) + (win j).WW (Λ j) (s j).g - (↑(2 * (j + 1)) ^ 3) ^ 2 * (win j).Wk (Λ j) 0) / 2 + ↑(2 * (j + 1)) ^ 3 * (win j).w ^ 2 + 1
  --> l : ∀ (j : ℕ), LL j ≤ Λ j
  obtain ⟨S, x5, t5, -, l5⟩ := c5 (fun j => rat j (Λ j)) ⟨⟨4, .of_forall fun j z => (Real.norm_of_nonneg (rat_nn ..)).trans_le (rat_le ..)⟩, fun _ => 1, by
    --> ⊢ Conv (fun j => rat j (Λ j)) fun x => 1
    filter_upwards [(PiLp.volume_preserving_ofLp (Fin 3)).quasiMeasurePreserving.ae (ae_all_iff.2 fun c => Measure.ae_eval_ne (fun _ => volume) c (0:ℝ)), volume.ae_ne 0] with x h x0 z t
    --> t0 : 0 ≤ t✝
    --> c5 : ∀ (r : Sq), (Enc K r (fun x => 1) fun x => 1) → (∀ᶠ (j : ℕ) in atTop, Summable fun z => tot (d j) t✝ μ R (r j z) z * Om R (pt j z)) ∧ Sc (fun j => II (NN j) fun z => tot (d j) t✝ μ R (r j z) z * Om R (pt j z)) a5 b5
    --> x : Space;  h : ∀ (i : Fin 3), x.ofLp i ≠ 0;  x0 : x ≠ 0;  z : ℕ → Z
    --> t : Tendsto (fun j => pt j (z j)) atTop (𝓝 x)  ⊢ Tendsto (fun j => rat j (Λ j) (z j)) atTop (𝓝 1)
    rw [← mul_one_div_cancel (show π * ‖x‖ ^ 2 ≠ 0 by positivity)]
    --> ⊢ Tendsto (fun j => rat j (Λ j) (z j)) atTop (𝓝 (π * ‖x‖ ^ 2 * (1 / (π * ‖x‖ ^ 2))))
    exact ((t.norm.pow 2).const_mul π).mul (Wk_lim (v := win) (w := 0.0001) (fun _ => rfl) LL_lim (tendsto_atTop_mono l LL_lim) h t), by simp⟩
  --> S : ∀ᶠ (j : ℕ) in atTop, Summable fun z => tot (d j) t μ R (rat j (Λ j) z) z * Om R (pt j z);  x5 : ℝ
  --> t5 : Tendsto (fun j => II (NN j) fun z => tot (d j) t μ R (rat j (Λ j) z) z * Om R (pt j z)) atTop (𝓝 x5)
  --> l5 : x5 ≤ b5
  obtain ⟨x1, t1, -, k1⟩ := c1; obtain ⟨x2, t2, -, l2⟩ := c2; obtain ⟨x3, t3, -, l3⟩ := c3; obtain ⟨x4, t4, -, l4⟩ := cM
  --> x1 : ℝ;  t1 : Tendsto (fun j => II (NN j) (d j).A) atTop (𝓝 x1);  k1 : x1 ≤ b1;  x2 : ℝ
  --> t2 : Tendsto (fun j => II (NN j) fun z => (d j).P z * (min ‖pt j z‖ R * min ‖pt j z‖ R)) atTop (𝓝 x2)
  --> l2 : x2 ≤ b2;  x3 : ℝ
  --> t3 : Tendsto (fun j => II (NN j) fun z => (d j).A z * (min ‖pt j z‖ R * min ‖pt j z‖ R)) atTop (𝓝 x3)
  --> l3 : x3 ≤ b3;  x4 : ℝ;  t4 : Tendsto (fun j => (d j).M4) atTop (𝓝 x4);  l4 : x4 ≤ b4
  have n0 := nd_pos; have : 0 ≤ c4 t := by unfold c4; /-> n0 : 0 < nd  ⊢ 0 ≤ (3 + t) * (1 + t) / 12 -/ positivity
  --> n0 : 0 < nd
  grw [← l2, ← l3, ← l4, ← l5]
  --> ⊢ b ≤ 2.0000002 * π ^ 2 * (x2 + x3) + (nd / π * x5 + μ * (c4 t * x4 + t ^ 4)) / 4 + 1e-8
  have T := ((((t2.add t3).const_mul (2.0000002 * π ^ 2)).add (((t5.const_mul (nd / π)).add (((t4.const_mul (c4 t)).add_const (t ^ 4)).const_mul μ)).div_const 4)).add_const 0.00000001).add
    ((LL_lim.const_div_atTop (60000006 * ∫ x, deriv (an 0.0001) x ^ 2)).add (NN_lim.const_div_atTop (1 / 2)))
  simp only [add_zero] at T
  refine ge_of_tendsto T ?_
  --> ⊢ ∀ᶠ (c : ℕ) in atTop, b ≤ 2.0000002 * π ^ 2 * ((II (NN c) fun z => (d c).P z * (min ‖pt c z‖ R * min ‖pt c z‖ R)) + II (NN c) fun z => (d c).A z * (min ‖pt c z‖ R * min ‖pt c z‖ R)) + ((nd / π * II (NN c) fun z => tot (d c) t μ R (rat c (Λ c) z) z * Om R (pt c z)) + μ * (c4 t * (d c).M4 + t ^ 4)) / 4 + 1e-8 + ((60000006 * ∫ (x : ℝ), deriv (an 1e-4) x ^ 2) / LL c + 1 / 2 / ↑(NN c))
  filter_upwards [n_lim.eventually C, S, D, sP, sU, so, sx, t1.eventually_le_const (k1.trans_lt l1)] with j C S D sP sU so sx c0
  --> j : ℕ
  --> C : ∀ (ψ : (Fin ((2 * (j + 1)) ^ 3) → Space) → ℝ), IsState ((2 * (j + 1)) ^ 3) ((2 * (j + 1)) ^ 3 / 2) ψ → ↑(2 * (j + 1)) ^ 3 * b ≤ energy (coulomb (2 * (j + 1))) ψ
  --> S : Summable fun z => tot (d j) t μ R (rat j (Λ j) z) z * Om R (pt j z)
  --> D : ∀ (k : Z), (d j).Df k ≤ 0.249 * μ * π / nd * min ‖pt j k‖ R ^ 2
  --> sP : ∀ (z : Z), R ≤ ‖pt j z‖ → (d j).P z = 0;  sU : ∀ (z : Z), R ≤ ‖pt j z‖ → (d j).U z = 0
  --> so : ∀ (z : Z), R ≤ ‖pt j z‖ → (d j).ov z = 0;  sx : ∀ (z : Z), R ≤ ‖pt j z‖ → (d j).xf z = 0
  --> c0 : II (NN j) (d j).A ≤ 1
  --> ⊢ b ≤ 2.0000002 * π ^ 2 * ((II (NN j) fun z => (d j).P z * (min ‖pt j z‖ R * min ‖pt j z‖ R)) + II (NN j) fun z => (d j).A z * (min ‖pt j z‖ R * min ‖pt j z‖ R)) + ((nd / π * II (NN j) fun z => tot (d j) t μ R (rat j (Λ j) z) z * Om R (pt j z)) + μ * (c4 t * (d j).M4 + t ^ 4)) / 4 + 1e-8 + (… / LL j + 1 / 2 / ↑(NN j))
  have h1 := B j b C
  --> h1 : ↑(2 * (j + 1)) ^ 3 * b ≤ ((1 + 1e-7) / (win j).L ^ 2 * (s j).kin + 3 * ↑(2 * (j + 1)) ^ 3 * ((1 + 1e-7⁻¹) * ((4 * ∫ (x : ℝ), deriv (an (win j).w) x ^ 2) / (win j).L)) + (win j).WW (Λ j) (s j).g - (↑(2 * (j + 1)) ^ 3) ^ 2 * (win j).Wk (Λ j) 0) / 2 + ↑(2 * (j + 1)) ^ 3 * (win j).w ^ 2 + 1
  have L := LL_pos j; have N0 : (0:ℝ) < NN j := by simp [NN_pos]
  --> L : 0 < LL j
  have e {f : Z → ℝ} (h : ∀ z, R ≤ ‖pt j z‖ → f z = 0) : II (NN j) (fun z => f z * Dat.n2 z) = LL j ^ 2 * II (NN j) fun z => f z * (min ‖pt j z‖ R * min ‖pt j z‖ R) := by
    simp only [II, ← mul_div_assoc, ← tsum_mul_left]; congr 2; ext z
    --> z : Z  ⊢ f z * Dat.n2 z = LL j ^ 2 * (f z * (min ‖pt j z‖ R * min ‖pt j z‖ R))
    rcases le_total ‖pt j z‖ R with l | l
    --> l : ‖pt j z‖ ≤ R
    · rw [min_eq_left l, pt, norm_smul_of_nonneg (by positivity), Dat.n2]; /-> ⊢ f z * ‖zz z‖ ^ 2 = LL j ^ 2 * (f z * ((LL j)⁻¹ * ‖zz z‖ * ((LL j)⁻¹ * ‖zz z‖))) -/ field_simp
    --> l : R ≤ ‖pt j z‖
    · simp [h z l]
  grw [pot_le (d j) (s j) (hM j) (hs j) t0 m0 R0 (L.trans_le (l j)) c0 D (fun k h => by simp [sx k h, Dat.S, Dat.af, so k h, sU k h]) S, kin, e sP, e (f := (d j).A) (fun k h => by simp [Dat.A, sU k h]), ← Nat.cast_pow, hM, Nat.cast_add] at h1
  refine le_of_mul_le_mul_left (h1.trans_eq ?_) (by positivity)
  rw [II.eq_1 _ fun z => _ * Om _ _, show (win j).L = LL j from rfl, show (win j).w = 0.0001 from rfl, ← mul_add]
  generalize II _ _ + II _ _ = u; generalize ∑' z, tot _ _ _ _ _ z * _ = v; generalize ∫ x, deriv (an 0.0001) x ^ 2 = w
  --> u v w : ℝ  ⊢ (long)
  field_simp; ring
lemma Enc.sc {K s a b} (h : Enc K (fun j _ => s j) a b) : Sc s (a 0) (b 0) := by
  obtain ⟨-, F, c, l⟩ := h
  --> F : Space → ℝ;  c : Conv (fun j x => s j) F;  l : ∀ᵐ (x : Space), a (cx K x) ≤ F x ∧ F x ≤ b (cx K x)
  obtain ⟨x, ⟨c, l⟩, e⟩ := (Measure.dense_of_ae (c.and l)).exists_dist_lt 0 hh0
  --> x : Space;  e : dist 0 x < hh
  --> c : ∀ (z : ℕ → Z), Tendsto (fun j => pt j (z j)) atTop (𝓝 x) → Tendsto (fun j => (fun j x => s j) j (z j)) atTop (𝓝 (F x))
  --> l : a (cx K x) ≤ F x ∧ F x ≤ b (cx K x)
  exact ⟨_, c _ (flo_lim x), by simpa [cx, Nat.lt_one_iff.1 ((ix_lt hh0 x 1).2 (by simpa using e))] using l⟩
lemma mkDat (j) (F : Finset Z) (c : F.card = NN j) (e : ∀ z, -z ∈ F ↔ z ∈ F) (U θ : ℝ → ℝ) (R) (z : ∀ r, R ≤ r → U r = 0 ∧ θ r = 0) (U0 : ∀ r, 0 ≤ U r) :
    ∃ d : Dat (NN j), d.P = (if · ∈ F then 1 else 0) ∧ d.U = (U ‖pt j ·‖) ∧ d.θ = (θ ‖pt j ·‖) := by
  let p := (F.equivFinOfCardEq c).symm
  let B : Finset Z := Fintype.piFinset fun _ => .Icc (-⌈LL j * R⌉) ⌈LL j * R⌉
  have m (k) : k ∈ B ↔ ∀ c, |k c| ≤ ⌈LL j * R⌉ := by simp only [B, Fintype.mem_piFinset, Finset.mem_Icc, abs_le]
  have L := LL_pos j
  --> L : 0 < LL j
  have l (k) (h : k ∉ F ∪ B) : R ≤ ‖pt j k‖ := by
    simp [m] at h; obtain ⟨c, h⟩ := h.2
    --> h✝ : k ∉ F ∧ ∃ x, ⌈LL j * R⌉ < |k x|;  c : Fin 3;  h : ⌈LL j * R⌉ < |k c|
    grw [pt, norm_smul_of_nonneg (by positivity), le_inv_mul_iff₀ L, ← PiLp.norm_apply_le _ c]; /-> ⊢ LL j * R ≤ ‖(zz k).ofLp c‖ -/ simpa using Int.ceil_le.1 h.le
  refine ⟨⟨(p ·), (if · ∈ F then 1 else 0), (U ‖pt j ·‖), (θ ‖pt j ·‖), F ∪ B, NN_pos j, Subtype.val_injective.comp p.injective, fun k => ?_, by simp [e], by simp, by simp, by simp [e, m], by simp +contextual, fun k h => (z _ (l k h)).1, fun k h => (z _ (l k h)).2, fun _ => U0 _⟩, rfl, rfl, rfl⟩
  --> k : Z  ⊢ (if k ∈ F then 1 else 0) = ∑ a, if ↑(p a) = k then 1 else 0
  rw [p.sum_comp fun y => if y.1 = k then (1:ℝ) else 0, F.sum_coe_sort fun y => if y = k then (1:ℝ) else 0]; /-> ⊢ (if k ∈ F then 1 else 0) = ∑ i ∈ F, if i = k then 1 else 0 -/ simp
lemma Dat.D_le {N} (d : Dat N) (s : Summable (d.θ · ^ 2)) (k) : d.Df k ≤ EE d.θ k / N :=
  (le_div_iff₀' (by simp [d.pos])).2 (hasSum_le (fun z => by linarith [Real.one_sub_sq_div_two_le_cos (x := d.θ z - d.θ (z + k))]) (d.flip (fun a _ => 2 - 2 * a.cos) (by simp) k) (EE_sum s k).1.hasSum)
end J
end
noncomputable section
namespace J
open MeasureTheory Filter Topology Set ComplexConjugate
open scoped Real InnerProductSpace
/-! The numerical facts give the upper bound. -/
namespace Up
open Numerics hiding en
lemma _root_.J.Enc.as {K f a b} (c d) (h : Enc K f a b) (p : c = a) (q : d = b) : Enc K f c d := p ▸ q ▸ h
lemma af_eq {N} (d : Dat N) (z) {i : ℝ} (h : d.U z * i = d.U z) : d.af ut z = 1 - (1 + ut) * d.U z * (2 * (i * cv N (fun z => d.P z * (th0 - d.θ z).cos) (fun z => (th0 - d.θ z).sin) z - i * cv N (fun z => d.P z * (th0 - d.θ z).sin) (fun z => (th0 - d.θ z).cos) z)) := by
  rw [Dat.af, d.Jf_eq th0]; nth_rw 1 [← h]; /-> ⊢ 1 - (1 + ut) * (d.U z * i) * (2 * (… - …)) = 1 - (1 + ut) * d.U z * (2 * (i * cv N (fun z => d.P z * Real.cos (th0 - d.θ z)) (fun z => Real.sin (th0 - d.θ z)) z - i * cv N (fun z => d.P z * Real.sin (th0 - d.θ z)) (fun z => Real.cos (th0 - d.θ z)) z)) -/ ring
lemma qx19a : Pre px19a fun i => max 0 (x19a (min i nK)) := fun m => by rw [px19a, if_neg m.succ_ne_zero, Nat.add_sub_cancel]
lemma qx19b : Pre px19b fun i => max 0 (x19b (min i nK)) := fun m => by rw [px19b, if_neg m.succ_ne_zero, Nat.add_sub_cancel]
lemma qx18a : Pre px18a fun i => max 0 (x18a (min i nK)) := fun m => by rw [px18a, if_neg m.succ_ne_zero, Nat.add_sub_cancel]
lemma qx18b : Pre px18b fun i => max 0 (x18b (min i nK)) := fun m => by rw [px18b, if_neg m.succ_ne_zero, Nat.add_sub_cancel]
lemma qx22a : Pre px22a fun i => max 0 (x22a (min i nK)) := fun m => by rw [px22a, if_neg m.succ_ne_zero, Nat.add_sub_cancel]
lemma qx22b : Pre px22b fun i => max 0 (x22b (min i nK)) := fun m => by rw [px22b, if_neg m.succ_ne_zero, Nat.add_sub_cancel]
lemma qx20a : Pre px20a fun i => max 0 (x20a (min i nK)) := fun m => by rw [px20a, if_neg m.succ_ne_zero, Nat.add_sub_cancel]
lemma qx20b : Pre px20b fun i => max 0 (x20b (min i nK)) := fun m => by rw [px20b, if_neg m.succ_ne_zero, Nat.add_sub_cancel]
lemma qx4a : Pre px4a fun i => max 0 (x4a (min i nK)) := fun m => by rw [px4a, if_neg m.succ_ne_zero, Nat.add_sub_cancel]
lemma qx4b : Pre px4b fun i => max 0 (x4b (min i nK)) := fun m => by rw [px4b, if_neg m.succ_ne_zero, Nat.add_sub_cancel]
lemma qx7a : Pre px7a fun i => max 0 (x7a (min i nK)) := fun m => by rw [px7a, if_neg m.succ_ne_zero, Nat.add_sub_cancel]
lemma qx7b : Pre px7b fun i => max 0 (x7b (min i nK)) := fun m => by rw [px7b, if_neg m.succ_ne_zero, Nat.add_sub_cancel]
lemma qx57a : Pre px57a fun i => max 0 (x57a (min i nK)) := fun m => by rw [px57a, if_neg m.succ_ne_zero, Nat.add_sub_cancel]
lemma qx57b : Pre px57b fun i => max 0 (x57b (min i nK)) := fun m => by rw [px57b, if_neg m.succ_ne_zero, Nat.add_sub_cancel]
set_option maxHeartbeats 2000000 in
theorem claim (f : 0 < nF ∧ nF < nP ∧ nO ≤ nU ∧ bv (nF * hh) < 1 ∧ 1 < bv ((nF + 1) * hh) ∧ 0 ≤ th0 ∧ th0 ≤ 1.5 ∧ 0 ≤ tau ∧ 0 < ra ∧ ra ≤ nP * hh ∧ 0 ≤ ut ∧ 0 < um ∧
    th0 ≤ tau * (nP * hh * (nP * hh) - (ra + hh) * (ra + hh)) ∧ (tau * (2 * (nP * hh) + 4 * hh)) ^ 2 * (bv (nP * hh + hh) - bv ra) / 3 < 0.249 * um * π / nd ∧
    4 * th0 ^ 2 * bv (nP * hh) < 0.249 * um * π / nd * (nK * hh) ^ 2) (l1 : x40b 0 < 1) {c} (C : Claim c) : c ≤ upperv := by
  obtain ⟨F0, FP, OU, v1, v2, θ0, θ1, τ0, a0, a1, t0, m0, c1, c2, c3⟩ := f
  --> F0 : 0 < nF;  FP : nF < nP;  OU : nO ≤ nU;  v1 : bv (↑nF * hh) < 1;  v2 : 1 < bv ((↑nF + 1) * hh)
  --> θ0 : 0 ≤ th0;  θ1 : th0 ≤ 1.5;  τ0 : 0 ≤ tau;  a0 : 0 < ra;  a1 : ra ≤ ↑nP * hh;  t0 : 0 ≤ ut
  --> m0 : 0 < um;  c1 : th0 ≤ tau * (↑nP * hh * (↑nP * hh) - (ra + hh) * (ra + hh))
  --> c2 : (tau * (2 * (↑nP * hh) + 4 * hh)) ^ 2 * (bv (↑nP * hh + hh) - bv ra) / 3 < 0.249 * um * π / nd
  --> c3 : 4 * th0 ^ 2 * bv (↑nP * hh) < 0.249 * um * π / nd * (↑nK * hh) ^ 2
  have n0 := nd_pos; have h0 := hh0
  --> n0 : 0 < nd;  h0 : 0 < hh
  obtain ⟨R, R0, e⟩ : ∃ R, 0 < R ∧ bv R = 1 := ⟨(3 * nd / 4 / π) ^ ((3:ℕ)⁻¹ : ℝ), by positivity, by rw [bv, Real.rpow_inv_natCast_pow (by positivity) (by simp)]; /-> ⊢ 4 / 3 * π * (3 * nd / 4 / π) / nd = 1 -/ field_simp⟩
  replace v1 := bv_lt.1 (v1.trans_eq e.symm); replace v2 := bv_lt.1 (e.trans_lt v2)
  --> v1 : ↑nF * hh < R;  v2 : R < (↑nF + 1) * hh
  obtain ⟨F, cF, eF, sF, cc⟩ := sea R0 e
  --> F : ℕ → Finset Z;  cF : ∀ (j : ℕ), (F j).card = NN j;  eF : ∀ (j : ℕ) (z : Z), -z ∈ F j ↔ z ∈ F j
  --> sF : ∀ S > R, Su S (PP F);  cc : Conv (PP F) (bl R)
  have knK := le_refl nK; have knU : nU ≤ nK := Nat.le_add_left ..
  --> knK : nK ≤ nK
  have knO := OU.trans knU; have knP : nP ≤ nK := (Nat.le_add_left ..).trans knO
  --> knO : nO ≤ nK
  have K0 : 0 < nK := by omega
  have cU : Cut nK UA := fun _ _ => if_neg (by omega)
  have PK : nP * hh ≤ nK * hh := by gcongr
  have tz {r} (h : nP * hh ≤ r) := thf_zero θ0 τ0 (by positivity) h
  --> tz : ∀ {r : ℝ}, ↑nP * hh ≤ r → thf th0 tau (↑nP * hh) r = 0
  choose d hP hU hθ using fun j => mkDat j (F j) (cF j) (eF j) (fun r => UA (ix hh r)) (thf th0 tau (nP * hh)) (nK * hh)
    (fun r h => ⟨cU _ (Nat.le_floor ((le_div_iff₀ hh0).2 h)).not_gt, tz (PK.trans h)⟩) fun _ => by unfold UA; /-> j : ℕ  ⊢ 0 ≤ if ix hh x✝ < nU then |dU (ix hh x✝)| else 0 -/ positivity
  --> d : (j : ℕ) → Dat (NN j);  hP : ∀ (j : ℕ), (d j).P = fun x => if x ∈ F j then 1 else 0
  --> hU : ∀ (j : ℕ), (d j).U = fun x => UA (ix hh ‖pt j x‖)
  --> hθ : ∀ (j : ℕ), (d j).θ = fun x => thf th0 tau (↑nP * hh) ‖pt j x‖
  have sP : SN nP (PP F) := sF _ (v2.trans_le (by gcongr; /-> ⊢ ↑nF + 1 ≤ ↑nP -/ exact_mod_cast FP))
  obtain ⟨eP, eo⟩ := sea_enc (K := nK) cc sP e F0 v1 v2 (by unfold nO at knO; /-> knO : nP + nP ≤ nK  ⊢ 2 * nF ≤ nK -/ omega)
  --> eP : Enc nK (PP F) (fun l => if l < nF then 1 else 0) fun l => if l < nF + 1 then 1 else 0
  --> eo : Enc nK (fun j => cv (NN j) (PP F j) (PP F j)) (fun l => lz ((↑l + 1) / (2 * ↑nF))) fun l => lz (↑l / (2 * (↑nF + 1)))
  rw [show PP F = fun j => (d j).P from funext fun j => (hP j).symm] at sP eP eo
  --> sP : SN nP fun j => (d j).P
  --> eP : Enc nK (fun j => (d j).P) (fun l => if l < nF then 1 else 0) fun l => if l < nF + 1 then 1 else 0
  --> eo : Enc nK (fun j => cv (NN j) ((fun j => (d j).P) j) ((fun j => (d j).P) j)) … fun l => lz (↑l / (2 * (↑nF + 1)))
  have eU := (Enc.step cU).congr (g := fun j => (d j).U) fun j z => congrFun (hU j) z
  --> eU : Enc nK (fun j => (d j).U) UA UA
  have Ui (j z) : (d j).U z * ind nU (pt j z) = (d j).U z := by simp +contextual [hU, ind, st, UA]
  have sU : SN nU fun j => (d j).U := .of_forall fun j z h => (congrFun (hU j) z).trans (if_neg (by rwa [ix_lt hh0, not_lt]))
  have eθ (j z) : (d j).θ z = thf th0 tau (nP * hh) (min ‖pt j z‖ (nK * hh)) := by
    rcases le_total ‖pt j z‖ (nK * hh) with l | l
    --> l : ‖pt j z‖ ≤ ↑nK * hh
    · rw [min_eq_left l, hθ]
    --> l : ↑nK * hh ≤ ‖pt j z‖
    · rw [min_eq_right l, hθ, tz PK]; /-> ⊢ (fun x => thf th0 tau (↑nP * hh) ‖pt j x‖) z = 0 -/ exact tz (PK.trans l)
  have b0 (j z) : 0 ≤ (d j).θ z ∧ (d j).θ z ≤ th0 := by simp [hθ, thf, θ0]
  have p3 := Real.pi_gt_three
  --> p3 : 3 < π
  have s0 (j z) := Real.sin_nonneg_of_nonneg_of_le_pi (b0 j z).1 (by linarith only [(b0 j z).2, θ1, p3])
  --> s0 : ∀ (j : ℕ) (z : Z), 0 ≤ Real.sin ((d j).θ z)
  have sa0 (j z) := Real.sin_nonneg_of_nonneg_of_le_pi (sub_nonneg.2 (b0 j z).2) (by linarith only [(b0 j z).1, θ1, p3])
  --> sa0 : ∀ (j : ℕ) (z : Z), 0 ≤ Real.sin (th0 - (d j).θ z)
  have ca0 (j z) : 0 ≤ (th0 - (d j).θ z).cos := by apply Real.cos_nonneg_of_neg_pi_div_two_le_of_le <;> linarith only [(b0 j z).1, (b0 j z).2, θ1, p3]
  have d0 (j z) := sub_nonneg.2 ((d j).θ z).cos_le_one
  --> d0 : ∀ (j : ℕ) (z : Z), 0 ≤ 1 - Real.cos ((d j).θ z)
  have sd : SN nP fun j z => 1 - ((d j).θ z).cos := .of_forall fun j z h => by simp [hθ, tz h]
  have ss : SN nP fun j z => ((d j).θ z).sin := .of_forall fun j z h => by simp [hθ, tz h]
  have so : SN nO fun j => (d j).ov := sP.cvn sP
  have sA : SN nU fun j => (d j).A := sU.l.l
  have sAo : SN nK _ := sA.cvn (so.up OU)
  --> sAo : SN nK fun j => cv (NN j) (d j).A (d j).ov
  have s1 : SN nO fun j => (d j).U1 := so.r
  have s2 : SN nO fun j => (d j).U2 := s1.l
  have s00 : SN nK _ := sU.cvn sU
  --> s00 : SN nK fun j => cv (NN j) (d j).U (d j).U
  have s10 : SN nK _ := (s1.up OU).cvn sU
  --> s10 : SN nK fun j => cv (NN j) (d j).U1 (d j).U
  have sk : SN nK fun j => (d j).k4f := ((s00.l.sub s10.r).l.add s00.l).sub s10.l.r
  have DD : ∀ᶠ j in atTop, ∀ k, (d j).Df k ≤ 0.249 * um * π / nd * min ‖pt j k‖ (nK * hh) ^ 2 := (thf_EE θ0 τ0 a0 a1 c1 c2 c3).mono fun j h k =>
    ((d j).D_le (by rw [hθ]; exact h.1) k).trans (by rw [hθ]; /-> j : ℕ;  h : (Summable fun x => thf th0 tau (↑nP * hh) ‖pt j x‖ ^ 2) ∧ ∀ (k : Z), EE (fun x => thf th0 tau (↑nP * hh) ‖pt j x‖) k / ↑(NN j) ≤ 0.249 * um * π / nd * min ‖pt j k‖ (↑nK * hh) ^ 2;  k : Z  ⊢ EE (fun x => thf th0 tau (↑nP * hh) ‖pt j x‖) k / ↑(NN j) ≤ 0.249 * um * π / nd * min ‖pt j k‖ (↑nK * hh) ^ 2 -/ exact h.2 k)
  have x1 := Enc.as (f := _) x1a x1b (Enc.const (K := nK) (1)) (by first | rfl | (ext; simp [x1a])) (by first | rfl | (ext; simp [x1b]))
  --> x1 : Enc nK (fun x x_1 => 1) x1a x1b
  have x2 := Enc.as (f := _) x2a x2b (Enc.const (K := nK) (2)) (by first | rfl | (ext; simp [x2a])) (by first | rfl | (ext; simp [x2b]))
  --> x2 : Enc nK (fun x x_1 => 2) x2a x2b
  have x3 := Enc.as (f := _) x3a x3b (eP) (by first | rfl | (ext; simp [x3a])) (by first | rfl | (ext; simp [x3b]))
  --> x3 : Enc nK (fun j => (d j).P) x3a x3b
  have x4 := Enc.as (f := _) x4a x4b (eo) (by first | rfl | (ext; simp [x4a])) (by first | rfl | (ext; simp [x4b]))
  --> x4 : Enc nK (fun j => cv (NN j) ((fun j => (d j).P) j) ((fun j => (d j).P) j)) x4a x4b
  replace x4 := x4.congr (g := fun j z => (d j).ov z) fun j z => rfl
  --> x4 : Enc nK (fun j z => (d j).ov z) x4a x4b
  have x5 := Enc.as (f := _) x5a x5b (Enc.nrm (K := nK)) (by first | rfl | (ext; simp [x5a])) (by first | rfl | (ext; simp [x5b]))
  --> x5 : Enc nK (fun j z => min ‖pt j z‖ (↑nK * hh)) x5a x5b
  have x6 := Enc.as (f := _) x6a x6b (x5.mul x5) (by first | rfl | (ext; simp [x6a])) (by first | rfl | (ext; simp [x6b]))
  --> x6 : Enc nK (fun j z => min ‖pt j z‖ (↑nK * hh) * min ‖pt j z‖ (↑nK * hh)) x6a x6b
  have x7 := Enc.as (f := _) x7a x7b (eU) (by first | rfl | (ext; simp [x7a])) (by first | rfl | (ext; simp [x7b]))
  --> x7 : Enc nK (fun j => (d j).U) x7a x7b
  have x8 := Enc.as (f := _) x8a x8b (x1.sub x4) (by first | rfl | (ext; simp [x8a])) (by first | rfl | (ext; simp [x8b]))
  --> x8 : Enc nK (fun j z => 1 - (d j).ov z) x8a x8b
  replace x8 := x8.congr (g := fun j z => (d j).S z) fun j z => rfl
  --> x8 : Enc nK (fun j z => (d j).S z) x8a x8b
  have x9 := Enc.as (f := _) x9a x9b (x7.mul x7) (by first | rfl | (ext; simp [x9a])) (by first | rfl | (ext; simp [x9b]))
  --> x9 : Enc nK (fun j z => (d j).U z * (d j).U z) x9a x9b
  have x10 := Enc.as (f := _) x10a x10b (x9.mul x8) (by first | rfl | (ext; simp [x10a])) (by first | rfl | (ext; simp [x10b]))
  --> x10 : Enc nK (fun j z => (d j).U z * (d j).U z * (d j).S z) x10a x10b
  replace x10 := x10.congr (g := fun j z => (d j).A z) fun j z => rfl
  --> x10 : Enc nK (fun j z => (d j).A z) x10a x10b
  have x11 := Enc.as (f := _) x11a x11b (Enc.const (K := nK) (tau)) (by first | rfl | (ext; simp [x11a])) (by first | rfl | (ext; simp [x11b]))
  --> x11 : Enc nK (fun x x_1 => tau) x11a x11b
  have x12 := Enc.as (f := _) x12a x12b (Enc.const (K := nK) (nP * hh * (nP * hh))) (by first | rfl | (ext; simp [x12a])) (by first | rfl | (ext; simp [x12b]))
  --> x12 : Enc nK (fun x x_1 => ↑nP * hh * (↑nP * hh)) x12a x12b
  have x13 := Enc.as (f := _) x13a x13b (x12.sub x6) (by first | rfl | (ext; simp [x13a])) (by first | rfl | (ext; simp [x13b]))
  --> x13 : Enc nK (fun j z => ↑nP * hh * (↑nP * hh) - min ‖pt j z‖ (↑nK * hh) * min ‖pt j z‖ (↑nK * hh)) x13a x13b
  have x14 := Enc.as (f := _) x14a x14b (x11.mul x13) (by first | rfl | (ext; simp [x14a])) (by first | rfl | (ext; simp [x14b]))
  --> x14 : Enc nK (fun j z => tau * (↑nP * hh * (↑nP * hh) - min ‖pt j z‖ (↑nK * hh) * min ‖pt j z‖ (↑nK * hh))) x14a x14b
  have x15 := Enc.as (f := _) x15a x15b (x14.mon (φ := fun x => min th0 (max 0 x)) (by fun_prop) fun _ _ h => min_le_min le_rfl (max_le_max le_rfl h)) (by first | rfl | (ext; simp [x15a])) (by first | rfl | (ext; simp [x15b]))
  --> x15 : Enc nK (fun j z => min th0 (max 0 (tau * (↑nP * hh * (↑nP * hh) - min ‖pt j z‖ (↑nK * hh) * min ‖pt j z‖ (↑nK * hh))))) x15a x15b
  replace x15 := x15.congr (g := fun j z => (d j).θ z) fun j z => eθ j z
  --> x15 : Enc nK (fun j z => (d j).θ z) x15a x15b
  have x16 := Enc.as (f := _) x16a x16b (Enc.const (K := nK) (th0)) (by first | rfl | (ext; simp [x16a])) (by first | rfl | (ext; simp [x16b]))
  --> x16 : Enc nK (fun x x_1 => th0) x16a x16b
  have x17 := Enc.as (f := _) x17a x17b (x16.sub x15) (by first | rfl | (ext; simp [x17a])) (by first | rfl | (ext; simp [x17b]))
  --> x17 : Enc nK (fun j z => th0 - (d j).θ z) x17a x17b
  have x18 := Enc.as (f := _) x18a x18b (x17.lip Real.lipschitzWith_cos) (by first | rfl | (ext; simp [x18a])) (by first | rfl | (ext; simp [x18b]))
  --> x18 : Enc nK (fun j z => Real.cos (th0 - (d j).θ z)) x18a x18b
  have x19 := Enc.as (f := _) x19a x19b (x17.lip Real.lipschitzWith_sin) (by first | rfl | (ext; simp [x19a])) (by first | rfl | (ext; simp [x19b]))
  --> x19 : Enc nK (fun j z => Real.sin (th0 - (d j).θ z)) x19a x19b
  have x20 := Enc.as (f := _) x20a x20b (x15.lip Real.lipschitzWith_sin) (by first | rfl | (ext; simp [x20a])) (by first | rfl | (ext; simp [x20b]))
  --> x20 : Enc nK (fun j z => Real.sin ((d j).θ z)) x20a x20b
  have x21 := Enc.as (f := _) x21a x21b (x15.lip Real.lipschitzWith_cos) (by first | rfl | (ext; simp [x21a])) (by first | rfl | (ext; simp [x21b]))
  --> x21 : Enc nK (fun j z => Real.cos ((d j).θ z)) x21a x21b
  have x22 := Enc.as (f := _) x22a x22b (x1.sub x21) (by first | rfl | (ext; simp [x22a])) (by first | rfl | (ext; simp [x22b]))
  --> x22 : Enc nK (fun j z => 1 - Real.cos ((d j).θ z)) x22a x22b
  have x23 := Enc.as (f := _) x23a x23b (x3.mul x18) (by first | rfl | (ext; simp [x23a])) (by first | rfl | (ext; simp [x23b]))
  --> x23 : Enc nK (fun j z => (d j).P z * Real.cos (th0 - (d j).θ z)) x23a x23b
  have x24 := Enc.as (f := _) x24a x24b (x23.cvm x19 sP.l knP (fun j z => mul_nonneg ((d j).P0 z) (ca0 j z)) (sa0) qx19a qx19b knU ) (by first | rfl | (ext; simp [x24a])) (by first | rfl | (ext; simp [x24b]))
  --> x24 : Enc nK (fun j z => ind nU (pt j z) * cv (NN j) (fun z => (d j).P z * Real.cos (th0 - (d j).θ z)) (fun z => Real.sin (th0 - (d j).θ z)) z) x24a x24b
  have x25 := Enc.as (f := _) x25a x25b (x3.mul x19) (by first | rfl | (ext; simp [x25a])) (by first | rfl | (ext; simp [x25b]))
  --> x25 : Enc nK (fun j z => (d j).P z * Real.sin (th0 - (d j).θ z)) x25a x25b
  have x26 := Enc.as (f := _) x26a x26b (x25.cvm x18 sP.l knP (fun j z => mul_nonneg ((d j).P0 z) (sa0 j z)) (ca0) qx18a qx18b knU ) (by first | rfl | (ext; simp [x26a])) (by first | rfl | (ext; simp [x26b]))
  --> x26 : Enc nK (fun j z => ind nU (pt j z) * cv (NN j) (fun z => (d j).P z * Real.sin (th0 - (d j).θ z)) (fun z => Real.cos (th0 - (d j).θ z)) z) x26a x26b
  have x27 := Enc.as (f := _) x27a x27b (x24.sub x26) (by first | rfl | (ext; simp [x27a])) (by first | rfl | (ext; simp [x27b]))
  --> x27 : Enc nK (fun j z => ind nU (pt j z) * cv (NN j) (fun z => (d j).P z * Real.cos (th0 - (d j).θ z)) (fun z => Real.sin (th0 - (d j).θ z)) z - ind nU (pt j z) * cv (NN j) (fun z => (d j).P z * Real.sin (th0 - (d j).θ z)) (fun z => Real.cos (th0 - (d j).θ z)) z) x27a x27b
  have x28 := Enc.as (f := _) x28a x28b (x2.mul x27) (by first | rfl | (ext; simp [x28a])) (by first | rfl | (ext; simp [x28b]))
  --> x28 : Enc nK (fun j z => 2 * (ind nU (pt j z) * cv (NN j) (fun z => (d j).P z * Real.cos (th0 - (d j).θ z)) (fun z => Real.sin (th0 - (d j).θ z)) z - ind nU (pt j z) * cv (NN j) (fun z => (d j).P z * Real.sin (th0 - (d j).θ z)) (fun z => Real.cos (th0 - (d j).θ z)) z)) x28a x28b
  have x29 := Enc.as (f := _) x29a x29b (Enc.const (K := nK) (1 + ut)) (by first | rfl | (ext; simp [x29a])) (by first | rfl | (ext; simp [x29b]))
  --> x29 : Enc nK (fun x x_1 => 1 + ut) x29a x29b
  have x30 := Enc.as (f := _) x30a x30b (x29.mul x7) (by first | rfl | (ext; simp [x30a])) (by first | rfl | (ext; simp [x30b]))
  --> x30 : Enc nK (fun j z => (1 + ut) * (d j).U z) x30a x30b
  have x31 := Enc.as (f := _) x31a x31b (x30.mul x28) (by first | rfl | (ext; simp [x31a])) (by first | rfl | (ext; simp [x31b]))
  --> x31 : Enc nK (fun j z => (1 + ut) * (d j).U z * (2 * (ind nU (pt j z) * cv (NN j) (fun z => (d j).P z * Real.cos (th0 - (d j).θ z)) (fun z => Real.sin (th0 - (d j).θ z)) z - ind nU (pt j z) * cv (NN j) (fun z => (d j).P z * Real.sin (th0 - (d j).θ z)) (fun z => Real.cos (th0 - (d j).θ z)) z))) x31a x31b
  have x32 := Enc.as (f := _) x32a x32b (x1.sub x31) (by first | rfl | (ext; simp [x32a])) (by first | rfl | (ext; simp [x32b]))
  --> x32 : Enc nK (fun j z => 1 - (1 + ut) * (d j).U z * (2 * (ind nU (pt j z) * cv (NN j) (fun z => (d j).P z * Real.cos (th0 - (d j).θ z)) (fun z => Real.sin (th0 - (d j).θ z)) z - ind nU (pt j z) * cv (NN j) (fun z => (d j).P z * Real.sin (th0 - (d j).θ z)) (fun z => Real.cos (th0 - (d j).θ z)) z))) x32a x32b
  replace x32 := x32.congr (g := fun j z => (d j).af ut z) fun j z => af_eq _ _ (Ui j z)
  --> x32 : Enc nK (fun j z => (d j).af ut z) x32a x32b
  have x33 := Enc.as (f := _) x33a x33b ((x22.sum sd knP).enc (K := nK)) (by first | rfl | (ext; simp [x33a])) (by first | rfl | (ext; simp [x33b]))
  --> x33 : Enc nK (fun j x => II (NN j) fun z => 1 - Real.cos ((d j).θ z)) x33a x33b
  have x34 := Enc.as (f := _) x34a x34b (x2.mul x33) (by first | rfl | (ext; simp [x34a])) (by first | rfl | (ext; simp [x34b]))
  --> x34 : Enc nK (fun j z => 2 * II (NN j) fun z => 1 - Real.cos ((d j).θ z)) x34a x34b
  have x35 := Enc.as (f := _) x35a x35b (x22.cv x22 sd knP (d0) (d0) qx22a qx22b knO (sd.cvn sd)) (by first | rfl | (ext; simp [x35a])) (by first | rfl | (ext; simp [x35b]))
  --> x35 : Enc nK (fun j => cv (NN j) (fun z => 1 - Real.cos ((d j).θ z)) fun z => 1 - Real.cos ((d j).θ z)) x35a x35b
  have x36 := Enc.as (f := _) x36a x36b (x34.sub x35) (by first | rfl | (ext; simp [x36a])) (by first | rfl | (ext; simp [x36b]))
  --> x36 : Enc nK (fun j z => (2 * II (NN j) fun z => 1 - Real.cos ((d j).θ z)) - cv (NN j) (fun z => 1 - Real.cos ((d j).θ z)) (fun z => 1 - Real.cos ((d j).θ z)) z) x36a x36b
  have x37 := Enc.as (f := _) x37a x37b (x20.cv x20 ss knP (s0) (s0) qx20a qx20b knO (ss.cvn ss)) (by first | rfl | (ext; simp [x37a])) (by first | rfl | (ext; simp [x37b]))
  --> x37 : Enc nK (fun j => cv (NN j) (fun z => Real.sin ((d j).θ z)) fun z => Real.sin ((d j).θ z)) x37a x37b
  have x38 := Enc.as (f := _) x38a x38b (x36.sub x37) (by first | rfl | (ext; simp [x38a])) (by first | rfl | (ext; simp [x38b]))
  --> x38 : Enc nK (fun j z => (2 * II (NN j) fun z => 1 - Real.cos ((d j).θ z)) - cv (NN j) (fun z => 1 - Real.cos ((d j).θ z)) (fun z => 1 - Real.cos ((d j).θ z)) z - cv (NN j) (fun z => Real.sin ((d j).θ z)) (fun z => Real.sin ((d j).θ z)) z) x38a x38b
  have x39 := Enc.as (f := _) x39a x39b (x2.mul x38) (by first | rfl | (ext; simp [x39a])) (by first | rfl | (ext; simp [x39b]))
  --> x39 : Enc nK (fun j z => 2 * ((2 * II (NN j) fun z => 1 - Real.cos ((d j).θ z)) - cv (NN j) (fun z => 1 - Real.cos ((d j).θ z)) (fun z => 1 - Real.cos ((d j).θ z)) z - cv (NN j) (fun z => Real.sin ((d j).θ z)) (fun z => Real.sin ((d j).θ z)) z)) x39a x39b
  replace x39 := x39.congr (g := fun j z => (d j).Df z) fun j z => (d j).Df_eq z
  --> x39 : Enc nK (fun j z => (d j).Df z) x39a x39b
  have x40 := Enc.as (f := _) x40a x40b ((x10.sum sA knU).enc (K := nK)) (by first | rfl | (ext; simp [x40a])) (by first | rfl | (ext; simp [x40b]))
  --> x40 : Enc nK (fun j x => II (NN j) fun z => (d j).A z) x40a x40b
  have x41 := Enc.as (f := _) x41a x41b (x10.cv x4 sA knU (fun j => (d j).A0) (fun j => (d j).ov0) qx4a qx4b knK sAo) (by first | rfl | (ext; simp [x41a])) (by first | rfl | (ext; simp [x41b]))
  --> x41 : Enc nK (fun j => cv (NN j) (fun z => (d j).A z) fun z => (d j).ov z) x41a x41b
  have x42 := Enc.as (f := _) x42a x42b (x2.mul x40) (by first | rfl | (ext; simp [x42a])) (by first | rfl | (ext; simp [x42b]))
  --> x42 : Enc nK (fun j z => 2 * II (NN j) fun z => (d j).A z) x42a x42b
  have x43 := Enc.as (f := _) x43a x43b (x1.sub x42) (by first | rfl | (ext; simp [x43a])) (by first | rfl | (ext; simp [x43b]))
  --> x43 : Enc nK (fun j z => 1 - 2 * II (NN j) fun z => (d j).A z) x43a x43b
  have x44 := Enc.as (f := _) x44a x44b (x4.mul x43) (by first | rfl | (ext; simp [x44a])) (by first | rfl | (ext; simp [x44b]))
  --> x44 : Enc nK (fun j z => (d j).ov z * (1 - 2 * II (NN j) fun z => (d j).A z)) x44a x44b
  have x45 := Enc.as (f := _) x45a x45b (x2.mul x41) (by first | rfl | (ext; simp [x45a])) (by first | rfl | (ext; simp [x45b]))
  --> x45 : Enc nK (fun j z => 2 * cv (NN j) (fun z => (d j).A z) (fun z => (d j).ov z) z) x45a x45b
  have x46 := Enc.as (f := _) x46a x46b (x44.add x45) (by first | rfl | (ext; simp [x46a])) (by first | rfl | (ext; simp [x46b]))
  --> x46 : Enc nK (fun j z => (d j).ov z * (1 - 2 * II (NN j) fun z => (d j).A z) + 2 * cv (NN j) (fun z => (d j).A z) (fun z => (d j).ov z) z) x46a x46b
  replace x46 := x46.congr (g := fun j z => (d j).xf z) fun j z => rfl
  --> x46 : Enc nK (fun j z => (d j).xf z) x46a x46b
  have x47 := Enc.as (f := _) x47a x47b (Enc.const (K := nK) (4)) (by first | rfl | (ext; simp [x47a])) (by first | rfl | (ext; simp [x47b]))
  --> x47 : Enc nK (fun x x_1 => 4) x47a x47b
  have x48 := Enc.as (f := _) x48a x48b (x10.mul x4) (by first | rfl | (ext; simp [x48a])) (by first | rfl | (ext; simp [x48b]))
  --> x48 : Enc nK (fun j z => (d j).A z * (d j).ov z) x48a x48b
  have x49 := Enc.as (f := _) x49a x49b ((x48.sum sA.l knU).enc (K := nK)) (by first | rfl | (ext; simp [x49a])) (by first | rfl | (ext; simp [x49b]))
  --> x49 : Enc nK (fun j x => II (NN j) fun z => (d j).A z * (d j).ov z) x49a x49b
  have x50 := Enc.as (f := _) x50a x50b (x2.mul x49) (by first | rfl | (ext; simp [x50a])) (by first | rfl | (ext; simp [x50b]))
  --> x50 : Enc nK (fun j z => 2 * II (NN j) fun z => (d j).A z * (d j).ov z) x50a x50b
  have x51 := Enc.as (f := _) x51a x51b (x40.sub x50) (by first | rfl | (ext; simp [x51a])) (by first | rfl | (ext; simp [x51b]))
  --> x51 : Enc nK (fun j z => (II (NN j) fun z => (d j).A z) - 2 * II (NN j) fun z => (d j).A z * (d j).ov z) x51a x51b
  have x52 := Enc.as (f := _) x52a x52b (x40.mul x51) (by first | rfl | (ext; simp [x52a])) (by first | rfl | (ext; simp [x52b]))
  --> x52 : Enc nK (fun j z => (II (NN j) fun z => (d j).A z) * ((II (NN j) fun z => (d j).A z) - 2 * II (NN j) fun z => (d j).A z * (d j).ov z)) x52a x52b
  have x53 := Enc.as (f := _) x53a x53b (x10.mul x41) (by first | rfl | (ext; simp [x53a])) (by first | rfl | (ext; simp [x53b]))
  --> x53 : Enc nK (fun j z => (d j).A z * cv (NN j) (fun z => (d j).A z) (fun z => (d j).ov z) z) x53a x53b
  have x54 := Enc.as (f := _) x54a x54b ((x53.sum sA.l knU).enc (K := nK)) (by first | rfl | (ext; simp [x54a])) (by first | rfl | (ext; simp [x54b]))
  --> x54 : Enc nK (fun j x => II (NN j) fun z => (d j).A z * cv (NN j) (fun z => (d j).A z) (fun z => (d j).ov z) z) x54a x54b
  have x55 := Enc.as (f := _) x55a x55b (x52.add x54) (by first | rfl | (ext; simp [x55a])) (by first | rfl | (ext; simp [x55b]))
  --> x55 : Enc nK (fun j z => (II (NN j) fun z => (d j).A z) * ((II (NN j) fun z => (d j).A z) - 2 * II (NN j) fun z => (d j).A z * (d j).ov z) + II (NN j) fun z => (d j).A z * cv (NN j) (fun z => (d j).A z) (fun z => (d j).ov z) z) x55a x55b
  have x56 := Enc.as (f := _) x56a x56b (x47.mul x55) (by first | rfl | (ext; simp [x56a])) (by first | rfl | (ext; simp [x56b]))
  --> x56 : Enc nK (fun j z => 4 * ((II (NN j) fun z => (d j).A z) * ((II (NN j) fun z => (d j).A z) - 2 * II (NN j) fun z => (d j).A z * (d j).ov z) + II (NN j) fun z => (d j).A z * cv (NN j) (fun z => (d j).A z) (fun z => (d j).ov z) z)) x56a x56b
  replace x56 := x56.congr (g := fun j z => (d j).s4) fun j z => rfl
  --> x56 : Enc nK (fun j z => (d j).s4) x56a x56b
  have x57 := Enc.as (f := _) x57a x57b (x7.mul x4) (by first | rfl | (ext; simp [x57a])) (by first | rfl | (ext; simp [x57b]))
  --> x57 : Enc nK (fun j z => (d j).U z * (d j).ov z) x57a x57b
  replace x57 := x57.congr (g := fun j z => (d j).U1 z) fun j z => rfl
  --> x57 : Enc nK (fun j z => (d j).U1 z) x57a x57b
  have x58 := Enc.as (f := _) x58a x58b (x57.mul x4) (by first | rfl | (ext; simp [x58a])) (by first | rfl | (ext; simp [x58b]))
  --> x58 : Enc nK (fun j z => (d j).U1 z * (d j).ov z) x58a x58b
  replace x58 := x58.congr (g := fun j z => (d j).U2 z) fun j z => rfl
  --> x58 : Enc nK (fun j z => (d j).U2 z) x58a x58b
  have x59 := Enc.as (f := _) x59a x59b (x7.cv x7 sU knU (fun j => (d j).U0) (fun j => (d j).U0) qx7a qx7b knK s00) (by first | rfl | (ext; simp [x59a])) (by first | rfl | (ext; simp [x59b]))
  --> x59 : Enc nK (fun j => cv (NN j) (d j).U (d j).U) x59a x59b
  have x60 := Enc.as (f := _) x60a x60b (x57.cv x7 s1 knO (fun j => (d j).U10) (fun j => (d j).U0) qx7a qx7b knK s10) (by first | rfl | (ext; simp [x60a])) (by first | rfl | (ext; simp [x60b]))
  --> x60 : Enc nK (fun j => cv (NN j) (fun z => (d j).U1 z) (d j).U) x60a x60b
  have x61 := Enc.as (f := _) x61a x61b (Enc.const (K := nK) (0.5)) (by first | rfl | (ext; simp [x61a])) (by first | rfl | (ext; simp [x61b]))
  --> x61 : Enc nK (fun x x_1 => 0.5) x61a x61b
  have x62 := Enc.as (f := _) x62a x62b (Enc.const (K := nK) (1.5)) (by first | rfl | (ext; simp [x62a])) (by first | rfl | (ext; simp [x62b]))
  --> x62 : Enc nK (fun x x_1 => 1.5) x62a x62b
  have x63 := Enc.as (f := _) x63a x63b (x62.mul x4) (by first | rfl | (ext; simp [x63a])) (by first | rfl | (ext; simp [x63b]))
  --> x63 : Enc nK (fun j z => 1.5 * (d j).ov z) x63a x63b
  have x64 := Enc.as (f := _) x64a x64b (x61.add x63) (by first | rfl | (ext; simp [x64a])) (by first | rfl | (ext; simp [x64b]))
  --> x64 : Enc nK (fun j z => 0.5 + 1.5 * (d j).ov z) x64a x64b
  have x65 := Enc.as (f := _) x65a x65b (x59.mul x64) (by first | rfl | (ext; simp [x65a])) (by first | rfl | (ext; simp [x65b]))
  --> x65 : Enc nK (fun j z => cv (NN j) (d j).U (d j).U z * (0.5 + 1.5 * (d j).ov z)) x65a x65b
  have x66 := Enc.as (f := _) x66a x66b (x2.mul x60) (by first | rfl | (ext; simp [x66a])) (by first | rfl | (ext; simp [x66b]))
  --> x66 : Enc nK (fun j z => 2 * cv (NN j) (fun z => (d j).U1 z) (d j).U z) x66a x66b
  have x67 := Enc.as (f := _) x67a x67b (x65.sub x66) (by first | rfl | (ext; simp [x67a])) (by first | rfl | (ext; simp [x67b]))
  --> x67 : Enc nK (fun j z => cv (NN j) (d j).U (d j).U z * (0.5 + 1.5 * (d j).ov z) - 2 * cv (NN j) (fun z => (d j).U1 z) (d j).U z) x67a x67b
  replace x67 := x67.congr (g := fun j z => (d j).i1 z) fun j z => rfl
  --> x67 : Enc nK (fun j z => (d j).i1 z) x67a x67b
  have x68 := Enc.as (f := _) x68a x68b (x67.mul x67) (by first | rfl | (ext; simp [x68a])) (by first | rfl | (ext; simp [x68b]))
  --> x68 : Enc nK (fun j z => (d j).i1 z * (d j).i1 z) x68a x68b
  have x69 := Enc.as (f := _) x69a x69b (x58.cv x7 s2 knO (fun j z => mul_nonneg ((d j).U10 z) ((d j).ov0 z)) (fun j => (d j).U0) qx7a qx7b knK ((s2.up OU).cvn sU)) (by first | rfl | (ext; simp [x69a])) (by first | rfl | (ext; simp [x69b]))
  --> x69 : Enc nK (fun j => cv (NN j) (fun z => (d j).U2 z) (d j).U) x69a x69b
  have x70 := Enc.as (f := _) x70a x70b (x57.cv x57 s1 knO (fun j => (d j).U10) (fun j => (d j).U10) qx57a qx57b knK ((s1.up OU).cvn (s1.up OU))) (by first | rfl | (ext; simp [x70a])) (by first | rfl | (ext; simp [x70b]))
  --> x70 : Enc nK (fun j => cv (NN j) (fun z => (d j).U1 z) fun z => (d j).U1 z) x70a x70b
  have x71 := Enc.as (f := _) x71a x71b (x69.add x70) (by first | rfl | (ext; simp [x71a])) (by first | rfl | (ext; simp [x71b]))
  --> x71 : Enc nK (fun j z => cv (NN j) (fun z => (d j).U2 z) (d j).U z + cv (NN j) (fun z => (d j).U1 z) (fun z => (d j).U1 z) z) x71a x71b
  have x72 := Enc.as (f := _) x72a x72b (x59.mul x71) (by first | rfl | (ext; simp [x72a])) (by first | rfl | (ext; simp [x72b]))
  --> x72 : Enc nK (fun j z => cv (NN j) (d j).U (d j).U z * (cv (NN j) (fun z => (d j).U2 z) (d j).U z + cv (NN j) (fun z => (d j).U1 z) (fun z => (d j).U1 z) z)) x72a x72b
  have x73 := Enc.as (f := _) x73a x73b (x68.add x72) (by first | rfl | (ext; simp [x73a])) (by first | rfl | (ext; simp [x73b]))
  --> x73 : Enc nK (fun j z => (d j).i1 z * (d j).i1 z + cv (NN j) (d j).U (d j).U z * (cv (NN j) (fun z => (d j).U2 z) (d j).U z + cv (NN j) (fun z => (d j).U1 z) (fun z => (d j).U1 z) z)) x73a x73b
  have x74 := Enc.as (f := _) x74a x74b (x60.mul x60) (by first | rfl | (ext; simp [x74a])) (by first | rfl | (ext; simp [x74b]))
  --> x74 : Enc nK (fun j z => cv (NN j) (fun z => (d j).U1 z) (d j).U z * cv (NN j) (fun z => (d j).U1 z) (d j).U z) x74a x74b
  have x75 := Enc.as (f := _) x75a x75b (x2.mul x74) (by first | rfl | (ext; simp [x75a])) (by first | rfl | (ext; simp [x75b]))
  --> x75 : Enc nK (fun j z => 2 * (cv (NN j) (fun z => (d j).U1 z) (d j).U z * cv (NN j) (fun z => (d j).U1 z) (d j).U z)) x75a x75b
  have x76 := Enc.as (f := _) x76a x76b (x73.sub x75) (by first | rfl | (ext; simp [x76a])) (by first | rfl | (ext; simp [x76b]))
  --> x76 : Enc nK (fun j z => (d j).i1 z * (d j).i1 z + cv (NN j) (d j).U (d j).U z * (cv (NN j) (fun z => (d j).U2 z) (d j).U z + cv (NN j) (fun z => (d j).U1 z) (fun z => (d j).U1 z) z) - 2 * (cv (NN j) (fun z => (d j).U1 z) (d j).U z * cv (NN j) (fun z => (d j).U1 z) (d j).U z)) x76a x76b
  replace x76 := x76.congr (g := fun j z => (d j).k4f z) fun j z => rfl
  --> x76 : Enc nK (fun j z => (d j).k4f z) x76a x76b
  have x77 := Enc.as (f := _) x77a x77b (Enc.const (K := nK) (3)) (by first | rfl | (ext; simp [x77a])) (by first | rfl | (ext; simp [x77b]))
  --> x77 : Enc nK (fun x x_1 => 3) x77a x77b
  have x78 := Enc.as (f := _) x78a x78b (x77.mul x56) (by first | rfl | (ext; simp [x78a])) (by first | rfl | (ext; simp [x78b]))
  --> x78 : Enc nK (fun j z => 3 * (d j).s4) x78a x78b
  have x79 := Enc.as (f := _) x79a x79b (Enc.const (K := nK) (8)) (by first | rfl | (ext; simp [x79a])) (by first | rfl | (ext; simp [x79b]))
  --> x79 : Enc nK (fun x x_1 => 8) x79a x79b
  have x80 := Enc.as (f := _) x80a x80b ((x76.sum sk knK).enc (K := nK)) (by first | rfl | (ext; simp [x80a])) (by first | rfl | (ext; simp [x80b]))
  --> x80 : Enc nK (fun j x => II (NN j) fun z => (d j).k4f z) x80a x80b
  have x81 := Enc.as (f := _) x81a x81b (x79.mul x80) (by first | rfl | (ext; simp [x81a])) (by first | rfl | (ext; simp [x81b]))
  --> x81 : Enc nK (fun j z => 8 * II (NN j) fun z => (d j).k4f z) x81a x81b
  have x82 := Enc.as (f := _) x82a x82b (x78.add x81) (by first | rfl | (ext; simp [x82a])) (by first | rfl | (ext; simp [x82b]))
  --> x82 : Enc nK (fun j z => 3 * (d j).s4 + 8 * II (NN j) fun z => (d j).k4f z) x82a x82b
  replace x82 := x82.congr (g := fun j z => (d j).M4) fun j z => rfl
  --> x82 : Enc nK (fun j z => (d j).M4) x82a x82b
  have x83 := Enc.as (f := _) x83a x83b (x3.mul x6) (by first | rfl | (ext; simp [x83a])) (by first | rfl | (ext; simp [x83b]))
  --> x83 : Enc nK (fun j z => (d j).P z * (min ‖pt j z‖ (↑nK * hh) * min ‖pt j z‖ (↑nK * hh))) x83a x83b
  have x84 := Enc.as (f := _) x84a x84b ((x83.sum sP.l knP).enc (K := nK)) (by first | rfl | (ext; simp [x84a])) (by first | rfl | (ext; simp [x84b]))
  --> x84 : Enc nK (fun j x => II (NN j) fun z => (d j).P z * (min ‖pt j z‖ (↑nK * hh) * min ‖pt j z‖ (↑nK * hh))) x84a x84b
  have x85 := Enc.as (f := _) x85a x85b (x10.mul x6) (by first | rfl | (ext; simp [x85a])) (by first | rfl | (ext; simp [x85b]))
  --> x85 : Enc nK (fun j z => (d j).A z * (min ‖pt j z‖ (↑nK * hh) * min ‖pt j z‖ (↑nK * hh))) x85a x85b
  have x86 := Enc.as (f := _) x86a x86b ((x85.sum sA.l knU).enc (K := nK)) (by first | rfl | (ext; simp [x86a])) (by first | rfl | (ext; simp [x86b]))
  --> x86 : Enc nK (fun j x => II (NN j) fun z => (d j).A z * (min ‖pt j z‖ (↑nK * hh) * min ‖pt j z‖ (↑nK * hh))) x86a x86b
  have x87 := Enc.as (f := _) x87a x87b (Enc.const (K := nK) (nd / π / um)) (by first | rfl | (ext; simp [x87a])) (by first | rfl | (ext; simp [x87b]))
  --> x87 : Enc nK (fun x x_1 => nd / π / um) x87a x87b
  have x88 := Enc.as (f := _) x88a x88b (x87.mul x39) (by first | rfl | (ext; simp [x88a])) (by first | rfl | (ext; simp [x88b]))
  --> x88 : Enc nK (fun j z => nd / π / um * (d j).Df z) x88a x88b
  have x89 := Enc.as (f := _) x89a x89b (x88.ydiv fun j z => mul_nonneg (div_pos (div_pos nd_pos Real.pi_pos) m0).le ((d j).D_nn z)) (by first | rfl | (ext; simp [x89a])) (by first | rfl | (ext; simp [x89b]))
  --> x89 : Enc nK (fun j z => min 0.249 (nd / π / um * (d j).Df z / min ‖pt j z‖ (↑nK * hh) ^ 2)) x89a x89b
  refine J.upper (K := nK) (a5 := 4 * π * hh * (∑ i ∈ .range nK, x98a i + nK * x98a nK) / nd) (b5 := 4 * π * hh * (∑ i ∈ .range nK, x98b i + nK * x98b nK) / nd) d t0 m0 (mul_pos (Nat.cast_pos.2 K0) hh0) DD (sP.up knP) (sU.up knU) (so.up knO) ((so.up knO).l.add sAo.r) x40.sc l1 x84.sc x86.sc x82.sc (fun r er => ?_) C
  --> r : Sq;  er : Enc nK r (fun x => 1) fun x => 1
  --> ⊢ (∀ᶠ (j : ℕ) in atTop, Summable fun z => tot (d j) ut um (↑nK * hh) (r j z) z * Om (↑nK * hh) (pt j z)) ∧ Sc (fun j => II (NN j) fun z => tot (d j) ut um (↑nK * hh) (r j z) z * Om (↑nK * hh) (pt j z)) (4 * π * hh * (∑ i ∈ Finset.range nK, x98a i + ↑nK * x98a nK) / nd) (4 * π * hh * (∑ i ∈ Finset.range nK, x98b i + ↑nK * x98b nK) / nd)
  have x90 := Enc.as (f := _) x90a x90b (er) (by first | rfl | (ext; simp [x90a])) (by first | rfl | (ext; simp [x90b]))
  --> x90 : Enc nK r x90a x90b
  have x91 := Enc.as (f := _) x91a x91b (x90.mul x89) (by first | rfl | (ext; simp [x91a])) (by first | rfl | (ext; simp [x91b]))
  --> x91 : Enc nK (fun j z => r j z * min 0.249 (nd / π / um * (d j).Df z / min ‖pt j z‖ (↑nK * hh) ^ 2)) x91a x91b
  have x92 := Enc.as (f := _) x92a x92b (x91.mon phi_c phi_m) (by first | rfl | (ext; simp [x92a])) (by first | rfl | (ext; simp [x92b]))
  --> x92 : Enc nK (fun j z => phi (r j z * min 0.249 (nd / π / um * (d j).Df z / min ‖pt j z‖ (↑nK * hh) ^ 2))) x92a x92b
  have x93 := Enc.as (f := _) x93a x93b (x32.mul x32) (by first | rfl | (ext; simp [x93a])) (by first | rfl | (ext; simp [x93b]))
  --> x93 : Enc nK (fun j z => (d j).af ut z * (d j).af ut z) x93a x93b
  have x94 := Enc.as (f := _) x94a x94b (x8.mul x93) (by first | rfl | (ext; simp [x94a])) (by first | rfl | (ext; simp [x94b]))
  --> x94 : Enc nK (fun j z => (d j).S z * ((d j).af ut z * (d j).af ut z)) x94a x94b
  have x95 := Enc.as (f := _) x95a x95b (x94.mul x92) (by first | rfl | (ext; simp [x95a])) (by first | rfl | (ext; simp [x95b]))
  --> x95 : Enc nK (fun j z => (d j).S z * ((d j).af ut z * (d j).af ut z) * phi (r j z * min 0.249 (nd / π / um * (d j).Df z / min ‖pt j z‖ (↑nK * hh) ^ 2))) x95a x95b
  have x96 := Enc.as (f := _) x96a x96b (x95.sub x1) (by first | rfl | (ext; simp [x96a])) (by first | rfl | (ext; simp [x96b]))
  --> x96 : Enc nK (fun j z => (d j).S z * ((d j).af ut z * (d j).af ut z) * phi (r j z * min 0.249 (nd / π / um * (d j).Df z / min ‖pt j z‖ (↑nK * hh) ^ 2)) - 1) x96a x96b
  have x97 := Enc.as (f := _) x97a x97b (x96.sub x46) (by first | rfl | (ext; simp [x97a])) (by first | rfl | (ext; simp [x97b]))
  --> x97 : Enc nK (fun j z => (d j).S z * ((d j).af ut z * (d j).af ut z) * phi (r j z * min 0.249 (nd / π / um * (d j).Df z / min ‖pt j z‖ (↑nK * hh) ^ 2)) - 1 - (d j).xf z) x97a x97b
  have x98 := Enc.as (f := _) x98a x98b (x90.mul x97) (by first | rfl | (ext; simp [x98a])) (by first | rfl | (ext; simp [x98b]))
  --> x98 : Enc nK (fun j z => r j z * ((d j).S z * ((d j).af ut z * (d j).af ut z) * phi (r j z * min 0.249 (nd / π / um * (d j).Df z / min ‖pt j z‖ (↑nK * hh) ^ 2)) - 1 - (d j).xf z)) x98a x98b
  exact (x98.congr (g := fun j z => tot (d j) ut um (nK * hh) (r j z) z) fun _ _ => rfl).fin K0
end Up
end J
end
theorem main : Facts → Claim (-0.1018661) ∧ ¬Claim (-0.0544922) := by
  intro f
  --> f : Facts
  obtain ⟨l, a, b, u, -⟩ := f.2.2.2.2.2.2
  --> l : -0.1018661 < Numerics.lower;  b : Numerics.x40b 0 < 1;  u : Numerics.upperv < -544922e-7
  exact ⟨J.Low.claim f l, fun c => (J.Up.claim a b c).not_gt u⟩
```
